# CH₂Be⁻ with a positron: bounds proved in Lean

## Problem

I want rigorous lower and upper bounds on the lowest energy, in hartree, of one positron together with the cluster CH₂Be⁻. The lowest energy is the infimum of the spectrum, whether or not the particles stay together. The nuclei are fixed. The Hamiltonian is the nonrelativistic Coulomb one for point charges, with no other interaction. Energies include the repulsion of the fixed nuclei. The Lean file below gives their positions in bohr, and the masses in electron masses. Any total spin is allowed: the file shares identical particles evenly among their spin projections, which loses no energy level.

## Result

The exact value is between -61.9783 and -53.679. The bounds differ by 13% of the size of the lower one.

## The claim in Lean 4

```lean
import Mathlib

open MeasureTheory

abbrev Space := EuclideanSpace ℝ (Fin 3)

/-- `N` quantum particles: their masses, their potential energy, and a condition on their wave function. -/
structure Particles (N : ℕ) where
  mass : Fin N → ℝ
  potential : (Fin N → Space) → ℝ
  Allowed : ((Fin N → Space) → ℝ) → Prop

def Particles.IsState {N : ℕ} (S : Particles N) (ψ : (Fin N → Space) → ℝ) : Prop :=
  ContDiff ℝ (⊤ : ℕ∞) ψ ∧ HasCompactSupport ψ ∧ S.Allowed ψ ∧ ∫ x, ψ x ^ 2 = 1

noncomputable def kinetic {N : ℕ} (mass : Fin N → ℝ) (ψ : (Fin N → Space) → ℝ)
    (x : Fin N → Space) : ℝ :=
  ∑ i, ∑ k, fderiv ℝ ψ x (Pi.single i (EuclideanSpace.single k 1)) ^ 2 / (2 * mass i)

noncomputable def Particles.energy {N : ℕ} (S : Particles N) (ψ : (Fin N → Space) → ℝ) : ℝ :=
  ∫ x, (kinetic S.mass ψ x + S.potential x * ψ x ^ 2)

noncomputable def Particles.groundEnergy {N : ℕ} (S : Particles N) : ℝ :=
  sInf (S.energy '' {ψ | S.IsState ψ})

/-- The Pauli principle for electrons, of which the first `up` have spin up and the rest spin down. -/
def Pauli {N : ℕ} (up : ℕ) (ψ : (Fin N → Space) → ℝ) : Prop :=
  ∀ i j : Fin N, i ≠ j → (i.val < up ↔ j.val < up) → ∀ x, ψ (x ∘ Equiv.swap i j) = -ψ x

/-- The Coulomb energy of electrons at `x`, among nuclei given as (charge, position). -/
noncomputable def coulomb {N : ℕ} (nuclei : List (ℝ × Space)) (x : Fin N → Space) : ℝ :=
  ∑ i, ((∑ j ∈ Finset.Iio i, 1 / ‖x i - x j‖) - (nuclei.map fun n => n.1 / ‖x i - n.2‖).sum)

/-- The Coulomb repulsion of the nuclei, with each pair counted once. -/
noncomputable def nuclearRepulsion : List (ℝ × Space) → ℝ
  | [] => 0
  | n :: rest => (rest.map fun m => n.1 * m.1 / ‖n.2 - m.2‖).sum + nuclearRepulsion rest

/-- `N` electrons, `up` of them with spin up, among fixed nuclei. -/
noncomputable def molecule (N up : ℕ) (nuclei : List (ℝ × Space)) : Particles N where
  mass _ := 1
  potential x := coulomb nuclei x + nuclearRepulsion nuclei
  Allowed := Pauli up

/-- The same particles, with a further condition on their wave function. -/
def Particles.restrict {N : ℕ} (S : Particles N) (P : ((Fin N → Space) → ℝ) → Prop) : Particles N :=
  { S with Allowed := fun ψ => S.Allowed ψ ∧ P ψ }

/-- The same particles, with `V` added to their potential energy. -/
def Particles.perturb {N : ℕ} (S : Particles N) (V : (Fin N → Space) → ℝ) : Particles N :=
  { S with potential := fun x => S.potential x + V x }

/-- The energy levels, by the min-max principle. They are counted from 0, with multiplicity. -/
noncomputable def Particles.level {N : ℕ} (S : Particles N) (k : ℕ) : ℝ :=
  sInf {E | ∃ ψ : Fin (k + 1) → (Fin N → Space) → ℝ, ∀ c : Fin (k + 1) → ℝ, ∑ a, c a ^ 2 = 1 →
    S.IsState (∑ a, c a • ψ a) ∧ S.energy (∑ a, c a • ψ a) ≤ E}

noncomputable def mean {N : ℕ} (f ψ : (Fin N → Space) → ℝ) : ℝ :=
  ∫ x, f x * ψ x ^ 2

/-- The value of `A` in the ground state, or its least value if there are several: the lower limit of
`A ψ` as the energy of `ψ` tends to the lowest. -/
noncomputable def Particles.groundValue {N : ℕ} (S : Particles N) (A : ((Fin N → Space) → ℝ) → ℝ) : ℝ :=
  sSup {a | ∃ ε > 0, ∀ ψ, S.IsState ψ → S.energy ψ ≤ S.groundEnergy + ε → a ≤ A ψ}

/-- Moving point charges, among any fixed nuclei. Particles with the same label are identical and have
the same spin projection. They are bosons if that label is in `bosons`, and otherwise fermions. -/
noncomputable def moving (N : ℕ) (mass charge : Fin N → ℝ) (label : Fin N → ℕ) (bosons : List ℕ)
    (fixed : List (ℝ × Space)) : Particles N where
  mass := mass
  potential x := (∑ i, ((∑ j ∈ Finset.Iio i, charge i * charge j / ‖x i - x j‖) +
    (fixed.map fun n => charge i * n.1 / ‖x i - n.2‖).sum)) + nuclearRepulsion fixed
  Allowed ψ := ∀ i j, i ≠ j → label i = label j →
    ∀ x, ψ (x ∘ Equiv.swap i j) = if label i ∈ bosons then ψ x else -ψ x

noncomputable def nuclei : List (ℝ × Space) :=
  [(6, !₂[0, 0, 1.261]), (4, !₂[0, 0, -1.659]), (1, !₂[0, 0, 3.326]),
   (1, !₂[0, 0, -4.256])]

noncomputable def particles : Particles 14 :=
  moving 14
    (mass := ![1, 1, 1, 1, 1, 1, 1, 1, 1, 1, 1, 1, 1, 1])
    (charge := ![-1, -1, -1, -1, -1, -1, -1, -1, -1, -1, -1, -1, -1, 1])
    (label := ![0, 0, 0, 0, 0, 0, 0, 1, 1, 1, 1, 1, 1, 2])
    (bosons := []) (fixed := nuclei)

noncomputable def quantity : ℝ :=
  particles.groundEnergy

def Claim (bound : ℝ) : Prop :=
  bound ≤ quantity
```

## Numerical facts

These assertions were checked in ball arithmetic. The proof assumes them, as the proposition `Facts` about exact real numbers, with their definitions in the namespace `Numerics`. A body of `...` stands for an array in the certificate.

```python
bits = 128
def Mo2(k: Nat, n: Nat, A: Real, C: Real, p: Real, q: Real) -> Real:
    return p if k == 0 else Mo2(k-1, n+1, A, C, A*p+n*C*q, p)
def Mo(n: Nat, A: Real, C: Real) -> Real:
    return Mo2(n, 0, A, C, 1, 0)

def top__u__co__gp__n_() -> Nat: ...
top__u__co__gp__n = top__u__co__gp__n_()

def top__u__co__gp__c0(k: Nat) -> Real: ...

def top__u__co__gp__t0(k: Nat) -> Real: ...

@table(top__u__co__gp__n)
def top__u__co__gp__c(k: Nat) -> Real:
    return top__u__co__gp__c0(k)

@table(top__u__co__gp__n)
def top__u__co__gp__t(k: Nat) -> Real:
    return abs(top__u__co__gp__t0(k))

def top__u__co__gp__ev(z: Real) -> Real:
    return sum((top__u__co__gp__c(k)*exp(-top__u__co__gp__t(k)*z)) for k in range(top__u__co__gp__n))

def top__u__co__gm__n_() -> Nat: ...
top__u__co__gm__n = top__u__co__gm__n_()

def top__u__co__gm__c0(k: Nat) -> Real: ...

def top__u__co__gm__t0(k: Nat) -> Real: ...

@table(top__u__co__gm__n)
def top__u__co__gm__c(k: Nat) -> Real:
    return top__u__co__gm__c0(k)

@table(top__u__co__gm__n)
def top__u__co__gm__t(k: Nat) -> Real:
    return abs(top__u__co__gm__t0(k))

def top__u__co__gm__ev(z: Real) -> Real:
    return sum((top__u__co__gm__c(k)*exp(-top__u__co__gm__t(k)*z)) for k in range(top__u__co__gm__n))

def top__u__co__r_() -> Real: ...
top__u__co__r = top__u__co__r_()

assert top__u__co__r>0 and all((top__u__co__gp__c(k)>=0) for k in range(top__u__co__gp__n))  # top__u__co__h0

top__u__co__ge__n = 1

def top__u__co__ge__c0(k: Nat) -> Real:
    return 4000*top__u__co__r

def top__u__co__ge__t0(k: Nat) -> Real:
    return 2000.0

@table(top__u__co__ge__n)
def top__u__co__ge__c(k: Nat) -> Real:
    return top__u__co__ge__c0(k)

@table(top__u__co__ge__n)
def top__u__co__ge__t(k: Nat) -> Real:
    return abs(top__u__co__ge__t0(k))

def top__u__co__ge__ev(z: Real) -> Real:
    return sum((top__u__co__ge__c(k)*exp(-top__u__co__ge__t(k)*z)) for k in range(top__u__co__ge__n))

top__u__co__ap__p = 1.0

top__u__co__ap__q = 1.0

top__u__co__ap__s__n = top__u__co__gp__n+top__u__co__ge__n

def top__u__co__ap__s__c0(k: Nat) -> Real:
    return top__u__co__ap__p*top__u__co__gp__c(k) if k<top__u__co__gp__n else top__u__co__ap__q*top__u__co__ge__c(k-top__u__co__gp__n)

def top__u__co__ap__s__t0(k: Nat) -> Real:
    return top__u__co__gp__t(k) if k<top__u__co__gp__n else top__u__co__ge__t(k-top__u__co__gp__n)

@table(top__u__co__ap__s__n)
def top__u__co__ap__s__c(k: Nat) -> Real:
    return top__u__co__ap__s__c0(k)

@table(top__u__co__ap__s__n)
def top__u__co__ap__s__t(k: Nat) -> Real:
    return abs(top__u__co__ap__s__t0(k))

def top__u__co__ap__s__ev(z: Real) -> Real:
    return sum((top__u__co__ap__s__c(k)*exp(-top__u__co__ap__s__t(k)*z)) for k in range(top__u__co__ap__s__n))

top__u__co__am__p = 1.0

top__u__co__am__q = -1.0

top__u__co__am__s__n = top__u__co__gm__n+top__u__co__ge__n

def top__u__co__am__s__c0(k: Nat) -> Real:
    return top__u__co__am__p*top__u__co__gm__c(k) if k<top__u__co__gm__n else top__u__co__am__q*top__u__co__ge__c(k-top__u__co__gm__n)

def top__u__co__am__s__t0(k: Nat) -> Real:
    return top__u__co__gm__t(k) if k<top__u__co__gm__n else top__u__co__ge__t(k-top__u__co__gm__n)

@table(top__u__co__am__s__n)
def top__u__co__am__s__c(k: Nat) -> Real:
    return top__u__co__am__s__c0(k)

@table(top__u__co__am__s__n)
def top__u__co__am__s__t(k: Nat) -> Real:
    return abs(top__u__co__am__s__t0(k))

def top__u__co__am__s__ev(z: Real) -> Real:
    return sum((top__u__co__am__s__c(k)*exp(-top__u__co__am__s__t(k)*z)) for k in range(top__u__co__am__s__n))

top__u__co__sp__s__n = top__u__co__ap__s__n*top__u__co__ap__s__n

def top__u__co__sp__s__c0(k: Nat) -> Real:
    return top__u__co__ap__s__c(k//top__u__co__ap__s__n)*top__u__co__ap__s__c(k%top__u__co__ap__s__n)

def top__u__co__sp__s__t0(k: Nat) -> Real:
    return top__u__co__ap__s__t(k//top__u__co__ap__s__n)+top__u__co__ap__s__t(k%top__u__co__ap__s__n)

@table(top__u__co__sp__s__n)
def top__u__co__sp__s__c(k: Nat) -> Real:
    return top__u__co__sp__s__c0(k)

@table(top__u__co__sp__s__n)
def top__u__co__sp__s__t(k: Nat) -> Real:
    return abs(top__u__co__sp__s__t0(k))

def top__u__co__sp__s__ev(z: Real) -> Real:
    return sum((top__u__co__sp__s__c(k)*exp(-top__u__co__sp__s__t(k)*z)) for k in range(top__u__co__sp__s__n))

top__u__co__sm__s__n = top__u__co__am__s__n*top__u__co__am__s__n

def top__u__co__sm__s__c0(k: Nat) -> Real:
    return top__u__co__am__s__c(k//top__u__co__am__s__n)*top__u__co__am__s__c(k%top__u__co__am__s__n)

def top__u__co__sm__s__t0(k: Nat) -> Real:
    return top__u__co__am__s__t(k//top__u__co__am__s__n)+top__u__co__am__s__t(k%top__u__co__am__s__n)

@table(top__u__co__sm__s__n)
def top__u__co__sm__s__c(k: Nat) -> Real:
    return top__u__co__sm__s__c0(k)

@table(top__u__co__sm__s__n)
def top__u__co__sm__s__t(k: Nat) -> Real:
    return abs(top__u__co__sm__s__t0(k))

def top__u__co__sm__s__ev(z: Real) -> Real:
    return sum((top__u__co__sm__s__c(k)*exp(-top__u__co__sm__s__t(k)*z)) for k in range(top__u__co__sm__s__n))

top__u__co__pp__p = 0.0

top__u__co__pp__q = 1.0

top__u__co__pp__r = -1.0

top__u__co__pp__z0 = top__u__co__r**2

def top__u__co__pp__zs(i: Nat) -> Real: ...

def top__u__co__pp__n_() -> Nat: ...
top__u__co__pp__n = top__u__co__pp__n_()

def top__u__co__pp__o_() -> Nat: ...
top__u__co__pp__o = top__u__co__pp__o_()

def top__u__co__pp__z(i: Nat) -> Real:
    return top__u__co__pp__z0 if i==0 else top__u__co__pp__zs(i)

def top__u__co__pp__lo(u: Real, h: Real) -> Real:
    @table(top__u__co__sp__s__n)
    def ea(k: Nat) -> Real:
        return top__u__co__sp__s__c(k)*exp(-top__u__co__sp__s__t(k)*u)
    @table(top__u__co__sp__s__n)
    def eb(k: Nat) -> Real:
        return top__u__co__sp__s__c(k)*exp(-top__u__co__sp__s__t(k)*u)
    @table(top__u__co__sp__s__n)
    def ta(k: Nat) -> Real:
        return -top__u__co__sp__s__t(k)*h
    @table(top__u__co__sp__s__n)
    def tb(k: Nat) -> Real:
        return -top__u__co__sp__s__t(k)*h
    @table(top__u__co__pp__o+1)
    def A(j: Nat) -> Real:
        return sum((ea(k)*ta(k)**j) for k in range(top__u__co__sp__s__n))/real(factorial(j))
    @table(top__u__co__pp__o+1)
    def B(j: Nat) -> Real:
        return sum((eb(k)*tb(k)**j) for k in range(top__u__co__sp__s__n))/real(factorial(j))
    return top__u__co__pp__r+top__u__co__pp__p*A(0)+top__u__co__pp__q*u*B(0)-sum((abs(top__u__co__pp__p*A(j+1)+top__u__co__pp__q*u*B(j+1)+top__u__co__pp__q*h*B(j))) for j in range(top__u__co__pp__o))-abs(top__u__co__pp__q*h*B(top__u__co__pp__o)) -abs(top__u__co__pp__p)*sum((abs(ea(k))*((top__u__co__sp__s__t(k)*h)**(top__u__co__pp__o+1)*exp(top__u__co__sp__s__t(k)*h))) for k in range(top__u__co__sp__s__n))-abs(top__u__co__pp__q)*(u+h)*sum((abs(eb(k))*((top__u__co__sp__s__t(k)*h)**(top__u__co__pp__o+1)*exp(top__u__co__sp__s__t(k)*h))) for k in range(top__u__co__sp__s__n))

assert all((top__u__co__pp__lo(top__u__co__pp__z(i),top__u__co__pp__z(i+1)-top__u__co__pp__z(i))>=0) for i in range(top__u__co__pp__n))  # top__u__co__pp__iv

assert all((top__u__co__pp__q*top__u__co__sp__s__c(k)>=0 or top__u__co__sp__s__t(k)*top__u__co__pp__z(top__u__co__pp__n)>=1) for k in range(top__u__co__sp__s__n))  # top__u__co__pp__tc

def top__u__co__pp__tl(c: Real, t: Real) -> Real:
    return c if t<=0 else min(c,0.0)*exp(-t*top__u__co__pp__z(top__u__co__pp__n))

assert top__u__co__pp__r+sum((top__u__co__pp__tl(top__u__co__pp__p*top__u__co__sp__s__c(k),top__u__co__sp__s__t(k))) for k in range(top__u__co__sp__s__n))+top__u__co__pp__z(top__u__co__pp__n)*sum((top__u__co__pp__tl(top__u__co__pp__q*top__u__co__sp__s__c(k),top__u__co__sp__s__t(k))) for k in range(top__u__co__sp__s__n))>=0  # top__u__co__pp__tb0

top__u__co__pm__p = 0.0

top__u__co__pm__q = -1.0

top__u__co__pm__r = 1.0

top__u__co__pm__z0 = 0.0

def top__u__co__pm__zs(i: Nat) -> Real: ...

def top__u__co__pm__n_() -> Nat: ...
top__u__co__pm__n = top__u__co__pm__n_()

def top__u__co__pm__o_() -> Nat: ...
top__u__co__pm__o = top__u__co__pm__o_()

def top__u__co__pm__z(i: Nat) -> Real:
    return top__u__co__pm__z0 if i==0 else top__u__co__pm__zs(i)

def top__u__co__pm__lo(u: Real, h: Real) -> Real:
    @table(top__u__co__sm__s__n)
    def ea(k: Nat) -> Real:
        return top__u__co__sm__s__c(k)*exp(-top__u__co__sm__s__t(k)*u)
    @table(top__u__co__sm__s__n)
    def eb(k: Nat) -> Real:
        return top__u__co__sm__s__c(k)*exp(-top__u__co__sm__s__t(k)*u)
    @table(top__u__co__sm__s__n)
    def ta(k: Nat) -> Real:
        return -top__u__co__sm__s__t(k)*h
    @table(top__u__co__sm__s__n)
    def tb(k: Nat) -> Real:
        return -top__u__co__sm__s__t(k)*h
    @table(top__u__co__pm__o+1)
    def A(j: Nat) -> Real:
        return sum((ea(k)*ta(k)**j) for k in range(top__u__co__sm__s__n))/real(factorial(j))
    @table(top__u__co__pm__o+1)
    def B(j: Nat) -> Real:
        return sum((eb(k)*tb(k)**j) for k in range(top__u__co__sm__s__n))/real(factorial(j))
    return top__u__co__pm__r+top__u__co__pm__p*A(0)+top__u__co__pm__q*u*B(0)-sum((abs(top__u__co__pm__p*A(j+1)+top__u__co__pm__q*u*B(j+1)+top__u__co__pm__q*h*B(j))) for j in range(top__u__co__pm__o))-abs(top__u__co__pm__q*h*B(top__u__co__pm__o)) -abs(top__u__co__pm__p)*sum((abs(ea(k))*((top__u__co__sm__s__t(k)*h)**(top__u__co__pm__o+1)*exp(top__u__co__sm__s__t(k)*h))) for k in range(top__u__co__sm__s__n))-abs(top__u__co__pm__q)*(u+h)*sum((abs(eb(k))*((top__u__co__sm__s__t(k)*h)**(top__u__co__pm__o+1)*exp(top__u__co__sm__s__t(k)*h))) for k in range(top__u__co__sm__s__n))

assert all((top__u__co__pm__lo(top__u__co__pm__z(i),top__u__co__pm__z(i+1)-top__u__co__pm__z(i))>=0) for i in range(top__u__co__pm__n))  # top__u__co__pm__iv

assert all((top__u__co__pm__q*top__u__co__sm__s__c(k)>=0 or top__u__co__sm__s__t(k)*top__u__co__pm__z(top__u__co__pm__n)>=1) for k in range(top__u__co__sm__s__n))  # top__u__co__pm__tc

def top__u__co__pm__tl(c: Real, t: Real) -> Real:
    return c if t<=0 else min(c,0.0)*exp(-t*top__u__co__pm__z(top__u__co__pm__n))

assert top__u__co__pm__r+sum((top__u__co__pm__tl(top__u__co__pm__p*top__u__co__sm__s__c(k),top__u__co__sm__s__t(k))) for k in range(top__u__co__sm__s__n))+top__u__co__pm__z(top__u__co__pm__n)*sum((top__u__co__pm__tl(top__u__co__pm__q*top__u__co__sm__s__c(k),top__u__co__sm__s__t(k))) for k in range(top__u__co__sm__s__n))>=0  # top__u__co__pm__tb0

def top__u__F__b__X__n_() -> Nat: ...
top__u__F__b__X__n = top__u__F__b__X__n_()

def top__u__F__b__X__m(i: Nat) -> Nat: ...

def top__u__F__b__X__w(i: Nat) -> Nat: ...

def top__u__F__b__X__a0(i: Nat) -> Real: ...

def top__u__F__b__X__cen(i: Nat) -> Real: ...

def top__u__F__b__X__C(i: Nat) -> Real: ...

def top__u__F__b__X__c(i: Nat) -> Real:
    return top__u__F__b__X__cen(top__u__F__b__X__w(i))

def top__u__F__b__X__a(i: Nat) -> Real:
    return top__u__F__b__X__a0(i) if top__u__F__b__X__a0(i)>0 else 1.0

def top__u__F__b__Z__n_() -> Nat: ...
top__u__F__b__Z__n = top__u__F__b__Z__n_()

def top__u__F__b__Z__m(i: Nat) -> Nat: ...

def top__u__F__b__Z__w(i: Nat) -> Nat: ...

def top__u__F__b__Z__a0(i: Nat) -> Real: ...

def top__u__F__b__Z__cen(i: Nat) -> Real: ...

def top__u__F__b__Z__C(i: Nat) -> Real: ...

def top__u__F__b__Z__c(i: Nat) -> Real:
    return top__u__F__b__Z__cen(top__u__F__b__Z__w(i))

def top__u__F__b__Z__a(i: Nat) -> Real:
    return top__u__F__b__Z__a0(i) if top__u__F__b__Z__a0(i)>0 else 1.0

def top__u__F__b__n_() -> Nat: ...
top__u__F__b__n = top__u__F__b__n_()

def top__u__F__b__ix(i: Nat) -> Nat: ...

def top__u__F__b__iy(i: Nat) -> Nat: ...

def top__u__F__b__iz(i: Nat) -> Nat: ...

def top__u__F__n_() -> Nat: ...
top__u__F__n = top__u__F__n_()

def top__u__F__ln(i: Nat) -> Nat: ...

def top__u__F__id(i: Nat, k: Nat) -> Nat: ...

def top__u__F__c(i: Nat, k: Nat) -> Real: ...

def top__u__ix(l: Nat, i: Nat) -> Nat: ...

def top__u__ov__p__x__J__M(n: Nat, m: Nat, A: Real, B: Real, C: Real, D: Real, E: Real) -> Real:
    return sum((real(factorial(k)*choose(n,k)*choose(m,k))*E**k*Mo(n-k,A,C)*Mo(m-k,B,D)) for k in range(min(n,m)+1))

def top__u__ov__p__x__J__J(n: Nat, a: Real, c: Real, C: Real, m: Nat, b: Real, d: Real, D: Real, v: Real, t: Real, y: Real) -> Real:
    p = a+b+t
    P = (a*c+b*d+t*y)/p
    return exp(-(a*b*(c-d)**2+a*t*(c-y)**2+b*t*(d-y)**2)/p)*(sqrt(pi/p)*top__u__ov__p__x__J__M(n,m,P-c,v*(P-d),C+1/(2*p),D+v**2/(2*p),v/(2*p)))

def top__u__ov__p__x__J__K(n: Nat, a: Real, c: Real, C: Real, m: Nat, b: Real, d: Real, D: Real, t: Real) -> Real:
    l = t/(b+t)
    return sqrt(pi/(b+t))*top__u__ov__p__x__J__J(n,a,c,C,m,b*l,d,D+1/(2*(b+t)),l,0.0,0.0)

def top__u__ov__p__x__u(n: Nat, m: Nat, i: Nat, j: Nat, s: Real, t: Real, y: Real) -> Real:
    return top__u__ov__p__x__J__J(n,top__u__F__b__X__a(i),top__u__F__b__X__c(i)+s,top__u__F__b__X__C(i),m,top__u__F__b__X__a(j),top__u__F__b__X__c(j),top__u__F__b__X__C(j),1.0,t,y)

def top__u__ov__p__x__o(i: Nat, j: Nat, s: Real) -> Real:
    return top__u__ov__p__x__u(top__u__F__b__X__m(i),top__u__F__b__X__m(j),i,j,s,0.0,0.0)

def top__u__ov__p__x__p(i: Nat, j: Nat, t: Real, y: Real) -> Real:
    return top__u__ov__p__x__u(top__u__F__b__X__m(i),top__u__F__b__X__m(j),i,j,0.0,t,y)

def top__u__ov__p__x__v(n: Nat, i: Nat, j: Nat) -> Real:
    return real(top__u__F__b__X__m(j))*(1+2*top__u__F__b__X__a(j)*top__u__F__b__X__C(j))*top__u__ov__p__x__u(n,top__u__F__b__X__m(j)-1,i,j,0.0,0.0,0.0)-2*top__u__F__b__X__a(j)*top__u__ov__p__x__u(n,top__u__F__b__X__m(j)+1,i,j,0.0,0.0,0.0)

def top__u__ov__p__x__k(i: Nat, j: Nat) -> Real:
    return real(top__u__F__b__X__m(i))*(1+2*top__u__F__b__X__a(i)*top__u__F__b__X__C(i))*top__u__ov__p__x__v(top__u__F__b__X__m(i)-1,i,j)-2*top__u__F__b__X__a(i)*top__u__ov__p__x__v(top__u__F__b__X__m(i)+1,i,j)

def top__u__ov__p__x__c(i: Nat, j: Nat, t: Real) -> Real:
    return top__u__ov__p__x__J__K(top__u__F__b__X__m(i),top__u__F__b__X__a(i),top__u__F__b__X__c(i),top__u__F__b__X__C(i),top__u__F__b__X__m(j),top__u__F__b__X__a(j),top__u__F__b__X__c(j),top__u__F__b__X__C(j),t)

def top__u__ov__p__z__J__M(n: Nat, m: Nat, A: Real, B: Real, C: Real, D: Real, E: Real) -> Real:
    return sum((real(factorial(k)*choose(n,k)*choose(m,k))*E**k*Mo(n-k,A,C)*Mo(m-k,B,D)) for k in range(min(n,m)+1))

def top__u__ov__p__z__J__J(n: Nat, a: Real, c: Real, C: Real, m: Nat, b: Real, d: Real, D: Real, v: Real, t: Real, y: Real) -> Real:
    p = a+b+t
    P = (a*c+b*d+t*y)/p
    return exp(-(a*b*(c-d)**2+a*t*(c-y)**2+b*t*(d-y)**2)/p)*(sqrt(pi/p)*top__u__ov__p__z__J__M(n,m,P-c,v*(P-d),C+1/(2*p),D+v**2/(2*p),v/(2*p)))

def top__u__ov__p__z__J__K(n: Nat, a: Real, c: Real, C: Real, m: Nat, b: Real, d: Real, D: Real, t: Real) -> Real:
    l = t/(b+t)
    return sqrt(pi/(b+t))*top__u__ov__p__z__J__J(n,a,c,C,m,b*l,d,D+1/(2*(b+t)),l,0.0,0.0)

def top__u__ov__p__z__u(n: Nat, m: Nat, i: Nat, j: Nat, s: Real, t: Real, y: Real) -> Real:
    return top__u__ov__p__z__J__J(n,top__u__F__b__Z__a(i),top__u__F__b__Z__c(i)+s,top__u__F__b__Z__C(i),m,top__u__F__b__Z__a(j),top__u__F__b__Z__c(j),top__u__F__b__Z__C(j),1.0,t,y)

def top__u__ov__p__z__o(i: Nat, j: Nat, s: Real) -> Real:
    return top__u__ov__p__z__u(top__u__F__b__Z__m(i),top__u__F__b__Z__m(j),i,j,s,0.0,0.0)

def top__u__ov__p__z__p(i: Nat, j: Nat, t: Real, y: Real) -> Real:
    return top__u__ov__p__z__u(top__u__F__b__Z__m(i),top__u__F__b__Z__m(j),i,j,0.0,t,y)

def top__u__ov__p__z__v(n: Nat, i: Nat, j: Nat) -> Real:
    return real(top__u__F__b__Z__m(j))*(1+2*top__u__F__b__Z__a(j)*top__u__F__b__Z__C(j))*top__u__ov__p__z__u(n,top__u__F__b__Z__m(j)-1,i,j,0.0,0.0,0.0)-2*top__u__F__b__Z__a(j)*top__u__ov__p__z__u(n,top__u__F__b__Z__m(j)+1,i,j,0.0,0.0,0.0)

def top__u__ov__p__z__k(i: Nat, j: Nat) -> Real:
    return real(top__u__F__b__Z__m(i))*(1+2*top__u__F__b__Z__a(i)*top__u__F__b__Z__C(i))*top__u__ov__p__z__v(top__u__F__b__Z__m(i)-1,i,j)-2*top__u__F__b__Z__a(i)*top__u__ov__p__z__v(top__u__F__b__Z__m(i)+1,i,j)

def top__u__ov__p__z__c(i: Nat, j: Nat, t: Real) -> Real:
    return top__u__ov__p__z__J__K(top__u__F__b__Z__m(i),top__u__F__b__Z__a(i),top__u__F__b__Z__c(i),top__u__F__b__Z__C(i),top__u__F__b__Z__m(j),top__u__F__b__Z__a(j),top__u__F__b__Z__c(j),top__u__F__b__Z__C(j),t)

@table(top__u__F__b__X__n, top__u__F__b__X__n)
def top__u__ov__p__X(i: Nat, j: Nat) -> Real:
    return top__u__ov__p__x__o(i,j,0.0)

@table(top__u__F__b__Z__n, top__u__F__b__Z__n)
def top__u__ov__p__Z(i: Nat, j: Nat) -> Real:
    return top__u__ov__p__z__o(i,j,0.0)

@table(top__u__F__b__X__n, top__u__F__b__X__n)
def top__u__ov__p__U(i: Nat, j: Nat) -> Real:
    return top__u__ov__p__x__k(i,j)

@table(top__u__F__b__Z__n, top__u__F__b__Z__n)
def top__u__ov__p__W(i: Nat, j: Nat) -> Real:
    return top__u__ov__p__z__k(i,j)

def top__u__ov__p__f(i: Nat, j: Nat) -> Real:
    return top__u__ov__p__X(top__u__F__b__ix(i),top__u__F__b__ix(j))*top__u__ov__p__X(top__u__F__b__iy(i),top__u__F__b__iy(j))*top__u__ov__p__Z(top__u__F__b__iz(i),top__u__F__b__iz(j))

def top__u__ov__p__k(i: Nat, j: Nat) -> Real:
    a = top__u__ov__p__X(top__u__F__b__ix(i),top__u__F__b__ix(j))
    b = top__u__ov__p__X(top__u__F__b__iy(i),top__u__F__b__iy(j))
    c = top__u__ov__p__Z(top__u__F__b__iz(i),top__u__F__b__iz(j))
    return top__u__ov__p__U(top__u__F__b__ix(i),top__u__F__b__ix(j))*b*c+a*top__u__ov__p__U(top__u__F__b__iy(i),top__u__F__b__iy(j))*c+a*b*top__u__ov__p__W(top__u__F__b__iz(i),top__u__F__b__iz(j))

def top__u__ov__t__m(i: Nat, j: Nat) -> Real:
    return top__u__ov__p__f(i,j)

@table(top__u__F__b__n, top__u__F__b__n)
def top__u__ov__t__t(j: Nat, i: Nat) -> Real:
    return top__u__ov__t__m(i,j)

@table(top__u__F__n, top__u__F__b__n)
def top__u__ov__t__h(a: Nat, j: Nat) -> Real:
    return sum((top__u__F__c(a,k)*top__u__ov__t__t(j,top__u__F__id(a,k))) for k in range(top__u__F__ln(a)))

@table(top__u__F__n, top__u__F__n)
def top__u__ov__t__f(a: Nat, b: Nat) -> Real:
    return sum((top__u__F__c(b,k)*top__u__ov__t__h(a,top__u__F__id(b,k))) for k in range(top__u__F__ln(b)))

def top__u__ov__f(i: Nat, j: Nat) -> Real:
    return top__u__ov__t__f(i,j)

def top__u__kn__p__x__J__M(n: Nat, m: Nat, A: Real, B: Real, C: Real, D: Real, E: Real) -> Real:
    return sum((real(factorial(k)*choose(n,k)*choose(m,k))*E**k*Mo(n-k,A,C)*Mo(m-k,B,D)) for k in range(min(n,m)+1))

def top__u__kn__p__x__J__J(n: Nat, a: Real, c: Real, C: Real, m: Nat, b: Real, d: Real, D: Real, v: Real, t: Real, y: Real) -> Real:
    p = a+b+t
    P = (a*c+b*d+t*y)/p
    return exp(-(a*b*(c-d)**2+a*t*(c-y)**2+b*t*(d-y)**2)/p)*(sqrt(pi/p)*top__u__kn__p__x__J__M(n,m,P-c,v*(P-d),C+1/(2*p),D+v**2/(2*p),v/(2*p)))

def top__u__kn__p__x__J__K(n: Nat, a: Real, c: Real, C: Real, m: Nat, b: Real, d: Real, D: Real, t: Real) -> Real:
    l = t/(b+t)
    return sqrt(pi/(b+t))*top__u__kn__p__x__J__J(n,a,c,C,m,b*l,d,D+1/(2*(b+t)),l,0.0,0.0)

def top__u__kn__p__x__u(n: Nat, m: Nat, i: Nat, j: Nat, s: Real, t: Real, y: Real) -> Real:
    return top__u__kn__p__x__J__J(n,top__u__F__b__X__a(i),top__u__F__b__X__c(i)+s,top__u__F__b__X__C(i),m,top__u__F__b__X__a(j),top__u__F__b__X__c(j),top__u__F__b__X__C(j),1.0,t,y)

def top__u__kn__p__x__o(i: Nat, j: Nat, s: Real) -> Real:
    return top__u__kn__p__x__u(top__u__F__b__X__m(i),top__u__F__b__X__m(j),i,j,s,0.0,0.0)

def top__u__kn__p__x__p(i: Nat, j: Nat, t: Real, y: Real) -> Real:
    return top__u__kn__p__x__u(top__u__F__b__X__m(i),top__u__F__b__X__m(j),i,j,0.0,t,y)

def top__u__kn__p__x__v(n: Nat, i: Nat, j: Nat) -> Real:
    return real(top__u__F__b__X__m(j))*(1+2*top__u__F__b__X__a(j)*top__u__F__b__X__C(j))*top__u__kn__p__x__u(n,top__u__F__b__X__m(j)-1,i,j,0.0,0.0,0.0)-2*top__u__F__b__X__a(j)*top__u__kn__p__x__u(n,top__u__F__b__X__m(j)+1,i,j,0.0,0.0,0.0)

def top__u__kn__p__x__k(i: Nat, j: Nat) -> Real:
    return real(top__u__F__b__X__m(i))*(1+2*top__u__F__b__X__a(i)*top__u__F__b__X__C(i))*top__u__kn__p__x__v(top__u__F__b__X__m(i)-1,i,j)-2*top__u__F__b__X__a(i)*top__u__kn__p__x__v(top__u__F__b__X__m(i)+1,i,j)

def top__u__kn__p__x__c(i: Nat, j: Nat, t: Real) -> Real:
    return top__u__kn__p__x__J__K(top__u__F__b__X__m(i),top__u__F__b__X__a(i),top__u__F__b__X__c(i),top__u__F__b__X__C(i),top__u__F__b__X__m(j),top__u__F__b__X__a(j),top__u__F__b__X__c(j),top__u__F__b__X__C(j),t)

def top__u__kn__p__z__J__M(n: Nat, m: Nat, A: Real, B: Real, C: Real, D: Real, E: Real) -> Real:
    return sum((real(factorial(k)*choose(n,k)*choose(m,k))*E**k*Mo(n-k,A,C)*Mo(m-k,B,D)) for k in range(min(n,m)+1))

def top__u__kn__p__z__J__J(n: Nat, a: Real, c: Real, C: Real, m: Nat, b: Real, d: Real, D: Real, v: Real, t: Real, y: Real) -> Real:
    p = a+b+t
    P = (a*c+b*d+t*y)/p
    return exp(-(a*b*(c-d)**2+a*t*(c-y)**2+b*t*(d-y)**2)/p)*(sqrt(pi/p)*top__u__kn__p__z__J__M(n,m,P-c,v*(P-d),C+1/(2*p),D+v**2/(2*p),v/(2*p)))

def top__u__kn__p__z__J__K(n: Nat, a: Real, c: Real, C: Real, m: Nat, b: Real, d: Real, D: Real, t: Real) -> Real:
    l = t/(b+t)
    return sqrt(pi/(b+t))*top__u__kn__p__z__J__J(n,a,c,C,m,b*l,d,D+1/(2*(b+t)),l,0.0,0.0)

def top__u__kn__p__z__u(n: Nat, m: Nat, i: Nat, j: Nat, s: Real, t: Real, y: Real) -> Real:
    return top__u__kn__p__z__J__J(n,top__u__F__b__Z__a(i),top__u__F__b__Z__c(i)+s,top__u__F__b__Z__C(i),m,top__u__F__b__Z__a(j),top__u__F__b__Z__c(j),top__u__F__b__Z__C(j),1.0,t,y)

def top__u__kn__p__z__o(i: Nat, j: Nat, s: Real) -> Real:
    return top__u__kn__p__z__u(top__u__F__b__Z__m(i),top__u__F__b__Z__m(j),i,j,s,0.0,0.0)

def top__u__kn__p__z__p(i: Nat, j: Nat, t: Real, y: Real) -> Real:
    return top__u__kn__p__z__u(top__u__F__b__Z__m(i),top__u__F__b__Z__m(j),i,j,0.0,t,y)

def top__u__kn__p__z__v(n: Nat, i: Nat, j: Nat) -> Real:
    return real(top__u__F__b__Z__m(j))*(1+2*top__u__F__b__Z__a(j)*top__u__F__b__Z__C(j))*top__u__kn__p__z__u(n,top__u__F__b__Z__m(j)-1,i,j,0.0,0.0,0.0)-2*top__u__F__b__Z__a(j)*top__u__kn__p__z__u(n,top__u__F__b__Z__m(j)+1,i,j,0.0,0.0,0.0)

def top__u__kn__p__z__k(i: Nat, j: Nat) -> Real:
    return real(top__u__F__b__Z__m(i))*(1+2*top__u__F__b__Z__a(i)*top__u__F__b__Z__C(i))*top__u__kn__p__z__v(top__u__F__b__Z__m(i)-1,i,j)-2*top__u__F__b__Z__a(i)*top__u__kn__p__z__v(top__u__F__b__Z__m(i)+1,i,j)

def top__u__kn__p__z__c(i: Nat, j: Nat, t: Real) -> Real:
    return top__u__kn__p__z__J__K(top__u__F__b__Z__m(i),top__u__F__b__Z__a(i),top__u__F__b__Z__c(i),top__u__F__b__Z__C(i),top__u__F__b__Z__m(j),top__u__F__b__Z__a(j),top__u__F__b__Z__c(j),top__u__F__b__Z__C(j),t)

@table(top__u__F__b__X__n, top__u__F__b__X__n)
def top__u__kn__p__X(i: Nat, j: Nat) -> Real:
    return top__u__kn__p__x__o(i,j,0.0)

@table(top__u__F__b__Z__n, top__u__F__b__Z__n)
def top__u__kn__p__Z(i: Nat, j: Nat) -> Real:
    return top__u__kn__p__z__o(i,j,0.0)

@table(top__u__F__b__X__n, top__u__F__b__X__n)
def top__u__kn__p__U(i: Nat, j: Nat) -> Real:
    return top__u__kn__p__x__k(i,j)

@table(top__u__F__b__Z__n, top__u__F__b__Z__n)
def top__u__kn__p__W(i: Nat, j: Nat) -> Real:
    return top__u__kn__p__z__k(i,j)

def top__u__kn__p__f(i: Nat, j: Nat) -> Real:
    return top__u__kn__p__X(top__u__F__b__ix(i),top__u__F__b__ix(j))*top__u__kn__p__X(top__u__F__b__iy(i),top__u__F__b__iy(j))*top__u__kn__p__Z(top__u__F__b__iz(i),top__u__F__b__iz(j))

def top__u__kn__p__k(i: Nat, j: Nat) -> Real:
    a = top__u__kn__p__X(top__u__F__b__ix(i),top__u__F__b__ix(j))
    b = top__u__kn__p__X(top__u__F__b__iy(i),top__u__F__b__iy(j))
    c = top__u__kn__p__Z(top__u__F__b__iz(i),top__u__F__b__iz(j))
    return top__u__kn__p__U(top__u__F__b__ix(i),top__u__F__b__ix(j))*b*c+a*top__u__kn__p__U(top__u__F__b__iy(i),top__u__F__b__iy(j))*c+a*b*top__u__kn__p__W(top__u__F__b__iz(i),top__u__F__b__iz(j))

def top__u__kn__t__m(i: Nat, j: Nat) -> Real:
    return top__u__kn__p__k(i,j)

@table(top__u__F__b__n, top__u__F__b__n)
def top__u__kn__t__t(j: Nat, i: Nat) -> Real:
    return top__u__kn__t__m(i,j)

@table(top__u__F__n, top__u__F__b__n)
def top__u__kn__t__h(a: Nat, j: Nat) -> Real:
    return sum((top__u__F__c(a,k)*top__u__kn__t__t(j,top__u__F__id(a,k))) for k in range(top__u__F__ln(a)))

@table(top__u__F__n, top__u__F__n)
def top__u__kn__t__f(a: Nat, b: Nat) -> Real:
    return sum((top__u__F__c(b,k)*top__u__kn__t__h(a,top__u__F__id(b,k))) for k in range(top__u__F__ln(b)))

def top__u__kn__f(i: Nat, j: Nat) -> Real:
    return top__u__kn__t__f(i,j)

@table(3, 7, 7)
def top__u__S(l: Nat, i: Nat, j: Nat) -> Real:
    return top__u__ov__f(top__u__ix(l,i)%14,top__u__ix(l,j)%14)

top__u__s0__k = 0

def top__u__s0__S(l: Nat, i: Nat, j: Nat) -> Real:
    return top__u__S(l,i,j)

def top__u__s0__c(l: Nat, a: Nat, i: Nat) -> Real:
    return (1.0 if a==i else 0.0)

@table(3, 7)
def top__u__s0__g(l: Nat, a: Nat) -> Real:
    return sum((sum((top__u__s0__c(l,a,i)*top__u__s0__S(l,i,j)*top__u__s0__c(l,top__u__s0__k,j)) for j in range(7))) for i in range(7))

@table(3, 7, 7)
def top__u__s0__d(l: Nat, a: Nat, i: Nat) -> Real:
    return top__u__s0__c(l,top__u__s0__k,i)/sqrt(top__u__s0__g(l,top__u__s0__k)) if a==top__u__s0__k else top__u__s0__c(l,a,i)-top__u__s0__g(l,a)/top__u__s0__g(l,top__u__s0__k)*top__u__s0__c(l,top__u__s0__k,i)

assert all((top__u__s0__g(l,top__u__s0__k)>0) for l in range(3))  # top__u__s0__h

top__u__s1__k = 1

def top__u__s1__S(l: Nat, i: Nat, j: Nat) -> Real:
    return top__u__S(l,i,j)

def top__u__s1__c(l: Nat, a: Nat, i: Nat) -> Real:
    return top__u__s0__d(l,a,i)

# Left out here: 100 repetitive lines, which define top__u__s1__g, top__u__s1__d, top__u__s2__S, top__u__s2__c, top__u__s2__g, top__u__s2__d, top__u__s3__S, top__u__s3__c, top__u__s3__g, top__u__s3__d, top__u__s4__S, top__u__s4__c and more.

def top__u__lb(a: Nat) -> Nat:
    return 0 if a<7 else (1 if a<13 else 2)

def top__u__I(a: Nat, i: Nat) -> Nat:
    return top__u__ix(top__u__lb(a),i)%14

@table(14, 7)
def top__u__C(a: Nat, i: Nat) -> Real:
    return top__u__s6__d(top__u__lb(a),a%13%7,i)

def top__u__p__I(a: Nat, i: Nat) -> Nat:
    return top__u__I(a,i)

def top__u__p__C(a: Nat, i: Nat) -> Real:
    return top__u__C(a,i)

top__u__p__q0__y = 1.261

def top__u__p__q0__x__J__M(n: Nat, m: Nat, A: Real, B: Real, C: Real, D: Real, E: Real) -> Real:
    return sum((real(factorial(k)*choose(n,k)*choose(m,k))*E**k*Mo(n-k,A,C)*Mo(m-k,B,D)) for k in range(min(n,m)+1))

def top__u__p__q0__x__J__J(n: Nat, a: Real, c: Real, C: Real, m: Nat, b: Real, d: Real, D: Real, v: Real, t: Real, y: Real) -> Real:
    p = a+b+t
    P = (a*c+b*d+t*y)/p
    return exp(-(a*b*(c-d)**2+a*t*(c-y)**2+b*t*(d-y)**2)/p)*(sqrt(pi/p)*top__u__p__q0__x__J__M(n,m,P-c,v*(P-d),C+1/(2*p),D+v**2/(2*p),v/(2*p)))

def top__u__p__q0__x__J__K(n: Nat, a: Real, c: Real, C: Real, m: Nat, b: Real, d: Real, D: Real, t: Real) -> Real:
    l = t/(b+t)
    return sqrt(pi/(b+t))*top__u__p__q0__x__J__J(n,a,c,C,m,b*l,d,D+1/(2*(b+t)),l,0.0,0.0)

def top__u__p__q0__x__u(n: Nat, m: Nat, i: Nat, j: Nat, s: Real, t: Real, y: Real) -> Real:
    return top__u__p__q0__x__J__J(n,top__u__F__b__X__a(i),top__u__F__b__X__c(i)+s,top__u__F__b__X__C(i),m,top__u__F__b__X__a(j),top__u__F__b__X__c(j),top__u__F__b__X__C(j),1.0,t,y)

def top__u__p__q0__x__o(i: Nat, j: Nat, s: Real) -> Real:
    return top__u__p__q0__x__u(top__u__F__b__X__m(i),top__u__F__b__X__m(j),i,j,s,0.0,0.0)

def top__u__p__q0__x__p(i: Nat, j: Nat, t: Real, y: Real) -> Real:
    return top__u__p__q0__x__u(top__u__F__b__X__m(i),top__u__F__b__X__m(j),i,j,0.0,t,y)

def top__u__p__q0__x__v(n: Nat, i: Nat, j: Nat) -> Real:
    return real(top__u__F__b__X__m(j))*(1+2*top__u__F__b__X__a(j)*top__u__F__b__X__C(j))*top__u__p__q0__x__u(n,top__u__F__b__X__m(j)-1,i,j,0.0,0.0,0.0)-2*top__u__F__b__X__a(j)*top__u__p__q0__x__u(n,top__u__F__b__X__m(j)+1,i,j,0.0,0.0,0.0)

def top__u__p__q0__x__k(i: Nat, j: Nat) -> Real:
    return real(top__u__F__b__X__m(i))*(1+2*top__u__F__b__X__a(i)*top__u__F__b__X__C(i))*top__u__p__q0__x__v(top__u__F__b__X__m(i)-1,i,j)-2*top__u__F__b__X__a(i)*top__u__p__q0__x__v(top__u__F__b__X__m(i)+1,i,j)

def top__u__p__q0__x__c(i: Nat, j: Nat, t: Real) -> Real:
    return top__u__p__q0__x__J__K(top__u__F__b__X__m(i),top__u__F__b__X__a(i),top__u__F__b__X__c(i),top__u__F__b__X__C(i),top__u__F__b__X__m(j),top__u__F__b__X__a(j),top__u__F__b__X__c(j),top__u__F__b__X__C(j),t)

def top__u__p__q0__z__J__M(n: Nat, m: Nat, A: Real, B: Real, C: Real, D: Real, E: Real) -> Real:
    return sum((real(factorial(k)*choose(n,k)*choose(m,k))*E**k*Mo(n-k,A,C)*Mo(m-k,B,D)) for k in range(min(n,m)+1))

def top__u__p__q0__z__J__J(n: Nat, a: Real, c: Real, C: Real, m: Nat, b: Real, d: Real, D: Real, v: Real, t: Real, y: Real) -> Real:
    p = a+b+t
    P = (a*c+b*d+t*y)/p
    return exp(-(a*b*(c-d)**2+a*t*(c-y)**2+b*t*(d-y)**2)/p)*(sqrt(pi/p)*top__u__p__q0__z__J__M(n,m,P-c,v*(P-d),C+1/(2*p),D+v**2/(2*p),v/(2*p)))

def top__u__p__q0__z__J__K(n: Nat, a: Real, c: Real, C: Real, m: Nat, b: Real, d: Real, D: Real, t: Real) -> Real:
    l = t/(b+t)
    return sqrt(pi/(b+t))*top__u__p__q0__z__J__J(n,a,c,C,m,b*l,d,D+1/(2*(b+t)),l,0.0,0.0)

def top__u__p__q0__z__u(n: Nat, m: Nat, i: Nat, j: Nat, s: Real, t: Real, y: Real) -> Real:
    return top__u__p__q0__z__J__J(n,top__u__F__b__Z__a(i),top__u__F__b__Z__c(i)+s,top__u__F__b__Z__C(i),m,top__u__F__b__Z__a(j),top__u__F__b__Z__c(j),top__u__F__b__Z__C(j),1.0,t,y)

def top__u__p__q0__z__o(i: Nat, j: Nat, s: Real) -> Real:
    return top__u__p__q0__z__u(top__u__F__b__Z__m(i),top__u__F__b__Z__m(j),i,j,s,0.0,0.0)

def top__u__p__q0__z__p(i: Nat, j: Nat, t: Real, y: Real) -> Real:
    return top__u__p__q0__z__u(top__u__F__b__Z__m(i),top__u__F__b__Z__m(j),i,j,0.0,t,y)

def top__u__p__q0__z__v(n: Nat, i: Nat, j: Nat) -> Real:
    return real(top__u__F__b__Z__m(j))*(1+2*top__u__F__b__Z__a(j)*top__u__F__b__Z__C(j))*top__u__p__q0__z__u(n,top__u__F__b__Z__m(j)-1,i,j,0.0,0.0,0.0)-2*top__u__F__b__Z__a(j)*top__u__p__q0__z__u(n,top__u__F__b__Z__m(j)+1,i,j,0.0,0.0,0.0)

def top__u__p__q0__z__k(i: Nat, j: Nat) -> Real:
    return real(top__u__F__b__Z__m(i))*(1+2*top__u__F__b__Z__a(i)*top__u__F__b__Z__C(i))*top__u__p__q0__z__v(top__u__F__b__Z__m(i)-1,i,j)-2*top__u__F__b__Z__a(i)*top__u__p__q0__z__v(top__u__F__b__Z__m(i)+1,i,j)

def top__u__p__q0__z__c(i: Nat, j: Nat, t: Real) -> Real:
    return top__u__p__q0__z__J__K(top__u__F__b__Z__m(i),top__u__F__b__Z__a(i),top__u__F__b__Z__c(i),top__u__F__b__Z__C(i),top__u__F__b__Z__m(j),top__u__F__b__Z__a(j),top__u__F__b__Z__c(j),top__u__F__b__Z__C(j),t)

@table(top__u__F__b__X__n, top__u__F__b__X__n, top__u__co__gp__n)
def top__u__p__q0__X(i: Nat, j: Nat, k: Nat) -> Real:
    return top__u__p__q0__x__p(i,j,top__u__co__gp__t(k),0.0)

@table(top__u__F__b__Z__n, top__u__F__b__Z__n, top__u__co__gp__n)
def top__u__p__q0__Z(i: Nat, j: Nat, k: Nat) -> Real:
    return top__u__co__gp__c(k)*top__u__p__q0__z__p(i,j,top__u__co__gp__t(k),top__u__p__q0__y)

def top__u__p__q0__m(i: Nat, j: Nat) -> Real:
    a = top__u__F__b__ix(i)
    b = top__u__F__b__ix(j)
    c = top__u__F__b__iy(i)
    d = top__u__F__b__iy(j)
    u = top__u__F__b__iz(i)
    v = top__u__F__b__iz(j)
    return sum((top__u__p__q0__X(a,b,k)*top__u__p__q0__X(c,d,k)*top__u__p__q0__Z(u,v,k)) for k in range(top__u__co__gp__n))

def top__u__p__q0__t__m(i: Nat, j: Nat) -> Real:
    return top__u__p__q0__m(i,j)

@table(top__u__F__b__n, top__u__F__b__n)
def top__u__p__q0__t__t(j: Nat, i: Nat) -> Real:
    return top__u__p__q0__t__m(i,j)

@table(top__u__F__n, top__u__F__b__n)
def top__u__p__q0__t__h(a: Nat, j: Nat) -> Real:
    return sum((top__u__F__c(a,k)*top__u__p__q0__t__t(j,top__u__F__id(a,k))) for k in range(top__u__F__ln(a)))

@table(top__u__F__n, top__u__F__n)
def top__u__p__q0__t__f(a: Nat, b: Nat) -> Real:
    return sum((top__u__F__c(b,k)*top__u__p__q0__t__h(a,top__u__F__id(b,k))) for k in range(top__u__F__ln(b)))

def top__u__p__q0__f(i: Nat, j: Nat) -> Real:
    return top__u__p__q0__t__f(i,j)

top__u__p__q1__y = -1.659

# Left out here: 289 repetitive lines, which define top__u__p__q1__x__J__M, top__u__p__q1__x__J__J, top__u__p__q1__x__J__K, top__u__p__q1__x__u, top__u__p__q1__x__o, top__u__p__q1__x__p, top__u__p__q1__x__v, top__u__p__q1__x__k, top__u__p__q1__x__c, top__u__p__q1__z__J__M, top__u__p__q1__z__J__J, top__u__p__q1__z__J__K and more.

def top__u__p__E__xa(x: Nat) -> Nat: ...

def top__u__p__E__xb(x: Nat) -> Nat: ...

def top__u__p__E__xi(a: Nat, b: Nat) -> Nat: ...

def top__u__p__E__px(a: Nat) -> Nat: ...

def top__u__p__E__py(a: Nat) -> Nat: ...

def top__u__p__E__pp__nz_() -> Nat: ...
top__u__p__E__pp__nz = top__u__p__E__pp__nz_()

def top__u__p__E__pp__u(w: Nat) -> Nat: ...

def top__u__p__E__pp__v(w: Nat) -> Nat: ...

def top__u__p__E__pp__id(p: Nat, q: Nat, j: Nat) -> Nat: ...

def top__u__p__E__pp__P(i: Nat, k: Nat) -> Real:
    return (top__u__F__b__Z__a(i)*top__u__F__b__Z__c(i)+top__u__F__b__Z__a(k)*top__u__F__b__Z__c(k))/(top__u__F__b__Z__a(i)+top__u__F__b__Z__a(k))

def top__u__p__E__pp__Z__m(i: Nat) -> Nat: ...

def top__u__p__E__pp__Z__w(i: Nat) -> Nat:
    return i

@table(top__u__p__E__pp__nz)
def top__u__p__E__pp__Z__a0(i: Nat) -> Real:
    return top__u__F__b__Z__a(top__u__p__E__pp__u(i))+top__u__F__b__Z__a(top__u__p__E__pp__v(i))

@table(top__u__p__E__pp__nz)
def top__u__p__E__pp__Z__cen(i: Nat) -> Real:
    return top__u__p__E__pp__P(top__u__p__E__pp__u(i),top__u__p__E__pp__v(i))

def top__u__p__E__pp__Z__C(i: Nat) -> Real:
    return 0.0

def top__u__p__E__pp__Z__c(i: Nat) -> Real:
    return top__u__p__E__pp__Z__cen(top__u__p__E__pp__Z__w(i))

def top__u__p__E__pp__Z__a(i: Nat) -> Real:
    return top__u__p__E__pp__Z__a0(i) if top__u__p__E__pp__Z__a0(i)>0 else 1.0

def top__u__p__E__pp__B__X__n_() -> Nat: ...
top__u__p__E__pp__B__X__n = top__u__p__E__pp__B__X__n_()

def top__u__p__E__pp__B__X__m(i: Nat) -> Nat: ...

def top__u__p__E__pp__B__X__w(i: Nat) -> Nat: ...

def top__u__p__E__pp__B__X__Xh(i: Nat) -> Real: ...
def top__u__p__E__pp__B__X__Xl(i: Nat) -> Real: ...
def top__u__p__E__pp__B__X__a0(i: Nat) -> Real:
    return top__u__p__E__pp__B__X__Xh(i)+top__u__p__E__pp__B__X__Xl(i)
def top__u__p__E__pp__B__X__cen(i: Nat) -> Real: ...

def top__u__p__E__pp__B__X__C(i: Nat) -> Real: ...

def top__u__p__E__pp__B__X__c(i: Nat) -> Real:
    return top__u__p__E__pp__B__X__cen(top__u__p__E__pp__B__X__w(i))

def top__u__p__E__pp__B__X__a(i: Nat) -> Real:
    return top__u__p__E__pp__B__X__a0(i) if top__u__p__E__pp__B__X__a0(i)>0 else 1.0

def top__u__p__E__pp__B__n_() -> Nat: ...
top__u__p__E__pp__B__n = top__u__p__E__pp__B__n_()

def top__u__p__E__pp__B__ix(i: Nat) -> Nat: ...

def top__u__p__E__pp__B__iy(i: Nat) -> Nat: ...

def top__u__p__E__pp__B__iz(i: Nat) -> Nat: ...

def top__u__p__E__pp__tb(i: Nat, k: Nat, s: Nat) -> Real:
    return real(choose(top__u__F__b__Z__m(i),s))*Mo(top__u__F__b__Z__m(i)-s,top__u__p__E__pp__P(i,k)-top__u__F__b__Z__c(i),top__u__F__b__Z__C(i))

@table(top__u__F__b__Z__n, top__u__F__b__Z__n, 4, 4)
def top__u__p__E__pp__co(i: Nat, k: Nat, s: Nat, t: Nat) -> Real:
    return exp(-(top__u__F__b__Z__a(i)*top__u__F__b__Z__a(k)/(top__u__F__b__Z__a(i)+top__u__F__b__Z__a(k))*(top__u__F__b__Z__c(i)-top__u__F__b__Z__c(k))**2))*top__u__p__E__pp__tb(i,k,s)*top__u__p__E__pp__tb(k,i,t)

def top__u__p__E__pp__xx(i: Nat, k: Nat, w: Nat) -> Nat:
    return 1 if top__u__F__b__X__c(i)==0 and top__u__F__b__X__c(k)==0 and top__u__p__E__pp__B__X__c(w)==0 and top__u__F__b__X__C(i)==0 and top__u__F__b__X__C(k)==0 and top__u__p__E__pp__B__X__C(w)==0 and top__u__p__E__pp__B__X__m(w)==top__u__F__b__X__m(i)+top__u__F__b__X__m(k) and top__u__p__E__pp__B__X__a(w)==top__u__F__b__X__a(i)+top__u__F__b__X__a(k) else 0

def top__u__p__E__pp__zz(i: Nat, k: Nat, w: Nat) -> Nat:
    return 1 if top__u__F__b__Z__a(top__u__p__E__pp__u(w))==top__u__F__b__Z__a(i) and top__u__F__b__Z__w(top__u__p__E__pp__u(w))==top__u__F__b__Z__w(i) and top__u__F__b__Z__a(top__u__p__E__pp__v(w))==top__u__F__b__Z__a(k) and top__u__F__b__Z__w(top__u__p__E__pp__v(w))==top__u__F__b__Z__w(k) else 0

assert all((all((all((top__u__p__E__pp__xx(top__u__F__b__ix(p),top__u__F__b__ix(q),top__u__p__E__pp__B__ix(top__u__p__E__pp__id(p,q,j)))==1 and top__u__p__E__pp__xx(top__u__F__b__iy(p),top__u__F__b__iy(q),top__u__p__E__pp__B__iy(top__u__p__E__pp__id(p,q,j)))==1 and top__u__p__E__pp__Z__m(top__u__p__E__pp__B__iz(top__u__p__E__pp__id(p,q,j)))==j and (top__u__p__E__pp__zz(top__u__F__b__iz(p),top__u__F__b__iz(q),top__u__p__E__pp__B__iz(top__u__p__E__pp__id(p,q,j)))==1 or top__u__p__E__pp__zz(top__u__F__b__iz(q),top__u__F__b__iz(p),top__u__p__E__pp__B__iz(top__u__p__E__pp__id(p,q,j)))==1)) for j in range(top__u__F__b__Z__m(top__u__F__b__iz(p))+top__u__F__b__Z__m(top__u__F__b__iz(q))+1))) for q in range(top__u__F__b__n))) for p in range(top__u__F__b__n))  # top__u__p__E__pp__h

def top__u__p__E__cv__x__J__M(n: Nat, m: Nat, A: Real, B: Real, C: Real, D: Real, E: Real) -> Real:
    return sum((real(factorial(k)*choose(n,k)*choose(m,k))*E**k*Mo(n-k,A,C)*Mo(m-k,B,D)) for k in range(min(n,m)+1))

def top__u__p__E__cv__x__J__J(n: Nat, a: Real, c: Real, C: Real, m: Nat, b: Real, d: Real, D: Real, v: Real, t: Real, y: Real) -> Real:
    p = a+b+t
    P = (a*c+b*d+t*y)/p
    return exp(-(a*b*(c-d)**2+a*t*(c-y)**2+b*t*(d-y)**2)/p)*(sqrt(pi/p)*top__u__p__E__cv__x__J__M(n,m,P-c,v*(P-d),C+1/(2*p),D+v**2/(2*p),v/(2*p)))

def top__u__p__E__cv__x__J__K(n: Nat, a: Real, c: Real, C: Real, m: Nat, b: Real, d: Real, D: Real, t: Real) -> Real:
    l = t/(b+t)
    return sqrt(pi/(b+t))*top__u__p__E__cv__x__J__J(n,a,c,C,m,b*l,d,D+1/(2*(b+t)),l,0.0,0.0)

def top__u__p__E__cv__x__u(n: Nat, m: Nat, i: Nat, j: Nat, s: Real, t: Real, y: Real) -> Real:
    return top__u__p__E__cv__x__J__J(n,top__u__p__E__pp__B__X__a(i),top__u__p__E__pp__B__X__c(i)+s,top__u__p__E__pp__B__X__C(i),m,top__u__p__E__pp__B__X__a(j),top__u__p__E__pp__B__X__c(j),top__u__p__E__pp__B__X__C(j),1.0,t,y)

def top__u__p__E__cv__x__o(i: Nat, j: Nat, s: Real) -> Real:
    return top__u__p__E__cv__x__u(top__u__p__E__pp__B__X__m(i),top__u__p__E__pp__B__X__m(j),i,j,s,0.0,0.0)

def top__u__p__E__cv__x__p(i: Nat, j: Nat, t: Real, y: Real) -> Real:
    return top__u__p__E__cv__x__u(top__u__p__E__pp__B__X__m(i),top__u__p__E__pp__B__X__m(j),i,j,0.0,t,y)

def top__u__p__E__cv__x__v(n: Nat, i: Nat, j: Nat) -> Real:
    return real(top__u__p__E__pp__B__X__m(j))*(1+2*top__u__p__E__pp__B__X__a(j)*top__u__p__E__pp__B__X__C(j))*top__u__p__E__cv__x__u(n,top__u__p__E__pp__B__X__m(j)-1,i,j,0.0,0.0,0.0)-2*top__u__p__E__pp__B__X__a(j)*top__u__p__E__cv__x__u(n,top__u__p__E__pp__B__X__m(j)+1,i,j,0.0,0.0,0.0)

def top__u__p__E__cv__x__k(i: Nat, j: Nat) -> Real:
    return real(top__u__p__E__pp__B__X__m(i))*(1+2*top__u__p__E__pp__B__X__a(i)*top__u__p__E__pp__B__X__C(i))*top__u__p__E__cv__x__v(top__u__p__E__pp__B__X__m(i)-1,i,j)-2*top__u__p__E__pp__B__X__a(i)*top__u__p__E__cv__x__v(top__u__p__E__pp__B__X__m(i)+1,i,j)

def top__u__p__E__cv__x__c(i: Nat, j: Nat, t: Real) -> Real:
    return top__u__p__E__cv__x__J__K(top__u__p__E__pp__B__X__m(i),top__u__p__E__pp__B__X__a(i),top__u__p__E__pp__B__X__c(i),top__u__p__E__pp__B__X__C(i),top__u__p__E__pp__B__X__m(j),top__u__p__E__pp__B__X__a(j),top__u__p__E__pp__B__X__c(j),top__u__p__E__pp__B__X__C(j),t)

def top__u__p__E__cv__z__J__M(n: Nat, m: Nat, A: Real, B: Real, C: Real, D: Real, E: Real) -> Real:
    return sum((real(factorial(k)*choose(n,k)*choose(m,k))*E**k*Mo(n-k,A,C)*Mo(m-k,B,D)) for k in range(min(n,m)+1))

def top__u__p__E__cv__z__J__J(n: Nat, a: Real, c: Real, C: Real, m: Nat, b: Real, d: Real, D: Real, v: Real, t: Real, y: Real) -> Real:
    p = a+b+t
    P = (a*c+b*d+t*y)/p
    return exp(-(a*b*(c-d)**2+a*t*(c-y)**2+b*t*(d-y)**2)/p)*(sqrt(pi/p)*top__u__p__E__cv__z__J__M(n,m,P-c,v*(P-d),C+1/(2*p),D+v**2/(2*p),v/(2*p)))

def top__u__p__E__cv__z__J__K(n: Nat, a: Real, c: Real, C: Real, m: Nat, b: Real, d: Real, D: Real, t: Real) -> Real:
    l = t/(b+t)
    return sqrt(pi/(b+t))*top__u__p__E__cv__z__J__J(n,a,c,C,m,b*l,d,D+1/(2*(b+t)),l,0.0,0.0)

def top__u__p__E__cv__z__u(n: Nat, m: Nat, i: Nat, j: Nat, s: Real, t: Real, y: Real) -> Real:
    return top__u__p__E__cv__z__J__J(n,top__u__p__E__pp__Z__a(i),top__u__p__E__pp__Z__c(i)+s,top__u__p__E__pp__Z__C(i),m,top__u__p__E__pp__Z__a(j),top__u__p__E__pp__Z__c(j),top__u__p__E__pp__Z__C(j),1.0,t,y)

def top__u__p__E__cv__z__o(i: Nat, j: Nat, s: Real) -> Real:
    return top__u__p__E__cv__z__u(top__u__p__E__pp__Z__m(i),top__u__p__E__pp__Z__m(j),i,j,s,0.0,0.0)

def top__u__p__E__cv__z__p(i: Nat, j: Nat, t: Real, y: Real) -> Real:
    return top__u__p__E__cv__z__u(top__u__p__E__pp__Z__m(i),top__u__p__E__pp__Z__m(j),i,j,0.0,t,y)

def top__u__p__E__cv__z__v(n: Nat, i: Nat, j: Nat) -> Real:
    return real(top__u__p__E__pp__Z__m(j))*(1+2*top__u__p__E__pp__Z__a(j)*top__u__p__E__pp__Z__C(j))*top__u__p__E__cv__z__u(n,top__u__p__E__pp__Z__m(j)-1,i,j,0.0,0.0,0.0)-2*top__u__p__E__pp__Z__a(j)*top__u__p__E__cv__z__u(n,top__u__p__E__pp__Z__m(j)+1,i,j,0.0,0.0,0.0)

def top__u__p__E__cv__z__k(i: Nat, j: Nat) -> Real:
    return real(top__u__p__E__pp__Z__m(i))*(1+2*top__u__p__E__pp__Z__a(i)*top__u__p__E__pp__Z__C(i))*top__u__p__E__cv__z__v(top__u__p__E__pp__Z__m(i)-1,i,j)-2*top__u__p__E__pp__Z__a(i)*top__u__p__E__cv__z__v(top__u__p__E__pp__Z__m(i)+1,i,j)

def top__u__p__E__cv__z__c(i: Nat, j: Nat, t: Real) -> Real:
    return top__u__p__E__cv__z__J__K(top__u__p__E__pp__Z__m(i),top__u__p__E__pp__Z__a(i),top__u__p__E__pp__Z__c(i),top__u__p__E__pp__Z__C(i),top__u__p__E__pp__Z__m(j),top__u__p__E__pp__Z__a(j),top__u__p__E__pp__Z__c(j),top__u__p__E__pp__Z__C(j),t)

@table(top__u__p__E__pp__B__X__n, top__u__p__E__pp__B__X__n, top__u__co__gp__n)
def top__u__p__E__cv__X(i: Nat, j: Nat, k: Nat) -> Real:
    return top__u__p__E__cv__x__c(i,j,top__u__co__gp__t(k))

@table(top__u__p__E__pp__nz, top__u__p__E__pp__nz, top__u__co__gp__n)
def top__u__p__E__cv__Z(i: Nat, j: Nat, k: Nat) -> Real:
    return top__u__co__gp__c(k)*top__u__p__E__cv__z__c(i,j,top__u__co__gp__t(k))

def top__u__p__E__cv__f(i: Nat, j: Nat) -> Real:
    a = top__u__p__E__pp__B__ix(i)
    b = top__u__p__E__pp__B__ix(j)
    c = top__u__p__E__pp__B__iy(i)
    d = top__u__p__E__pp__B__iy(j)
    u = top__u__p__E__pp__B__iz(i)
    v = top__u__p__E__pp__B__iz(j)
    return sum((top__u__p__E__cv__X(a,b,k)*top__u__p__E__cv__X(c,d,k)*top__u__p__E__cv__Z(u,v,k)) for k in range(top__u__co__gp__n))

def top__u__p__E__M__n_() -> Nat: ...
top__u__p__E__M__n = top__u__p__E__M__n_()

def top__u__p__E__M__mx_() -> Nat: ...
top__u__p__E__M__mx = top__u__p__E__M__mx_()

def top__u__p__E__M__cl(x: Nat) -> Nat: ...

def top__u__p__E__M__en(c: Nat, j: Nat) -> Nat: ...

def top__u__p__E__M__ps(y: Nat) -> Nat: ...

def top__u__p__E__M__m(x: Nat, y: Nat) -> Real:
    return top__u__p__E__cv__f(x,y)

@table(top__u__p__E__M__n, top__u__p__E__M__mx)
def top__u__p__E__M__t(x: Nat, j: Nat) -> Real:
    return 0.0 if top__u__p__E__M__en(top__u__p__E__M__cl(x),j)==0 else top__u__p__E__M__m(x,top__u__p__E__M__en(top__u__p__E__M__cl(x),j)-1)

def top__u__p__E__M__f(x: Nat, y: Nat) -> Real:
    j = top__u__p__E__M__ps(y)
    return top__u__p__E__M__t(x,j) if top__u__p__E__M__en(top__u__p__E__M__cl(x),j)==y+1 else top__u__p__E__M__m(x,y)

def top__u__p__E__a1__m(x: Nat, l: Nat) -> Real:
    return top__u__p__E__M__f(x,l)

def top__u__p__E__a1__g(x: Nat, p: Nat, q: Nat) -> Real:
    i = top__u__F__b__iz(p)
    k = top__u__F__b__iz(q)
    return sum((sum((top__u__p__E__pp__co(i,k,s,t)*top__u__p__E__a1__m(x,top__u__p__E__pp__id(p,q,s+t))) for t in range(top__u__F__b__Z__m(k)+1))) for s in range(top__u__F__b__Z__m(i)+1))

def top__u__p__E__a1__g1(x: Nat, p: Nat, b: Nat) -> Real:
    return sum((top__u__F__c(b,k)*top__u__p__E__a1__g(x,p,top__u__F__id(b,k))) for k in range(top__u__F__ln(b)))

def top__u__p__E__a1__t1__n_() -> Nat: ...
top__u__p__E__a1__t1__n = top__u__p__E__a1__t1__n_()

def top__u__p__E__a1__t1__mx_() -> Nat: ...
top__u__p__E__a1__t1__mx = top__u__p__E__a1__t1__mx_()

def top__u__p__E__a1__t1__cl(x: Nat) -> Nat: ...

def top__u__p__E__a1__t1__en(c: Nat, j: Nat) -> Nat: ...

def top__u__p__E__a1__t1__ps(y: Nat) -> Nat: ...

def top__u__p__E__a1__t1__m(x: Nat, y: Nat) -> Real:
    return top__u__p__E__a1__g1(x,y//top__u__F__n,y%top__u__F__n)

@table(top__u__p__E__a1__t1__n, top__u__p__E__a1__t1__mx)
def top__u__p__E__a1__t1__t(x: Nat, j: Nat) -> Real:
    return 0.0 if top__u__p__E__a1__t1__en(top__u__p__E__a1__t1__cl(x),j)==0 else top__u__p__E__a1__t1__m(x,top__u__p__E__a1__t1__en(top__u__p__E__a1__t1__cl(x),j)-1)

def top__u__p__E__a1__t1__f(x: Nat, y: Nat) -> Real:
    j = top__u__p__E__a1__t1__ps(y)
    return top__u__p__E__a1__t1__t(x,j) if top__u__p__E__a1__t1__en(top__u__p__E__a1__t1__cl(x),j)==y+1 else top__u__p__E__a1__t1__m(x,y)

def top__u__p__E__a1__g2(x: Nat, a: Nat, b: Nat) -> Real:
    return sum((top__u__F__c(a,k)*top__u__p__E__a1__t1__f(x,top__u__F__id(a,k)*top__u__F__n+b)) for k in range(top__u__F__ln(a)))

def top__u__p__E__a1__t2__n_() -> Nat: ...
top__u__p__E__a1__t2__n = top__u__p__E__a1__t2__n_()

def top__u__p__E__a1__t2__mx_() -> Nat: ...
top__u__p__E__a1__t2__mx = top__u__p__E__a1__t2__mx_()

def top__u__p__E__a1__t2__cl(x: Nat) -> Nat: ...

def top__u__p__E__a1__t2__en(c: Nat, j: Nat) -> Nat: ...

def top__u__p__E__a1__t2__ps(y: Nat) -> Nat: ...

def top__u__p__E__a1__t2__m(x: Nat, y: Nat) -> Real:
    return top__u__p__E__a1__g2(x,y//top__u__F__n,y%top__u__F__n)

@table(top__u__p__E__a1__t2__n, top__u__p__E__a1__t2__mx)
def top__u__p__E__a1__t2__t(x: Nat, j: Nat) -> Real:
    return 0.0 if top__u__p__E__a1__t2__en(top__u__p__E__a1__t2__cl(x),j)==0 else top__u__p__E__a1__t2__m(x,top__u__p__E__a1__t2__en(top__u__p__E__a1__t2__cl(x),j)-1)

def top__u__p__E__a1__t2__f(x: Nat, y: Nat) -> Real:
    j = top__u__p__E__a1__t2__ps(y)
    return top__u__p__E__a1__t2__t(x,j) if top__u__p__E__a1__t2__en(top__u__p__E__a1__t2__cl(x),j)==y+1 else top__u__p__E__a1__t2__m(x,y)

def top__u__p__E__a1__f(x: Nat, a: Nat, b: Nat) -> Real:
    return top__u__p__E__a1__t2__f(x,a*top__u__F__n+b) if b<=a else top__u__p__E__a1__t2__f(x,b*top__u__F__n+a)

assert all((all((top__u__F__id(a,k)<top__u__F__b__n) for k in range(top__u__F__ln(a)))) for a in range(top__u__F__n))  # top__u__p__E__a1__h

def top__u__p__E__a2__m(x: Nat, l: Nat) -> Real:
    return top__u__p__E__a1__f(l,top__u__p__E__xa(x),top__u__p__E__xb(x))

# Left out here: 62 repetitive lines, which define top__u__p__E__a2__g, top__u__p__E__a2__g1, top__u__p__E__a2__t1__n_, top__u__p__E__a2__t1__mx_, top__u__p__E__a2__t1__cl, top__u__p__E__a2__t1__en, top__u__p__E__a2__t1__ps, top__u__p__E__a2__t1__m, top__u__p__E__a2__t1__t, top__u__p__E__a2__t1__f, top__u__p__E__a2__g2, top__u__p__E__a2__t2__n_ and more.

def top__u__p__E__f(a: Nat, b: Nat, c: Nat, d: Nat) -> Real:
    return top__u__p__E__a2__f(top__u__p__E__xi(a,b),c,d) if (top__u__p__E__px(a)+top__u__p__E__px(b))%2==(top__u__p__E__px(c)+top__u__p__E__px(d))%2 and (top__u__p__E__py(a)+top__u__p__E__py(b))%2==(top__u__p__E__py(c)+top__u__p__E__py(d))%2 else 0.0

assert all((all(((top__u__p__E__xa(top__u__p__E__xi(a,b))==a and top__u__p__E__xb(top__u__p__E__xi(a,b))==b) or (top__u__p__E__xa(top__u__p__E__xi(a,b))==b and top__u__p__E__xb(top__u__p__E__xi(a,b))==a)) for b in range(top__u__F__n))) for a in range(top__u__F__n))  # top__u__p__E__h

assert all((all((top__u__F__b__X__c(top__u__F__b__ix(top__u__F__id(a,k)))==0 and top__u__F__b__X__c(top__u__F__b__iy(top__u__F__id(a,k)))==0 and top__u__F__b__X__m(top__u__F__b__ix(top__u__F__id(a,k)))%2==top__u__p__E__px(a)%2 and top__u__F__b__X__m(top__u__F__b__iy(top__u__F__id(a,k)))%2==top__u__p__E__py(a)%2) for k in range(top__u__F__ln(a)))) for a in range(top__u__F__n))  # top__u__p__E__hp

@table(14, 14)
def top__u__p__v(i: Nat, j: Nat) -> Real:
    return 6*top__u__p__q0__f(i,j)+4*top__u__p__q1__f(i,j)+top__u__p__q2__f(i,j)+top__u__p__q3__f(i,j)

@table(14, 14, 14, 14)
def top__u__p__e(i: Nat, j: Nat, k: Nat, l: Nat) -> Real:
    return top__u__p__E__f(i,j,k,l)

def top__u__p__Vn(a: Nat) -> Real:
    return sum((sum((top__u__p__C(a,i)*top__u__p__v(top__u__p__I(a,i),top__u__p__I(a,j))*top__u__p__C(a,j)) for j in range(7))) for i in range(7))

def top__u__p__Wn(a: Nat, b: Nat, c: Nat, d: Nat) -> Real:
    return sum((sum((top__u__p__C(a,i)*top__u__p__C(b,j)*sum((sum((top__u__p__C(c,k)*top__u__p__C(d,l)*top__u__p__e(top__u__p__I(a,i),top__u__p__I(b,j),top__u__p__I(c,k),top__u__p__I(d,l))) for l in range(7))) for k in range(7))) for j in range(7))) for i in range(7))

def top__u__m__I(a: Nat, i: Nat) -> Nat:
    return top__u__I(a,i)

def top__u__m__C(a: Nat, i: Nat) -> Real:
    return top__u__C(a,i)

top__u__m__q0__y = 1.261

def top__u__m__q0__x__J__M(n: Nat, m: Nat, A: Real, B: Real, C: Real, D: Real, E: Real) -> Real:
    return sum((real(factorial(k)*choose(n,k)*choose(m,k))*E**k*Mo(n-k,A,C)*Mo(m-k,B,D)) for k in range(min(n,m)+1))

def top__u__m__q0__x__J__J(n: Nat, a: Real, c: Real, C: Real, m: Nat, b: Real, d: Real, D: Real, v: Real, t: Real, y: Real) -> Real:
    p = a+b+t
    P = (a*c+b*d+t*y)/p
    return exp(-(a*b*(c-d)**2+a*t*(c-y)**2+b*t*(d-y)**2)/p)*(sqrt(pi/p)*top__u__m__q0__x__J__M(n,m,P-c,v*(P-d),C+1/(2*p),D+v**2/(2*p),v/(2*p)))

def top__u__m__q0__x__J__K(n: Nat, a: Real, c: Real, C: Real, m: Nat, b: Real, d: Real, D: Real, t: Real) -> Real:
    l = t/(b+t)
    return sqrt(pi/(b+t))*top__u__m__q0__x__J__J(n,a,c,C,m,b*l,d,D+1/(2*(b+t)),l,0.0,0.0)

def top__u__m__q0__x__u(n: Nat, m: Nat, i: Nat, j: Nat, s: Real, t: Real, y: Real) -> Real:
    return top__u__m__q0__x__J__J(n,top__u__F__b__X__a(i),top__u__F__b__X__c(i)+s,top__u__F__b__X__C(i),m,top__u__F__b__X__a(j),top__u__F__b__X__c(j),top__u__F__b__X__C(j),1.0,t,y)

def top__u__m__q0__x__o(i: Nat, j: Nat, s: Real) -> Real:
    return top__u__m__q0__x__u(top__u__F__b__X__m(i),top__u__F__b__X__m(j),i,j,s,0.0,0.0)

def top__u__m__q0__x__p(i: Nat, j: Nat, t: Real, y: Real) -> Real:
    return top__u__m__q0__x__u(top__u__F__b__X__m(i),top__u__F__b__X__m(j),i,j,0.0,t,y)

def top__u__m__q0__x__v(n: Nat, i: Nat, j: Nat) -> Real:
    return real(top__u__F__b__X__m(j))*(1+2*top__u__F__b__X__a(j)*top__u__F__b__X__C(j))*top__u__m__q0__x__u(n,top__u__F__b__X__m(j)-1,i,j,0.0,0.0,0.0)-2*top__u__F__b__X__a(j)*top__u__m__q0__x__u(n,top__u__F__b__X__m(j)+1,i,j,0.0,0.0,0.0)

def top__u__m__q0__x__k(i: Nat, j: Nat) -> Real:
    return real(top__u__F__b__X__m(i))*(1+2*top__u__F__b__X__a(i)*top__u__F__b__X__C(i))*top__u__m__q0__x__v(top__u__F__b__X__m(i)-1,i,j)-2*top__u__F__b__X__a(i)*top__u__m__q0__x__v(top__u__F__b__X__m(i)+1,i,j)

def top__u__m__q0__x__c(i: Nat, j: Nat, t: Real) -> Real:
    return top__u__m__q0__x__J__K(top__u__F__b__X__m(i),top__u__F__b__X__a(i),top__u__F__b__X__c(i),top__u__F__b__X__C(i),top__u__F__b__X__m(j),top__u__F__b__X__a(j),top__u__F__b__X__c(j),top__u__F__b__X__C(j),t)

def top__u__m__q0__z__J__M(n: Nat, m: Nat, A: Real, B: Real, C: Real, D: Real, E: Real) -> Real:
    return sum((real(factorial(k)*choose(n,k)*choose(m,k))*E**k*Mo(n-k,A,C)*Mo(m-k,B,D)) for k in range(min(n,m)+1))

def top__u__m__q0__z__J__J(n: Nat, a: Real, c: Real, C: Real, m: Nat, b: Real, d: Real, D: Real, v: Real, t: Real, y: Real) -> Real:
    p = a+b+t
    P = (a*c+b*d+t*y)/p
    return exp(-(a*b*(c-d)**2+a*t*(c-y)**2+b*t*(d-y)**2)/p)*(sqrt(pi/p)*top__u__m__q0__z__J__M(n,m,P-c,v*(P-d),C+1/(2*p),D+v**2/(2*p),v/(2*p)))

def top__u__m__q0__z__J__K(n: Nat, a: Real, c: Real, C: Real, m: Nat, b: Real, d: Real, D: Real, t: Real) -> Real:
    l = t/(b+t)
    return sqrt(pi/(b+t))*top__u__m__q0__z__J__J(n,a,c,C,m,b*l,d,D+1/(2*(b+t)),l,0.0,0.0)

def top__u__m__q0__z__u(n: Nat, m: Nat, i: Nat, j: Nat, s: Real, t: Real, y: Real) -> Real:
    return top__u__m__q0__z__J__J(n,top__u__F__b__Z__a(i),top__u__F__b__Z__c(i)+s,top__u__F__b__Z__C(i),m,top__u__F__b__Z__a(j),top__u__F__b__Z__c(j),top__u__F__b__Z__C(j),1.0,t,y)

def top__u__m__q0__z__o(i: Nat, j: Nat, s: Real) -> Real:
    return top__u__m__q0__z__u(top__u__F__b__Z__m(i),top__u__F__b__Z__m(j),i,j,s,0.0,0.0)

def top__u__m__q0__z__p(i: Nat, j: Nat, t: Real, y: Real) -> Real:
    return top__u__m__q0__z__u(top__u__F__b__Z__m(i),top__u__F__b__Z__m(j),i,j,0.0,t,y)

def top__u__m__q0__z__v(n: Nat, i: Nat, j: Nat) -> Real:
    return real(top__u__F__b__Z__m(j))*(1+2*top__u__F__b__Z__a(j)*top__u__F__b__Z__C(j))*top__u__m__q0__z__u(n,top__u__F__b__Z__m(j)-1,i,j,0.0,0.0,0.0)-2*top__u__F__b__Z__a(j)*top__u__m__q0__z__u(n,top__u__F__b__Z__m(j)+1,i,j,0.0,0.0,0.0)

def top__u__m__q0__z__k(i: Nat, j: Nat) -> Real:
    return real(top__u__F__b__Z__m(i))*(1+2*top__u__F__b__Z__a(i)*top__u__F__b__Z__C(i))*top__u__m__q0__z__v(top__u__F__b__Z__m(i)-1,i,j)-2*top__u__F__b__Z__a(i)*top__u__m__q0__z__v(top__u__F__b__Z__m(i)+1,i,j)

def top__u__m__q0__z__c(i: Nat, j: Nat, t: Real) -> Real:
    return top__u__m__q0__z__J__K(top__u__F__b__Z__m(i),top__u__F__b__Z__a(i),top__u__F__b__Z__c(i),top__u__F__b__Z__C(i),top__u__F__b__Z__m(j),top__u__F__b__Z__a(j),top__u__F__b__Z__c(j),top__u__F__b__Z__C(j),t)

@table(top__u__F__b__X__n, top__u__F__b__X__n, top__u__co__gm__n)
def top__u__m__q0__X(i: Nat, j: Nat, k: Nat) -> Real:
    return top__u__m__q0__x__p(i,j,top__u__co__gm__t(k),0.0)

@table(top__u__F__b__Z__n, top__u__F__b__Z__n, top__u__co__gm__n)
def top__u__m__q0__Z(i: Nat, j: Nat, k: Nat) -> Real:
    return top__u__co__gm__c(k)*top__u__m__q0__z__p(i,j,top__u__co__gm__t(k),top__u__m__q0__y)

def top__u__m__q0__m(i: Nat, j: Nat) -> Real:
    a = top__u__F__b__ix(i)
    b = top__u__F__b__ix(j)
    c = top__u__F__b__iy(i)
    d = top__u__F__b__iy(j)
    u = top__u__F__b__iz(i)
    v = top__u__F__b__iz(j)
    return sum((top__u__m__q0__X(a,b,k)*top__u__m__q0__X(c,d,k)*top__u__m__q0__Z(u,v,k)) for k in range(top__u__co__gm__n))

def top__u__m__q0__t__m(i: Nat, j: Nat) -> Real:
    return top__u__m__q0__m(i,j)

@table(top__u__F__b__n, top__u__F__b__n)
def top__u__m__q0__t__t(j: Nat, i: Nat) -> Real:
    return top__u__m__q0__t__m(i,j)

@table(top__u__F__n, top__u__F__b__n)
def top__u__m__q0__t__h(a: Nat, j: Nat) -> Real:
    return sum((top__u__F__c(a,k)*top__u__m__q0__t__t(j,top__u__F__id(a,k))) for k in range(top__u__F__ln(a)))

@table(top__u__F__n, top__u__F__n)
def top__u__m__q0__t__f(a: Nat, b: Nat) -> Real:
    return sum((top__u__F__c(b,k)*top__u__m__q0__t__h(a,top__u__F__id(b,k))) for k in range(top__u__F__ln(b)))

def top__u__m__q0__f(i: Nat, j: Nat) -> Real:
    return top__u__m__q0__t__f(i,j)

top__u__m__q1__y = -1.659

# Left out here: 289 repetitive lines, which define top__u__m__q1__x__J__M, top__u__m__q1__x__J__J, top__u__m__q1__x__J__K, top__u__m__q1__x__u, top__u__m__q1__x__o, top__u__m__q1__x__p, top__u__m__q1__x__v, top__u__m__q1__x__k, top__u__m__q1__x__c, top__u__m__q1__z__J__M, top__u__m__q1__z__J__J, top__u__m__q1__z__J__K and more.

def top__u__m__E__xa(x: Nat) -> Nat: ...

def top__u__m__E__xb(x: Nat) -> Nat: ...

def top__u__m__E__xi(a: Nat, b: Nat) -> Nat: ...

def top__u__m__E__px(a: Nat) -> Nat: ...

def top__u__m__E__py(a: Nat) -> Nat: ...

def top__u__m__E__pp__nz_() -> Nat: ...
top__u__m__E__pp__nz = top__u__m__E__pp__nz_()

def top__u__m__E__pp__u(w: Nat) -> Nat: ...

def top__u__m__E__pp__v(w: Nat) -> Nat: ...

def top__u__m__E__pp__id(p: Nat, q: Nat, j: Nat) -> Nat: ...

def top__u__m__E__pp__P(i: Nat, k: Nat) -> Real:
    return (top__u__F__b__Z__a(i)*top__u__F__b__Z__c(i)+top__u__F__b__Z__a(k)*top__u__F__b__Z__c(k))/(top__u__F__b__Z__a(i)+top__u__F__b__Z__a(k))

def top__u__m__E__pp__Z__m(i: Nat) -> Nat: ...

def top__u__m__E__pp__Z__w(i: Nat) -> Nat:
    return i

@table(top__u__m__E__pp__nz)
def top__u__m__E__pp__Z__a0(i: Nat) -> Real:
    return top__u__F__b__Z__a(top__u__m__E__pp__u(i))+top__u__F__b__Z__a(top__u__m__E__pp__v(i))

@table(top__u__m__E__pp__nz)
def top__u__m__E__pp__Z__cen(i: Nat) -> Real:
    return top__u__m__E__pp__P(top__u__m__E__pp__u(i),top__u__m__E__pp__v(i))

def top__u__m__E__pp__Z__C(i: Nat) -> Real:
    return 0.0

def top__u__m__E__pp__Z__c(i: Nat) -> Real:
    return top__u__m__E__pp__Z__cen(top__u__m__E__pp__Z__w(i))

def top__u__m__E__pp__Z__a(i: Nat) -> Real:
    return top__u__m__E__pp__Z__a0(i) if top__u__m__E__pp__Z__a0(i)>0 else 1.0

def top__u__m__E__pp__B__X__n_() -> Nat: ...
top__u__m__E__pp__B__X__n = top__u__m__E__pp__B__X__n_()

def top__u__m__E__pp__B__X__m(i: Nat) -> Nat: ...

def top__u__m__E__pp__B__X__w(i: Nat) -> Nat: ...

def top__u__m__E__pp__B__X__Xh(i: Nat) -> Real: ...
def top__u__m__E__pp__B__X__Xl(i: Nat) -> Real: ...
def top__u__m__E__pp__B__X__a0(i: Nat) -> Real:
    return top__u__m__E__pp__B__X__Xh(i)+top__u__m__E__pp__B__X__Xl(i)
def top__u__m__E__pp__B__X__cen(i: Nat) -> Real: ...

def top__u__m__E__pp__B__X__C(i: Nat) -> Real: ...

def top__u__m__E__pp__B__X__c(i: Nat) -> Real:
    return top__u__m__E__pp__B__X__cen(top__u__m__E__pp__B__X__w(i))

def top__u__m__E__pp__B__X__a(i: Nat) -> Real:
    return top__u__m__E__pp__B__X__a0(i) if top__u__m__E__pp__B__X__a0(i)>0 else 1.0

def top__u__m__E__pp__B__n_() -> Nat: ...
top__u__m__E__pp__B__n = top__u__m__E__pp__B__n_()

def top__u__m__E__pp__B__ix(i: Nat) -> Nat: ...

def top__u__m__E__pp__B__iy(i: Nat) -> Nat: ...

def top__u__m__E__pp__B__iz(i: Nat) -> Nat: ...

def top__u__m__E__pp__tb(i: Nat, k: Nat, s: Nat) -> Real:
    return real(choose(top__u__F__b__Z__m(i),s))*Mo(top__u__F__b__Z__m(i)-s,top__u__m__E__pp__P(i,k)-top__u__F__b__Z__c(i),top__u__F__b__Z__C(i))

@table(top__u__F__b__Z__n, top__u__F__b__Z__n, 4, 4)
def top__u__m__E__pp__co(i: Nat, k: Nat, s: Nat, t: Nat) -> Real:
    return exp(-(top__u__F__b__Z__a(i)*top__u__F__b__Z__a(k)/(top__u__F__b__Z__a(i)+top__u__F__b__Z__a(k))*(top__u__F__b__Z__c(i)-top__u__F__b__Z__c(k))**2))*top__u__m__E__pp__tb(i,k,s)*top__u__m__E__pp__tb(k,i,t)

def top__u__m__E__pp__xx(i: Nat, k: Nat, w: Nat) -> Nat:
    return 1 if top__u__F__b__X__c(i)==0 and top__u__F__b__X__c(k)==0 and top__u__m__E__pp__B__X__c(w)==0 and top__u__F__b__X__C(i)==0 and top__u__F__b__X__C(k)==0 and top__u__m__E__pp__B__X__C(w)==0 and top__u__m__E__pp__B__X__m(w)==top__u__F__b__X__m(i)+top__u__F__b__X__m(k) and top__u__m__E__pp__B__X__a(w)==top__u__F__b__X__a(i)+top__u__F__b__X__a(k) else 0

def top__u__m__E__pp__zz(i: Nat, k: Nat, w: Nat) -> Nat:
    return 1 if top__u__F__b__Z__a(top__u__m__E__pp__u(w))==top__u__F__b__Z__a(i) and top__u__F__b__Z__w(top__u__m__E__pp__u(w))==top__u__F__b__Z__w(i) and top__u__F__b__Z__a(top__u__m__E__pp__v(w))==top__u__F__b__Z__a(k) and top__u__F__b__Z__w(top__u__m__E__pp__v(w))==top__u__F__b__Z__w(k) else 0

assert all((all((all((top__u__m__E__pp__xx(top__u__F__b__ix(p),top__u__F__b__ix(q),top__u__m__E__pp__B__ix(top__u__m__E__pp__id(p,q,j)))==1 and top__u__m__E__pp__xx(top__u__F__b__iy(p),top__u__F__b__iy(q),top__u__m__E__pp__B__iy(top__u__m__E__pp__id(p,q,j)))==1 and top__u__m__E__pp__Z__m(top__u__m__E__pp__B__iz(top__u__m__E__pp__id(p,q,j)))==j and (top__u__m__E__pp__zz(top__u__F__b__iz(p),top__u__F__b__iz(q),top__u__m__E__pp__B__iz(top__u__m__E__pp__id(p,q,j)))==1 or top__u__m__E__pp__zz(top__u__F__b__iz(q),top__u__F__b__iz(p),top__u__m__E__pp__B__iz(top__u__m__E__pp__id(p,q,j)))==1)) for j in range(top__u__F__b__Z__m(top__u__F__b__iz(p))+top__u__F__b__Z__m(top__u__F__b__iz(q))+1))) for q in range(top__u__F__b__n))) for p in range(top__u__F__b__n))  # top__u__m__E__pp__h

def top__u__m__E__cv__x__J__M(n: Nat, m: Nat, A: Real, B: Real, C: Real, D: Real, E: Real) -> Real:
    return sum((real(factorial(k)*choose(n,k)*choose(m,k))*E**k*Mo(n-k,A,C)*Mo(m-k,B,D)) for k in range(min(n,m)+1))

def top__u__m__E__cv__x__J__J(n: Nat, a: Real, c: Real, C: Real, m: Nat, b: Real, d: Real, D: Real, v: Real, t: Real, y: Real) -> Real:
    p = a+b+t
    P = (a*c+b*d+t*y)/p
    return exp(-(a*b*(c-d)**2+a*t*(c-y)**2+b*t*(d-y)**2)/p)*(sqrt(pi/p)*top__u__m__E__cv__x__J__M(n,m,P-c,v*(P-d),C+1/(2*p),D+v**2/(2*p),v/(2*p)))

def top__u__m__E__cv__x__J__K(n: Nat, a: Real, c: Real, C: Real, m: Nat, b: Real, d: Real, D: Real, t: Real) -> Real:
    l = t/(b+t)
    return sqrt(pi/(b+t))*top__u__m__E__cv__x__J__J(n,a,c,C,m,b*l,d,D+1/(2*(b+t)),l,0.0,0.0)

def top__u__m__E__cv__x__u(n: Nat, m: Nat, i: Nat, j: Nat, s: Real, t: Real, y: Real) -> Real:
    return top__u__m__E__cv__x__J__J(n,top__u__m__E__pp__B__X__a(i),top__u__m__E__pp__B__X__c(i)+s,top__u__m__E__pp__B__X__C(i),m,top__u__m__E__pp__B__X__a(j),top__u__m__E__pp__B__X__c(j),top__u__m__E__pp__B__X__C(j),1.0,t,y)

def top__u__m__E__cv__x__o(i: Nat, j: Nat, s: Real) -> Real:
    return top__u__m__E__cv__x__u(top__u__m__E__pp__B__X__m(i),top__u__m__E__pp__B__X__m(j),i,j,s,0.0,0.0)

def top__u__m__E__cv__x__p(i: Nat, j: Nat, t: Real, y: Real) -> Real:
    return top__u__m__E__cv__x__u(top__u__m__E__pp__B__X__m(i),top__u__m__E__pp__B__X__m(j),i,j,0.0,t,y)

def top__u__m__E__cv__x__v(n: Nat, i: Nat, j: Nat) -> Real:
    return real(top__u__m__E__pp__B__X__m(j))*(1+2*top__u__m__E__pp__B__X__a(j)*top__u__m__E__pp__B__X__C(j))*top__u__m__E__cv__x__u(n,top__u__m__E__pp__B__X__m(j)-1,i,j,0.0,0.0,0.0)-2*top__u__m__E__pp__B__X__a(j)*top__u__m__E__cv__x__u(n,top__u__m__E__pp__B__X__m(j)+1,i,j,0.0,0.0,0.0)

def top__u__m__E__cv__x__k(i: Nat, j: Nat) -> Real:
    return real(top__u__m__E__pp__B__X__m(i))*(1+2*top__u__m__E__pp__B__X__a(i)*top__u__m__E__pp__B__X__C(i))*top__u__m__E__cv__x__v(top__u__m__E__pp__B__X__m(i)-1,i,j)-2*top__u__m__E__pp__B__X__a(i)*top__u__m__E__cv__x__v(top__u__m__E__pp__B__X__m(i)+1,i,j)

def top__u__m__E__cv__x__c(i: Nat, j: Nat, t: Real) -> Real:
    return top__u__m__E__cv__x__J__K(top__u__m__E__pp__B__X__m(i),top__u__m__E__pp__B__X__a(i),top__u__m__E__pp__B__X__c(i),top__u__m__E__pp__B__X__C(i),top__u__m__E__pp__B__X__m(j),top__u__m__E__pp__B__X__a(j),top__u__m__E__pp__B__X__c(j),top__u__m__E__pp__B__X__C(j),t)

def top__u__m__E__cv__z__J__M(n: Nat, m: Nat, A: Real, B: Real, C: Real, D: Real, E: Real) -> Real:
    return sum((real(factorial(k)*choose(n,k)*choose(m,k))*E**k*Mo(n-k,A,C)*Mo(m-k,B,D)) for k in range(min(n,m)+1))

def top__u__m__E__cv__z__J__J(n: Nat, a: Real, c: Real, C: Real, m: Nat, b: Real, d: Real, D: Real, v: Real, t: Real, y: Real) -> Real:
    p = a+b+t
    P = (a*c+b*d+t*y)/p
    return exp(-(a*b*(c-d)**2+a*t*(c-y)**2+b*t*(d-y)**2)/p)*(sqrt(pi/p)*top__u__m__E__cv__z__J__M(n,m,P-c,v*(P-d),C+1/(2*p),D+v**2/(2*p),v/(2*p)))

def top__u__m__E__cv__z__J__K(n: Nat, a: Real, c: Real, C: Real, m: Nat, b: Real, d: Real, D: Real, t: Real) -> Real:
    l = t/(b+t)
    return sqrt(pi/(b+t))*top__u__m__E__cv__z__J__J(n,a,c,C,m,b*l,d,D+1/(2*(b+t)),l,0.0,0.0)

def top__u__m__E__cv__z__u(n: Nat, m: Nat, i: Nat, j: Nat, s: Real, t: Real, y: Real) -> Real:
    return top__u__m__E__cv__z__J__J(n,top__u__m__E__pp__Z__a(i),top__u__m__E__pp__Z__c(i)+s,top__u__m__E__pp__Z__C(i),m,top__u__m__E__pp__Z__a(j),top__u__m__E__pp__Z__c(j),top__u__m__E__pp__Z__C(j),1.0,t,y)

def top__u__m__E__cv__z__o(i: Nat, j: Nat, s: Real) -> Real:
    return top__u__m__E__cv__z__u(top__u__m__E__pp__Z__m(i),top__u__m__E__pp__Z__m(j),i,j,s,0.0,0.0)

def top__u__m__E__cv__z__p(i: Nat, j: Nat, t: Real, y: Real) -> Real:
    return top__u__m__E__cv__z__u(top__u__m__E__pp__Z__m(i),top__u__m__E__pp__Z__m(j),i,j,0.0,t,y)

def top__u__m__E__cv__z__v(n: Nat, i: Nat, j: Nat) -> Real:
    return real(top__u__m__E__pp__Z__m(j))*(1+2*top__u__m__E__pp__Z__a(j)*top__u__m__E__pp__Z__C(j))*top__u__m__E__cv__z__u(n,top__u__m__E__pp__Z__m(j)-1,i,j,0.0,0.0,0.0)-2*top__u__m__E__pp__Z__a(j)*top__u__m__E__cv__z__u(n,top__u__m__E__pp__Z__m(j)+1,i,j,0.0,0.0,0.0)

def top__u__m__E__cv__z__k(i: Nat, j: Nat) -> Real:
    return real(top__u__m__E__pp__Z__m(i))*(1+2*top__u__m__E__pp__Z__a(i)*top__u__m__E__pp__Z__C(i))*top__u__m__E__cv__z__v(top__u__m__E__pp__Z__m(i)-1,i,j)-2*top__u__m__E__pp__Z__a(i)*top__u__m__E__cv__z__v(top__u__m__E__pp__Z__m(i)+1,i,j)

def top__u__m__E__cv__z__c(i: Nat, j: Nat, t: Real) -> Real:
    return top__u__m__E__cv__z__J__K(top__u__m__E__pp__Z__m(i),top__u__m__E__pp__Z__a(i),top__u__m__E__pp__Z__c(i),top__u__m__E__pp__Z__C(i),top__u__m__E__pp__Z__m(j),top__u__m__E__pp__Z__a(j),top__u__m__E__pp__Z__c(j),top__u__m__E__pp__Z__C(j),t)

@table(top__u__m__E__pp__B__X__n, top__u__m__E__pp__B__X__n, top__u__co__gm__n)
def top__u__m__E__cv__X(i: Nat, j: Nat, k: Nat) -> Real:
    return top__u__m__E__cv__x__c(i,j,top__u__co__gm__t(k))

@table(top__u__m__E__pp__nz, top__u__m__E__pp__nz, top__u__co__gm__n)
def top__u__m__E__cv__Z(i: Nat, j: Nat, k: Nat) -> Real:
    return top__u__co__gm__c(k)*top__u__m__E__cv__z__c(i,j,top__u__co__gm__t(k))

def top__u__m__E__cv__f(i: Nat, j: Nat) -> Real:
    a = top__u__m__E__pp__B__ix(i)
    b = top__u__m__E__pp__B__ix(j)
    c = top__u__m__E__pp__B__iy(i)
    d = top__u__m__E__pp__B__iy(j)
    u = top__u__m__E__pp__B__iz(i)
    v = top__u__m__E__pp__B__iz(j)
    return sum((top__u__m__E__cv__X(a,b,k)*top__u__m__E__cv__X(c,d,k)*top__u__m__E__cv__Z(u,v,k)) for k in range(top__u__co__gm__n))

def top__u__m__E__M__n_() -> Nat: ...
top__u__m__E__M__n = top__u__m__E__M__n_()

def top__u__m__E__M__mx_() -> Nat: ...
top__u__m__E__M__mx = top__u__m__E__M__mx_()

def top__u__m__E__M__cl(x: Nat) -> Nat: ...

def top__u__m__E__M__en(c: Nat, j: Nat) -> Nat: ...

def top__u__m__E__M__ps(y: Nat) -> Nat: ...

def top__u__m__E__M__m(x: Nat, y: Nat) -> Real:
    return top__u__m__E__cv__f(x,y)

@table(top__u__m__E__M__n, top__u__m__E__M__mx)
def top__u__m__E__M__t(x: Nat, j: Nat) -> Real:
    return 0.0 if top__u__m__E__M__en(top__u__m__E__M__cl(x),j)==0 else top__u__m__E__M__m(x,top__u__m__E__M__en(top__u__m__E__M__cl(x),j)-1)

def top__u__m__E__M__f(x: Nat, y: Nat) -> Real:
    j = top__u__m__E__M__ps(y)
    return top__u__m__E__M__t(x,j) if top__u__m__E__M__en(top__u__m__E__M__cl(x),j)==y+1 else top__u__m__E__M__m(x,y)

def top__u__m__E__a1__m(x: Nat, l: Nat) -> Real:
    return top__u__m__E__M__f(x,l)

def top__u__m__E__a1__g(x: Nat, p: Nat, q: Nat) -> Real:
    i = top__u__F__b__iz(p)
    k = top__u__F__b__iz(q)
    return sum((sum((top__u__m__E__pp__co(i,k,s,t)*top__u__m__E__a1__m(x,top__u__m__E__pp__id(p,q,s+t))) for t in range(top__u__F__b__Z__m(k)+1))) for s in range(top__u__F__b__Z__m(i)+1))

def top__u__m__E__a1__g1(x: Nat, p: Nat, b: Nat) -> Real:
    return sum((top__u__F__c(b,k)*top__u__m__E__a1__g(x,p,top__u__F__id(b,k))) for k in range(top__u__F__ln(b)))

def top__u__m__E__a1__t1__n_() -> Nat: ...
top__u__m__E__a1__t1__n = top__u__m__E__a1__t1__n_()

def top__u__m__E__a1__t1__mx_() -> Nat: ...
top__u__m__E__a1__t1__mx = top__u__m__E__a1__t1__mx_()

def top__u__m__E__a1__t1__cl(x: Nat) -> Nat: ...

def top__u__m__E__a1__t1__en(c: Nat, j: Nat) -> Nat: ...

def top__u__m__E__a1__t1__ps(y: Nat) -> Nat: ...

def top__u__m__E__a1__t1__m(x: Nat, y: Nat) -> Real:
    return top__u__m__E__a1__g1(x,y//top__u__F__n,y%top__u__F__n)

@table(top__u__m__E__a1__t1__n, top__u__m__E__a1__t1__mx)
def top__u__m__E__a1__t1__t(x: Nat, j: Nat) -> Real:
    return 0.0 if top__u__m__E__a1__t1__en(top__u__m__E__a1__t1__cl(x),j)==0 else top__u__m__E__a1__t1__m(x,top__u__m__E__a1__t1__en(top__u__m__E__a1__t1__cl(x),j)-1)

def top__u__m__E__a1__t1__f(x: Nat, y: Nat) -> Real:
    j = top__u__m__E__a1__t1__ps(y)
    return top__u__m__E__a1__t1__t(x,j) if top__u__m__E__a1__t1__en(top__u__m__E__a1__t1__cl(x),j)==y+1 else top__u__m__E__a1__t1__m(x,y)

def top__u__m__E__a1__g2(x: Nat, a: Nat, b: Nat) -> Real:
    return sum((top__u__F__c(a,k)*top__u__m__E__a1__t1__f(x,top__u__F__id(a,k)*top__u__F__n+b)) for k in range(top__u__F__ln(a)))

def top__u__m__E__a1__t2__n_() -> Nat: ...
top__u__m__E__a1__t2__n = top__u__m__E__a1__t2__n_()

def top__u__m__E__a1__t2__mx_() -> Nat: ...
top__u__m__E__a1__t2__mx = top__u__m__E__a1__t2__mx_()

def top__u__m__E__a1__t2__cl(x: Nat) -> Nat: ...

def top__u__m__E__a1__t2__en(c: Nat, j: Nat) -> Nat: ...

def top__u__m__E__a1__t2__ps(y: Nat) -> Nat: ...

def top__u__m__E__a1__t2__m(x: Nat, y: Nat) -> Real:
    return top__u__m__E__a1__g2(x,y//top__u__F__n,y%top__u__F__n)

@table(top__u__m__E__a1__t2__n, top__u__m__E__a1__t2__mx)
def top__u__m__E__a1__t2__t(x: Nat, j: Nat) -> Real:
    return 0.0 if top__u__m__E__a1__t2__en(top__u__m__E__a1__t2__cl(x),j)==0 else top__u__m__E__a1__t2__m(x,top__u__m__E__a1__t2__en(top__u__m__E__a1__t2__cl(x),j)-1)

def top__u__m__E__a1__t2__f(x: Nat, y: Nat) -> Real:
    j = top__u__m__E__a1__t2__ps(y)
    return top__u__m__E__a1__t2__t(x,j) if top__u__m__E__a1__t2__en(top__u__m__E__a1__t2__cl(x),j)==y+1 else top__u__m__E__a1__t2__m(x,y)

def top__u__m__E__a1__f(x: Nat, a: Nat, b: Nat) -> Real:
    return top__u__m__E__a1__t2__f(x,a*top__u__F__n+b) if b<=a else top__u__m__E__a1__t2__f(x,b*top__u__F__n+a)

assert all((all((top__u__F__id(a,k)<top__u__F__b__n) for k in range(top__u__F__ln(a)))) for a in range(top__u__F__n))  # top__u__m__E__a1__h

def top__u__m__E__a2__m(x: Nat, l: Nat) -> Real:
    return top__u__m__E__a1__f(l,top__u__m__E__xa(x),top__u__m__E__xb(x))

# Left out here: 62 repetitive lines, which define top__u__m__E__a2__g, top__u__m__E__a2__g1, top__u__m__E__a2__t1__n_, top__u__m__E__a2__t1__mx_, top__u__m__E__a2__t1__cl, top__u__m__E__a2__t1__en, top__u__m__E__a2__t1__ps, top__u__m__E__a2__t1__m, top__u__m__E__a2__t1__t, top__u__m__E__a2__t1__f, top__u__m__E__a2__g2, top__u__m__E__a2__t2__n_ and more.

def top__u__m__E__f(a: Nat, b: Nat, c: Nat, d: Nat) -> Real:
    return top__u__m__E__a2__f(top__u__m__E__xi(a,b),c,d) if (top__u__m__E__px(a)+top__u__m__E__px(b))%2==(top__u__m__E__px(c)+top__u__m__E__px(d))%2 and (top__u__m__E__py(a)+top__u__m__E__py(b))%2==(top__u__m__E__py(c)+top__u__m__E__py(d))%2 else 0.0

assert all((all(((top__u__m__E__xa(top__u__m__E__xi(a,b))==a and top__u__m__E__xb(top__u__m__E__xi(a,b))==b) or (top__u__m__E__xa(top__u__m__E__xi(a,b))==b and top__u__m__E__xb(top__u__m__E__xi(a,b))==a)) for b in range(top__u__F__n))) for a in range(top__u__F__n))  # top__u__m__E__h

assert all((all((top__u__F__b__X__c(top__u__F__b__ix(top__u__F__id(a,k)))==0 and top__u__F__b__X__c(top__u__F__b__iy(top__u__F__id(a,k)))==0 and top__u__F__b__X__m(top__u__F__b__ix(top__u__F__id(a,k)))%2==top__u__m__E__px(a)%2 and top__u__F__b__X__m(top__u__F__b__iy(top__u__F__id(a,k)))%2==top__u__m__E__py(a)%2) for k in range(top__u__F__ln(a)))) for a in range(top__u__F__n))  # top__u__m__E__hp

@table(14, 14)
def top__u__m__v(i: Nat, j: Nat) -> Real:
    return 6*top__u__m__q0__f(i,j)+4*top__u__m__q1__f(i,j)+top__u__m__q2__f(i,j)+top__u__m__q3__f(i,j)

@table(14, 14, 14, 14)
def top__u__m__e(i: Nat, j: Nat, k: Nat, l: Nat) -> Real:
    return top__u__m__E__f(i,j,k,l)

def top__u__m__Vn(a: Nat) -> Real:
    return sum((sum((top__u__m__C(a,i)*top__u__m__v(top__u__m__I(a,i),top__u__m__I(a,j))*top__u__m__C(a,j)) for j in range(7))) for i in range(7))

def top__u__m__Wn(a: Nat, b: Nat, c: Nat, d: Nat) -> Real:
    return sum((sum((top__u__m__C(a,i)*top__u__m__C(b,j)*sum((sum((top__u__m__C(c,k)*top__u__m__C(d,l)*top__u__m__e(top__u__m__I(a,i),top__u__m__I(b,j),top__u__m__I(c,k),top__u__m__I(d,l))) for l in range(7))) for k in range(7))) for j in range(7))) for i in range(7))

def top__u__K(a: Nat) -> Real:
    return sum((sum((top__u__C(a,i)*top__u__kn__f(top__u__I(a,i),top__u__I(a,j))*top__u__C(a,j)) for j in range(7))) for i in range(7))

def top__u__Jn(a: Nat, b: Nat) -> Real:
    return top__u__p__Wn(a,a,b,b)-(top__u__p__Wn(a,b,b,a) if top__u__lb(a)==top__u__lb(b) else 0.0) if a<13 else -top__u__m__Wn(a,a,b,b)

top__u__U = (0.5+104*top__u__co__r)*sum((top__u__K(a)) for a in range(14))+sum((sum((top__u__Jn(a,b)) for b in range(a))+(-top__u__m__Vn(a) if a<13 else top__u__p__Vn(a))) for a in range(14))

assert top__u__F__n==14  # top__u__h

def top__l__k_() -> Nat: ...
top__l__k = top__l__k_()

def top__l__ns_() -> Nat: ...
top__l__ns = top__l__ns_()

def top__l__nb__kp_() -> Real: ...
top__l__nb__kp = top__l__nb__kp_()

def top__l__nb__kap_() -> Real: ...
top__l__nb__kap = top__l__nb__kap_()

def top__l__nb__co__gp__n_() -> Nat: ...
top__l__nb__co__gp__n = top__l__nb__co__gp__n_()

def top__l__nb__co__gp__c0(k: Nat) -> Real: ...

def top__l__nb__co__gp__t0(k: Nat) -> Real: ...

@table(top__l__nb__co__gp__n)
def top__l__nb__co__gp__c(k: Nat) -> Real:
    return top__l__nb__co__gp__c0(k)

@table(top__l__nb__co__gp__n)
def top__l__nb__co__gp__t(k: Nat) -> Real:
    return abs(top__l__nb__co__gp__t0(k))

def top__l__nb__co__gp__ev(z: Real) -> Real:
    return sum((top__l__nb__co__gp__c(k)*exp(-top__l__nb__co__gp__t(k)*z)) for k in range(top__l__nb__co__gp__n))

def top__l__nb__co__gm__n_() -> Nat: ...
top__l__nb__co__gm__n = top__l__nb__co__gm__n_()

def top__l__nb__co__gm__c0(k: Nat) -> Real: ...

def top__l__nb__co__gm__t0(k: Nat) -> Real: ...

@table(top__l__nb__co__gm__n)
def top__l__nb__co__gm__c(k: Nat) -> Real:
    return top__l__nb__co__gm__c0(k)

@table(top__l__nb__co__gm__n)
def top__l__nb__co__gm__t(k: Nat) -> Real:
    return abs(top__l__nb__co__gm__t0(k))

def top__l__nb__co__gm__ev(z: Real) -> Real:
    return sum((top__l__nb__co__gm__c(k)*exp(-top__l__nb__co__gm__t(k)*z)) for k in range(top__l__nb__co__gm__n))

def top__l__nb__co__r_() -> Real: ...
top__l__nb__co__r = top__l__nb__co__r_()

assert top__l__nb__co__r>0 and all((top__l__nb__co__gp__c(k)>=0) for k in range(top__l__nb__co__gp__n))  # top__l__nb__co__h0

top__l__nb__co__ge__n = 1

def top__l__nb__co__ge__c0(k: Nat) -> Real:
    return 4000*top__l__nb__co__r

def top__l__nb__co__ge__t0(k: Nat) -> Real:
    return 2000.0

@table(top__l__nb__co__ge__n)
def top__l__nb__co__ge__c(k: Nat) -> Real:
    return top__l__nb__co__ge__c0(k)

@table(top__l__nb__co__ge__n)
def top__l__nb__co__ge__t(k: Nat) -> Real:
    return abs(top__l__nb__co__ge__t0(k))

def top__l__nb__co__ge__ev(z: Real) -> Real:
    return sum((top__l__nb__co__ge__c(k)*exp(-top__l__nb__co__ge__t(k)*z)) for k in range(top__l__nb__co__ge__n))

top__l__nb__co__ap__p = 1.0

top__l__nb__co__ap__q = 1.0

top__l__nb__co__ap__s__n = top__l__nb__co__gp__n+top__l__nb__co__ge__n

def top__l__nb__co__ap__s__c0(k: Nat) -> Real:
    return top__l__nb__co__ap__p*top__l__nb__co__gp__c(k) if k<top__l__nb__co__gp__n else top__l__nb__co__ap__q*top__l__nb__co__ge__c(k-top__l__nb__co__gp__n)

def top__l__nb__co__ap__s__t0(k: Nat) -> Real:
    return top__l__nb__co__gp__t(k) if k<top__l__nb__co__gp__n else top__l__nb__co__ge__t(k-top__l__nb__co__gp__n)

@table(top__l__nb__co__ap__s__n)
def top__l__nb__co__ap__s__c(k: Nat) -> Real:
    return top__l__nb__co__ap__s__c0(k)

@table(top__l__nb__co__ap__s__n)
def top__l__nb__co__ap__s__t(k: Nat) -> Real:
    return abs(top__l__nb__co__ap__s__t0(k))

def top__l__nb__co__ap__s__ev(z: Real) -> Real:
    return sum((top__l__nb__co__ap__s__c(k)*exp(-top__l__nb__co__ap__s__t(k)*z)) for k in range(top__l__nb__co__ap__s__n))

top__l__nb__co__am__p = 1.0

top__l__nb__co__am__q = -1.0

top__l__nb__co__am__s__n = top__l__nb__co__gm__n+top__l__nb__co__ge__n

def top__l__nb__co__am__s__c0(k: Nat) -> Real:
    return top__l__nb__co__am__p*top__l__nb__co__gm__c(k) if k<top__l__nb__co__gm__n else top__l__nb__co__am__q*top__l__nb__co__ge__c(k-top__l__nb__co__gm__n)

def top__l__nb__co__am__s__t0(k: Nat) -> Real:
    return top__l__nb__co__gm__t(k) if k<top__l__nb__co__gm__n else top__l__nb__co__ge__t(k-top__l__nb__co__gm__n)

@table(top__l__nb__co__am__s__n)
def top__l__nb__co__am__s__c(k: Nat) -> Real:
    return top__l__nb__co__am__s__c0(k)

@table(top__l__nb__co__am__s__n)
def top__l__nb__co__am__s__t(k: Nat) -> Real:
    return abs(top__l__nb__co__am__s__t0(k))

def top__l__nb__co__am__s__ev(z: Real) -> Real:
    return sum((top__l__nb__co__am__s__c(k)*exp(-top__l__nb__co__am__s__t(k)*z)) for k in range(top__l__nb__co__am__s__n))

top__l__nb__co__sp__s__n = top__l__nb__co__ap__s__n*top__l__nb__co__ap__s__n

def top__l__nb__co__sp__s__c0(k: Nat) -> Real:
    return top__l__nb__co__ap__s__c(k//top__l__nb__co__ap__s__n)*top__l__nb__co__ap__s__c(k%top__l__nb__co__ap__s__n)

def top__l__nb__co__sp__s__t0(k: Nat) -> Real:
    return top__l__nb__co__ap__s__t(k//top__l__nb__co__ap__s__n)+top__l__nb__co__ap__s__t(k%top__l__nb__co__ap__s__n)

@table(top__l__nb__co__sp__s__n)
def top__l__nb__co__sp__s__c(k: Nat) -> Real:
    return top__l__nb__co__sp__s__c0(k)

@table(top__l__nb__co__sp__s__n)
def top__l__nb__co__sp__s__t(k: Nat) -> Real:
    return abs(top__l__nb__co__sp__s__t0(k))

def top__l__nb__co__sp__s__ev(z: Real) -> Real:
    return sum((top__l__nb__co__sp__s__c(k)*exp(-top__l__nb__co__sp__s__t(k)*z)) for k in range(top__l__nb__co__sp__s__n))

top__l__nb__co__sm__s__n = top__l__nb__co__am__s__n*top__l__nb__co__am__s__n

def top__l__nb__co__sm__s__c0(k: Nat) -> Real:
    return top__l__nb__co__am__s__c(k//top__l__nb__co__am__s__n)*top__l__nb__co__am__s__c(k%top__l__nb__co__am__s__n)

def top__l__nb__co__sm__s__t0(k: Nat) -> Real:
    return top__l__nb__co__am__s__t(k//top__l__nb__co__am__s__n)+top__l__nb__co__am__s__t(k%top__l__nb__co__am__s__n)

@table(top__l__nb__co__sm__s__n)
def top__l__nb__co__sm__s__c(k: Nat) -> Real:
    return top__l__nb__co__sm__s__c0(k)

@table(top__l__nb__co__sm__s__n)
def top__l__nb__co__sm__s__t(k: Nat) -> Real:
    return abs(top__l__nb__co__sm__s__t0(k))

def top__l__nb__co__sm__s__ev(z: Real) -> Real:
    return sum((top__l__nb__co__sm__s__c(k)*exp(-top__l__nb__co__sm__s__t(k)*z)) for k in range(top__l__nb__co__sm__s__n))

top__l__nb__co__pp__p = 0.0

top__l__nb__co__pp__q = 1.0

top__l__nb__co__pp__r = -1.0

top__l__nb__co__pp__z0 = top__l__nb__co__r**2

def top__l__nb__co__pp__zs(i: Nat) -> Real: ...

def top__l__nb__co__pp__n_() -> Nat: ...
top__l__nb__co__pp__n = top__l__nb__co__pp__n_()

def top__l__nb__co__pp__o_() -> Nat: ...
top__l__nb__co__pp__o = top__l__nb__co__pp__o_()

def top__l__nb__co__pp__z(i: Nat) -> Real:
    return top__l__nb__co__pp__z0 if i==0 else top__l__nb__co__pp__zs(i)

def top__l__nb__co__pp__lo(u: Real, h: Real) -> Real:
    @table(top__l__nb__co__sp__s__n)
    def ea(k: Nat) -> Real:
        return top__l__nb__co__sp__s__c(k)*exp(-top__l__nb__co__sp__s__t(k)*u)
    @table(top__l__nb__co__sp__s__n)
    def eb(k: Nat) -> Real:
        return top__l__nb__co__sp__s__c(k)*exp(-top__l__nb__co__sp__s__t(k)*u)
    @table(top__l__nb__co__sp__s__n)
    def ta(k: Nat) -> Real:
        return -top__l__nb__co__sp__s__t(k)*h
    @table(top__l__nb__co__sp__s__n)
    def tb(k: Nat) -> Real:
        return -top__l__nb__co__sp__s__t(k)*h
    @table(top__l__nb__co__pp__o+1)
    def A(j: Nat) -> Real:
        return sum((ea(k)*ta(k)**j) for k in range(top__l__nb__co__sp__s__n))/real(factorial(j))
    @table(top__l__nb__co__pp__o+1)
    def B(j: Nat) -> Real:
        return sum((eb(k)*tb(k)**j) for k in range(top__l__nb__co__sp__s__n))/real(factorial(j))
    return top__l__nb__co__pp__r+top__l__nb__co__pp__p*A(0)+top__l__nb__co__pp__q*u*B(0)-sum((abs(top__l__nb__co__pp__p*A(j+1)+top__l__nb__co__pp__q*u*B(j+1)+top__l__nb__co__pp__q*h*B(j))) for j in range(top__l__nb__co__pp__o))-abs(top__l__nb__co__pp__q*h*B(top__l__nb__co__pp__o)) -abs(top__l__nb__co__pp__p)*sum((abs(ea(k))*((top__l__nb__co__sp__s__t(k)*h)**(top__l__nb__co__pp__o+1)*exp(top__l__nb__co__sp__s__t(k)*h))) for k in range(top__l__nb__co__sp__s__n))-abs(top__l__nb__co__pp__q)*(u+h)*sum((abs(eb(k))*((top__l__nb__co__sp__s__t(k)*h)**(top__l__nb__co__pp__o+1)*exp(top__l__nb__co__sp__s__t(k)*h))) for k in range(top__l__nb__co__sp__s__n))

assert all((top__l__nb__co__pp__lo(top__l__nb__co__pp__z(i),top__l__nb__co__pp__z(i+1)-top__l__nb__co__pp__z(i))>=0) for i in range(top__l__nb__co__pp__n))  # top__l__nb__co__pp__iv

assert all((top__l__nb__co__pp__q*top__l__nb__co__sp__s__c(k)>=0 or top__l__nb__co__sp__s__t(k)*top__l__nb__co__pp__z(top__l__nb__co__pp__n)>=1) for k in range(top__l__nb__co__sp__s__n))  # top__l__nb__co__pp__tc

def top__l__nb__co__pp__tl(c: Real, t: Real) -> Real:
    return c if t<=0 else min(c,0.0)*exp(-t*top__l__nb__co__pp__z(top__l__nb__co__pp__n))

assert top__l__nb__co__pp__r+sum((top__l__nb__co__pp__tl(top__l__nb__co__pp__p*top__l__nb__co__sp__s__c(k),top__l__nb__co__sp__s__t(k))) for k in range(top__l__nb__co__sp__s__n))+top__l__nb__co__pp__z(top__l__nb__co__pp__n)*sum((top__l__nb__co__pp__tl(top__l__nb__co__pp__q*top__l__nb__co__sp__s__c(k),top__l__nb__co__sp__s__t(k))) for k in range(top__l__nb__co__sp__s__n))>=0  # top__l__nb__co__pp__tb0

top__l__nb__co__pm__p = 0.0

top__l__nb__co__pm__q = -1.0

top__l__nb__co__pm__r = 1.0

top__l__nb__co__pm__z0 = 0.0

def top__l__nb__co__pm__zs(i: Nat) -> Real: ...

def top__l__nb__co__pm__n_() -> Nat: ...
top__l__nb__co__pm__n = top__l__nb__co__pm__n_()

def top__l__nb__co__pm__o_() -> Nat: ...
top__l__nb__co__pm__o = top__l__nb__co__pm__o_()

def top__l__nb__co__pm__z(i: Nat) -> Real:
    return top__l__nb__co__pm__z0 if i==0 else top__l__nb__co__pm__zs(i)

def top__l__nb__co__pm__lo(u: Real, h: Real) -> Real:
    @table(top__l__nb__co__sm__s__n)
    def ea(k: Nat) -> Real:
        return top__l__nb__co__sm__s__c(k)*exp(-top__l__nb__co__sm__s__t(k)*u)
    @table(top__l__nb__co__sm__s__n)
    def eb(k: Nat) -> Real:
        return top__l__nb__co__sm__s__c(k)*exp(-top__l__nb__co__sm__s__t(k)*u)
    @table(top__l__nb__co__sm__s__n)
    def ta(k: Nat) -> Real:
        return -top__l__nb__co__sm__s__t(k)*h
    @table(top__l__nb__co__sm__s__n)
    def tb(k: Nat) -> Real:
        return -top__l__nb__co__sm__s__t(k)*h
    @table(top__l__nb__co__pm__o+1)
    def A(j: Nat) -> Real:
        return sum((ea(k)*ta(k)**j) for k in range(top__l__nb__co__sm__s__n))/real(factorial(j))
    @table(top__l__nb__co__pm__o+1)
    def B(j: Nat) -> Real:
        return sum((eb(k)*tb(k)**j) for k in range(top__l__nb__co__sm__s__n))/real(factorial(j))
    return top__l__nb__co__pm__r+top__l__nb__co__pm__p*A(0)+top__l__nb__co__pm__q*u*B(0)-sum((abs(top__l__nb__co__pm__p*A(j+1)+top__l__nb__co__pm__q*u*B(j+1)+top__l__nb__co__pm__q*h*B(j))) for j in range(top__l__nb__co__pm__o))-abs(top__l__nb__co__pm__q*h*B(top__l__nb__co__pm__o)) -abs(top__l__nb__co__pm__p)*sum((abs(ea(k))*((top__l__nb__co__sm__s__t(k)*h)**(top__l__nb__co__pm__o+1)*exp(top__l__nb__co__sm__s__t(k)*h))) for k in range(top__l__nb__co__sm__s__n))-abs(top__l__nb__co__pm__q)*(u+h)*sum((abs(eb(k))*((top__l__nb__co__sm__s__t(k)*h)**(top__l__nb__co__pm__o+1)*exp(top__l__nb__co__sm__s__t(k)*h))) for k in range(top__l__nb__co__sm__s__n))

assert all((top__l__nb__co__pm__lo(top__l__nb__co__pm__z(i),top__l__nb__co__pm__z(i+1)-top__l__nb__co__pm__z(i))>=0) for i in range(top__l__nb__co__pm__n))  # top__l__nb__co__pm__iv

assert all((top__l__nb__co__pm__q*top__l__nb__co__sm__s__c(k)>=0 or top__l__nb__co__sm__s__t(k)*top__l__nb__co__pm__z(top__l__nb__co__pm__n)>=1) for k in range(top__l__nb__co__sm__s__n))  # top__l__nb__co__pm__tc

def top__l__nb__co__pm__tl(c: Real, t: Real) -> Real:
    return c if t<=0 else min(c,0.0)*exp(-t*top__l__nb__co__pm__z(top__l__nb__co__pm__n))

assert top__l__nb__co__pm__r+sum((top__l__nb__co__pm__tl(top__l__nb__co__pm__p*top__l__nb__co__sm__s__c(k),top__l__nb__co__sm__s__t(k))) for k in range(top__l__nb__co__sm__s__n))+top__l__nb__co__pm__z(top__l__nb__co__pm__n)*sum((top__l__nb__co__pm__tl(top__l__nb__co__pm__q*top__l__nb__co__sm__s__c(k),top__l__nb__co__sm__s__t(k))) for k in range(top__l__nb__co__sm__s__n))>=0  # top__l__nb__co__pm__tb0

def top__l__nb__K__n_() -> Nat: ...
top__l__nb__K__n = top__l__nb__K__n_()

def top__l__nb__K__m_() -> Nat: ...
top__l__nb__K__m = top__l__nb__K__m_()

def top__l__nb__K__c0(k: Nat) -> Real: ...

def top__l__nb__K__u0(k: Nat) -> Real: ...

def top__l__nb__K__q(A: Nat, j: Nat) -> Real: ...

def top__l__nb__K__s0(A: Nat, j: Nat) -> Real: ...

def top__l__nb__K__cen(A: Nat) -> Real:
    return 1.261 if A==0 else (-1.659 if A==1 else (3.326 if A==2 else -4.256))

def top__l__nb__K__u(k: Nat) -> Real:
    return top__l__nb__K__u0(k) if top__l__nb__K__u0(k)>0 else 1.0

def top__l__nb__K__nz(v: Real, z: Real) -> Real:
    return exp(-z/v)/sqrt(v)**3

top__l__nb__K__KK = sum((abs(top__l__nb__K__c0(k))*sum((sum((sum((sum((top__l__nb__K__q(A,i)*top__l__nb__K__q(B,j)*top__l__nb__K__nz(top__l__nb__K__u(k)+abs(top__l__nb__K__s0(A,i))+abs(top__l__nb__K__s0(B,j)),(top__l__nb__K__cen(A)-top__l__nb__K__cen(B))**2)) for j in range(top__l__nb__K__m))) for B in range(4))) for i in range(top__l__nb__K__m))) for A in range(4))) for k in range(top__l__nb__K__n))

def top__l__nb__K__g__c0(k: Nat) -> Real:
    return abs(top__l__nb__K__c0(k))/sqrt(top__l__nb__K__u(k))**3

def top__l__nb__K__g__t0(k: Nat) -> Real:
    return 1/top__l__nb__K__u(k)

@table(top__l__nb__K__n)
def top__l__nb__K__g__c(k: Nat) -> Real:
    return top__l__nb__K__g__c0(k)

@table(top__l__nb__K__n)
def top__l__nb__K__g__t(k: Nat) -> Real:
    return abs(top__l__nb__K__g__t0(k))

def top__l__nb__K__g__ev(z: Real) -> Real:
    return sum((top__l__nb__K__g__c(k)*exp(-top__l__nb__K__g__t(k)*z)) for k in range(top__l__nb__K__n))

top__l__nb__n0__A = 0

top__l__nb__n0__Z = 6.0

def top__l__nb__n0__kap_() -> Real: ...
top__l__nb__n0__kap = top__l__nb__n0__kap_()

def top__l__nb__n0__kv_() -> Real: ...
top__l__nb__n0__kv = top__l__nb__n0__kv_()

def top__l__nb__n0__V__n_() -> Nat: ...
top__l__nb__n0__V__n = top__l__nb__n0__V__n_()

def top__l__nb__n0__V__c0(k: Nat) -> Real: ...

def top__l__nb__n0__V__t0(k: Nat) -> Real: ...

@table(top__l__nb__n0__V__n)
def top__l__nb__n0__V__c(k: Nat) -> Real:
    return top__l__nb__n0__V__c0(k)

@table(top__l__nb__n0__V__n)
def top__l__nb__n0__V__t(k: Nat) -> Real:
    return abs(top__l__nb__n0__V__t0(k))

def top__l__nb__n0__V__ev(z: Real) -> Real:
    return sum((top__l__nb__n0__V__c(k)*exp(-top__l__nb__n0__V__t(k)*z)) for k in range(top__l__nb__n0__V__n))

def top__l__nb__n0__k__v(k: Nat) -> Real:
    return top__l__nb__K__u(k//top__l__nb__K__m)+abs(top__l__nb__K__s0(top__l__nb__n0__A,k%top__l__nb__K__m))

top__l__nb__n0__k__g__n = top__l__nb__K__n*top__l__nb__K__m

def top__l__nb__n0__k__g__c0(k: Nat) -> Real:
    return abs(top__l__nb__K__c0(k//top__l__nb__K__m))*top__l__nb__K__q(top__l__nb__n0__A,k%top__l__nb__K__m)/sqrt(top__l__nb__n0__k__v(k))**3

def top__l__nb__n0__k__g__t0(k: Nat) -> Real:
    return 1/top__l__nb__n0__k__v(k)

@table(top__l__nb__n0__k__g__n)
def top__l__nb__n0__k__g__c(k: Nat) -> Real:
    return top__l__nb__n0__k__g__c0(k)

@table(top__l__nb__n0__k__g__n)
def top__l__nb__n0__k__g__t(k: Nat) -> Real:
    return abs(top__l__nb__n0__k__g__t0(k))

def top__l__nb__n0__k__g__ev(z: Real) -> Real:
    return sum((top__l__nb__n0__k__g__c(k)*exp(-top__l__nb__n0__k__g__t(k)*z)) for k in range(top__l__nb__n0__k__g__n))

top__l__nb__n0__a__q = -1.0

top__l__nb__n0__a__s__n = top__l__nb__co__gp__n+top__l__nb__n0__k__g__n

def top__l__nb__n0__a__s__c0(k: Nat) -> Real:
    return top__l__nb__n0__Z*top__l__nb__co__gp__c(k) if k<top__l__nb__co__gp__n else top__l__nb__n0__a__q*top__l__nb__n0__k__g__c(k-top__l__nb__co__gp__n)

def top__l__nb__n0__a__s__t0(k: Nat) -> Real:
    return top__l__nb__co__gp__t(k) if k<top__l__nb__co__gp__n else top__l__nb__n0__k__g__t(k-top__l__nb__co__gp__n)

@table(top__l__nb__n0__a__s__n)
def top__l__nb__n0__a__s__c(k: Nat) -> Real:
    return top__l__nb__n0__a__s__c0(k)

@table(top__l__nb__n0__a__s__n)
def top__l__nb__n0__a__s__t(k: Nat) -> Real:
    return abs(top__l__nb__n0__a__s__t0(k))

def top__l__nb__n0__a__s__ev(z: Real) -> Real:
    return sum((top__l__nb__n0__a__s__c(k)*exp(-top__l__nb__n0__a__s__t(k)*z)) for k in range(top__l__nb__n0__a__s__n))

top__l__nb__n0__S__s__n = top__l__nb__n0__a__s__n+1

def top__l__nb__n0__S__s__c0(k: Nat) -> Real:
    return top__l__nb__n0__a__s__c(k) if k<top__l__nb__n0__a__s__n else top__l__nb__n0__kap

def top__l__nb__n0__S__s__t0(k: Nat) -> Real:
    return top__l__nb__n0__a__s__t(k) if k<top__l__nb__n0__a__s__n else 0.0

@table(top__l__nb__n0__S__s__n)
def top__l__nb__n0__S__s__c(k: Nat) -> Real:
    return top__l__nb__n0__S__s__c0(k)

@table(top__l__nb__n0__S__s__n)
def top__l__nb__n0__S__s__t(k: Nat) -> Real:
    return abs(top__l__nb__n0__S__s__t0(k))

def top__l__nb__n0__S__s__ev(z: Real) -> Real:
    return sum((top__l__nb__n0__S__s__c(k)*exp(-top__l__nb__n0__S__s__t(k)*z)) for k in range(top__l__nb__n0__S__s__n))

top__l__nb__n0__b__q = -1.0

top__l__nb__n0__b__s__n = top__l__nb__co__gm__n+top__l__nb__n0__k__g__n

def top__l__nb__n0__b__s__c0(k: Nat) -> Real:
    return top__l__nb__n0__Z*top__l__nb__co__gm__c(k) if k<top__l__nb__co__gm__n else top__l__nb__n0__b__q*top__l__nb__n0__k__g__c(k-top__l__nb__co__gm__n)

def top__l__nb__n0__b__s__t0(k: Nat) -> Real:
    return top__l__nb__co__gm__t(k) if k<top__l__nb__co__gm__n else top__l__nb__n0__k__g__t(k-top__l__nb__co__gm__n)

@table(top__l__nb__n0__b__s__n)
def top__l__nb__n0__b__s__c(k: Nat) -> Real:
    return top__l__nb__n0__b__s__c0(k)

@table(top__l__nb__n0__b__s__n)
def top__l__nb__n0__b__s__t(k: Nat) -> Real:
    return abs(top__l__nb__n0__b__s__t0(k))

def top__l__nb__n0__b__s__ev(z: Real) -> Real:
    return sum((top__l__nb__n0__b__s__c(k)*exp(-top__l__nb__n0__b__s__t(k)*z)) for k in range(top__l__nb__n0__b__s__n))

top__l__nb__n0__c__p = 1.0

top__l__nb__n0__c__q = -1.0

top__l__nb__n0__c__s__n = top__l__nb__n0__b__s__n+top__l__nb__n0__V__n

def top__l__nb__n0__c__s__c0(k: Nat) -> Real:
    return top__l__nb__n0__c__p*top__l__nb__n0__b__s__c(k) if k<top__l__nb__n0__b__s__n else top__l__nb__n0__c__q*top__l__nb__n0__V__c(k-top__l__nb__n0__b__s__n)

def top__l__nb__n0__c__s__t0(k: Nat) -> Real:
    return top__l__nb__n0__b__s__t(k) if k<top__l__nb__n0__b__s__n else top__l__nb__n0__V__t(k-top__l__nb__n0__b__s__n)

@table(top__l__nb__n0__c__s__n)
def top__l__nb__n0__c__s__c(k: Nat) -> Real:
    return top__l__nb__n0__c__s__c0(k)

@table(top__l__nb__n0__c__s__n)
def top__l__nb__n0__c__s__t(k: Nat) -> Real:
    return abs(top__l__nb__n0__c__s__t0(k))

def top__l__nb__n0__c__s__ev(z: Real) -> Real:
    return sum((top__l__nb__n0__c__s__c(k)*exp(-top__l__nb__n0__c__s__t(k)*z)) for k in range(top__l__nb__n0__c__s__n))

top__l__nb__n0__p__p = 1.0

top__l__nb__n0__p__q = 0.0

top__l__nb__n0__p__z0 = 0.0

def top__l__nb__n0__p__zs(i: Nat) -> Real: ...

def top__l__nb__n0__p__n_() -> Nat: ...
top__l__nb__n0__p__n = top__l__nb__n0__p__n_()

def top__l__nb__n0__p__o_() -> Nat: ...
top__l__nb__n0__p__o = top__l__nb__n0__p__o_()

def top__l__nb__n0__p__z(i: Nat) -> Real:
    return top__l__nb__n0__p__z0 if i==0 else top__l__nb__n0__p__zs(i)

def top__l__nb__n0__p__lo(u: Real, h: Real) -> Real:
    @table(top__l__nb__n0__c__s__n)
    def ea(k: Nat) -> Real:
        return top__l__nb__n0__c__s__c(k)*exp(-top__l__nb__n0__c__s__t(k)*u)
    @table(top__l__nb__n0__V__n)
    def eb(k: Nat) -> Real:
        return top__l__nb__n0__V__c(k)*exp(-top__l__nb__n0__V__t(k)*u)
    @table(top__l__nb__n0__c__s__n)
    def ta(k: Nat) -> Real:
        return -top__l__nb__n0__c__s__t(k)*h
    @table(top__l__nb__n0__V__n)
    def tb(k: Nat) -> Real:
        return -top__l__nb__n0__V__t(k)*h
    @table(top__l__nb__n0__p__o+1)
    def A(j: Nat) -> Real:
        return sum((ea(k)*ta(k)**j) for k in range(top__l__nb__n0__c__s__n))/real(factorial(j))
    @table(top__l__nb__n0__p__o+1)
    def B(j: Nat) -> Real:
        return sum((eb(k)*tb(k)**j) for k in range(top__l__nb__n0__V__n))/real(factorial(j))
    return top__l__nb__n0__kv+top__l__nb__n0__p__p*A(0)+top__l__nb__n0__p__q*u*B(0)-sum((abs(top__l__nb__n0__p__p*A(j+1)+top__l__nb__n0__p__q*u*B(j+1)+top__l__nb__n0__p__q*h*B(j))) for j in range(top__l__nb__n0__p__o))-abs(top__l__nb__n0__p__q*h*B(top__l__nb__n0__p__o)) -abs(top__l__nb__n0__p__p)*sum((abs(ea(k))*((top__l__nb__n0__c__s__t(k)*h)**(top__l__nb__n0__p__o+1)*exp(top__l__nb__n0__c__s__t(k)*h))) for k in range(top__l__nb__n0__c__s__n))-abs(top__l__nb__n0__p__q)*(u+h)*sum((abs(eb(k))*((top__l__nb__n0__V__t(k)*h)**(top__l__nb__n0__p__o+1)*exp(top__l__nb__n0__V__t(k)*h))) for k in range(top__l__nb__n0__V__n))

assert all((top__l__nb__n0__p__lo(top__l__nb__n0__p__z(i),top__l__nb__n0__p__z(i+1)-top__l__nb__n0__p__z(i))>=0) for i in range(top__l__nb__n0__p__n))  # top__l__nb__n0__p__iv

assert all((top__l__nb__n0__p__q*top__l__nb__n0__V__c(k)>=0 or top__l__nb__n0__V__t(k)*top__l__nb__n0__p__z(top__l__nb__n0__p__n)>=1) for k in range(top__l__nb__n0__V__n))  # top__l__nb__n0__p__tc

def top__l__nb__n0__p__tl(c: Real, t: Real) -> Real:
    return c if t<=0 else min(c,0.0)*exp(-t*top__l__nb__n0__p__z(top__l__nb__n0__p__n))

assert top__l__nb__n0__kv+sum((top__l__nb__n0__p__tl(top__l__nb__n0__p__p*top__l__nb__n0__c__s__c(k),top__l__nb__n0__c__s__t(k))) for k in range(top__l__nb__n0__c__s__n))+top__l__nb__n0__p__z(top__l__nb__n0__p__n)*sum((top__l__nb__n0__p__tl(top__l__nb__n0__p__q*top__l__nb__n0__V__c(k),top__l__nb__n0__V__t(k))) for k in range(top__l__nb__n0__V__n))>=0  # top__l__nb__n0__p__tb0

# Left out here: 543 repetitive lines, which define top__l__nb__n1__kap_, top__l__nb__n1__kv_, top__l__nb__n1__V__n_, top__l__nb__n1__V__c0, top__l__nb__n1__V__t0, top__l__nb__n1__V__c, top__l__nb__n1__V__t, top__l__nb__n1__V__ev, top__l__nb__n1__k__v, top__l__nb__n1__k__g__c0, top__l__nb__n1__k__g__t0, top__l__nb__n1__k__g__c and more.

def top__l__nb__W0__n_() -> Nat: ...
top__l__nb__W0__n = top__l__nb__W0__n_()

def top__l__nb__W0__c0(k: Nat) -> Real: ...

def top__l__nb__W0__t0(k: Nat) -> Real: ...

@table(top__l__nb__W0__n)
def top__l__nb__W0__c(k: Nat) -> Real:
    return top__l__nb__W0__c0(k)

@table(top__l__nb__W0__n)
def top__l__nb__W0__t(k: Nat) -> Real:
    return abs(top__l__nb__W0__t0(k))

def top__l__nb__W0__ev(z: Real) -> Real:
    return sum((top__l__nb__W0__c(k)*exp(-top__l__nb__W0__t(k)*z)) for k in range(top__l__nb__W0__n))

top__l__nb__kc = 0.5-104*top__l__nb__co__r

top__l__nb__g1__p = 1.0

top__l__nb__g1__q = -1.0

top__l__nb__g1__s__n = top__l__nb__co__gp__n+top__l__nb__K__n

def top__l__nb__g1__s__c0(k: Nat) -> Real:
    return top__l__nb__g1__p*top__l__nb__co__gp__c(k) if k<top__l__nb__co__gp__n else top__l__nb__g1__q*top__l__nb__K__g__c(k-top__l__nb__co__gp__n)

def top__l__nb__g1__s__t0(k: Nat) -> Real:
    return top__l__nb__co__gp__t(k) if k<top__l__nb__co__gp__n else top__l__nb__K__g__t(k-top__l__nb__co__gp__n)

@table(top__l__nb__g1__s__n)
def top__l__nb__g1__s__c(k: Nat) -> Real:
    return top__l__nb__g1__s__c0(k)

@table(top__l__nb__g1__s__n)
def top__l__nb__g1__s__t(k: Nat) -> Real:
    return abs(top__l__nb__g1__s__t0(k))

def top__l__nb__g1__s__ev(z: Real) -> Real:
    return sum((top__l__nb__g1__s__c(k)*exp(-top__l__nb__g1__s__t(k)*z)) for k in range(top__l__nb__g1__s__n))

top__l__nb__g2__p = 1.0

top__l__nb__g2__q = -1.0

top__l__nb__g2__s__n = top__l__nb__g1__s__n+top__l__nb__W0__n

def top__l__nb__g2__s__c0(k: Nat) -> Real:
    return top__l__nb__g2__p*top__l__nb__g1__s__c(k) if k<top__l__nb__g1__s__n else top__l__nb__g2__q*top__l__nb__W0__c(k-top__l__nb__g1__s__n)

def top__l__nb__g2__s__t0(k: Nat) -> Real:
    return top__l__nb__g1__s__t(k) if k<top__l__nb__g1__s__n else top__l__nb__W0__t(k-top__l__nb__g1__s__n)

@table(top__l__nb__g2__s__n)
def top__l__nb__g2__s__c(k: Nat) -> Real:
    return top__l__nb__g2__s__c0(k)

@table(top__l__nb__g2__s__n)
def top__l__nb__g2__s__t(k: Nat) -> Real:
    return abs(top__l__nb__g2__s__t0(k))

def top__l__nb__g2__s__ev(z: Real) -> Real:
    return sum((top__l__nb__g2__s__c(k)*exp(-top__l__nb__g2__s__t(k)*z)) for k in range(top__l__nb__g2__s__n))

top__l__nb__g3__s__n = top__l__nb__g2__s__n+1

def top__l__nb__g3__s__c0(k: Nat) -> Real:
    return top__l__nb__g2__s__c(k) if k<top__l__nb__g2__s__n else top__l__nb__kp

def top__l__nb__g3__s__t0(k: Nat) -> Real:
    return top__l__nb__g2__s__t(k) if k<top__l__nb__g2__s__n else 0.0

@table(top__l__nb__g3__s__n)
def top__l__nb__g3__s__c(k: Nat) -> Real:
    return top__l__nb__g3__s__c0(k)

@table(top__l__nb__g3__s__n)
def top__l__nb__g3__s__t(k: Nat) -> Real:
    return abs(top__l__nb__g3__s__t0(k))

def top__l__nb__g3__s__ev(z: Real) -> Real:
    return sum((top__l__nb__g3__s__c(k)*exp(-top__l__nb__g3__s__t(k)*z)) for k in range(top__l__nb__g3__s__n))

def top__l__nb__fl__m__n_() -> Nat: ...
top__l__nb__fl__m__n = top__l__nb__fl__m__n_()

def top__l__nb__fl__m__c0(k: Nat) -> Real: ...

def top__l__nb__fl__m__t0(k: Nat) -> Real: ...

@table(top__l__nb__fl__m__n)
def top__l__nb__fl__m__c(k: Nat) -> Real:
    return top__l__nb__fl__m__c0(k)

@table(top__l__nb__fl__m__n)
def top__l__nb__fl__m__t(k: Nat) -> Real:
    return abs(top__l__nb__fl__m__t0(k))

def top__l__nb__fl__m__ev(z: Real) -> Real:
    return sum((top__l__nb__fl__m__c(k)*exp(-top__l__nb__fl__m__t(k)*z)) for k in range(top__l__nb__fl__m__n))

top__l__nb__fl__a = top__l__nb__kc/13

assert top__l__nb__fl__a>0  # top__l__nb__fl__h0

def top__l__nb__fl__d__c0(k: Nat) -> Real:
    return -top__l__nb__fl__m__c(k)*top__l__nb__fl__m__t(k)

def top__l__nb__fl__d__t0(k: Nat) -> Real:
    return top__l__nb__fl__m__t(k)

@table(top__l__nb__fl__m__n)
def top__l__nb__fl__d__c(k: Nat) -> Real:
    return top__l__nb__fl__d__c0(k)

@table(top__l__nb__fl__m__n)
def top__l__nb__fl__d__t(k: Nat) -> Real:
    return abs(top__l__nb__fl__d__t0(k))

def top__l__nb__fl__d__ev(z: Real) -> Real:
    return sum((top__l__nb__fl__d__c(k)*exp(-top__l__nb__fl__d__t(k)*z)) for k in range(top__l__nb__fl__m__n))

top__l__nb__fl__s__s__n = top__l__nb__fl__m__n*top__l__nb__fl__m__n

def top__l__nb__fl__s__s__c0(k: Nat) -> Real:
    return top__l__nb__fl__m__c(k//top__l__nb__fl__m__n)*top__l__nb__fl__m__c(k%top__l__nb__fl__m__n)

def top__l__nb__fl__s__s__t0(k: Nat) -> Real:
    return top__l__nb__fl__m__t(k//top__l__nb__fl__m__n)+top__l__nb__fl__m__t(k%top__l__nb__fl__m__n)

@table(top__l__nb__fl__s__s__n)
def top__l__nb__fl__s__s__c(k: Nat) -> Real:
    return top__l__nb__fl__s__s__c0(k)

@table(top__l__nb__fl__s__s__n)
def top__l__nb__fl__s__s__t(k: Nat) -> Real:
    return abs(top__l__nb__fl__s__s__t0(k))

def top__l__nb__fl__s__s__ev(z: Real) -> Real:
    return sum((top__l__nb__fl__s__s__c(k)*exp(-top__l__nb__fl__s__s__t(k)*z)) for k in range(top__l__nb__fl__s__s__n))

top__l__nb__fl__b__p = 2.0

top__l__nb__fl__b__q = -1/top__l__nb__fl__a

top__l__nb__fl__b__s__n = top__l__nb__fl__m__n+top__l__nb__fl__s__s__n

def top__l__nb__fl__b__s__c0(k: Nat) -> Real:
    return top__l__nb__fl__b__p*top__l__nb__fl__d__c(k) if k<top__l__nb__fl__m__n else top__l__nb__fl__b__q*top__l__nb__fl__s__s__c(k-top__l__nb__fl__m__n)

def top__l__nb__fl__b__s__t0(k: Nat) -> Real:
    return top__l__nb__fl__d__t(k) if k<top__l__nb__fl__m__n else top__l__nb__fl__s__s__t(k-top__l__nb__fl__m__n)

@table(top__l__nb__fl__b__s__n)
def top__l__nb__fl__b__s__c(k: Nat) -> Real:
    return top__l__nb__fl__b__s__c0(k)

@table(top__l__nb__fl__b__s__n)
def top__l__nb__fl__b__s__t(k: Nat) -> Real:
    return abs(top__l__nb__fl__b__s__t0(k))

def top__l__nb__fl__b__s__ev(z: Real) -> Real:
    return sum((top__l__nb__fl__b__s__c(k)*exp(-top__l__nb__fl__b__s__t(k)*z)) for k in range(top__l__nb__fl__b__s__n))

top__l__nb__fl__c__p = 3

top__l__nb__fl__c__q = -1.0

top__l__nb__fl__c__s__n = top__l__nb__fl__m__n+top__l__nb__g3__s__n

def top__l__nb__fl__c__s__c0(k: Nat) -> Real:
    return top__l__nb__fl__c__p*top__l__nb__fl__m__c(k) if k<top__l__nb__fl__m__n else top__l__nb__fl__c__q*top__l__nb__g3__s__c(k-top__l__nb__fl__m__n)

def top__l__nb__fl__c__s__t0(k: Nat) -> Real:
    return top__l__nb__fl__m__t(k) if k<top__l__nb__fl__m__n else top__l__nb__g3__s__t(k-top__l__nb__fl__m__n)

@table(top__l__nb__fl__c__s__n)
def top__l__nb__fl__c__s__c(k: Nat) -> Real:
    return top__l__nb__fl__c__s__c0(k)

@table(top__l__nb__fl__c__s__n)
def top__l__nb__fl__c__s__t(k: Nat) -> Real:
    return abs(top__l__nb__fl__c__s__t0(k))

def top__l__nb__fl__c__s__ev(z: Real) -> Real:
    return sum((top__l__nb__fl__c__s__c(k)*exp(-top__l__nb__fl__c__s__t(k)*z)) for k in range(top__l__nb__fl__c__s__n))

top__l__nb__fl__p__p = 1.0

top__l__nb__fl__p__q = 1.0

top__l__nb__fl__p__r = 0.0

top__l__nb__fl__p__z0 = 0.0

def top__l__nb__fl__p__zs(i: Nat) -> Real: ...

def top__l__nb__fl__p__n_() -> Nat: ...
top__l__nb__fl__p__n = top__l__nb__fl__p__n_()

def top__l__nb__fl__p__o_() -> Nat: ...
top__l__nb__fl__p__o = top__l__nb__fl__p__o_()

def top__l__nb__fl__p__z(i: Nat) -> Real:
    return top__l__nb__fl__p__z0 if i==0 else top__l__nb__fl__p__zs(i)

def top__l__nb__fl__p__lo(u: Real, h: Real) -> Real:
    @table(top__l__nb__fl__c__s__n)
    def ea(k: Nat) -> Real:
        return top__l__nb__fl__c__s__c(k)*exp(-top__l__nb__fl__c__s__t(k)*u)
    @table(top__l__nb__fl__b__s__n)
    def eb(k: Nat) -> Real:
        return top__l__nb__fl__b__s__c(k)*exp(-top__l__nb__fl__b__s__t(k)*u)
    @table(top__l__nb__fl__c__s__n)
    def ta(k: Nat) -> Real:
        return -top__l__nb__fl__c__s__t(k)*h
    @table(top__l__nb__fl__b__s__n)
    def tb(k: Nat) -> Real:
        return -top__l__nb__fl__b__s__t(k)*h
    @table(top__l__nb__fl__p__o+1)
    def A(j: Nat) -> Real:
        return sum((ea(k)*ta(k)**j) for k in range(top__l__nb__fl__c__s__n))/real(factorial(j))
    @table(top__l__nb__fl__p__o+1)
    def B(j: Nat) -> Real:
        return sum((eb(k)*tb(k)**j) for k in range(top__l__nb__fl__b__s__n))/real(factorial(j))
    return top__l__nb__fl__p__r+top__l__nb__fl__p__p*A(0)+top__l__nb__fl__p__q*u*B(0)-sum((abs(top__l__nb__fl__p__p*A(j+1)+top__l__nb__fl__p__q*u*B(j+1)+top__l__nb__fl__p__q*h*B(j))) for j in range(top__l__nb__fl__p__o))-abs(top__l__nb__fl__p__q*h*B(top__l__nb__fl__p__o)) -abs(top__l__nb__fl__p__p)*sum((abs(ea(k))*((top__l__nb__fl__c__s__t(k)*h)**(top__l__nb__fl__p__o+1)*exp(top__l__nb__fl__c__s__t(k)*h))) for k in range(top__l__nb__fl__c__s__n))-abs(top__l__nb__fl__p__q)*(u+h)*sum((abs(eb(k))*((top__l__nb__fl__b__s__t(k)*h)**(top__l__nb__fl__p__o+1)*exp(top__l__nb__fl__b__s__t(k)*h))) for k in range(top__l__nb__fl__b__s__n))

assert all((top__l__nb__fl__p__lo(top__l__nb__fl__p__z(i),top__l__nb__fl__p__z(i+1)-top__l__nb__fl__p__z(i))>=0) for i in range(top__l__nb__fl__p__n))  # top__l__nb__fl__p__iv

assert all((top__l__nb__fl__p__q*top__l__nb__fl__b__s__c(k)>=0 or top__l__nb__fl__b__s__t(k)*top__l__nb__fl__p__z(top__l__nb__fl__p__n)>=1) for k in range(top__l__nb__fl__b__s__n))  # top__l__nb__fl__p__tc

def top__l__nb__fl__p__tl(c: Real, t: Real) -> Real:
    return c if t<=0 else min(c,0.0)*exp(-t*top__l__nb__fl__p__z(top__l__nb__fl__p__n))

assert top__l__nb__fl__p__r+sum((top__l__nb__fl__p__tl(top__l__nb__fl__p__p*top__l__nb__fl__c__s__c(k),top__l__nb__fl__c__s__t(k))) for k in range(top__l__nb__fl__c__s__n))+top__l__nb__fl__p__z(top__l__nb__fl__p__n)*sum((top__l__nb__fl__p__tl(top__l__nb__fl__p__q*top__l__nb__fl__b__s__c(k),top__l__nb__fl__b__s__t(k))) for k in range(top__l__nb__fl__b__s__n))>=0  # top__l__nb__fl__p__tb0

top__l__nb__s1__p = 1.0

top__l__nb__s1__q = -1.0

top__l__nb__s1__s__n = top__l__nb__co__gm__n+top__l__nb__K__n

def top__l__nb__s1__s__c0(k: Nat) -> Real:
    return top__l__nb__s1__p*top__l__nb__co__gm__c(k) if k<top__l__nb__co__gm__n else top__l__nb__s1__q*top__l__nb__K__g__c(k-top__l__nb__co__gm__n)

def top__l__nb__s1__s__t0(k: Nat) -> Real:
    return top__l__nb__co__gm__t(k) if k<top__l__nb__co__gm__n else top__l__nb__K__g__t(k-top__l__nb__co__gm__n)

@table(top__l__nb__s1__s__n)
def top__l__nb__s1__s__c(k: Nat) -> Real:
    return top__l__nb__s1__s__c0(k)

@table(top__l__nb__s1__s__n)
def top__l__nb__s1__s__t(k: Nat) -> Real:
    return abs(top__l__nb__s1__s__t0(k))

def top__l__nb__s1__s__ev(z: Real) -> Real:
    return sum((top__l__nb__s1__s__c(k)*exp(-top__l__nb__s1__s__t(k)*z)) for k in range(top__l__nb__s1__s__n))

top__l__nb__S__s__n = top__l__nb__s1__s__n+1

def top__l__nb__S__s__c0(k: Nat) -> Real:
    return top__l__nb__s1__s__c(k) if k<top__l__nb__s1__s__n else top__l__nb__kap

def top__l__nb__S__s__t0(k: Nat) -> Real:
    return top__l__nb__s1__s__t(k) if k<top__l__nb__s1__s__n else 0.0

@table(top__l__nb__S__s__n)
def top__l__nb__S__s__c(k: Nat) -> Real:
    return top__l__nb__S__s__c0(k)

@table(top__l__nb__S__s__n)
def top__l__nb__S__s__t(k: Nat) -> Real:
    return abs(top__l__nb__S__s__t0(k))

def top__l__nb__S__s__ev(z: Real) -> Real:
    return sum((top__l__nb__S__s__c(k)*exp(-top__l__nb__S__s__t(k)*z)) for k in range(top__l__nb__S__s__n))

top__l__nb__c0 = 13*(top__l__nb__n0__kap+top__l__nb__n1__kap+top__l__nb__n2__kap+top__l__nb__n3__kap+top__l__nb__kp)-(top__l__nb__n0__kv+top__l__nb__n1__kv+top__l__nb__n2__kv+top__l__nb__n3__kv)-78*top__l__nb__kap-7*top__l__nb__K__g__ev(0.0)-top__l__nb__K__KK/2

def top__l__Z__n_() -> Nat: ...
top__l__Z__n = top__l__Z__n_()

def top__l__Z__m(i: Nat) -> Nat: ...

def top__l__Z__w(i: Nat) -> Nat: ...

def top__l__Z__a0(i: Nat) -> Real: ...

def top__l__Z__cen(i: Nat) -> Real:
    return top__l__nb__K__cen(i)

def top__l__Z__C(i: Nat) -> Real: ...

def top__l__Z__c(i: Nat) -> Real:
    return top__l__Z__cen(top__l__Z__w(i))

def top__l__Z__a(i: Nat) -> Real:
    return top__l__Z__a0(i) if top__l__Z__a0(i)>0 else 1.0

def top__l__b__X__n_() -> Nat: ...
top__l__b__X__n = top__l__b__X__n_()

def top__l__b__X__m(i: Nat) -> Nat: ...

def top__l__b__X__w(i: Nat) -> Nat: ...

def top__l__b__X__a0(i: Nat) -> Real: ...

def top__l__b__X__cen(i: Nat) -> Real: ...

def top__l__b__X__C(i: Nat) -> Real: ...

def top__l__b__X__c(i: Nat) -> Real:
    return top__l__b__X__cen(top__l__b__X__w(i))

def top__l__b__X__a(i: Nat) -> Real:
    return top__l__b__X__a0(i) if top__l__b__X__a0(i)>0 else 1.0

def top__l__b__n_() -> Nat: ...
top__l__b__n = top__l__b__n_()

def top__l__b__ix(i: Nat) -> Nat: ...

def top__l__b__iy(i: Nat) -> Nat: ...

def top__l__b__iz(i: Nat) -> Nat: ...

def top__l__A__n_() -> Nat: ...
top__l__A__n = top__l__A__n_()

def top__l__A__ln(i: Nat) -> Nat: ...

def top__l__A__id(i: Nat, k: Nat) -> Nat: ...

def top__l__A__c(i: Nat, k: Nat) -> Real: ...

def top__l__P__nb_() -> Nat: ...
top__l__P__nb = top__l__P__nb_()

def top__l__P__nx_() -> Nat: ...
top__l__P__nx = top__l__P__nx_()

def top__l__P__nz_() -> Nat: ...
top__l__P__nz = top__l__P__nz_()

def top__l__P__X__m(i: Nat) -> Nat:
    return top__l__b__X__m(i)

def top__l__P__X__w(i: Nat) -> Nat:
    return top__l__b__X__w(i)

def top__l__P__X__a0(i: Nat) -> Real:
    return top__l__b__X__a0(i)

def top__l__P__X__cen(i: Nat) -> Real:
    return top__l__b__X__cen(i)

def top__l__P__X__C(i: Nat) -> Real:
    return top__l__b__X__C(i)

def top__l__P__X__c(i: Nat) -> Real:
    return top__l__P__X__cen(top__l__P__X__w(i))

def top__l__P__X__a(i: Nat) -> Real:
    return top__l__P__X__a0(i) if top__l__P__X__a0(i)>0 else 1.0

def top__l__P__Z__m(i: Nat) -> Nat:
    return top__l__Z__m(i)

def top__l__P__Z__w(i: Nat) -> Nat:
    return top__l__Z__w(i)

def top__l__P__Z__a0(i: Nat) -> Real:
    return top__l__Z__a0(i)

def top__l__P__Z__cen(i: Nat) -> Real:
    return top__l__Z__cen(i)

def top__l__P__Z__C(i: Nat) -> Real:
    return top__l__Z__C(i)

def top__l__P__Z__c(i: Nat) -> Real:
    return top__l__P__Z__cen(top__l__P__Z__w(i))

def top__l__P__Z__a(i: Nat) -> Real:
    return top__l__P__Z__a0(i) if top__l__P__Z__a0(i)>0 else 1.0

def top__l__P__b__ix(i: Nat) -> Nat:
    return top__l__b__ix(i)

def top__l__P__b__iy(i: Nat) -> Nat:
    return top__l__b__iy(i)

def top__l__P__b__iz(i: Nat) -> Nat:
    return top__l__b__iz(i)

def top__l__P__F__ln(i: Nat) -> Nat:
    return top__l__A__ln(top__l__ns+i)

def top__l__P__F__id(i: Nat, k: Nat) -> Nat:
    return top__l__A__id(top__l__ns+i,k)

def top__l__P__F__c(i: Nat, k: Nat) -> Real:
    return top__l__A__c(top__l__ns+i,k)

def top__l__ov__p__x__J__M(n: Nat, m: Nat, A: Real, B: Real, C: Real, D: Real, E: Real) -> Real:
    return sum((real(factorial(k)*choose(n,k)*choose(m,k))*E**k*Mo(n-k,A,C)*Mo(m-k,B,D)) for k in range(min(n,m)+1))

def top__l__ov__p__x__J__J(n: Nat, a: Real, c: Real, C: Real, m: Nat, b: Real, d: Real, D: Real, v: Real, t: Real, y: Real) -> Real:
    p = a+b+t
    P = (a*c+b*d+t*y)/p
    return exp(-(a*b*(c-d)**2+a*t*(c-y)**2+b*t*(d-y)**2)/p)*(sqrt(pi/p)*top__l__ov__p__x__J__M(n,m,P-c,v*(P-d),C+1/(2*p),D+v**2/(2*p),v/(2*p)))

def top__l__ov__p__x__J__K(n: Nat, a: Real, c: Real, C: Real, m: Nat, b: Real, d: Real, D: Real, t: Real) -> Real:
    l = t/(b+t)
    return sqrt(pi/(b+t))*top__l__ov__p__x__J__J(n,a,c,C,m,b*l,d,D+1/(2*(b+t)),l,0.0,0.0)

def top__l__ov__p__x__u(n: Nat, m: Nat, i: Nat, j: Nat, s: Real, t: Real, y: Real) -> Real:
    return top__l__ov__p__x__J__J(n,top__l__P__X__a(i),top__l__P__X__c(i)+s,top__l__P__X__C(i),m,top__l__P__X__a(j),top__l__P__X__c(j),top__l__P__X__C(j),1.0,t,y)

def top__l__ov__p__x__o(i: Nat, j: Nat, s: Real) -> Real:
    return top__l__ov__p__x__u(top__l__P__X__m(i),top__l__P__X__m(j),i,j,s,0.0,0.0)

def top__l__ov__p__x__p(i: Nat, j: Nat, t: Real, y: Real) -> Real:
    return top__l__ov__p__x__u(top__l__P__X__m(i),top__l__P__X__m(j),i,j,0.0,t,y)

def top__l__ov__p__x__v(n: Nat, i: Nat, j: Nat) -> Real:
    return real(top__l__P__X__m(j))*(1+2*top__l__P__X__a(j)*top__l__P__X__C(j))*top__l__ov__p__x__u(n,top__l__P__X__m(j)-1,i,j,0.0,0.0,0.0)-2*top__l__P__X__a(j)*top__l__ov__p__x__u(n,top__l__P__X__m(j)+1,i,j,0.0,0.0,0.0)

def top__l__ov__p__x__k(i: Nat, j: Nat) -> Real:
    return real(top__l__P__X__m(i))*(1+2*top__l__P__X__a(i)*top__l__P__X__C(i))*top__l__ov__p__x__v(top__l__P__X__m(i)-1,i,j)-2*top__l__P__X__a(i)*top__l__ov__p__x__v(top__l__P__X__m(i)+1,i,j)

def top__l__ov__p__x__c(i: Nat, j: Nat, t: Real) -> Real:
    return top__l__ov__p__x__J__K(top__l__P__X__m(i),top__l__P__X__a(i),top__l__P__X__c(i),top__l__P__X__C(i),top__l__P__X__m(j),top__l__P__X__a(j),top__l__P__X__c(j),top__l__P__X__C(j),t)

def top__l__ov__p__z__J__M(n: Nat, m: Nat, A: Real, B: Real, C: Real, D: Real, E: Real) -> Real:
    return sum((real(factorial(k)*choose(n,k)*choose(m,k))*E**k*Mo(n-k,A,C)*Mo(m-k,B,D)) for k in range(min(n,m)+1))

def top__l__ov__p__z__J__J(n: Nat, a: Real, c: Real, C: Real, m: Nat, b: Real, d: Real, D: Real, v: Real, t: Real, y: Real) -> Real:
    p = a+b+t
    P = (a*c+b*d+t*y)/p
    return exp(-(a*b*(c-d)**2+a*t*(c-y)**2+b*t*(d-y)**2)/p)*(sqrt(pi/p)*top__l__ov__p__z__J__M(n,m,P-c,v*(P-d),C+1/(2*p),D+v**2/(2*p),v/(2*p)))

def top__l__ov__p__z__J__K(n: Nat, a: Real, c: Real, C: Real, m: Nat, b: Real, d: Real, D: Real, t: Real) -> Real:
    l = t/(b+t)
    return sqrt(pi/(b+t))*top__l__ov__p__z__J__J(n,a,c,C,m,b*l,d,D+1/(2*(b+t)),l,0.0,0.0)

def top__l__ov__p__z__u(n: Nat, m: Nat, i: Nat, j: Nat, s: Real, t: Real, y: Real) -> Real:
    return top__l__ov__p__z__J__J(n,top__l__P__Z__a(i),top__l__P__Z__c(i)+s,top__l__P__Z__C(i),m,top__l__P__Z__a(j),top__l__P__Z__c(j),top__l__P__Z__C(j),1.0,t,y)

def top__l__ov__p__z__o(i: Nat, j: Nat, s: Real) -> Real:
    return top__l__ov__p__z__u(top__l__P__Z__m(i),top__l__P__Z__m(j),i,j,s,0.0,0.0)

def top__l__ov__p__z__p(i: Nat, j: Nat, t: Real, y: Real) -> Real:
    return top__l__ov__p__z__u(top__l__P__Z__m(i),top__l__P__Z__m(j),i,j,0.0,t,y)

def top__l__ov__p__z__v(n: Nat, i: Nat, j: Nat) -> Real:
    return real(top__l__P__Z__m(j))*(1+2*top__l__P__Z__a(j)*top__l__P__Z__C(j))*top__l__ov__p__z__u(n,top__l__P__Z__m(j)-1,i,j,0.0,0.0,0.0)-2*top__l__P__Z__a(j)*top__l__ov__p__z__u(n,top__l__P__Z__m(j)+1,i,j,0.0,0.0,0.0)

def top__l__ov__p__z__k(i: Nat, j: Nat) -> Real:
    return real(top__l__P__Z__m(i))*(1+2*top__l__P__Z__a(i)*top__l__P__Z__C(i))*top__l__ov__p__z__v(top__l__P__Z__m(i)-1,i,j)-2*top__l__P__Z__a(i)*top__l__ov__p__z__v(top__l__P__Z__m(i)+1,i,j)

def top__l__ov__p__z__c(i: Nat, j: Nat, t: Real) -> Real:
    return top__l__ov__p__z__J__K(top__l__P__Z__m(i),top__l__P__Z__a(i),top__l__P__Z__c(i),top__l__P__Z__C(i),top__l__P__Z__m(j),top__l__P__Z__a(j),top__l__P__Z__c(j),top__l__P__Z__C(j),t)

@table(top__l__P__nx, top__l__P__nx)
def top__l__ov__p__X(i: Nat, j: Nat) -> Real:
    return top__l__ov__p__x__o(i,j,0.0)

@table(top__l__P__nz, top__l__P__nz)
def top__l__ov__p__Z(i: Nat, j: Nat) -> Real:
    return top__l__ov__p__z__o(i,j,0.0)

@table(top__l__P__nx, top__l__P__nx)
def top__l__ov__p__U(i: Nat, j: Nat) -> Real:
    return top__l__ov__p__x__k(i,j)

@table(top__l__P__nz, top__l__P__nz)
def top__l__ov__p__W(i: Nat, j: Nat) -> Real:
    return top__l__ov__p__z__k(i,j)

def top__l__ov__p__f(i: Nat, j: Nat) -> Real:
    return top__l__ov__p__X(top__l__P__b__ix(i),top__l__P__b__ix(j))*top__l__ov__p__X(top__l__P__b__iy(i),top__l__P__b__iy(j))*top__l__ov__p__Z(top__l__P__b__iz(i),top__l__P__b__iz(j))

def top__l__ov__p__k(i: Nat, j: Nat) -> Real:
    a = top__l__ov__p__X(top__l__P__b__ix(i),top__l__P__b__ix(j))
    b = top__l__ov__p__X(top__l__P__b__iy(i),top__l__P__b__iy(j))
    c = top__l__ov__p__Z(top__l__P__b__iz(i),top__l__P__b__iz(j))
    return top__l__ov__p__U(top__l__P__b__ix(i),top__l__P__b__ix(j))*b*c+a*top__l__ov__p__U(top__l__P__b__iy(i),top__l__P__b__iy(j))*c+a*b*top__l__ov__p__W(top__l__P__b__iz(i),top__l__P__b__iz(j))

def top__l__ov__t__m(i: Nat, j: Nat) -> Real:
    return top__l__ov__p__f(i,j)

@table(top__l__P__nb, top__l__P__nb)
def top__l__ov__t__t(j: Nat, i: Nat) -> Real:
    return top__l__ov__t__m(i,j)

@table(top__l__k, top__l__P__nb)
def top__l__ov__t__h(a: Nat, j: Nat) -> Real:
    return sum((top__l__P__F__c(a,k)*top__l__ov__t__t(j,top__l__P__F__id(a,k))) for k in range(top__l__P__F__ln(a)))

@table(top__l__k, top__l__k)
def top__l__ov__t__f(a: Nat, b: Nat) -> Real:
    return sum((top__l__P__F__c(b,k)*top__l__ov__t__h(a,top__l__P__F__id(b,k))) for k in range(top__l__P__F__ln(b)))

def top__l__ov__f(i: Nat, j: Nat) -> Real:
    return top__l__ov__t__f(i,j)

def top__l__rd__o(a: Nat, c: Nat) -> Real:
    return top__l__ov__f(a,c)

top__l__rd__y0__n = top__l__k*top__l__k+1

def top__l__rd__y0__mx_() -> Nat: ...
top__l__rd__y0__mx = top__l__rd__y0__mx_()

def top__l__rd__y0__s0(p: Nat) -> Nat: ...

def top__l__rd__y0__r(c: Nat) -> Nat: ...

def top__l__rd__y0__en(c: Nat, j: Nat) -> Nat: ...

def top__l__rd__y0__ps(p: Nat) -> Nat: ...

def top__l__rd__y0__Xcf(p: Nat, b: Nat) -> Real: ...
def top__l__rd__y0__Xix(p: Nat, b: Nat) -> Nat: ...
def top__l__rd__y0__Xb(s: Nat, l: Nat) -> Nat: ...
def top__l__rd__y0__Xof(s: Nat, l: Nat) -> Nat: ...
def top__l__rd__y0__Xhi(i: Nat) -> Real: ...
def top__l__rd__y0__Xlo(i: Nat) -> Real: ...
@table(4226, 159)
def top__l__rd__y0__L(p: Nat, l: Nat) -> Real:
    s = top__l__rd__y0__s0(p)
    b = top__l__rd__y0__Xb(s, l)
    i = top__l__rd__y0__Xof(s, l)+top__l__rd__y0__Xix(p, b)
    return top__l__rd__y0__Xcf(p, b)*(256*top__l__rd__y0__Xhi(i)+top__l__rd__y0__Xlo(i)) if l < top__l__rd__y0__r(s) else 0.0
def top__l__rd__y0__s(p: Nat) -> Nat:
    return top__l__rd__y0__s0(p)%4

def top__l__rd__y0__f0(p: Nat, q: Nat) -> Real:
    return sum((top__l__rd__y0__L(p,l)*top__l__rd__y0__L(q,l)) for l in range(top__l__rd__y0__r(top__l__rd__y0__s(p))))

@table(top__l__rd__y0__n, top__l__rd__y0__mx)
def top__l__rd__y0__t(p: Nat, j: Nat) -> Real:
    return top__l__rd__y0__f0(p,top__l__rd__y0__en(top__l__rd__y0__s(p),j)) if top__l__rd__y0__en(top__l__rd__y0__s(p),j)<=p else 0.0

def top__l__rd__y0__h(p: Nat, q: Nat) -> Real:
    return top__l__rd__y0__t(p,top__l__rd__y0__ps(q)) if top__l__rd__y0__en(top__l__rd__y0__s(p),top__l__rd__y0__ps(q))==q else top__l__rd__y0__f0(p,q)

def top__l__rd__y0__f(p: Nat, q: Nat) -> Real:
    return (top__l__rd__y0__h(p,q) if q<=p else top__l__rd__y0__h(q,p)) if top__l__rd__y0__s(p)==top__l__rd__y0__s(q) else 0.0

top__l__rd__y1__n = top__l__k*top__l__k

# Left out here: 39 repetitive lines, which define top__l__rd__y1__mx_, top__l__rd__y1__s0, top__l__rd__y1__r, top__l__rd__y1__en, top__l__rd__y1__ps, top__l__rd__y1__Xcf, top__l__rd__y1__Xix, top__l__rd__y1__Xb, top__l__rd__y1__Xof, top__l__rd__y1__Xhi, top__l__rd__y1__Xlo, top__l__rd__y1__L and more.

def top__l__rd__yc__mx_() -> Nat: ...
top__l__rd__yc__mx = top__l__rd__yc__mx_()

def top__l__rd__yc__s0(p: Nat) -> Nat: ...

def top__l__rd__yc__r(c: Nat) -> Nat: ...

def top__l__rd__yc__en(c: Nat, j: Nat) -> Nat: ...

def top__l__rd__yc__ps(p: Nat) -> Nat: ...

def top__l__rd__yc__L(p: Nat, l: Nat) -> Real: ...

def top__l__rd__yc__s(p: Nat) -> Nat:
    return top__l__rd__yc__s0(p)%4

def top__l__rd__yc__f0(p: Nat, q: Nat) -> Real:
    return sum((top__l__rd__yc__L(p,l)*top__l__rd__yc__L(q,l)) for l in range(top__l__rd__yc__r(top__l__rd__yc__s(p))))

@table(top__l__k, top__l__rd__yc__mx)
def top__l__rd__yc__t(p: Nat, j: Nat) -> Real:
    return top__l__rd__yc__f0(p,top__l__rd__yc__en(top__l__rd__yc__s(p),j)) if top__l__rd__yc__en(top__l__rd__yc__s(p),j)<=p else 0.0

def top__l__rd__yc__h(p: Nat, q: Nat) -> Real:
    return top__l__rd__yc__t(p,top__l__rd__yc__ps(q)) if top__l__rd__yc__en(top__l__rd__yc__s(p),top__l__rd__yc__ps(q))==q else top__l__rd__yc__f0(p,q)

def top__l__rd__yc__f(p: Nat, q: Nat) -> Real:
    return (top__l__rd__yc__h(p,q) if q<=p else top__l__rd__yc__h(q,p)) if top__l__rd__yc__s(p)==top__l__rd__yc__s(q) else 0.0

def top__l__rd__Z(a: Nat, b: Nat, c: Nat, d: Nat) -> Real:
    return top__l__rd__y0__f(a*top__l__k+b,c*top__l__k+d)-top__l__rd__y1__f(a*top__l__k+b,c*top__l__k+d)-2*top__l__rd__y1__f(d*top__l__k+b,c*top__l__k+a)-(top__l__rd__yc__f(b,a) if c==d else 0.0)

@table(top__l__k, top__l__k)
def top__l__rd__W(b: Nat, d: Nat) -> Real:
    return sum((sum((top__l__rd__o(a,c)*(top__l__rd__y0__f(a*top__l__k+b,c*top__l__k+d)+3*top__l__rd__y1__f(a*top__l__k+b,c*top__l__k+d))) for c in range(top__l__k))) for a in range(top__l__k))+12*top__l__rd__yc__f(b,d)+top__l__rd__y0__f(b*top__l__k+d,top__l__k*top__l__k)+top__l__rd__y0__f(top__l__k*top__l__k,b*top__l__k+d)

top__l__rd__c0 = top__l__rd__y0__f(top__l__k*top__l__k,top__l__k*top__l__k)

assert psd(top__l__k, lambda i,j: (1.0 if i==j else 0.0)-top__l__rd__o(i,j))  # top__l__rd__h

def top__l__gh__g__n_() -> Nat: ...
top__l__gh__g__n = top__l__gh__g__n_()

def top__l__gh__g__c0(k: Nat) -> Real: ...

def top__l__gh__g__t0(k: Nat) -> Real: ...

@table(top__l__gh__g__n)
def top__l__gh__g__c(k: Nat) -> Real:
    return top__l__gh__g__c0(k)

@table(top__l__gh__g__n)
def top__l__gh__g__t(k: Nat) -> Real:
    return abs(top__l__gh__g__t0(k))

def top__l__gh__g__ev(z: Real) -> Real:
    return sum((top__l__gh__g__c(k)*exp(-top__l__gh__g__t(k)*z)) for k in range(top__l__gh__g__n))

def top__l__gh__de_() -> Real: ...
top__l__gh__de = top__l__gh__de_()

def top__l__gh__b0_() -> Real: ...
top__l__gh__b0 = top__l__gh__b0_()

assert top__l__nb__kc>0 and top__l__gh__de>0 and all((top__l__gh__g__t(k)>0) for k in range(top__l__gh__g__n))  # top__l__gh__h0

def top__l__gh__h__c0(k: Nat) -> Real:
    return top__l__gh__g__c(k)*sqrt(pi/top__l__gh__g__t(k))**3

def top__l__gh__h__t0(k: Nat) -> Real:
    return pi**2/top__l__gh__g__t(k)

@table(top__l__gh__g__n)
def top__l__gh__h__c(k: Nat) -> Real:
    return top__l__gh__h__c0(k)

@table(top__l__gh__g__n)
def top__l__gh__h__t(k: Nat) -> Real:
    return abs(top__l__gh__h__t0(k))

def top__l__gh__h__ev(z: Real) -> Real:
    return sum((top__l__gh__h__c(k)*exp(-top__l__gh__h__t(k)*z)) for k in range(top__l__gh__g__n))

top__l__gh__s__s__n = top__l__gh__g__n+1

def top__l__gh__s__s__c0(k: Nat) -> Real:
    return top__l__gh__h__c(k) if k<top__l__gh__g__n else top__l__gh__b0

def top__l__gh__s__s__t0(k: Nat) -> Real:
    return top__l__gh__h__t(k) if k<top__l__gh__g__n else 0.0

@table(top__l__gh__s__s__n)
def top__l__gh__s__s__c(k: Nat) -> Real:
    return top__l__gh__s__s__c0(k)

@table(top__l__gh__s__s__n)
def top__l__gh__s__s__t(k: Nat) -> Real:
    return abs(top__l__gh__s__s__t0(k))

def top__l__gh__s__s__ev(z: Real) -> Real:
    return sum((top__l__gh__s__s__c(k)*exp(-top__l__gh__s__s__t(k)*z)) for k in range(top__l__gh__s__s__n))

top__l__gh__p__q = 4*pi**2*top__l__nb__kc

top__l__gh__p__r = -1.0

top__l__gh__p__z0 = 0.0

def top__l__gh__p__zs(i: Nat) -> Real: ...

def top__l__gh__p__n_() -> Nat: ...
top__l__gh__p__n = top__l__gh__p__n_()

def top__l__gh__p__o_() -> Nat: ...
top__l__gh__p__o = top__l__gh__p__o_()

def top__l__gh__p__z(i: Nat) -> Real:
    return top__l__gh__p__z0 if i==0 else top__l__gh__p__zs(i)

def top__l__gh__p__lo(u: Real, h: Real) -> Real:
    @table(top__l__gh__s__s__n)
    def ea(k: Nat) -> Real:
        return top__l__gh__s__s__c(k)*exp(-top__l__gh__s__s__t(k)*u)
    @table(top__l__gh__s__s__n)
    def eb(k: Nat) -> Real:
        return top__l__gh__s__s__c(k)*exp(-top__l__gh__s__s__t(k)*u)
    @table(top__l__gh__s__s__n)
    def ta(k: Nat) -> Real:
        return -top__l__gh__s__s__t(k)*h
    @table(top__l__gh__s__s__n)
    def tb(k: Nat) -> Real:
        return -top__l__gh__s__s__t(k)*h
    @table(top__l__gh__p__o+1)
    def A(j: Nat) -> Real:
        return sum((ea(k)*ta(k)**j) for k in range(top__l__gh__s__s__n))/real(factorial(j))
    @table(top__l__gh__p__o+1)
    def B(j: Nat) -> Real:
        return sum((eb(k)*tb(k)**j) for k in range(top__l__gh__s__s__n))/real(factorial(j))
    return top__l__gh__p__r+top__l__gh__de*A(0)+top__l__gh__p__q*u*B(0)-sum((abs(top__l__gh__de*A(j+1)+top__l__gh__p__q*u*B(j+1)+top__l__gh__p__q*h*B(j))) for j in range(top__l__gh__p__o))-abs(top__l__gh__p__q*h*B(top__l__gh__p__o)) -abs(top__l__gh__de)*sum((abs(ea(k))*((top__l__gh__s__s__t(k)*h)**(top__l__gh__p__o+1)*exp(top__l__gh__s__s__t(k)*h))) for k in range(top__l__gh__s__s__n))-abs(top__l__gh__p__q)*(u+h)*sum((abs(eb(k))*((top__l__gh__s__s__t(k)*h)**(top__l__gh__p__o+1)*exp(top__l__gh__s__s__t(k)*h))) for k in range(top__l__gh__s__s__n))

assert all((top__l__gh__p__lo(top__l__gh__p__z(i),top__l__gh__p__z(i+1)-top__l__gh__p__z(i))>=0) for i in range(top__l__gh__p__n))  # top__l__gh__p__iv

assert all((top__l__gh__p__q*top__l__gh__s__s__c(k)>=0 or top__l__gh__s__s__t(k)*top__l__gh__p__z(top__l__gh__p__n)>=1) for k in range(top__l__gh__s__s__n))  # top__l__gh__p__tc

def top__l__gh__p__tl(c: Real, t: Real) -> Real:
    return c if t<=0 else min(c,0.0)*exp(-t*top__l__gh__p__z(top__l__gh__p__n))

assert top__l__gh__p__r+sum((top__l__gh__p__tl(top__l__gh__de*top__l__gh__s__s__c(k),top__l__gh__s__s__t(k))) for k in range(top__l__gh__s__s__n))+top__l__gh__p__z(top__l__gh__p__n)*sum((top__l__gh__p__tl(top__l__gh__p__q*top__l__gh__s__s__c(k),top__l__gh__s__s__t(k))) for k in range(top__l__gh__s__s__n))>=0  # top__l__gh__p__tb0

def top__l__o__d__ny_() -> Nat: ...
top__l__o__d__ny = top__l__o__d__ny_()

def top__l__o__d__nr_() -> Nat: ...
top__l__o__d__nr = top__l__o__d__nr_()

def top__l__o__d__nz_() -> Nat: ...
top__l__o__d__nz = top__l__o__d__nz_()

def top__l__o__d__ir(y: Nat) -> Nat: ...

def top__l__o__d__iz(y: Nat) -> Nat: ...

def top__l__o__d__h_() -> Real: ...
top__l__o__d__h = top__l__o__d__h_()

def top__l__o__d__zo_() -> Real: ...
top__l__o__d__zo = top__l__o__d__zo_()

def top__l__o__d__r(i: Nat) -> Real:
    return real(i)*top__l__o__d__h

def top__l__o__d__z(j: Nat) -> Real:
    return top__l__o__d__zo+real(j)*top__l__o__d__h

def top__l__o__m_() -> Nat: ...
top__l__o__m = top__l__o__m_()

def top__l__o__n_() -> Nat: ...
top__l__o__n = top__l__o__n_()

def top__l__o__w(i: Nat, j: Nat) -> Real:
    return ((-top__l__rd__W(i,j) if j<top__l__k else 0.0) if i<top__l__k else 0.0)

def top__l__o__L_() -> Real: ...
top__l__o__L = top__l__o__L_()

def top__l__o__y0_() -> Real: ...
top__l__o__y0 = top__l__o__y0_()

def top__l__o__gf__p__p__x__J__M(n: Nat, m: Nat, A: Real, B: Real, C: Real, D: Real, E: Real) -> Real:
    return sum((real(factorial(k)*choose(n,k)*choose(m,k))*E**k*Mo(n-k,A,C)*Mo(m-k,B,D)) for k in range(min(n,m)+1))

def top__l__o__gf__p__p__x__J__J(n: Nat, a: Real, c: Real, C: Real, m: Nat, b: Real, d: Real, D: Real, v: Real, t: Real, y: Real) -> Real:
    p = a+b+t
    P = (a*c+b*d+t*y)/p
    return exp(-(a*b*(c-d)**2+a*t*(c-y)**2+b*t*(d-y)**2)/p)*(sqrt(pi/p)*top__l__o__gf__p__p__x__J__M(n,m,P-c,v*(P-d),C+1/(2*p),D+v**2/(2*p),v/(2*p)))

def top__l__o__gf__p__p__x__J__K(n: Nat, a: Real, c: Real, C: Real, m: Nat, b: Real, d: Real, D: Real, t: Real) -> Real:
    l = t/(b+t)
    return sqrt(pi/(b+t))*top__l__o__gf__p__p__x__J__J(n,a,c,C,m,b*l,d,D+1/(2*(b+t)),l,0.0,0.0)

def top__l__o__gf__p__p__x__u(n: Nat, m: Nat, i: Nat, j: Nat, s: Real, t: Real, y: Real) -> Real:
    return top__l__o__gf__p__p__x__J__J(n,top__l__b__X__a(i),top__l__b__X__c(i)+s,top__l__b__X__C(i),m,top__l__b__X__a(j),top__l__b__X__c(j),top__l__b__X__C(j),1.0,t,y)

def top__l__o__gf__p__p__x__o(i: Nat, j: Nat, s: Real) -> Real:
    return top__l__o__gf__p__p__x__u(top__l__b__X__m(i),top__l__b__X__m(j),i,j,s,0.0,0.0)

def top__l__o__gf__p__p__x__p(i: Nat, j: Nat, t: Real, y: Real) -> Real:
    return top__l__o__gf__p__p__x__u(top__l__b__X__m(i),top__l__b__X__m(j),i,j,0.0,t,y)

def top__l__o__gf__p__p__x__v(n: Nat, i: Nat, j: Nat) -> Real:
    return real(top__l__b__X__m(j))*(1+2*top__l__b__X__a(j)*top__l__b__X__C(j))*top__l__o__gf__p__p__x__u(n,top__l__b__X__m(j)-1,i,j,0.0,0.0,0.0)-2*top__l__b__X__a(j)*top__l__o__gf__p__p__x__u(n,top__l__b__X__m(j)+1,i,j,0.0,0.0,0.0)

def top__l__o__gf__p__p__x__k(i: Nat, j: Nat) -> Real:
    return real(top__l__b__X__m(i))*(1+2*top__l__b__X__a(i)*top__l__b__X__C(i))*top__l__o__gf__p__p__x__v(top__l__b__X__m(i)-1,i,j)-2*top__l__b__X__a(i)*top__l__o__gf__p__p__x__v(top__l__b__X__m(i)+1,i,j)

def top__l__o__gf__p__p__x__c(i: Nat, j: Nat, t: Real) -> Real:
    return top__l__o__gf__p__p__x__J__K(top__l__b__X__m(i),top__l__b__X__a(i),top__l__b__X__c(i),top__l__b__X__C(i),top__l__b__X__m(j),top__l__b__X__a(j),top__l__b__X__c(j),top__l__b__X__C(j),t)

def top__l__o__gf__p__p__z__J__M(n: Nat, m: Nat, A: Real, B: Real, C: Real, D: Real, E: Real) -> Real:
    return sum((real(factorial(k)*choose(n,k)*choose(m,k))*E**k*Mo(n-k,A,C)*Mo(m-k,B,D)) for k in range(min(n,m)+1))

def top__l__o__gf__p__p__z__J__J(n: Nat, a: Real, c: Real, C: Real, m: Nat, b: Real, d: Real, D: Real, v: Real, t: Real, y: Real) -> Real:
    p = a+b+t
    P = (a*c+b*d+t*y)/p
    return exp(-(a*b*(c-d)**2+a*t*(c-y)**2+b*t*(d-y)**2)/p)*(sqrt(pi/p)*top__l__o__gf__p__p__z__J__M(n,m,P-c,v*(P-d),C+1/(2*p),D+v**2/(2*p),v/(2*p)))

def top__l__o__gf__p__p__z__J__K(n: Nat, a: Real, c: Real, C: Real, m: Nat, b: Real, d: Real, D: Real, t: Real) -> Real:
    l = t/(b+t)
    return sqrt(pi/(b+t))*top__l__o__gf__p__p__z__J__J(n,a,c,C,m,b*l,d,D+1/(2*(b+t)),l,0.0,0.0)

def top__l__o__gf__p__p__z__u(n: Nat, m: Nat, i: Nat, j: Nat, s: Real, t: Real, y: Real) -> Real:
    return top__l__o__gf__p__p__z__J__J(n,top__l__Z__a(i),top__l__Z__c(i)+s,top__l__Z__C(i),m,top__l__Z__a(j),top__l__Z__c(j),top__l__Z__C(j),1.0,t,y)

def top__l__o__gf__p__p__z__o(i: Nat, j: Nat, s: Real) -> Real:
    return top__l__o__gf__p__p__z__u(top__l__Z__m(i),top__l__Z__m(j),i,j,s,0.0,0.0)

def top__l__o__gf__p__p__z__p(i: Nat, j: Nat, t: Real, y: Real) -> Real:
    return top__l__o__gf__p__p__z__u(top__l__Z__m(i),top__l__Z__m(j),i,j,0.0,t,y)

def top__l__o__gf__p__p__z__v(n: Nat, i: Nat, j: Nat) -> Real:
    return real(top__l__Z__m(j))*(1+2*top__l__Z__a(j)*top__l__Z__C(j))*top__l__o__gf__p__p__z__u(n,top__l__Z__m(j)-1,i,j,0.0,0.0,0.0)-2*top__l__Z__a(j)*top__l__o__gf__p__p__z__u(n,top__l__Z__m(j)+1,i,j,0.0,0.0,0.0)

def top__l__o__gf__p__p__z__k(i: Nat, j: Nat) -> Real:
    return real(top__l__Z__m(i))*(1+2*top__l__Z__a(i)*top__l__Z__C(i))*top__l__o__gf__p__p__z__v(top__l__Z__m(i)-1,i,j)-2*top__l__Z__a(i)*top__l__o__gf__p__p__z__v(top__l__Z__m(i)+1,i,j)

def top__l__o__gf__p__p__z__c(i: Nat, j: Nat, t: Real) -> Real:
    return top__l__o__gf__p__p__z__J__K(top__l__Z__m(i),top__l__Z__a(i),top__l__Z__c(i),top__l__Z__C(i),top__l__Z__m(j),top__l__Z__a(j),top__l__Z__c(j),top__l__Z__C(j),t)

@table(top__l__b__X__n, top__l__b__X__n)
def top__l__o__gf__p__p__X(i: Nat, j: Nat) -> Real:
    return top__l__o__gf__p__p__x__o(i,j,0.0)

@table(top__l__Z__n, top__l__Z__n)
def top__l__o__gf__p__p__Z(i: Nat, j: Nat) -> Real:
    return top__l__o__gf__p__p__z__o(i,j,0.0)

@table(top__l__b__X__n, top__l__b__X__n)
def top__l__o__gf__p__p__U(i: Nat, j: Nat) -> Real:
    return top__l__o__gf__p__p__x__k(i,j)

@table(top__l__Z__n, top__l__Z__n)
def top__l__o__gf__p__p__W(i: Nat, j: Nat) -> Real:
    return top__l__o__gf__p__p__z__k(i,j)

def top__l__o__gf__p__p__f(i: Nat, j: Nat) -> Real:
    return top__l__o__gf__p__p__X(top__l__b__ix(i),top__l__b__ix(j))*top__l__o__gf__p__p__X(top__l__b__iy(i),top__l__b__iy(j))*top__l__o__gf__p__p__Z(top__l__b__iz(i),top__l__b__iz(j))

def top__l__o__gf__p__p__k(i: Nat, j: Nat) -> Real:
    a = top__l__o__gf__p__p__X(top__l__b__ix(i),top__l__b__ix(j))
    b = top__l__o__gf__p__p__X(top__l__b__iy(i),top__l__b__iy(j))
    c = top__l__o__gf__p__p__Z(top__l__b__iz(i),top__l__b__iz(j))
    return top__l__o__gf__p__p__U(top__l__b__ix(i),top__l__b__ix(j))*b*c+a*top__l__o__gf__p__p__U(top__l__b__iy(i),top__l__b__iy(j))*c+a*b*top__l__o__gf__p__p__W(top__l__b__iz(i),top__l__b__iz(j))

def top__l__o__gf__p__q__x__J__M(n: Nat, m: Nat, A: Real, B: Real, C: Real, D: Real, E: Real) -> Real:
    return sum((real(factorial(k)*choose(n,k)*choose(m,k))*E**k*Mo(n-k,A,C)*Mo(m-k,B,D)) for k in range(min(n,m)+1))

def top__l__o__gf__p__q__x__J__J(n: Nat, a: Real, c: Real, C: Real, m: Nat, b: Real, d: Real, D: Real, v: Real, t: Real, y: Real) -> Real:
    p = a+b+t
    P = (a*c+b*d+t*y)/p
    return exp(-(a*b*(c-d)**2+a*t*(c-y)**2+b*t*(d-y)**2)/p)*(sqrt(pi/p)*top__l__o__gf__p__q__x__J__M(n,m,P-c,v*(P-d),C+1/(2*p),D+v**2/(2*p),v/(2*p)))

def top__l__o__gf__p__q__x__J__K(n: Nat, a: Real, c: Real, C: Real, m: Nat, b: Real, d: Real, D: Real, t: Real) -> Real:
    l = t/(b+t)
    return sqrt(pi/(b+t))*top__l__o__gf__p__q__x__J__J(n,a,c,C,m,b*l,d,D+1/(2*(b+t)),l,0.0,0.0)

def top__l__o__gf__p__q__x__u(n: Nat, m: Nat, i: Nat, j: Nat, s: Real, t: Real, y: Real) -> Real:
    return top__l__o__gf__p__q__x__J__J(n,top__l__b__X__a(i),top__l__b__X__c(i)+s,top__l__b__X__C(i),m,top__l__b__X__a(j),top__l__b__X__c(j),top__l__b__X__C(j),1.0,t,y)

def top__l__o__gf__p__q__x__o(i: Nat, j: Nat, s: Real) -> Real:
    return top__l__o__gf__p__q__x__u(top__l__b__X__m(i),top__l__b__X__m(j),i,j,s,0.0,0.0)

def top__l__o__gf__p__q__x__p(i: Nat, j: Nat, t: Real, y: Real) -> Real:
    return top__l__o__gf__p__q__x__u(top__l__b__X__m(i),top__l__b__X__m(j),i,j,0.0,t,y)

def top__l__o__gf__p__q__x__v(n: Nat, i: Nat, j: Nat) -> Real:
    return real(top__l__b__X__m(j))*(1+2*top__l__b__X__a(j)*top__l__b__X__C(j))*top__l__o__gf__p__q__x__u(n,top__l__b__X__m(j)-1,i,j,0.0,0.0,0.0)-2*top__l__b__X__a(j)*top__l__o__gf__p__q__x__u(n,top__l__b__X__m(j)+1,i,j,0.0,0.0,0.0)

def top__l__o__gf__p__q__x__k(i: Nat, j: Nat) -> Real:
    return real(top__l__b__X__m(i))*(1+2*top__l__b__X__a(i)*top__l__b__X__C(i))*top__l__o__gf__p__q__x__v(top__l__b__X__m(i)-1,i,j)-2*top__l__b__X__a(i)*top__l__o__gf__p__q__x__v(top__l__b__X__m(i)+1,i,j)

def top__l__o__gf__p__q__x__c(i: Nat, j: Nat, t: Real) -> Real:
    return top__l__o__gf__p__q__x__J__K(top__l__b__X__m(i),top__l__b__X__a(i),top__l__b__X__c(i),top__l__b__X__C(i),top__l__b__X__m(j),top__l__b__X__a(j),top__l__b__X__c(j),top__l__b__X__C(j),t)

def top__l__o__gf__p__q__z__J__M(n: Nat, m: Nat, A: Real, B: Real, C: Real, D: Real, E: Real) -> Real:
    return sum((real(factorial(k)*choose(n,k)*choose(m,k))*E**k*Mo(n-k,A,C)*Mo(m-k,B,D)) for k in range(min(n,m)+1))

def top__l__o__gf__p__q__z__J__J(n: Nat, a: Real, c: Real, C: Real, m: Nat, b: Real, d: Real, D: Real, v: Real, t: Real, y: Real) -> Real:
    p = a+b+t
    P = (a*c+b*d+t*y)/p
    return exp(-(a*b*(c-d)**2+a*t*(c-y)**2+b*t*(d-y)**2)/p)*(sqrt(pi/p)*top__l__o__gf__p__q__z__J__M(n,m,P-c,v*(P-d),C+1/(2*p),D+v**2/(2*p),v/(2*p)))

def top__l__o__gf__p__q__z__J__K(n: Nat, a: Real, c: Real, C: Real, m: Nat, b: Real, d: Real, D: Real, t: Real) -> Real:
    l = t/(b+t)
    return sqrt(pi/(b+t))*top__l__o__gf__p__q__z__J__J(n,a,c,C,m,b*l,d,D+1/(2*(b+t)),l,0.0,0.0)

def top__l__o__gf__p__q__z__u(n: Nat, m: Nat, i: Nat, j: Nat, s: Real, t: Real, y: Real) -> Real:
    return top__l__o__gf__p__q__z__J__J(n,top__l__Z__a(i),top__l__Z__c(i)+s,top__l__Z__C(i),m,top__l__Z__a(j),top__l__Z__c(j),top__l__Z__C(j),1.0,t,y)

def top__l__o__gf__p__q__z__o(i: Nat, j: Nat, s: Real) -> Real:
    return top__l__o__gf__p__q__z__u(top__l__Z__m(i),top__l__Z__m(j),i,j,s,0.0,0.0)

def top__l__o__gf__p__q__z__p(i: Nat, j: Nat, t: Real, y: Real) -> Real:
    return top__l__o__gf__p__q__z__u(top__l__Z__m(i),top__l__Z__m(j),i,j,0.0,t,y)

def top__l__o__gf__p__q__z__v(n: Nat, i: Nat, j: Nat) -> Real:
    return real(top__l__Z__m(j))*(1+2*top__l__Z__a(j)*top__l__Z__C(j))*top__l__o__gf__p__q__z__u(n,top__l__Z__m(j)-1,i,j,0.0,0.0,0.0)-2*top__l__Z__a(j)*top__l__o__gf__p__q__z__u(n,top__l__Z__m(j)+1,i,j,0.0,0.0,0.0)

def top__l__o__gf__p__q__z__k(i: Nat, j: Nat) -> Real:
    return real(top__l__Z__m(i))*(1+2*top__l__Z__a(i)*top__l__Z__C(i))*top__l__o__gf__p__q__z__v(top__l__Z__m(i)-1,i,j)-2*top__l__Z__a(i)*top__l__o__gf__p__q__z__v(top__l__Z__m(i)+1,i,j)

def top__l__o__gf__p__q__z__c(i: Nat, j: Nat, t: Real) -> Real:
    return top__l__o__gf__p__q__z__J__K(top__l__Z__m(i),top__l__Z__a(i),top__l__Z__c(i),top__l__Z__C(i),top__l__Z__m(j),top__l__Z__a(j),top__l__Z__c(j),top__l__Z__C(j),t)

@table(top__l__b__X__n, top__l__b__X__n, top__l__gh__g__n)
def top__l__o__gf__p__q__X(i: Nat, j: Nat, k: Nat) -> Real:
    return top__l__o__gf__p__q__x__c(i,j,top__l__gh__g__t(k))

@table(top__l__Z__n, top__l__Z__n, top__l__gh__g__n)
def top__l__o__gf__p__q__Z(i: Nat, j: Nat, k: Nat) -> Real:
    return top__l__gh__g__c(k)*top__l__o__gf__p__q__z__c(i,j,top__l__gh__g__t(k))

def top__l__o__gf__p__q__f(i: Nat, j: Nat) -> Real:
    a = top__l__b__ix(i)
    b = top__l__b__ix(j)
    c = top__l__b__iy(i)
    d = top__l__b__iy(j)
    u = top__l__b__iz(i)
    v = top__l__b__iz(j)
    return sum((top__l__o__gf__p__q__X(a,b,k)*top__l__o__gf__p__q__X(c,d,k)*top__l__o__gf__p__q__Z(u,v,k)) for k in range(top__l__gh__g__n))

def top__l__o__gf__p__f(i: Nat, j: Nat) -> Real:
    return top__l__o__gf__p__q__f(i,j)+top__l__gh__b0*top__l__o__gf__p__p__f(i,j)

def top__l__o__gf__t__m(i: Nat, j: Nat) -> Real:
    return top__l__o__gf__p__f(i,j)

@table(top__l__b__n, top__l__b__n)
def top__l__o__gf__t__t(j: Nat, i: Nat) -> Real:
    return top__l__o__gf__t__m(i,j)

@table(top__l__A__n, top__l__b__n)
def top__l__o__gf__t__h(a: Nat, j: Nat) -> Real:
    return sum((top__l__A__c(a,k)*top__l__o__gf__t__t(j,top__l__A__id(a,k))) for k in range(top__l__A__ln(a)))

@table(top__l__A__n, top__l__A__n)
def top__l__o__gf__t__f(a: Nat, b: Nat) -> Real:
    return sum((top__l__A__c(b,k)*top__l__o__gf__t__h(a,top__l__A__id(b,k))) for k in range(top__l__A__ln(b)))

def top__l__o__gf__f(i: Nat, j: Nat) -> Real:
    return top__l__o__gf__t__f(i,j)

top__l__o__a0__o = 0

def top__l__o__a0__n_() -> Nat: ...
top__l__o__a0__n = top__l__o__a0__n_()

top__l__o__a0__A = 0

def top__l__o__a0__nh(s: Nat) -> Nat: ...

def top__l__o__a0__nf(s: Nat) -> Nat: ...

def top__l__o__a0__mh_() -> Nat: ...
top__l__o__a0__mh = top__l__o__a0__mh_()

def top__l__o__a0__mf_() -> Nat: ...
top__l__o__a0__mf = top__l__o__a0__mf_()

def top__l__o__a0__d(i: Nat) -> Real: ...

def top__l__o__a0__g(i: Nat) -> Real: ...

def top__l__o__a0__a2_() -> Real: ...
top__l__o__a0__a2 = top__l__o__a0__a2_()

top__l__o__a0__z = top__l__Z__cen(top__l__o__a0__A)

def top__l__o__a0__cr__al_() -> Real: ...
top__l__o__a0__cr__al = top__l__o__a0__cr__al_()

def top__l__o__a0__cr__om(j: Nat) -> Real: ...

def top__l__o__a0__cr__nn(j: Nat) -> Nat: ...

def top__l__o__a0__cr__ix(j: Nat, p: Nat, q: Nat, r: Nat) -> Nat: ...

def top__l__o__a0__cr__jj(i: Nat) -> Nat: ...

def top__l__o__a0__cr__m(i: Nat) -> Nat: ...

def top__l__o__a0__cr__n1_() -> Nat: ...
top__l__o__a0__cr__n1 = top__l__o__a0__cr__n1_()

def top__l__o__a0__cr__g__n_() -> Nat: ...
top__l__o__a0__cr__g__n = top__l__o__a0__cr__g__n_()

def top__l__o__a0__cr__g__c0(k: Nat) -> Real: ...

def top__l__o__a0__cr__g__t0(k: Nat) -> Real: ...

@table(top__l__o__a0__cr__g__n)
def top__l__o__a0__cr__g__c(k: Nat) -> Real:
    return top__l__o__a0__cr__g__c0(k)

@table(top__l__o__a0__cr__g__n)
def top__l__o__a0__cr__g__t(k: Nat) -> Real:
    return abs(top__l__o__a0__cr__g__t0(k))

def top__l__o__a0__cr__g__ev(z: Real) -> Real:
    return sum((top__l__o__a0__cr__g__c(k)*exp(-top__l__o__a0__cr__g__t(k)*z)) for k in range(top__l__o__a0__cr__g__n))

assert all((top__l__o__a0__cr__g__t(j)>0 and top__l__o__a0__cr__om(j)>0 and top__l__o__a0__cr__g__c(j)>=0) for j in range(top__l__o__a0__cr__g__n))  # top__l__o__a0__cr__h0

def top__l__o__a0__cr__X__m(i: Nat) -> Nat:
    return top__l__o__a0__cr__m(i)

def top__l__o__a0__cr__X__w(i: Nat) -> Nat:
    return 0

def top__l__o__a0__cr__X__a0(i: Nat) -> Real:
    return (top__l__o__a0__cr__g__t(top__l__o__a0__cr__jj(i))+top__l__o__a0__cr__om(top__l__o__a0__cr__jj(i)))/2

def top__l__o__a0__cr__X__cen(i: Nat) -> Real:
    return 0.0

def top__l__o__a0__cr__X__C(i: Nat) -> Real:
    return -1.0/(2*top__l__o__a0__cr__om(top__l__o__a0__cr__jj(i)))

def top__l__o__a0__cr__X__c(i: Nat) -> Real:
    return top__l__o__a0__cr__X__cen(top__l__o__a0__cr__X__w(i))

def top__l__o__a0__cr__X__a(i: Nat) -> Real:
    return top__l__o__a0__cr__X__a0(i) if top__l__o__a0__cr__X__a0(i)>0 else 1.0

def top__l__o__a0__cr__Z__m(i: Nat) -> Nat:
    return top__l__o__a0__cr__m(i)

def top__l__o__a0__cr__Z__w(i: Nat) -> Nat:
    return 0

def top__l__o__a0__cr__Z__a0(i: Nat) -> Real:
    return (top__l__o__a0__cr__g__t(top__l__o__a0__cr__jj(i))+top__l__o__a0__cr__om(top__l__o__a0__cr__jj(i)))/2

def top__l__o__a0__cr__Z__cen(i: Nat) -> Real:
    return top__l__o__a0__z

def top__l__o__a0__cr__Z__C(i: Nat) -> Real:
    return -1.0/(2*top__l__o__a0__cr__om(top__l__o__a0__cr__jj(i)))

def top__l__o__a0__cr__Z__c(i: Nat) -> Real:
    return top__l__o__a0__cr__Z__cen(top__l__o__a0__cr__Z__w(i))

def top__l__o__a0__cr__Z__a(i: Nat) -> Real:
    return top__l__o__a0__cr__Z__a0(i) if top__l__o__a0__cr__Z__a0(i)>0 else 1.0

def top__l__o__a0__cr__b__n_() -> Nat: ...
top__l__o__a0__cr__b__n = top__l__o__a0__cr__b__n_()

def top__l__o__a0__cr__b__ix(i: Nat) -> Nat: ...

def top__l__o__a0__cr__b__iy(i: Nat) -> Nat: ...

def top__l__o__a0__cr__b__iz(i: Nat) -> Nat: ...

def top__l__o__a0__cr__ok(i: Nat, j: Nat, p: Nat, q: Nat, r: Nat) -> Nat:
    return 1 if i<top__l__o__a0__cr__b__n and top__l__o__a0__cr__jj(top__l__o__a0__cr__b__ix(i))==j and top__l__o__a0__cr__jj(top__l__o__a0__cr__b__iy(i))==j and top__l__o__a0__cr__jj(top__l__o__a0__cr__b__iz(i))==j and top__l__o__a0__cr__m(top__l__o__a0__cr__b__ix(i))==p and top__l__o__a0__cr__m(top__l__o__a0__cr__b__iy(i))==q and top__l__o__a0__cr__m(top__l__o__a0__cr__b__iz(i))==r else 0

assert all((all((all((all((p+q+r>=top__l__o__a0__cr__nn(j) or top__l__o__a0__cr__ok(top__l__o__a0__cr__ix(j,p,q,r),j,p,q,r)==1) for r in range(top__l__o__a0__cr__nn(j)))) for q in range(top__l__o__a0__cr__nn(j)))) for p in range(top__l__o__a0__cr__nn(j)))) for j in range(top__l__o__a0__cr__g__n))  # top__l__o__a0__cr__h1

def top__l__o__a0__cr__P__c0(j: Nat) -> Real:
    return top__l__o__a0__cr__g__c(j)*(top__l__o__a0__cr__om(j)*(2*real(top__l__o__a0__cr__nn(j))+3)-3*top__l__o__a0__cr__g__t(j))

def top__l__o__a0__cr__P__t0(j: Nat) -> Real:
    return top__l__o__a0__cr__g__t(j)

@table(top__l__o__a0__cr__g__n)
def top__l__o__a0__cr__P__c(k: Nat) -> Real:
    return top__l__o__a0__cr__P__c0(k)

@table(top__l__o__a0__cr__g__n)
def top__l__o__a0__cr__P__t(k: Nat) -> Real:
    return abs(top__l__o__a0__cr__P__t0(k))

def top__l__o__a0__cr__P__ev(z: Real) -> Real:
    return sum((top__l__o__a0__cr__P__c(k)*exp(-top__l__o__a0__cr__P__t(k)*z)) for k in range(top__l__o__a0__cr__g__n))

def top__l__o__a0__cr__Q__c0(j: Nat) -> Real:
    return top__l__o__a0__cr__g__c(j)*(top__l__o__a0__cr__g__t(j)**2-top__l__o__a0__cr__om(j)**2)

def top__l__o__a0__cr__Q__t0(j: Nat) -> Real:
    return top__l__o__a0__cr__g__t(j)

@table(top__l__o__a0__cr__g__n)
def top__l__o__a0__cr__Q__c(k: Nat) -> Real:
    return top__l__o__a0__cr__Q__c0(k)

@table(top__l__o__a0__cr__g__n)
def top__l__o__a0__cr__Q__t(k: Nat) -> Real:
    return abs(top__l__o__a0__cr__Q__t0(k))

def top__l__o__a0__cr__Q__ev(z: Real) -> Real:
    return sum((top__l__o__a0__cr__Q__c(k)*exp(-top__l__o__a0__cr__Q__t(k)*z)) for k in range(top__l__o__a0__cr__g__n))

def top__l__o__a0__cr__hd__g__n_() -> Nat: ...
top__l__o__a0__cr__hd__g__n = top__l__o__a0__cr__hd__g__n_()

def top__l__o__a0__cr__hd__g__c0(k: Nat) -> Real: ...

def top__l__o__a0__cr__hd__g__t0(k: Nat) -> Real: ...

@table(top__l__o__a0__cr__hd__g__n)
def top__l__o__a0__cr__hd__g__c(k: Nat) -> Real:
    return top__l__o__a0__cr__hd__g__c0(k)

@table(top__l__o__a0__cr__hd__g__n)
def top__l__o__a0__cr__hd__g__t(k: Nat) -> Real:
    return abs(top__l__o__a0__cr__hd__g__t0(k))

def top__l__o__a0__cr__hd__g__ev(z: Real) -> Real:
    return sum((top__l__o__a0__cr__hd__g__c(k)*exp(-top__l__o__a0__cr__hd__g__t(k)*z)) for k in range(top__l__o__a0__cr__hd__g__n))

def top__l__o__a0__cr__hd__a_() -> Real: ...
top__l__o__a0__cr__hd__a = top__l__o__a0__cr__hd__a_()

def top__l__o__a0__cr__hd__ep_() -> Real: ...
top__l__o__a0__cr__hd__ep = top__l__o__a0__cr__hd__ep_()

assert top__l__o__a0__cr__hd__a>=0 and top__l__o__a0__cr__hd__ep>0  # top__l__o__a0__cr__hd__h0

top__l__o__a0__cr__hd__p__p = -top__l__o__a0__cr__hd__ep

top__l__o__a0__cr__hd__p__q = -1.0

top__l__o__a0__cr__hd__p__r = top__l__o__a0__cr__hd__a/4

top__l__o__a0__cr__hd__p__z0 = 0.0

def top__l__o__a0__cr__hd__p__zs(i: Nat) -> Real: ...

def top__l__o__a0__cr__hd__p__n_() -> Nat: ...
top__l__o__a0__cr__hd__p__n = top__l__o__a0__cr__hd__p__n_()

def top__l__o__a0__cr__hd__p__o_() -> Nat: ...
top__l__o__a0__cr__hd__p__o = top__l__o__a0__cr__hd__p__o_()

def top__l__o__a0__cr__hd__p__z(i: Nat) -> Real:
    return top__l__o__a0__cr__hd__p__z0 if i==0 else top__l__o__a0__cr__hd__p__zs(i)

def top__l__o__a0__cr__hd__p__lo(u: Real, h: Real) -> Real:
    @table(top__l__o__a0__cr__hd__g__n)
    def ea(k: Nat) -> Real:
        return top__l__o__a0__cr__hd__g__c(k)*exp(-top__l__o__a0__cr__hd__g__t(k)*u)
    @table(top__l__o__a0__cr__hd__g__n)
    def eb(k: Nat) -> Real:
        return top__l__o__a0__cr__hd__g__c(k)*exp(-top__l__o__a0__cr__hd__g__t(k)*u)
    @table(top__l__o__a0__cr__hd__g__n)
    def ta(k: Nat) -> Real:
        return -top__l__o__a0__cr__hd__g__t(k)*h
    @table(top__l__o__a0__cr__hd__g__n)
    def tb(k: Nat) -> Real:
        return -top__l__o__a0__cr__hd__g__t(k)*h
    @table(top__l__o__a0__cr__hd__p__o+1)
    def A(j: Nat) -> Real:
        return sum((ea(k)*ta(k)**j) for k in range(top__l__o__a0__cr__hd__g__n))/real(factorial(j))
    @table(top__l__o__a0__cr__hd__p__o+1)
    def B(j: Nat) -> Real:
        return sum((eb(k)*tb(k)**j) for k in range(top__l__o__a0__cr__hd__g__n))/real(factorial(j))
    return top__l__o__a0__cr__hd__p__r+top__l__o__a0__cr__hd__p__p*A(0)+top__l__o__a0__cr__hd__p__q*u*B(0)-sum((abs(top__l__o__a0__cr__hd__p__p*A(j+1)+top__l__o__a0__cr__hd__p__q*u*B(j+1)+top__l__o__a0__cr__hd__p__q*h*B(j))) for j in range(top__l__o__a0__cr__hd__p__o))-abs(top__l__o__a0__cr__hd__p__q*h*B(top__l__o__a0__cr__hd__p__o)) -abs(top__l__o__a0__cr__hd__p__p)*sum((abs(ea(k))*((top__l__o__a0__cr__hd__g__t(k)*h)**(top__l__o__a0__cr__hd__p__o+1)*exp(top__l__o__a0__cr__hd__g__t(k)*h))) for k in range(top__l__o__a0__cr__hd__g__n))-abs(top__l__o__a0__cr__hd__p__q)*(u+h)*sum((abs(eb(k))*((top__l__o__a0__cr__hd__g__t(k)*h)**(top__l__o__a0__cr__hd__p__o+1)*exp(top__l__o__a0__cr__hd__g__t(k)*h))) for k in range(top__l__o__a0__cr__hd__g__n))

assert all((top__l__o__a0__cr__hd__p__lo(top__l__o__a0__cr__hd__p__z(i),top__l__o__a0__cr__hd__p__z(i+1)-top__l__o__a0__cr__hd__p__z(i))>=0) for i in range(top__l__o__a0__cr__hd__p__n))  # top__l__o__a0__cr__hd__p__iv

assert all((top__l__o__a0__cr__hd__p__q*top__l__o__a0__cr__hd__g__c(k)>=0 or top__l__o__a0__cr__hd__g__t(k)*top__l__o__a0__cr__hd__p__z(top__l__o__a0__cr__hd__p__n)>=1) for k in range(top__l__o__a0__cr__hd__g__n))  # top__l__o__a0__cr__hd__p__tc

def top__l__o__a0__cr__hd__p__tl(c: Real, t: Real) -> Real:
    return c if t<=0 else min(c,0.0)*exp(-t*top__l__o__a0__cr__hd__p__z(top__l__o__a0__cr__hd__p__n))

assert top__l__o__a0__cr__hd__p__r+sum((top__l__o__a0__cr__hd__p__tl(top__l__o__a0__cr__hd__p__p*top__l__o__a0__cr__hd__g__c(k),top__l__o__a0__cr__hd__g__t(k))) for k in range(top__l__o__a0__cr__hd__g__n))+top__l__o__a0__cr__hd__p__z(top__l__o__a0__cr__hd__p__n)*sum((top__l__o__a0__cr__hd__p__tl(top__l__o__a0__cr__hd__p__q*top__l__o__a0__cr__hd__g__c(k),top__l__o__a0__cr__hd__g__t(k))) for k in range(top__l__o__a0__cr__hd__g__n))>=0  # top__l__o__a0__cr__hd__p__tb0

top__l__o__a0__cr__p1__p = -1.0

top__l__o__a0__cr__p1__q = 0.0

top__l__o__a0__cr__p1__r = top__l__o__a0__cr__al*top__l__nb__kc-top__l__o__a0__cr__hd__a

top__l__o__a0__cr__p1__z0 = 0.0

def top__l__o__a0__cr__p1__zs(i: Nat) -> Real: ...

def top__l__o__a0__cr__p1__n_() -> Nat: ...
top__l__o__a0__cr__p1__n = top__l__o__a0__cr__p1__n_()

def top__l__o__a0__cr__p1__o_() -> Nat: ...
top__l__o__a0__cr__p1__o = top__l__o__a0__cr__p1__o_()

def top__l__o__a0__cr__p1__z(i: Nat) -> Real:
    return top__l__o__a0__cr__p1__z0 if i==0 else top__l__o__a0__cr__p1__zs(i)

def top__l__o__a0__cr__p1__lo(u: Real, h: Real) -> Real:
    @table(top__l__o__a0__cr__g__n)
    def ea(k: Nat) -> Real:
        return top__l__o__a0__cr__g__c(k)*exp(-top__l__o__a0__cr__g__t(k)*u)
    @table(top__l__o__a0__cr__g__n)
    def eb(k: Nat) -> Real:
        return top__l__o__a0__cr__g__c(k)*exp(-top__l__o__a0__cr__g__t(k)*u)
    @table(top__l__o__a0__cr__g__n)
    def ta(k: Nat) -> Real:
        return -top__l__o__a0__cr__g__t(k)*h
    @table(top__l__o__a0__cr__g__n)
    def tb(k: Nat) -> Real:
        return -top__l__o__a0__cr__g__t(k)*h
    @table(top__l__o__a0__cr__p1__o+1)
    def A(j: Nat) -> Real:
        return sum((ea(k)*ta(k)**j) for k in range(top__l__o__a0__cr__g__n))/real(factorial(j))
    @table(top__l__o__a0__cr__p1__o+1)
    def B(j: Nat) -> Real:
        return sum((eb(k)*tb(k)**j) for k in range(top__l__o__a0__cr__g__n))/real(factorial(j))
    return top__l__o__a0__cr__p1__r+top__l__o__a0__cr__p1__p*A(0)+top__l__o__a0__cr__p1__q*u*B(0)-sum((abs(top__l__o__a0__cr__p1__p*A(j+1)+top__l__o__a0__cr__p1__q*u*B(j+1)+top__l__o__a0__cr__p1__q*h*B(j))) for j in range(top__l__o__a0__cr__p1__o))-abs(top__l__o__a0__cr__p1__q*h*B(top__l__o__a0__cr__p1__o)) -abs(top__l__o__a0__cr__p1__p)*sum((abs(ea(k))*((top__l__o__a0__cr__g__t(k)*h)**(top__l__o__a0__cr__p1__o+1)*exp(top__l__o__a0__cr__g__t(k)*h))) for k in range(top__l__o__a0__cr__g__n))-abs(top__l__o__a0__cr__p1__q)*(u+h)*sum((abs(eb(k))*((top__l__o__a0__cr__g__t(k)*h)**(top__l__o__a0__cr__p1__o+1)*exp(top__l__o__a0__cr__g__t(k)*h))) for k in range(top__l__o__a0__cr__g__n))

assert all((top__l__o__a0__cr__p1__lo(top__l__o__a0__cr__p1__z(i),top__l__o__a0__cr__p1__z(i+1)-top__l__o__a0__cr__p1__z(i))>=0) for i in range(top__l__o__a0__cr__p1__n))  # top__l__o__a0__cr__p1__iv

assert all((top__l__o__a0__cr__p1__q*top__l__o__a0__cr__g__c(k)>=0 or top__l__o__a0__cr__g__t(k)*top__l__o__a0__cr__p1__z(top__l__o__a0__cr__p1__n)>=1) for k in range(top__l__o__a0__cr__g__n))  # top__l__o__a0__cr__p1__tc

def top__l__o__a0__cr__p1__tl(c: Real, t: Real) -> Real:
    return c if t<=0 else min(c,0.0)*exp(-t*top__l__o__a0__cr__p1__z(top__l__o__a0__cr__p1__n))

assert top__l__o__a0__cr__p1__r+sum((top__l__o__a0__cr__p1__tl(top__l__o__a0__cr__p1__p*top__l__o__a0__cr__g__c(k),top__l__o__a0__cr__g__t(k))) for k in range(top__l__o__a0__cr__g__n))+top__l__o__a0__cr__p1__z(top__l__o__a0__cr__p1__n)*sum((top__l__o__a0__cr__p1__tl(top__l__o__a0__cr__p1__q*top__l__o__a0__cr__g__c(k),top__l__o__a0__cr__g__t(k))) for k in range(top__l__o__a0__cr__g__n))>=0  # top__l__o__a0__cr__p1__tb0

top__l__o__a0__cr__s1__p = 1.0

top__l__o__a0__cr__s1__q = 1.0

top__l__o__a0__cr__s1__s__n = top__l__o__a0__cr__hd__g__n+top__l__o__a0__cr__g__n

def top__l__o__a0__cr__s1__s__c0(k: Nat) -> Real:
    return top__l__o__a0__cr__s1__p*top__l__o__a0__cr__hd__g__c(k) if k<top__l__o__a0__cr__hd__g__n else top__l__o__a0__cr__s1__q*top__l__o__a0__cr__P__c(k-top__l__o__a0__cr__hd__g__n)

def top__l__o__a0__cr__s1__s__t0(k: Nat) -> Real:
    return top__l__o__a0__cr__hd__g__t(k) if k<top__l__o__a0__cr__hd__g__n else top__l__o__a0__cr__P__t(k-top__l__o__a0__cr__hd__g__n)

@table(top__l__o__a0__cr__s1__s__n)
def top__l__o__a0__cr__s1__s__c(k: Nat) -> Real:
    return top__l__o__a0__cr__s1__s__c0(k)

@table(top__l__o__a0__cr__s1__s__n)
def top__l__o__a0__cr__s1__s__t(k: Nat) -> Real:
    return abs(top__l__o__a0__cr__s1__s__t0(k))

def top__l__o__a0__cr__s1__s__ev(z: Real) -> Real:
    return sum((top__l__o__a0__cr__s1__s__c(k)*exp(-top__l__o__a0__cr__s1__s__t(k)*z)) for k in range(top__l__o__a0__cr__s1__s__n))

top__l__o__a0__cr__s2__p = 1.0

top__l__o__a0__cr__s2__q = -1.0

top__l__o__a0__cr__s2__s__n = top__l__o__a0__cr__s1__s__n+top__l__nb__n0__S__s__n

def top__l__o__a0__cr__s2__s__c0(k: Nat) -> Real:
    return top__l__o__a0__cr__s2__p*top__l__o__a0__cr__s1__s__c(k) if k<top__l__o__a0__cr__s1__s__n else top__l__o__a0__cr__s2__q*top__l__nb__n0__S__s__c(k-top__l__o__a0__cr__s1__s__n)

def top__l__o__a0__cr__s2__s__t0(k: Nat) -> Real:
    return top__l__o__a0__cr__s1__s__t(k) if k<top__l__o__a0__cr__s1__s__n else top__l__nb__n0__S__s__t(k-top__l__o__a0__cr__s1__s__n)

@table(top__l__o__a0__cr__s2__s__n)
def top__l__o__a0__cr__s2__s__c(k: Nat) -> Real:
    return top__l__o__a0__cr__s2__s__c0(k)

@table(top__l__o__a0__cr__s2__s__n)
def top__l__o__a0__cr__s2__s__t(k: Nat) -> Real:
    return abs(top__l__o__a0__cr__s2__s__t0(k))

def top__l__o__a0__cr__s2__s__ev(z: Real) -> Real:
    return sum((top__l__o__a0__cr__s2__s__c(k)*exp(-top__l__o__a0__cr__s2__s__t(k)*z)) for k in range(top__l__o__a0__cr__s2__s__n))

top__l__o__a0__cr__p2__p = 1.0

top__l__o__a0__cr__p2__q = 1.0

top__l__o__a0__cr__p2__r = top__l__o__a0__cr__al*top__l__gh__de

top__l__o__a0__cr__p2__z0 = 0.0

def top__l__o__a0__cr__p2__zs(i: Nat) -> Real: ...

def top__l__o__a0__cr__p2__n_() -> Nat: ...
top__l__o__a0__cr__p2__n = top__l__o__a0__cr__p2__n_()

def top__l__o__a0__cr__p2__o_() -> Nat: ...
top__l__o__a0__cr__p2__o = top__l__o__a0__cr__p2__o_()

def top__l__o__a0__cr__p2__z(i: Nat) -> Real:
    return top__l__o__a0__cr__p2__z0 if i==0 else top__l__o__a0__cr__p2__zs(i)

def top__l__o__a0__cr__p2__lo(u: Real, h: Real) -> Real:
    @table(top__l__o__a0__cr__s2__s__n)
    def ea(k: Nat) -> Real:
        return top__l__o__a0__cr__s2__s__c(k)*exp(-top__l__o__a0__cr__s2__s__t(k)*u)
    @table(top__l__o__a0__cr__g__n)
    def eb(k: Nat) -> Real:
        return top__l__o__a0__cr__Q__c(k)*exp(-top__l__o__a0__cr__Q__t(k)*u)
    @table(top__l__o__a0__cr__s2__s__n)
    def ta(k: Nat) -> Real:
        return -top__l__o__a0__cr__s2__s__t(k)*h
    @table(top__l__o__a0__cr__g__n)
    def tb(k: Nat) -> Real:
        return -top__l__o__a0__cr__Q__t(k)*h
    @table(top__l__o__a0__cr__p2__o+1)
    def A(j: Nat) -> Real:
        return sum((ea(k)*ta(k)**j) for k in range(top__l__o__a0__cr__s2__s__n))/real(factorial(j))
    @table(top__l__o__a0__cr__p2__o+1)
    def B(j: Nat) -> Real:
        return sum((eb(k)*tb(k)**j) for k in range(top__l__o__a0__cr__g__n))/real(factorial(j))
    return top__l__o__a0__cr__p2__r+top__l__o__a0__cr__p2__p*A(0)+top__l__o__a0__cr__p2__q*u*B(0)-sum((abs(top__l__o__a0__cr__p2__p*A(j+1)+top__l__o__a0__cr__p2__q*u*B(j+1)+top__l__o__a0__cr__p2__q*h*B(j))) for j in range(top__l__o__a0__cr__p2__o))-abs(top__l__o__a0__cr__p2__q*h*B(top__l__o__a0__cr__p2__o)) -abs(top__l__o__a0__cr__p2__p)*sum((abs(ea(k))*((top__l__o__a0__cr__s2__s__t(k)*h)**(top__l__o__a0__cr__p2__o+1)*exp(top__l__o__a0__cr__s2__s__t(k)*h))) for k in range(top__l__o__a0__cr__s2__s__n))-abs(top__l__o__a0__cr__p2__q)*(u+h)*sum((abs(eb(k))*((top__l__o__a0__cr__Q__t(k)*h)**(top__l__o__a0__cr__p2__o+1)*exp(top__l__o__a0__cr__Q__t(k)*h))) for k in range(top__l__o__a0__cr__g__n))

assert all((top__l__o__a0__cr__p2__lo(top__l__o__a0__cr__p2__z(i),top__l__o__a0__cr__p2__z(i+1)-top__l__o__a0__cr__p2__z(i))>=0) for i in range(top__l__o__a0__cr__p2__n))  # top__l__o__a0__cr__p2__iv

assert all((top__l__o__a0__cr__p2__q*top__l__o__a0__cr__Q__c(k)>=0 or top__l__o__a0__cr__Q__t(k)*top__l__o__a0__cr__p2__z(top__l__o__a0__cr__p2__n)>=1) for k in range(top__l__o__a0__cr__g__n))  # top__l__o__a0__cr__p2__tc

def top__l__o__a0__cr__p2__tl(c: Real, t: Real) -> Real:
    return c if t<=0 else min(c,0.0)*exp(-t*top__l__o__a0__cr__p2__z(top__l__o__a0__cr__p2__n))

assert top__l__o__a0__cr__p2__r+sum((top__l__o__a0__cr__p2__tl(top__l__o__a0__cr__p2__p*top__l__o__a0__cr__s2__s__c(k),top__l__o__a0__cr__s2__s__t(k))) for k in range(top__l__o__a0__cr__s2__s__n))+top__l__o__a0__cr__p2__z(top__l__o__a0__cr__p2__n)*sum((top__l__o__a0__cr__p2__tl(top__l__o__a0__cr__p2__q*top__l__o__a0__cr__Q__c(k),top__l__o__a0__cr__Q__t(k))) for k in range(top__l__o__a0__cr__g__n))>=0  # top__l__o__a0__cr__p2__tb0

@table(top__l__o__a0__cr__g__n, top__l__o__a0__cr__n1+1)
def top__l__o__a0__cr__Nn(j: Nat, k: Nat) -> Real:
    return real(factorial(k))/(2*top__l__o__a0__cr__om(j))**k*sqrt(pi/top__l__o__a0__cr__om(j))

@table(top__l__o__a0__cr__b__n)
def top__l__o__a0__cr__DD(i: Nat) -> Real:
    return sum((sum((sum((sum((top__l__o__a0__cr__g__c(j)*(2*top__l__o__a0__cr__om(j)*real(top__l__o__a0__cr__nn(j)-(p+q+r))/(top__l__o__a0__cr__Nn(j,p)*top__l__o__a0__cr__Nn(j,q)*top__l__o__a0__cr__Nn(j,r))) if top__l__o__a0__cr__ix(j,p,q,r)==i else 0.0) for r in range(top__l__o__a0__cr__nn(j)))) for q in range(top__l__o__a0__cr__nn(j)))) for p in range(top__l__o__a0__cr__nn(j)))) for j in range(top__l__o__a0__cr__g__n))

top__l__o__a0__al = top__l__o__a0__cr__al+top__l__o__a0__a2

@table(9)
def top__l__o__a0__oh(s: Nat) -> Nat:
    return sum((top__l__o__a0__nh(t)) for t in range(s))

@table(9)
def top__l__o__a0__og(s: Nat) -> Nat:
    return sum((top__l__o__a0__nf(t)) for t in range(s))

@table(top__l__o__a0__cr__b__n)
def top__l__o__a0__sH(i: Nat) -> Real:
    return sqrt(top__l__o__a0__cr__DD(i))

@table(top__l__o__a0__n)
def top__l__o__a0__sF(i: Nat) -> Real:
    return sqrt(top__l__o__a0__d(top__l__o__a0__o+i))

def top__l__o__a0__s1__f(i: Nat) -> Nat:
    return 1+top__l__o__a0__cr__X__m(top__l__o__a0__cr__b__ix(i))%2+2*(top__l__o__a0__cr__X__m(top__l__o__a0__cr__b__iy(i))%2)+4*(top__l__o__a0__cr__Z__m(top__l__o__a0__cr__b__iz(i))%2)+8*top__l__o__a0__cr__Z__w(top__l__o__a0__cr__b__iz(i)) if top__l__o__a0__cr__X__c(top__l__o__a0__cr__b__ix(i))==0 and top__l__o__a0__cr__X__c(top__l__o__a0__cr__b__iy(i))==0 else 0

def top__l__o__a0__s2__f(i: Nat) -> Nat:
    return 1+top__l__b__X__m(top__l__b__ix(i))%2+2*(top__l__b__X__m(top__l__b__iy(i))%2)+4*(top__l__Z__m(top__l__b__iz(i))%2)+8*top__l__Z__w(top__l__b__iz(i)) if top__l__b__X__c(top__l__b__ix(i))==0 and top__l__b__X__c(top__l__b__iy(i))==0 else 0

def top__l__o__a0__hh__p__x__J__M(n: Nat, m: Nat, A: Real, B: Real, C: Real, D: Real, E: Real) -> Real:
    return sum((real(factorial(k)*choose(n,k)*choose(m,k))*E**k*Mo(n-k,A,C)*Mo(m-k,B,D)) for k in range(min(n,m)+1))

def top__l__o__a0__hh__p__x__J__J(n: Nat, a: Real, c: Real, C: Real, m: Nat, b: Real, d: Real, D: Real, v: Real, t: Real, y: Real) -> Real:
    p = a+b+t
    P = (a*c+b*d+t*y)/p
    return exp(-(a*b*(c-d)**2+a*t*(c-y)**2+b*t*(d-y)**2)/p)*(sqrt(pi/p)*top__l__o__a0__hh__p__x__J__M(n,m,P-c,v*(P-d),C+1/(2*p),D+v**2/(2*p),v/(2*p)))

def top__l__o__a0__hh__p__x__J__K(n: Nat, a: Real, c: Real, C: Real, m: Nat, b: Real, d: Real, D: Real, t: Real) -> Real:
    l = t/(b+t)
    return sqrt(pi/(b+t))*top__l__o__a0__hh__p__x__J__J(n,a,c,C,m,b*l,d,D+1/(2*(b+t)),l,0.0,0.0)

def top__l__o__a0__hh__p__x__u(n: Nat, m: Nat, i: Nat, j: Nat, s: Real, t: Real, y: Real) -> Real:
    return top__l__o__a0__hh__p__x__J__J(n,top__l__o__a0__cr__X__a(i),top__l__o__a0__cr__X__c(i)+s,top__l__o__a0__cr__X__C(i),m,top__l__o__a0__cr__X__a(j),top__l__o__a0__cr__X__c(j),top__l__o__a0__cr__X__C(j),1.0,t,y)

def top__l__o__a0__hh__p__x__o(i: Nat, j: Nat, s: Real) -> Real:
    return top__l__o__a0__hh__p__x__u(top__l__o__a0__cr__X__m(i),top__l__o__a0__cr__X__m(j),i,j,s,0.0,0.0)

def top__l__o__a0__hh__p__x__p(i: Nat, j: Nat, t: Real, y: Real) -> Real:
    return top__l__o__a0__hh__p__x__u(top__l__o__a0__cr__X__m(i),top__l__o__a0__cr__X__m(j),i,j,0.0,t,y)

def top__l__o__a0__hh__p__x__v(n: Nat, i: Nat, j: Nat) -> Real:
    return real(top__l__o__a0__cr__X__m(j))*(1+2*top__l__o__a0__cr__X__a(j)*top__l__o__a0__cr__X__C(j))*top__l__o__a0__hh__p__x__u(n,top__l__o__a0__cr__X__m(j)-1,i,j,0.0,0.0,0.0)-2*top__l__o__a0__cr__X__a(j)*top__l__o__a0__hh__p__x__u(n,top__l__o__a0__cr__X__m(j)+1,i,j,0.0,0.0,0.0)

def top__l__o__a0__hh__p__x__k(i: Nat, j: Nat) -> Real:
    return real(top__l__o__a0__cr__X__m(i))*(1+2*top__l__o__a0__cr__X__a(i)*top__l__o__a0__cr__X__C(i))*top__l__o__a0__hh__p__x__v(top__l__o__a0__cr__X__m(i)-1,i,j)-2*top__l__o__a0__cr__X__a(i)*top__l__o__a0__hh__p__x__v(top__l__o__a0__cr__X__m(i)+1,i,j)

def top__l__o__a0__hh__p__x__c(i: Nat, j: Nat, t: Real) -> Real:
    return top__l__o__a0__hh__p__x__J__K(top__l__o__a0__cr__X__m(i),top__l__o__a0__cr__X__a(i),top__l__o__a0__cr__X__c(i),top__l__o__a0__cr__X__C(i),top__l__o__a0__cr__X__m(j),top__l__o__a0__cr__X__a(j),top__l__o__a0__cr__X__c(j),top__l__o__a0__cr__X__C(j),t)

def top__l__o__a0__hh__p__z__J__M(n: Nat, m: Nat, A: Real, B: Real, C: Real, D: Real, E: Real) -> Real:
    return sum((real(factorial(k)*choose(n,k)*choose(m,k))*E**k*Mo(n-k,A,C)*Mo(m-k,B,D)) for k in range(min(n,m)+1))

def top__l__o__a0__hh__p__z__J__J(n: Nat, a: Real, c: Real, C: Real, m: Nat, b: Real, d: Real, D: Real, v: Real, t: Real, y: Real) -> Real:
    p = a+b+t
    P = (a*c+b*d+t*y)/p
    return exp(-(a*b*(c-d)**2+a*t*(c-y)**2+b*t*(d-y)**2)/p)*(sqrt(pi/p)*top__l__o__a0__hh__p__z__J__M(n,m,P-c,v*(P-d),C+1/(2*p),D+v**2/(2*p),v/(2*p)))

def top__l__o__a0__hh__p__z__J__K(n: Nat, a: Real, c: Real, C: Real, m: Nat, b: Real, d: Real, D: Real, t: Real) -> Real:
    l = t/(b+t)
    return sqrt(pi/(b+t))*top__l__o__a0__hh__p__z__J__J(n,a,c,C,m,b*l,d,D+1/(2*(b+t)),l,0.0,0.0)

def top__l__o__a0__hh__p__z__u(n: Nat, m: Nat, i: Nat, j: Nat, s: Real, t: Real, y: Real) -> Real:
    return top__l__o__a0__hh__p__z__J__J(n,top__l__o__a0__cr__Z__a(i),top__l__o__a0__cr__Z__c(i)+s,top__l__o__a0__cr__Z__C(i),m,top__l__o__a0__cr__Z__a(j),top__l__o__a0__cr__Z__c(j),top__l__o__a0__cr__Z__C(j),1.0,t,y)

def top__l__o__a0__hh__p__z__o(i: Nat, j: Nat, s: Real) -> Real:
    return top__l__o__a0__hh__p__z__u(top__l__o__a0__cr__Z__m(i),top__l__o__a0__cr__Z__m(j),i,j,s,0.0,0.0)

def top__l__o__a0__hh__p__z__p(i: Nat, j: Nat, t: Real, y: Real) -> Real:
    return top__l__o__a0__hh__p__z__u(top__l__o__a0__cr__Z__m(i),top__l__o__a0__cr__Z__m(j),i,j,0.0,t,y)

def top__l__o__a0__hh__p__z__v(n: Nat, i: Nat, j: Nat) -> Real:
    return real(top__l__o__a0__cr__Z__m(j))*(1+2*top__l__o__a0__cr__Z__a(j)*top__l__o__a0__cr__Z__C(j))*top__l__o__a0__hh__p__z__u(n,top__l__o__a0__cr__Z__m(j)-1,i,j,0.0,0.0,0.0)-2*top__l__o__a0__cr__Z__a(j)*top__l__o__a0__hh__p__z__u(n,top__l__o__a0__cr__Z__m(j)+1,i,j,0.0,0.0,0.0)

def top__l__o__a0__hh__p__z__k(i: Nat, j: Nat) -> Real:
    return real(top__l__o__a0__cr__Z__m(i))*(1+2*top__l__o__a0__cr__Z__a(i)*top__l__o__a0__cr__Z__C(i))*top__l__o__a0__hh__p__z__v(top__l__o__a0__cr__Z__m(i)-1,i,j)-2*top__l__o__a0__cr__Z__a(i)*top__l__o__a0__hh__p__z__v(top__l__o__a0__cr__Z__m(i)+1,i,j)

def top__l__o__a0__hh__p__z__c(i: Nat, j: Nat, t: Real) -> Real:
    return top__l__o__a0__hh__p__z__J__K(top__l__o__a0__cr__Z__m(i),top__l__o__a0__cr__Z__a(i),top__l__o__a0__cr__Z__c(i),top__l__o__a0__cr__Z__C(i),top__l__o__a0__cr__Z__m(j),top__l__o__a0__cr__Z__a(j),top__l__o__a0__cr__Z__c(j),top__l__o__a0__cr__Z__C(j),t)

@table(top__l__o__a0__cr__n1, top__l__o__a0__cr__n1)
def top__l__o__a0__hh__p__X(i: Nat, j: Nat) -> Real:
    return top__l__o__a0__hh__p__x__o(i,j,0.0)

@table(top__l__o__a0__cr__n1, top__l__o__a0__cr__n1)
def top__l__o__a0__hh__p__Z(i: Nat, j: Nat) -> Real:
    return top__l__o__a0__hh__p__z__o(i,j,0.0)

@table(top__l__o__a0__cr__n1, top__l__o__a0__cr__n1)
def top__l__o__a0__hh__p__U(i: Nat, j: Nat) -> Real:
    return top__l__o__a0__hh__p__x__k(i,j)

@table(top__l__o__a0__cr__n1, top__l__o__a0__cr__n1)
def top__l__o__a0__hh__p__W(i: Nat, j: Nat) -> Real:
    return top__l__o__a0__hh__p__z__k(i,j)

def top__l__o__a0__hh__p__f(i: Nat, j: Nat) -> Real:
    return top__l__o__a0__hh__p__X(top__l__o__a0__cr__b__ix(i),top__l__o__a0__cr__b__ix(j))*top__l__o__a0__hh__p__X(top__l__o__a0__cr__b__iy(i),top__l__o__a0__cr__b__iy(j))*top__l__o__a0__hh__p__Z(top__l__o__a0__cr__b__iz(i),top__l__o__a0__cr__b__iz(j))

def top__l__o__a0__hh__p__k(i: Nat, j: Nat) -> Real:
    a = top__l__o__a0__hh__p__X(top__l__o__a0__cr__b__ix(i),top__l__o__a0__cr__b__ix(j))
    b = top__l__o__a0__hh__p__X(top__l__o__a0__cr__b__iy(i),top__l__o__a0__cr__b__iy(j))
    c = top__l__o__a0__hh__p__Z(top__l__o__a0__cr__b__iz(i),top__l__o__a0__cr__b__iz(j))
    return top__l__o__a0__hh__p__U(top__l__o__a0__cr__b__ix(i),top__l__o__a0__cr__b__ix(j))*b*c+a*top__l__o__a0__hh__p__U(top__l__o__a0__cr__b__iy(i),top__l__o__a0__cr__b__iy(j))*c+a*b*top__l__o__a0__hh__p__W(top__l__o__a0__cr__b__iz(i),top__l__o__a0__cr__b__iz(j))

def top__l__o__a0__hh__q__x__J__M(n: Nat, m: Nat, A: Real, B: Real, C: Real, D: Real, E: Real) -> Real:
    return sum((real(factorial(k)*choose(n,k)*choose(m,k))*E**k*Mo(n-k,A,C)*Mo(m-k,B,D)) for k in range(min(n,m)+1))

def top__l__o__a0__hh__q__x__J__J(n: Nat, a: Real, c: Real, C: Real, m: Nat, b: Real, d: Real, D: Real, v: Real, t: Real, y: Real) -> Real:
    p = a+b+t
    P = (a*c+b*d+t*y)/p
    return exp(-(a*b*(c-d)**2+a*t*(c-y)**2+b*t*(d-y)**2)/p)*(sqrt(pi/p)*top__l__o__a0__hh__q__x__J__M(n,m,P-c,v*(P-d),C+1/(2*p),D+v**2/(2*p),v/(2*p)))

def top__l__o__a0__hh__q__x__J__K(n: Nat, a: Real, c: Real, C: Real, m: Nat, b: Real, d: Real, D: Real, t: Real) -> Real:
    l = t/(b+t)
    return sqrt(pi/(b+t))*top__l__o__a0__hh__q__x__J__J(n,a,c,C,m,b*l,d,D+1/(2*(b+t)),l,0.0,0.0)

def top__l__o__a0__hh__q__x__u(n: Nat, m: Nat, i: Nat, j: Nat, s: Real, t: Real, y: Real) -> Real:
    return top__l__o__a0__hh__q__x__J__J(n,top__l__o__a0__cr__X__a(i),top__l__o__a0__cr__X__c(i)+s,top__l__o__a0__cr__X__C(i),m,top__l__o__a0__cr__X__a(j),top__l__o__a0__cr__X__c(j),top__l__o__a0__cr__X__C(j),1.0,t,y)

def top__l__o__a0__hh__q__x__o(i: Nat, j: Nat, s: Real) -> Real:
    return top__l__o__a0__hh__q__x__u(top__l__o__a0__cr__X__m(i),top__l__o__a0__cr__X__m(j),i,j,s,0.0,0.0)

def top__l__o__a0__hh__q__x__p(i: Nat, j: Nat, t: Real, y: Real) -> Real:
    return top__l__o__a0__hh__q__x__u(top__l__o__a0__cr__X__m(i),top__l__o__a0__cr__X__m(j),i,j,0.0,t,y)

def top__l__o__a0__hh__q__x__v(n: Nat, i: Nat, j: Nat) -> Real:
    return real(top__l__o__a0__cr__X__m(j))*(1+2*top__l__o__a0__cr__X__a(j)*top__l__o__a0__cr__X__C(j))*top__l__o__a0__hh__q__x__u(n,top__l__o__a0__cr__X__m(j)-1,i,j,0.0,0.0,0.0)-2*top__l__o__a0__cr__X__a(j)*top__l__o__a0__hh__q__x__u(n,top__l__o__a0__cr__X__m(j)+1,i,j,0.0,0.0,0.0)

def top__l__o__a0__hh__q__x__k(i: Nat, j: Nat) -> Real:
    return real(top__l__o__a0__cr__X__m(i))*(1+2*top__l__o__a0__cr__X__a(i)*top__l__o__a0__cr__X__C(i))*top__l__o__a0__hh__q__x__v(top__l__o__a0__cr__X__m(i)-1,i,j)-2*top__l__o__a0__cr__X__a(i)*top__l__o__a0__hh__q__x__v(top__l__o__a0__cr__X__m(i)+1,i,j)

def top__l__o__a0__hh__q__x__c(i: Nat, j: Nat, t: Real) -> Real:
    return top__l__o__a0__hh__q__x__J__K(top__l__o__a0__cr__X__m(i),top__l__o__a0__cr__X__a(i),top__l__o__a0__cr__X__c(i),top__l__o__a0__cr__X__C(i),top__l__o__a0__cr__X__m(j),top__l__o__a0__cr__X__a(j),top__l__o__a0__cr__X__c(j),top__l__o__a0__cr__X__C(j),t)

def top__l__o__a0__hh__q__z__J__M(n: Nat, m: Nat, A: Real, B: Real, C: Real, D: Real, E: Real) -> Real:
    return sum((real(factorial(k)*choose(n,k)*choose(m,k))*E**k*Mo(n-k,A,C)*Mo(m-k,B,D)) for k in range(min(n,m)+1))

def top__l__o__a0__hh__q__z__J__J(n: Nat, a: Real, c: Real, C: Real, m: Nat, b: Real, d: Real, D: Real, v: Real, t: Real, y: Real) -> Real:
    p = a+b+t
    P = (a*c+b*d+t*y)/p
    return exp(-(a*b*(c-d)**2+a*t*(c-y)**2+b*t*(d-y)**2)/p)*(sqrt(pi/p)*top__l__o__a0__hh__q__z__J__M(n,m,P-c,v*(P-d),C+1/(2*p),D+v**2/(2*p),v/(2*p)))

def top__l__o__a0__hh__q__z__J__K(n: Nat, a: Real, c: Real, C: Real, m: Nat, b: Real, d: Real, D: Real, t: Real) -> Real:
    l = t/(b+t)
    return sqrt(pi/(b+t))*top__l__o__a0__hh__q__z__J__J(n,a,c,C,m,b*l,d,D+1/(2*(b+t)),l,0.0,0.0)

def top__l__o__a0__hh__q__z__u(n: Nat, m: Nat, i: Nat, j: Nat, s: Real, t: Real, y: Real) -> Real:
    return top__l__o__a0__hh__q__z__J__J(n,top__l__o__a0__cr__Z__a(i),top__l__o__a0__cr__Z__c(i)+s,top__l__o__a0__cr__Z__C(i),m,top__l__o__a0__cr__Z__a(j),top__l__o__a0__cr__Z__c(j),top__l__o__a0__cr__Z__C(j),1.0,t,y)

def top__l__o__a0__hh__q__z__o(i: Nat, j: Nat, s: Real) -> Real:
    return top__l__o__a0__hh__q__z__u(top__l__o__a0__cr__Z__m(i),top__l__o__a0__cr__Z__m(j),i,j,s,0.0,0.0)

def top__l__o__a0__hh__q__z__p(i: Nat, j: Nat, t: Real, y: Real) -> Real:
    return top__l__o__a0__hh__q__z__u(top__l__o__a0__cr__Z__m(i),top__l__o__a0__cr__Z__m(j),i,j,0.0,t,y)

def top__l__o__a0__hh__q__z__v(n: Nat, i: Nat, j: Nat) -> Real:
    return real(top__l__o__a0__cr__Z__m(j))*(1+2*top__l__o__a0__cr__Z__a(j)*top__l__o__a0__cr__Z__C(j))*top__l__o__a0__hh__q__z__u(n,top__l__o__a0__cr__Z__m(j)-1,i,j,0.0,0.0,0.0)-2*top__l__o__a0__cr__Z__a(j)*top__l__o__a0__hh__q__z__u(n,top__l__o__a0__cr__Z__m(j)+1,i,j,0.0,0.0,0.0)

def top__l__o__a0__hh__q__z__k(i: Nat, j: Nat) -> Real:
    return real(top__l__o__a0__cr__Z__m(i))*(1+2*top__l__o__a0__cr__Z__a(i)*top__l__o__a0__cr__Z__C(i))*top__l__o__a0__hh__q__z__v(top__l__o__a0__cr__Z__m(i)-1,i,j)-2*top__l__o__a0__cr__Z__a(i)*top__l__o__a0__hh__q__z__v(top__l__o__a0__cr__Z__m(i)+1,i,j)

def top__l__o__a0__hh__q__z__c(i: Nat, j: Nat, t: Real) -> Real:
    return top__l__o__a0__hh__q__z__J__K(top__l__o__a0__cr__Z__m(i),top__l__o__a0__cr__Z__a(i),top__l__o__a0__cr__Z__c(i),top__l__o__a0__cr__Z__C(i),top__l__o__a0__cr__Z__m(j),top__l__o__a0__cr__Z__a(j),top__l__o__a0__cr__Z__c(j),top__l__o__a0__cr__Z__C(j),t)

@table(top__l__o__a0__cr__n1, top__l__o__a0__cr__n1, top__l__gh__g__n)
def top__l__o__a0__hh__q__X(i: Nat, j: Nat, k: Nat) -> Real:
    return top__l__o__a0__hh__q__x__c(i,j,top__l__gh__g__t(k))

@table(top__l__o__a0__cr__n1, top__l__o__a0__cr__n1, top__l__gh__g__n)
def top__l__o__a0__hh__q__Z(i: Nat, j: Nat, k: Nat) -> Real:
    return top__l__gh__g__c(k)*top__l__o__a0__hh__q__z__c(i,j,top__l__gh__g__t(k))

def top__l__o__a0__hh__q__f(i: Nat, j: Nat) -> Real:
    a = top__l__o__a0__cr__b__ix(i)
    b = top__l__o__a0__cr__b__ix(j)
    c = top__l__o__a0__cr__b__iy(i)
    d = top__l__o__a0__cr__b__iy(j)
    u = top__l__o__a0__cr__b__iz(i)
    v = top__l__o__a0__cr__b__iz(j)
    return sum((top__l__o__a0__hh__q__X(a,b,k)*top__l__o__a0__hh__q__X(c,d,k)*top__l__o__a0__hh__q__Z(u,v,k)) for k in range(top__l__gh__g__n))

def top__l__o__a0__hh__f(i: Nat, j: Nat) -> Real:
    return top__l__o__a0__hh__q__f(i,j)+top__l__gh__b0*top__l__o__a0__hh__p__f(i,j)

def top__l__o__a0__fh__p__x__J__M(n: Nat, m: Nat, A: Real, B: Real, C: Real, D: Real, E: Real) -> Real:
    return sum((real(factorial(k)*choose(n,k)*choose(m,k))*E**k*Mo(n-k,A,C)*Mo(m-k,B,D)) for k in range(min(n,m)+1))

def top__l__o__a0__fh__p__x__J__J(n: Nat, a: Real, c: Real, C: Real, m: Nat, b: Real, d: Real, D: Real, v: Real, t: Real, y: Real) -> Real:
    p = a+b+t
    P = (a*c+b*d+t*y)/p
    return exp(-(a*b*(c-d)**2+a*t*(c-y)**2+b*t*(d-y)**2)/p)*(sqrt(pi/p)*top__l__o__a0__fh__p__x__J__M(n,m,P-c,v*(P-d),C+1/(2*p),D+v**2/(2*p),v/(2*p)))

def top__l__o__a0__fh__p__x__J__K(n: Nat, a: Real, c: Real, C: Real, m: Nat, b: Real, d: Real, D: Real, t: Real) -> Real:
    l = t/(b+t)
    return sqrt(pi/(b+t))*top__l__o__a0__fh__p__x__J__J(n,a,c,C,m,b*l,d,D+1/(2*(b+t)),l,0.0,0.0)

def top__l__o__a0__fh__p__x__u(n: Nat, m: Nat, i: Nat, j: Nat, s: Real, t: Real, y: Real) -> Real:
    return top__l__o__a0__fh__p__x__J__J(n,top__l__b__X__a(i),top__l__b__X__c(i)+s,top__l__b__X__C(i),m,top__l__o__a0__cr__X__a(j),top__l__o__a0__cr__X__c(j),top__l__o__a0__cr__X__C(j),1.0,t,y)

def top__l__o__a0__fh__p__x__o(i: Nat, j: Nat, s: Real) -> Real:
    return top__l__o__a0__fh__p__x__u(top__l__b__X__m(i),top__l__o__a0__cr__X__m(j),i,j,s,0.0,0.0)

def top__l__o__a0__fh__p__x__p(i: Nat, j: Nat, t: Real, y: Real) -> Real:
    return top__l__o__a0__fh__p__x__u(top__l__b__X__m(i),top__l__o__a0__cr__X__m(j),i,j,0.0,t,y)

def top__l__o__a0__fh__p__x__v(n: Nat, i: Nat, j: Nat) -> Real:
    return real(top__l__o__a0__cr__X__m(j))*(1+2*top__l__o__a0__cr__X__a(j)*top__l__o__a0__cr__X__C(j))*top__l__o__a0__fh__p__x__u(n,top__l__o__a0__cr__X__m(j)-1,i,j,0.0,0.0,0.0)-2*top__l__o__a0__cr__X__a(j)*top__l__o__a0__fh__p__x__u(n,top__l__o__a0__cr__X__m(j)+1,i,j,0.0,0.0,0.0)

def top__l__o__a0__fh__p__x__k(i: Nat, j: Nat) -> Real:
    return real(top__l__b__X__m(i))*(1+2*top__l__b__X__a(i)*top__l__b__X__C(i))*top__l__o__a0__fh__p__x__v(top__l__b__X__m(i)-1,i,j)-2*top__l__b__X__a(i)*top__l__o__a0__fh__p__x__v(top__l__b__X__m(i)+1,i,j)

def top__l__o__a0__fh__p__x__c(i: Nat, j: Nat, t: Real) -> Real:
    return top__l__o__a0__fh__p__x__J__K(top__l__b__X__m(i),top__l__b__X__a(i),top__l__b__X__c(i),top__l__b__X__C(i),top__l__o__a0__cr__X__m(j),top__l__o__a0__cr__X__a(j),top__l__o__a0__cr__X__c(j),top__l__o__a0__cr__X__C(j),t)

def top__l__o__a0__fh__p__z__J__M(n: Nat, m: Nat, A: Real, B: Real, C: Real, D: Real, E: Real) -> Real:
    return sum((real(factorial(k)*choose(n,k)*choose(m,k))*E**k*Mo(n-k,A,C)*Mo(m-k,B,D)) for k in range(min(n,m)+1))

def top__l__o__a0__fh__p__z__J__J(n: Nat, a: Real, c: Real, C: Real, m: Nat, b: Real, d: Real, D: Real, v: Real, t: Real, y: Real) -> Real:
    p = a+b+t
    P = (a*c+b*d+t*y)/p
    return exp(-(a*b*(c-d)**2+a*t*(c-y)**2+b*t*(d-y)**2)/p)*(sqrt(pi/p)*top__l__o__a0__fh__p__z__J__M(n,m,P-c,v*(P-d),C+1/(2*p),D+v**2/(2*p),v/(2*p)))

def top__l__o__a0__fh__p__z__J__K(n: Nat, a: Real, c: Real, C: Real, m: Nat, b: Real, d: Real, D: Real, t: Real) -> Real:
    l = t/(b+t)
    return sqrt(pi/(b+t))*top__l__o__a0__fh__p__z__J__J(n,a,c,C,m,b*l,d,D+1/(2*(b+t)),l,0.0,0.0)

def top__l__o__a0__fh__p__z__u(n: Nat, m: Nat, i: Nat, j: Nat, s: Real, t: Real, y: Real) -> Real:
    return top__l__o__a0__fh__p__z__J__J(n,top__l__Z__a(i),top__l__Z__c(i)+s,top__l__Z__C(i),m,top__l__o__a0__cr__Z__a(j),top__l__o__a0__cr__Z__c(j),top__l__o__a0__cr__Z__C(j),1.0,t,y)

def top__l__o__a0__fh__p__z__o(i: Nat, j: Nat, s: Real) -> Real:
    return top__l__o__a0__fh__p__z__u(top__l__Z__m(i),top__l__o__a0__cr__Z__m(j),i,j,s,0.0,0.0)

def top__l__o__a0__fh__p__z__p(i: Nat, j: Nat, t: Real, y: Real) -> Real:
    return top__l__o__a0__fh__p__z__u(top__l__Z__m(i),top__l__o__a0__cr__Z__m(j),i,j,0.0,t,y)

def top__l__o__a0__fh__p__z__v(n: Nat, i: Nat, j: Nat) -> Real:
    return real(top__l__o__a0__cr__Z__m(j))*(1+2*top__l__o__a0__cr__Z__a(j)*top__l__o__a0__cr__Z__C(j))*top__l__o__a0__fh__p__z__u(n,top__l__o__a0__cr__Z__m(j)-1,i,j,0.0,0.0,0.0)-2*top__l__o__a0__cr__Z__a(j)*top__l__o__a0__fh__p__z__u(n,top__l__o__a0__cr__Z__m(j)+1,i,j,0.0,0.0,0.0)

def top__l__o__a0__fh__p__z__k(i: Nat, j: Nat) -> Real:
    return real(top__l__Z__m(i))*(1+2*top__l__Z__a(i)*top__l__Z__C(i))*top__l__o__a0__fh__p__z__v(top__l__Z__m(i)-1,i,j)-2*top__l__Z__a(i)*top__l__o__a0__fh__p__z__v(top__l__Z__m(i)+1,i,j)

def top__l__o__a0__fh__p__z__c(i: Nat, j: Nat, t: Real) -> Real:
    return top__l__o__a0__fh__p__z__J__K(top__l__Z__m(i),top__l__Z__a(i),top__l__Z__c(i),top__l__Z__C(i),top__l__o__a0__cr__Z__m(j),top__l__o__a0__cr__Z__a(j),top__l__o__a0__cr__Z__c(j),top__l__o__a0__cr__Z__C(j),t)

@table(top__l__b__X__n, top__l__o__a0__cr__n1)
def top__l__o__a0__fh__p__X(i: Nat, j: Nat) -> Real:
    return top__l__o__a0__fh__p__x__o(i,j,0.0)

@table(top__l__Z__n, top__l__o__a0__cr__n1)
def top__l__o__a0__fh__p__Z(i: Nat, j: Nat) -> Real:
    return top__l__o__a0__fh__p__z__o(i,j,0.0)

@table(top__l__b__X__n, top__l__o__a0__cr__n1)
def top__l__o__a0__fh__p__U(i: Nat, j: Nat) -> Real:
    return top__l__o__a0__fh__p__x__k(i,j)

@table(top__l__Z__n, top__l__o__a0__cr__n1)
def top__l__o__a0__fh__p__W(i: Nat, j: Nat) -> Real:
    return top__l__o__a0__fh__p__z__k(i,j)

def top__l__o__a0__fh__p__f(i: Nat, j: Nat) -> Real:
    return top__l__o__a0__fh__p__X(top__l__b__ix(i),top__l__o__a0__cr__b__ix(j))*top__l__o__a0__fh__p__X(top__l__b__iy(i),top__l__o__a0__cr__b__iy(j))*top__l__o__a0__fh__p__Z(top__l__b__iz(i),top__l__o__a0__cr__b__iz(j))

def top__l__o__a0__fh__p__k(i: Nat, j: Nat) -> Real:
    a = top__l__o__a0__fh__p__X(top__l__b__ix(i),top__l__o__a0__cr__b__ix(j))
    b = top__l__o__a0__fh__p__X(top__l__b__iy(i),top__l__o__a0__cr__b__iy(j))
    c = top__l__o__a0__fh__p__Z(top__l__b__iz(i),top__l__o__a0__cr__b__iz(j))
    return top__l__o__a0__fh__p__U(top__l__b__ix(i),top__l__o__a0__cr__b__ix(j))*b*c+a*top__l__o__a0__fh__p__U(top__l__b__iy(i),top__l__o__a0__cr__b__iy(j))*c+a*b*top__l__o__a0__fh__p__W(top__l__b__iz(i),top__l__o__a0__cr__b__iz(j))

def top__l__o__a0__fh__q__x__J__M(n: Nat, m: Nat, A: Real, B: Real, C: Real, D: Real, E: Real) -> Real:
    return sum((real(factorial(k)*choose(n,k)*choose(m,k))*E**k*Mo(n-k,A,C)*Mo(m-k,B,D)) for k in range(min(n,m)+1))

def top__l__o__a0__fh__q__x__J__J(n: Nat, a: Real, c: Real, C: Real, m: Nat, b: Real, d: Real, D: Real, v: Real, t: Real, y: Real) -> Real:
    p = a+b+t
    P = (a*c+b*d+t*y)/p
    return exp(-(a*b*(c-d)**2+a*t*(c-y)**2+b*t*(d-y)**2)/p)*(sqrt(pi/p)*top__l__o__a0__fh__q__x__J__M(n,m,P-c,v*(P-d),C+1/(2*p),D+v**2/(2*p),v/(2*p)))

def top__l__o__a0__fh__q__x__J__K(n: Nat, a: Real, c: Real, C: Real, m: Nat, b: Real, d: Real, D: Real, t: Real) -> Real:
    l = t/(b+t)
    return sqrt(pi/(b+t))*top__l__o__a0__fh__q__x__J__J(n,a,c,C,m,b*l,d,D+1/(2*(b+t)),l,0.0,0.0)

def top__l__o__a0__fh__q__x__u(n: Nat, m: Nat, i: Nat, j: Nat, s: Real, t: Real, y: Real) -> Real:
    return top__l__o__a0__fh__q__x__J__J(n,top__l__b__X__a(i),top__l__b__X__c(i)+s,top__l__b__X__C(i),m,top__l__o__a0__cr__X__a(j),top__l__o__a0__cr__X__c(j),top__l__o__a0__cr__X__C(j),1.0,t,y)

def top__l__o__a0__fh__q__x__o(i: Nat, j: Nat, s: Real) -> Real:
    return top__l__o__a0__fh__q__x__u(top__l__b__X__m(i),top__l__o__a0__cr__X__m(j),i,j,s,0.0,0.0)

def top__l__o__a0__fh__q__x__p(i: Nat, j: Nat, t: Real, y: Real) -> Real:
    return top__l__o__a0__fh__q__x__u(top__l__b__X__m(i),top__l__o__a0__cr__X__m(j),i,j,0.0,t,y)

def top__l__o__a0__fh__q__x__v(n: Nat, i: Nat, j: Nat) -> Real:
    return real(top__l__o__a0__cr__X__m(j))*(1+2*top__l__o__a0__cr__X__a(j)*top__l__o__a0__cr__X__C(j))*top__l__o__a0__fh__q__x__u(n,top__l__o__a0__cr__X__m(j)-1,i,j,0.0,0.0,0.0)-2*top__l__o__a0__cr__X__a(j)*top__l__o__a0__fh__q__x__u(n,top__l__o__a0__cr__X__m(j)+1,i,j,0.0,0.0,0.0)

def top__l__o__a0__fh__q__x__k(i: Nat, j: Nat) -> Real:
    return real(top__l__b__X__m(i))*(1+2*top__l__b__X__a(i)*top__l__b__X__C(i))*top__l__o__a0__fh__q__x__v(top__l__b__X__m(i)-1,i,j)-2*top__l__b__X__a(i)*top__l__o__a0__fh__q__x__v(top__l__b__X__m(i)+1,i,j)

def top__l__o__a0__fh__q__x__c(i: Nat, j: Nat, t: Real) -> Real:
    return top__l__o__a0__fh__q__x__J__K(top__l__b__X__m(i),top__l__b__X__a(i),top__l__b__X__c(i),top__l__b__X__C(i),top__l__o__a0__cr__X__m(j),top__l__o__a0__cr__X__a(j),top__l__o__a0__cr__X__c(j),top__l__o__a0__cr__X__C(j),t)

def top__l__o__a0__fh__q__z__J__M(n: Nat, m: Nat, A: Real, B: Real, C: Real, D: Real, E: Real) -> Real:
    return sum((real(factorial(k)*choose(n,k)*choose(m,k))*E**k*Mo(n-k,A,C)*Mo(m-k,B,D)) for k in range(min(n,m)+1))

def top__l__o__a0__fh__q__z__J__J(n: Nat, a: Real, c: Real, C: Real, m: Nat, b: Real, d: Real, D: Real, v: Real, t: Real, y: Real) -> Real:
    p = a+b+t
    P = (a*c+b*d+t*y)/p
    return exp(-(a*b*(c-d)**2+a*t*(c-y)**2+b*t*(d-y)**2)/p)*(sqrt(pi/p)*top__l__o__a0__fh__q__z__J__M(n,m,P-c,v*(P-d),C+1/(2*p),D+v**2/(2*p),v/(2*p)))

def top__l__o__a0__fh__q__z__J__K(n: Nat, a: Real, c: Real, C: Real, m: Nat, b: Real, d: Real, D: Real, t: Real) -> Real:
    l = t/(b+t)
    return sqrt(pi/(b+t))*top__l__o__a0__fh__q__z__J__J(n,a,c,C,m,b*l,d,D+1/(2*(b+t)),l,0.0,0.0)

def top__l__o__a0__fh__q__z__u(n: Nat, m: Nat, i: Nat, j: Nat, s: Real, t: Real, y: Real) -> Real:
    return top__l__o__a0__fh__q__z__J__J(n,top__l__Z__a(i),top__l__Z__c(i)+s,top__l__Z__C(i),m,top__l__o__a0__cr__Z__a(j),top__l__o__a0__cr__Z__c(j),top__l__o__a0__cr__Z__C(j),1.0,t,y)

def top__l__o__a0__fh__q__z__o(i: Nat, j: Nat, s: Real) -> Real:
    return top__l__o__a0__fh__q__z__u(top__l__Z__m(i),top__l__o__a0__cr__Z__m(j),i,j,s,0.0,0.0)

def top__l__o__a0__fh__q__z__p(i: Nat, j: Nat, t: Real, y: Real) -> Real:
    return top__l__o__a0__fh__q__z__u(top__l__Z__m(i),top__l__o__a0__cr__Z__m(j),i,j,0.0,t,y)

def top__l__o__a0__fh__q__z__v(n: Nat, i: Nat, j: Nat) -> Real:
    return real(top__l__o__a0__cr__Z__m(j))*(1+2*top__l__o__a0__cr__Z__a(j)*top__l__o__a0__cr__Z__C(j))*top__l__o__a0__fh__q__z__u(n,top__l__o__a0__cr__Z__m(j)-1,i,j,0.0,0.0,0.0)-2*top__l__o__a0__cr__Z__a(j)*top__l__o__a0__fh__q__z__u(n,top__l__o__a0__cr__Z__m(j)+1,i,j,0.0,0.0,0.0)

def top__l__o__a0__fh__q__z__k(i: Nat, j: Nat) -> Real:
    return real(top__l__Z__m(i))*(1+2*top__l__Z__a(i)*top__l__Z__C(i))*top__l__o__a0__fh__q__z__v(top__l__Z__m(i)-1,i,j)-2*top__l__Z__a(i)*top__l__o__a0__fh__q__z__v(top__l__Z__m(i)+1,i,j)

def top__l__o__a0__fh__q__z__c(i: Nat, j: Nat, t: Real) -> Real:
    return top__l__o__a0__fh__q__z__J__K(top__l__Z__m(i),top__l__Z__a(i),top__l__Z__c(i),top__l__Z__C(i),top__l__o__a0__cr__Z__m(j),top__l__o__a0__cr__Z__a(j),top__l__o__a0__cr__Z__c(j),top__l__o__a0__cr__Z__C(j),t)

@table(top__l__b__X__n, top__l__o__a0__cr__n1, top__l__gh__g__n)
def top__l__o__a0__fh__q__X(i: Nat, j: Nat, k: Nat) -> Real:
    return top__l__o__a0__fh__q__x__c(i,j,top__l__gh__g__t(k))

@table(top__l__Z__n, top__l__o__a0__cr__n1, top__l__gh__g__n)
def top__l__o__a0__fh__q__Z(i: Nat, j: Nat, k: Nat) -> Real:
    return top__l__gh__g__c(k)*top__l__o__a0__fh__q__z__c(i,j,top__l__gh__g__t(k))

def top__l__o__a0__fh__q__f(i: Nat, j: Nat) -> Real:
    a = top__l__b__ix(i)
    b = top__l__o__a0__cr__b__ix(j)
    c = top__l__b__iy(i)
    d = top__l__o__a0__cr__b__iy(j)
    u = top__l__b__iz(i)
    v = top__l__o__a0__cr__b__iz(j)
    return sum((top__l__o__a0__fh__q__X(a,b,k)*top__l__o__a0__fh__q__X(c,d,k)*top__l__o__a0__fh__q__Z(u,v,k)) for k in range(top__l__gh__g__n))

def top__l__o__a0__fh__f(i: Nat, j: Nat) -> Real:
    return top__l__o__a0__fh__q__f(i,j)+top__l__gh__b0*top__l__o__a0__fh__p__f(i,j)

def top__l__o__a0__k0(f: Nat, h: Nat) -> Real:
    return top__l__o__a0__sF(f)*top__l__o__a0__sH(h)*sum((top__l__A__c(top__l__o__a0__o+f,k)*top__l__o__a0__fh__f(top__l__A__id(top__l__o__a0__o+f,k),h)) for k in range(top__l__A__ln(top__l__o__a0__o+f)))

@table(top__l__o__a0__mh, 8, top__l__o__a0__mf)
def top__l__o__a0__kk(i: Nat, s: Nat, b: Nat) -> Real:
    return top__l__o__a0__k0(top__l__o__a0__og(s)+b,top__l__o__a0__oh(s)+i) if i<top__l__o__a0__nh(s) and b<top__l__o__a0__nf(s) else 0.0

def top__l__o__a0__kf(i: Nat, s: Nat, b: Nat) -> Real:
    return top__l__o__a0__kk(i,s,b) if i<top__l__o__a0__nh(s) and b<top__l__o__a0__nf(s) else top__l__o__a0__k0(top__l__o__a0__og(s)+b,top__l__o__a0__oh(s)+i)

assert top__l__o__a0__a2>0 and top__l__o__a0__oh(8)==top__l__o__a0__cr__b__n and top__l__o__a0__og(8)<=top__l__o__a0__n and all((top__l__o__a0__d(top__l__o__a0__o+i)>=0) for i in range(top__l__o__a0__n))  # top__l__o__a0__h0

assert all((all((top__l__o__a0__s1__f(top__l__o__a0__oh(s)+i)==1+s+8*0) for i in range(top__l__o__a0__nh(s))) and all((top__l__o__a0__g(top__l__o__a0__og(s)+b)>=0 and all((top__l__o__a0__s2__f(top__l__A__id(top__l__o__a0__o+(top__l__o__a0__og(s)+b),k))==1+s+8*top__l__o__a0__A) for k in range(top__l__A__ln(top__l__o__a0__o+(top__l__o__a0__og(s)+b))))) for b in range(top__l__o__a0__nf(s)))) for s in range(8))  # top__l__o__a0__h1

assert all((psd(top__l__o__a0__nf(s), lambda i,j: (top__l__o__a0__g(top__l__o__a0__og(s)+i) if i==j else 0.0)-top__l__o__a0__sF(top__l__o__a0__og(s)+i)*top__l__o__a0__sF(top__l__o__a0__og(s)+j)*top__l__o__gf__f(top__l__o__a0__o+(top__l__o__a0__og(s)+i),top__l__o__a0__o+(top__l__o__a0__og(s)+j)))) for s in range(8))  # top__l__o__a0__h2

assert all((psd(top__l__o__a0__nh(s), lambda i,j: (top__l__o__a0__a2 if i==j else 0.0)-top__l__o__a0__sH(top__l__o__a0__oh(s)+i)*top__l__o__a0__sH(top__l__o__a0__oh(s)+j)*top__l__o__a0__hh__f(top__l__o__a0__oh(s)+i,top__l__o__a0__oh(s)+j)+sum((top__l__o__a0__kf(i,s,b)*top__l__o__a0__kf(j,s,b)/(top__l__o__a0__a2+top__l__o__a0__g(top__l__o__a0__og(s)+b))) for b in range(top__l__o__a0__nf(s))))) for s in range(8))  # top__l__o__a0__h3

def top__l__o__a0__iv__R__n_() -> Nat: ...
top__l__o__a0__iv__R__n = top__l__o__a0__iv__R__n_()

def top__l__o__a0__iv__R__c0(k: Nat) -> Real: ...

def top__l__o__a0__iv__R__t0(k: Nat) -> Real: ...

@table(top__l__o__a0__iv__R__n)
def top__l__o__a0__iv__R__c(k: Nat) -> Real:
    return top__l__o__a0__iv__R__c0(k)

@table(top__l__o__a0__iv__R__n)
def top__l__o__a0__iv__R__t(k: Nat) -> Real:
    return abs(top__l__o__a0__iv__R__t0(k))

def top__l__o__a0__iv__R__ev(z: Real) -> Real:
    return sum((top__l__o__a0__iv__R__c(k)*exp(-top__l__o__a0__iv__R__t(k)*z)) for k in range(top__l__o__a0__iv__R__n))

top__l__o__a0__iv__m__s__n = top__l__o__a0__iv__R__n*top__l__nb__n0__S__s__n

def top__l__o__a0__iv__m__s__c0(k: Nat) -> Real:
    return top__l__o__a0__iv__R__c(k//top__l__nb__n0__S__s__n)*top__l__nb__n0__S__s__c(k%top__l__nb__n0__S__s__n)

def top__l__o__a0__iv__m__s__t0(k: Nat) -> Real:
    return top__l__o__a0__iv__R__t(k//top__l__nb__n0__S__s__n)+top__l__nb__n0__S__s__t(k%top__l__nb__n0__S__s__n)

@table(top__l__o__a0__iv__m__s__n)
def top__l__o__a0__iv__m__s__c(k: Nat) -> Real:
    return top__l__o__a0__iv__m__s__c0(k)

@table(top__l__o__a0__iv__m__s__n)
def top__l__o__a0__iv__m__s__t(k: Nat) -> Real:
    return abs(top__l__o__a0__iv__m__s__t0(k))

def top__l__o__a0__iv__m__s__ev(z: Real) -> Real:
    return sum((top__l__o__a0__iv__m__s__c(k)*exp(-top__l__o__a0__iv__m__s__t(k)*z)) for k in range(top__l__o__a0__iv__m__s__n))

top__l__o__a0__iv__p__p = 1.0

top__l__o__a0__iv__p__q = 0.0

top__l__o__a0__iv__p__r = -1.0

top__l__o__a0__iv__p__z0 = 0.0

def top__l__o__a0__iv__p__zs(i: Nat) -> Real: ...

def top__l__o__a0__iv__p__n_() -> Nat: ...
top__l__o__a0__iv__p__n = top__l__o__a0__iv__p__n_()

def top__l__o__a0__iv__p__o_() -> Nat: ...
top__l__o__a0__iv__p__o = top__l__o__a0__iv__p__o_()

def top__l__o__a0__iv__p__z(i: Nat) -> Real:
    return top__l__o__a0__iv__p__z0 if i==0 else top__l__o__a0__iv__p__zs(i)

def top__l__o__a0__iv__p__lo(u: Real, h: Real) -> Real:
    @table(top__l__o__a0__iv__m__s__n)
    def ea(k: Nat) -> Real:
        return top__l__o__a0__iv__m__s__c(k)*exp(-top__l__o__a0__iv__m__s__t(k)*u)
    @table(top__l__o__a0__iv__R__n)
    def eb(k: Nat) -> Real:
        return top__l__o__a0__iv__R__c(k)*exp(-top__l__o__a0__iv__R__t(k)*u)
    @table(top__l__o__a0__iv__m__s__n)
    def ta(k: Nat) -> Real:
        return -top__l__o__a0__iv__m__s__t(k)*h
    @table(top__l__o__a0__iv__R__n)
    def tb(k: Nat) -> Real:
        return -top__l__o__a0__iv__R__t(k)*h
    @table(top__l__o__a0__iv__p__o+1)
    def A(j: Nat) -> Real:
        return sum((ea(k)*ta(k)**j) for k in range(top__l__o__a0__iv__m__s__n))/real(factorial(j))
    @table(top__l__o__a0__iv__p__o+1)
    def B(j: Nat) -> Real:
        return sum((eb(k)*tb(k)**j) for k in range(top__l__o__a0__iv__R__n))/real(factorial(j))
    return top__l__o__a0__iv__p__r+top__l__o__a0__iv__p__p*A(0)+top__l__o__a0__iv__p__q*u*B(0)-sum((abs(top__l__o__a0__iv__p__p*A(j+1)+top__l__o__a0__iv__p__q*u*B(j+1)+top__l__o__a0__iv__p__q*h*B(j))) for j in range(top__l__o__a0__iv__p__o))-abs(top__l__o__a0__iv__p__q*h*B(top__l__o__a0__iv__p__o)) -abs(top__l__o__a0__iv__p__p)*sum((abs(ea(k))*((top__l__o__a0__iv__m__s__t(k)*h)**(top__l__o__a0__iv__p__o+1)*exp(top__l__o__a0__iv__m__s__t(k)*h))) for k in range(top__l__o__a0__iv__m__s__n))-abs(top__l__o__a0__iv__p__q)*(u+h)*sum((abs(eb(k))*((top__l__o__a0__iv__R__t(k)*h)**(top__l__o__a0__iv__p__o+1)*exp(top__l__o__a0__iv__R__t(k)*h))) for k in range(top__l__o__a0__iv__R__n))

assert all((top__l__o__a0__iv__p__lo(top__l__o__a0__iv__p__z(i),top__l__o__a0__iv__p__z(i+1)-top__l__o__a0__iv__p__z(i))>=0) for i in range(top__l__o__a0__iv__p__n))  # top__l__o__a0__iv__p__iv

assert all((top__l__o__a0__iv__p__q*top__l__o__a0__iv__R__c(k)>=0 or top__l__o__a0__iv__R__t(k)*top__l__o__a0__iv__p__z(top__l__o__a0__iv__p__n)>=1) for k in range(top__l__o__a0__iv__R__n))  # top__l__o__a0__iv__p__tc

def top__l__o__a0__iv__p__tl(c: Real, t: Real) -> Real:
    return c if t<=0 else min(c,0.0)*exp(-t*top__l__o__a0__iv__p__z(top__l__o__a0__iv__p__n))

assert top__l__o__a0__iv__p__r+sum((top__l__o__a0__iv__p__tl(top__l__o__a0__iv__p__p*top__l__o__a0__iv__m__s__c(k),top__l__o__a0__iv__m__s__t(k))) for k in range(top__l__o__a0__iv__m__s__n))+top__l__o__a0__iv__p__z(top__l__o__a0__iv__p__n)*sum((top__l__o__a0__iv__p__tl(top__l__o__a0__iv__p__q*top__l__o__a0__iv__R__c(k),top__l__o__a0__iv__R__t(k))) for k in range(top__l__o__a0__iv__R__n))>=0  # top__l__o__a0__iv__p__tb0

top__l__o__a0__iv__q__p = 1.0

top__l__o__a0__iv__q__q = 0.0

top__l__o__a0__iv__q__r = 0.0

top__l__o__a0__iv__q__z0 = 0.0

def top__l__o__a0__iv__q__zs(i: Nat) -> Real: ...

def top__l__o__a0__iv__q__n_() -> Nat: ...
top__l__o__a0__iv__q__n = top__l__o__a0__iv__q__n_()

def top__l__o__a0__iv__q__o_() -> Nat: ...
top__l__o__a0__iv__q__o = top__l__o__a0__iv__q__o_()

def top__l__o__a0__iv__q__z(i: Nat) -> Real:
    return top__l__o__a0__iv__q__z0 if i==0 else top__l__o__a0__iv__q__zs(i)

def top__l__o__a0__iv__q__lo(u: Real, h: Real) -> Real:
    @table(top__l__o__a0__iv__R__n)
    def ea(k: Nat) -> Real:
        return top__l__o__a0__iv__R__c(k)*exp(-top__l__o__a0__iv__R__t(k)*u)
    @table(top__l__o__a0__iv__R__n)
    def eb(k: Nat) -> Real:
        return top__l__o__a0__iv__R__c(k)*exp(-top__l__o__a0__iv__R__t(k)*u)
    @table(top__l__o__a0__iv__R__n)
    def ta(k: Nat) -> Real:
        return -top__l__o__a0__iv__R__t(k)*h
    @table(top__l__o__a0__iv__R__n)
    def tb(k: Nat) -> Real:
        return -top__l__o__a0__iv__R__t(k)*h
    @table(top__l__o__a0__iv__q__o+1)
    def A(j: Nat) -> Real:
        return sum((ea(k)*ta(k)**j) for k in range(top__l__o__a0__iv__R__n))/real(factorial(j))
    @table(top__l__o__a0__iv__q__o+1)
    def B(j: Nat) -> Real:
        return sum((eb(k)*tb(k)**j) for k in range(top__l__o__a0__iv__R__n))/real(factorial(j))
    return top__l__o__a0__iv__q__r+top__l__o__a0__iv__q__p*A(0)+top__l__o__a0__iv__q__q*u*B(0)-sum((abs(top__l__o__a0__iv__q__p*A(j+1)+top__l__o__a0__iv__q__q*u*B(j+1)+top__l__o__a0__iv__q__q*h*B(j))) for j in range(top__l__o__a0__iv__q__o))-abs(top__l__o__a0__iv__q__q*h*B(top__l__o__a0__iv__q__o)) -abs(top__l__o__a0__iv__q__p)*sum((abs(ea(k))*((top__l__o__a0__iv__R__t(k)*h)**(top__l__o__a0__iv__q__o+1)*exp(top__l__o__a0__iv__R__t(k)*h))) for k in range(top__l__o__a0__iv__R__n))-abs(top__l__o__a0__iv__q__q)*(u+h)*sum((abs(eb(k))*((top__l__o__a0__iv__R__t(k)*h)**(top__l__o__a0__iv__q__o+1)*exp(top__l__o__a0__iv__R__t(k)*h))) for k in range(top__l__o__a0__iv__R__n))

assert all((top__l__o__a0__iv__q__lo(top__l__o__a0__iv__q__z(i),top__l__o__a0__iv__q__z(i+1)-top__l__o__a0__iv__q__z(i))>=0) for i in range(top__l__o__a0__iv__q__n))  # top__l__o__a0__iv__q__iv

assert all((top__l__o__a0__iv__q__q*top__l__o__a0__iv__R__c(k)>=0 or top__l__o__a0__iv__R__t(k)*top__l__o__a0__iv__q__z(top__l__o__a0__iv__q__n)>=1) for k in range(top__l__o__a0__iv__R__n))  # top__l__o__a0__iv__q__tc

def top__l__o__a0__iv__q__tl(c: Real, t: Real) -> Real:
    return c if t<=0 else min(c,0.0)*exp(-t*top__l__o__a0__iv__q__z(top__l__o__a0__iv__q__n))

assert top__l__o__a0__iv__q__r+sum((top__l__o__a0__iv__q__tl(top__l__o__a0__iv__q__p*top__l__o__a0__iv__R__c(k),top__l__o__a0__iv__R__t(k))) for k in range(top__l__o__a0__iv__R__n))+top__l__o__a0__iv__q__z(top__l__o__a0__iv__q__n)*sum((top__l__o__a0__iv__q__tl(top__l__o__a0__iv__q__q*top__l__o__a0__iv__R__c(k),top__l__o__a0__iv__R__t(k))) for k in range(top__l__o__a0__iv__R__n))>=0  # top__l__o__a0__iv__q__tb0

def top__l__o__a0__F__ln(i: Nat) -> Nat:
    return top__l__A__ln(top__l__o__a0__o+i)

def top__l__o__a0__F__id(i: Nat, k: Nat) -> Nat:
    return top__l__A__id(top__l__o__a0__o+i,k)

def top__l__o__a0__F__c(i: Nat, k: Nat) -> Real:
    return top__l__A__c(top__l__o__a0__o+i,k)

def top__l__o__a0__pt__x__J__M(n: Nat, m: Nat, A: Real, B: Real, C: Real, D: Real, E: Real) -> Real:
    return sum((real(factorial(k)*choose(n,k)*choose(m,k))*E**k*Mo(n-k,A,C)*Mo(m-k,B,D)) for k in range(min(n,m)+1))

def top__l__o__a0__pt__x__J__J(n: Nat, a: Real, c: Real, C: Real, m: Nat, b: Real, d: Real, D: Real, v: Real, t: Real, y: Real) -> Real:
    p = a+b+t
    P = (a*c+b*d+t*y)/p
    return exp(-(a*b*(c-d)**2+a*t*(c-y)**2+b*t*(d-y)**2)/p)*(sqrt(pi/p)*top__l__o__a0__pt__x__J__M(n,m,P-c,v*(P-d),C+1/(2*p),D+v**2/(2*p),v/(2*p)))

def top__l__o__a0__pt__x__J__K(n: Nat, a: Real, c: Real, C: Real, m: Nat, b: Real, d: Real, D: Real, t: Real) -> Real:
    l = t/(b+t)
    return sqrt(pi/(b+t))*top__l__o__a0__pt__x__J__J(n,a,c,C,m,b*l,d,D+1/(2*(b+t)),l,0.0,0.0)

def top__l__o__a0__pt__x__u(n: Nat, m: Nat, i: Nat, j: Nat, s: Real, t: Real, y: Real) -> Real:
    return top__l__o__a0__pt__x__J__J(n,top__l__b__X__a(i),top__l__b__X__c(i)+s,top__l__b__X__C(i),m,top__l__b__X__a(j),top__l__b__X__c(j),top__l__b__X__C(j),1.0,t,y)

def top__l__o__a0__pt__x__o(i: Nat, j: Nat, s: Real) -> Real:
    return top__l__o__a0__pt__x__u(top__l__b__X__m(i),top__l__b__X__m(j),i,j,s,0.0,0.0)

def top__l__o__a0__pt__x__p(i: Nat, j: Nat, t: Real, y: Real) -> Real:
    return top__l__o__a0__pt__x__u(top__l__b__X__m(i),top__l__b__X__m(j),i,j,0.0,t,y)

def top__l__o__a0__pt__x__v(n: Nat, i: Nat, j: Nat) -> Real:
    return real(top__l__b__X__m(j))*(1+2*top__l__b__X__a(j)*top__l__b__X__C(j))*top__l__o__a0__pt__x__u(n,top__l__b__X__m(j)-1,i,j,0.0,0.0,0.0)-2*top__l__b__X__a(j)*top__l__o__a0__pt__x__u(n,top__l__b__X__m(j)+1,i,j,0.0,0.0,0.0)

def top__l__o__a0__pt__x__k(i: Nat, j: Nat) -> Real:
    return real(top__l__b__X__m(i))*(1+2*top__l__b__X__a(i)*top__l__b__X__C(i))*top__l__o__a0__pt__x__v(top__l__b__X__m(i)-1,i,j)-2*top__l__b__X__a(i)*top__l__o__a0__pt__x__v(top__l__b__X__m(i)+1,i,j)

def top__l__o__a0__pt__x__c(i: Nat, j: Nat, t: Real) -> Real:
    return top__l__o__a0__pt__x__J__K(top__l__b__X__m(i),top__l__b__X__a(i),top__l__b__X__c(i),top__l__b__X__C(i),top__l__b__X__m(j),top__l__b__X__a(j),top__l__b__X__c(j),top__l__b__X__C(j),t)

def top__l__o__a0__pt__z__J__M(n: Nat, m: Nat, A: Real, B: Real, C: Real, D: Real, E: Real) -> Real:
    return sum((real(factorial(k)*choose(n,k)*choose(m,k))*E**k*Mo(n-k,A,C)*Mo(m-k,B,D)) for k in range(min(n,m)+1))

def top__l__o__a0__pt__z__J__J(n: Nat, a: Real, c: Real, C: Real, m: Nat, b: Real, d: Real, D: Real, v: Real, t: Real, y: Real) -> Real:
    p = a+b+t
    P = (a*c+b*d+t*y)/p
    return exp(-(a*b*(c-d)**2+a*t*(c-y)**2+b*t*(d-y)**2)/p)*(sqrt(pi/p)*top__l__o__a0__pt__z__J__M(n,m,P-c,v*(P-d),C+1/(2*p),D+v**2/(2*p),v/(2*p)))

def top__l__o__a0__pt__z__J__K(n: Nat, a: Real, c: Real, C: Real, m: Nat, b: Real, d: Real, D: Real, t: Real) -> Real:
    l = t/(b+t)
    return sqrt(pi/(b+t))*top__l__o__a0__pt__z__J__J(n,a,c,C,m,b*l,d,D+1/(2*(b+t)),l,0.0,0.0)

def top__l__o__a0__pt__z__u(n: Nat, m: Nat, i: Nat, j: Nat, s: Real, t: Real, y: Real) -> Real:
    return top__l__o__a0__pt__z__J__J(n,top__l__Z__a(i),top__l__Z__c(i)+s,top__l__Z__C(i),m,top__l__Z__a(j),top__l__Z__c(j),top__l__Z__C(j),1.0,t,y)

def top__l__o__a0__pt__z__o(i: Nat, j: Nat, s: Real) -> Real:
    return top__l__o__a0__pt__z__u(top__l__Z__m(i),top__l__Z__m(j),i,j,s,0.0,0.0)

def top__l__o__a0__pt__z__p(i: Nat, j: Nat, t: Real, y: Real) -> Real:
    return top__l__o__a0__pt__z__u(top__l__Z__m(i),top__l__Z__m(j),i,j,0.0,t,y)

def top__l__o__a0__pt__z__v(n: Nat, i: Nat, j: Nat) -> Real:
    return real(top__l__Z__m(j))*(1+2*top__l__Z__a(j)*top__l__Z__C(j))*top__l__o__a0__pt__z__u(n,top__l__Z__m(j)-1,i,j,0.0,0.0,0.0)-2*top__l__Z__a(j)*top__l__o__a0__pt__z__u(n,top__l__Z__m(j)+1,i,j,0.0,0.0,0.0)

def top__l__o__a0__pt__z__k(i: Nat, j: Nat) -> Real:
    return real(top__l__Z__m(i))*(1+2*top__l__Z__a(i)*top__l__Z__C(i))*top__l__o__a0__pt__z__v(top__l__Z__m(i)-1,i,j)-2*top__l__Z__a(i)*top__l__o__a0__pt__z__v(top__l__Z__m(i)+1,i,j)

def top__l__o__a0__pt__z__c(i: Nat, j: Nat, t: Real) -> Real:
    return top__l__o__a0__pt__z__J__K(top__l__Z__m(i),top__l__Z__a(i),top__l__Z__c(i),top__l__Z__C(i),top__l__Z__m(j),top__l__Z__a(j),top__l__Z__c(j),top__l__Z__C(j),t)

@table(top__l__b__X__n, top__l__b__X__n, top__l__o__a0__iv__R__n)
def top__l__o__a0__pt__X(i: Nat, j: Nat, k: Nat) -> Real:
    return top__l__o__a0__pt__x__p(i,j,top__l__o__a0__iv__R__t(k),0.0)

@table(top__l__Z__n, top__l__Z__n, top__l__o__a0__iv__R__n)
def top__l__o__a0__pt__Z(i: Nat, j: Nat, k: Nat) -> Real:
    return top__l__o__a0__iv__R__c(k)*top__l__o__a0__pt__z__p(i,j,top__l__o__a0__iv__R__t(k),top__l__o__a0__z)

def top__l__o__a0__pt__m(i: Nat, j: Nat) -> Real:
    a = top__l__b__ix(i)
    b = top__l__b__ix(j)
    c = top__l__b__iy(i)
    d = top__l__b__iy(j)
    u = top__l__b__iz(i)
    v = top__l__b__iz(j)
    return sum((top__l__o__a0__pt__X(a,b,k)*top__l__o__a0__pt__X(c,d,k)*top__l__o__a0__pt__Z(u,v,k)) for k in range(top__l__o__a0__iv__R__n))

def top__l__o__a0__pt__t__m(i: Nat, j: Nat) -> Real:
    return top__l__o__a0__pt__m(i,j)

@table(top__l__b__n, top__l__b__n)
def top__l__o__a0__pt__t__t(j: Nat, i: Nat) -> Real:
    return top__l__o__a0__pt__t__m(i,j)

@table(top__l__o__a0__n, top__l__b__n)
def top__l__o__a0__pt__t__h(a: Nat, j: Nat) -> Real:
    return sum((top__l__o__a0__F__c(a,k)*top__l__o__a0__pt__t__t(j,top__l__o__a0__F__id(a,k))) for k in range(top__l__o__a0__F__ln(a)))

@table(top__l__o__a0__n, top__l__o__a0__n)
def top__l__o__a0__pt__t__f(a: Nat, b: Nat) -> Real:
    return sum((top__l__o__a0__F__c(b,k)*top__l__o__a0__pt__t__h(a,top__l__o__a0__F__id(b,k))) for k in range(top__l__o__a0__F__ln(b)))

def top__l__o__a0__pt__f(i: Nat, j: Nat) -> Real:
    return top__l__o__a0__pt__t__f(i,j)

assert psd(top__l__o__a0__n, lambda i,j: (1.0 if i==j else 0.0)-top__l__o__a0__pt__f(i,j))  # top__l__o__a0__h4

def top__l__o__a1__n_() -> Nat: ...
top__l__o__a1__n = top__l__o__a1__n_()

top__l__o__a1__A = 1

def top__l__o__a1__nh(s: Nat) -> Nat: ...

def top__l__o__a1__nf(s: Nat) -> Nat: ...

def top__l__o__a1__mh_() -> Nat: ...
top__l__o__a1__mh = top__l__o__a1__mh_()

def top__l__o__a1__mf_() -> Nat: ...
top__l__o__a1__mf = top__l__o__a1__mf_()

def top__l__o__a1__d(i: Nat) -> Real:
    return top__l__o__a0__d(i)

# Left out here: 374 repetitive lines, which define top__l__o__a1__g, top__l__o__a1__a2_, top__l__o__a1__cr__al_, top__l__o__a1__cr__om, top__l__o__a1__cr__nn, top__l__o__a1__cr__ix, top__l__o__a1__cr__jj, top__l__o__a1__cr__m, top__l__o__a1__cr__n1_, top__l__o__a1__cr__g__n_, top__l__o__a1__cr__g__c0, top__l__o__a1__cr__g__t0 and more.

@table(top__l__o__a1__n)
def top__l__o__a1__sF(i: Nat) -> Real:
    return sqrt(top__l__o__a1__d(top__l__o__a0__n+i))

# Left out here: 336 repetitive lines, which define top__l__o__a1__s1__f, top__l__o__a1__s2__f, top__l__o__a1__hh__p__x__J__M, top__l__o__a1__hh__p__x__J__J, top__l__o__a1__hh__p__x__J__K, top__l__o__a1__hh__p__x__u, top__l__o__a1__hh__p__x__o, top__l__o__a1__hh__p__x__p, top__l__o__a1__hh__p__x__v, top__l__o__a1__hh__p__x__k, top__l__o__a1__hh__p__x__c, top__l__o__a1__hh__p__z__J__M and more.

def top__l__o__a1__k0(f: Nat, h: Nat) -> Real:
    return top__l__o__a1__sF(f)*top__l__o__a1__sH(h)*sum((top__l__A__c(top__l__o__a0__n+f,k)*top__l__o__a1__fh__f(top__l__A__id(top__l__o__a0__n+f,k),h)) for k in range(top__l__A__ln(top__l__o__a0__n+f)))

@table(top__l__o__a1__mh, 8, top__l__o__a1__mf)
def top__l__o__a1__kk(i: Nat, s: Nat, b: Nat) -> Real:
    return top__l__o__a1__k0(top__l__o__a1__og(s)+b,top__l__o__a1__oh(s)+i) if i<top__l__o__a1__nh(s) and b<top__l__o__a1__nf(s) else 0.0

def top__l__o__a1__kf(i: Nat, s: Nat, b: Nat) -> Real:
    return top__l__o__a1__kk(i,s,b) if i<top__l__o__a1__nh(s) and b<top__l__o__a1__nf(s) else top__l__o__a1__k0(top__l__o__a1__og(s)+b,top__l__o__a1__oh(s)+i)

assert top__l__o__a1__a2>0 and top__l__o__a1__oh(8)==top__l__o__a1__cr__b__n and top__l__o__a1__og(8)<=top__l__o__a1__n and all((top__l__o__a1__d(top__l__o__a0__n+i)>=0) for i in range(top__l__o__a1__n))  # top__l__o__a1__h0

assert all((all((top__l__o__a1__s1__f(top__l__o__a1__oh(s)+i)==1+s+8*0) for i in range(top__l__o__a1__nh(s))) and all((top__l__o__a1__g(top__l__o__a1__og(s)+b)>=0 and all((top__l__o__a1__s2__f(top__l__A__id(top__l__o__a0__n+(top__l__o__a1__og(s)+b),k))==1+s+8*top__l__o__a1__A) for k in range(top__l__A__ln(top__l__o__a0__n+(top__l__o__a1__og(s)+b))))) for b in range(top__l__o__a1__nf(s)))) for s in range(8))  # top__l__o__a1__h1

assert all((psd(top__l__o__a1__nf(s), lambda i,j: (top__l__o__a1__g(top__l__o__a1__og(s)+i) if i==j else 0.0)-top__l__o__a1__sF(top__l__o__a1__og(s)+i)*top__l__o__a1__sF(top__l__o__a1__og(s)+j)*top__l__o__gf__f(top__l__o__a0__n+(top__l__o__a1__og(s)+i),top__l__o__a0__n+(top__l__o__a1__og(s)+j)))) for s in range(8))  # top__l__o__a1__h2

# Left out here: 137 repetitive lines, which define top__l__o__a1__iv__R__n_, top__l__o__a1__iv__R__c0, top__l__o__a1__iv__R__t0, top__l__o__a1__iv__R__c, top__l__o__a1__iv__R__t, top__l__o__a1__iv__R__ev, top__l__o__a1__iv__m__s__c0, top__l__o__a1__iv__m__s__t0, top__l__o__a1__iv__m__s__c, top__l__o__a1__iv__m__s__t, top__l__o__a1__iv__m__s__ev, top__l__o__a1__iv__p__zs and more.

def top__l__o__a1__F__ln(i: Nat) -> Nat:
    return top__l__A__ln(top__l__o__a0__n+i)

def top__l__o__a1__F__id(i: Nat, k: Nat) -> Nat:
    return top__l__A__id(top__l__o__a0__n+i,k)

def top__l__o__a1__F__c(i: Nat, k: Nat) -> Real:
    return top__l__A__c(top__l__o__a0__n+i,k)

# Left out here: 97 repetitive lines, which define top__l__o__a1__pt__x__J__M, top__l__o__a1__pt__x__J__J, top__l__o__a1__pt__x__J__K, top__l__o__a1__pt__x__u, top__l__o__a1__pt__x__o, top__l__o__a1__pt__x__p, top__l__o__a1__pt__x__v, top__l__o__a1__pt__x__k, top__l__o__a1__pt__x__c, top__l__o__a1__pt__z__J__M, top__l__o__a1__pt__z__J__J, top__l__o__a1__pt__z__J__K and more.

top__l__o__a2__o = top__l__o__a0__n+top__l__o__a1__n

# Left out here: 991 repetitive lines, which define top__l__o__a2__n_, top__l__o__a2__nh, top__l__o__a2__nf, top__l__o__a2__mh_, top__l__o__a2__mf_, top__l__o__a2__d, top__l__o__a2__g, top__l__o__a2__a2_, top__l__o__a2__cr__al_, top__l__o__a2__cr__om, top__l__o__a2__cr__nn, top__l__o__a2__cr__ix and more.

top__l__o__a3__o = top__l__o__a0__n+top__l__o__a1__n+top__l__o__a2__n

# Left out here: 991 repetitive lines, which define top__l__o__a3__n_, top__l__o__a3__nh, top__l__o__a3__nf, top__l__o__a3__mh_, top__l__o__a3__mf_, top__l__o__a3__d, top__l__o__a3__g, top__l__o__a3__a2_, top__l__o__a3__cr__al_, top__l__o__a3__cr__om, top__l__o__a3__cr__nn, top__l__o__a3__cr__ix and more.

top__l__o__ns = top__l__o__a0__n+top__l__o__a1__n+top__l__o__a2__n+top__l__o__a3__n

top__l__o__P__n = top__l__o__m+top__l__o__n

def top__l__o__P__nb_() -> Nat: ...
top__l__o__P__nb = top__l__o__P__nb_()

def top__l__o__P__nx_() -> Nat: ...
top__l__o__P__nx = top__l__o__P__nx_()

def top__l__o__P__nz_() -> Nat: ...
top__l__o__P__nz = top__l__o__P__nz_()

def top__l__o__P__X__m(i: Nat) -> Nat:
    return top__l__b__X__m(i)

def top__l__o__P__X__w(i: Nat) -> Nat:
    return top__l__b__X__w(i)

def top__l__o__P__X__a0(i: Nat) -> Real:
    return top__l__b__X__a0(i)

def top__l__o__P__X__cen(i: Nat) -> Real:
    return top__l__b__X__cen(i)

def top__l__o__P__X__C(i: Nat) -> Real:
    return top__l__b__X__C(i)

def top__l__o__P__X__c(i: Nat) -> Real:
    return top__l__o__P__X__cen(top__l__o__P__X__w(i))

def top__l__o__P__X__a(i: Nat) -> Real:
    return top__l__o__P__X__a0(i) if top__l__o__P__X__a0(i)>0 else 1.0

def top__l__o__P__Z__m(i: Nat) -> Nat:
    return top__l__Z__m(i)

def top__l__o__P__Z__w(i: Nat) -> Nat:
    return top__l__Z__w(i)

def top__l__o__P__Z__a0(i: Nat) -> Real:
    return top__l__Z__a0(i)

def top__l__o__P__Z__cen(i: Nat) -> Real:
    return top__l__Z__cen(i)

def top__l__o__P__Z__C(i: Nat) -> Real:
    return top__l__Z__C(i)

def top__l__o__P__Z__c(i: Nat) -> Real:
    return top__l__o__P__Z__cen(top__l__o__P__Z__w(i))

def top__l__o__P__Z__a(i: Nat) -> Real:
    return top__l__o__P__Z__a0(i) if top__l__o__P__Z__a0(i)>0 else 1.0

def top__l__o__P__b__ix(i: Nat) -> Nat:
    return top__l__b__ix(i)

def top__l__o__P__b__iy(i: Nat) -> Nat:
    return top__l__b__iy(i)

def top__l__o__P__b__iz(i: Nat) -> Nat:
    return top__l__b__iz(i)

def top__l__o__P__F__ln(i: Nat) -> Nat:
    return top__l__A__ln(top__l__o__ns+i)

def top__l__o__P__F__id(i: Nat, k: Nat) -> Nat:
    return top__l__A__id(top__l__o__ns+i,k)

def top__l__o__P__F__c(i: Nat, k: Nat) -> Real:
    return top__l__A__c(top__l__o__ns+i,k)

def top__l__o__H__nb_() -> Nat: ...
top__l__o__H__nb = top__l__o__H__nb_()

def top__l__o__H__nx_() -> Nat: ...
top__l__o__H__nx = top__l__o__H__nx_()

def top__l__o__H__nz_() -> Nat: ...
top__l__o__H__nz = top__l__o__H__nz_()

def top__l__o__H__X__m(i: Nat) -> Nat:
    return top__l__o__P__X__m(i)

def top__l__o__H__X__w(i: Nat) -> Nat:
    return top__l__o__P__X__w(i)

def top__l__o__H__X__a0(i: Nat) -> Real:
    return top__l__o__P__X__a0(i)

def top__l__o__H__X__cen(i: Nat) -> Real:
    return top__l__o__P__X__cen(i)

def top__l__o__H__X__C(i: Nat) -> Real:
    return top__l__o__P__X__C(i)

def top__l__o__H__X__c(i: Nat) -> Real:
    return top__l__o__H__X__cen(top__l__o__H__X__w(i))

def top__l__o__H__X__a(i: Nat) -> Real:
    return top__l__o__H__X__a0(i) if top__l__o__H__X__a0(i)>0 else 1.0

def top__l__o__H__Z__m(i: Nat) -> Nat:
    return top__l__o__P__Z__m(i)

def top__l__o__H__Z__w(i: Nat) -> Nat:
    return top__l__o__P__Z__w(i)

def top__l__o__H__Z__a0(i: Nat) -> Real:
    return top__l__o__P__Z__a0(i)

def top__l__o__H__Z__cen(i: Nat) -> Real:
    return top__l__o__P__Z__cen(i)

def top__l__o__H__Z__C(i: Nat) -> Real:
    return top__l__o__P__Z__C(i)

def top__l__o__H__Z__c(i: Nat) -> Real:
    return top__l__o__H__Z__cen(top__l__o__H__Z__w(i))

def top__l__o__H__Z__a(i: Nat) -> Real:
    return top__l__o__H__Z__a0(i) if top__l__o__H__Z__a0(i)>0 else 1.0

def top__l__o__H__b__ix(i: Nat) -> Nat:
    return top__l__o__P__b__ix(i)

def top__l__o__H__b__iy(i: Nat) -> Nat:
    return top__l__o__P__b__iy(i)

def top__l__o__H__b__iz(i: Nat) -> Nat:
    return top__l__o__P__b__iz(i)

def top__l__o__H__F__ln(i: Nat) -> Nat:
    return top__l__o__P__F__ln(top__l__o__m+i)

def top__l__o__H__F__id(i: Nat, k: Nat) -> Nat:
    return top__l__o__P__F__id(top__l__o__m+i,k)

def top__l__o__H__F__c(i: Nat, k: Nat) -> Real:
    return top__l__o__P__F__c(top__l__o__m+i,k)

def top__l__o__oo__p__x__J__M(n: Nat, m: Nat, A: Real, B: Real, C: Real, D: Real, E: Real) -> Real:
    return sum((real(factorial(k)*choose(n,k)*choose(m,k))*E**k*Mo(n-k,A,C)*Mo(m-k,B,D)) for k in range(min(n,m)+1))

def top__l__o__oo__p__x__J__J(n: Nat, a: Real, c: Real, C: Real, m: Nat, b: Real, d: Real, D: Real, v: Real, t: Real, y: Real) -> Real:
    p = a+b+t
    P = (a*c+b*d+t*y)/p
    return exp(-(a*b*(c-d)**2+a*t*(c-y)**2+b*t*(d-y)**2)/p)*(sqrt(pi/p)*top__l__o__oo__p__x__J__M(n,m,P-c,v*(P-d),C+1/(2*p),D+v**2/(2*p),v/(2*p)))

def top__l__o__oo__p__x__J__K(n: Nat, a: Real, c: Real, C: Real, m: Nat, b: Real, d: Real, D: Real, t: Real) -> Real:
    l = t/(b+t)
    return sqrt(pi/(b+t))*top__l__o__oo__p__x__J__J(n,a,c,C,m,b*l,d,D+1/(2*(b+t)),l,0.0,0.0)

def top__l__o__oo__p__x__u(n: Nat, m: Nat, i: Nat, j: Nat, s: Real, t: Real, y: Real) -> Real:
    return top__l__o__oo__p__x__J__J(n,top__l__b__X__a(i),top__l__b__X__c(i)+s,top__l__b__X__C(i),m,top__l__o__H__X__a(j),top__l__o__H__X__c(j),top__l__o__H__X__C(j),1.0,t,y)

def top__l__o__oo__p__x__o(i: Nat, j: Nat, s: Real) -> Real:
    return top__l__o__oo__p__x__u(top__l__b__X__m(i),top__l__o__H__X__m(j),i,j,s,0.0,0.0)

def top__l__o__oo__p__x__p(i: Nat, j: Nat, t: Real, y: Real) -> Real:
    return top__l__o__oo__p__x__u(top__l__b__X__m(i),top__l__o__H__X__m(j),i,j,0.0,t,y)

def top__l__o__oo__p__x__v(n: Nat, i: Nat, j: Nat) -> Real:
    return real(top__l__o__H__X__m(j))*(1+2*top__l__o__H__X__a(j)*top__l__o__H__X__C(j))*top__l__o__oo__p__x__u(n,top__l__o__H__X__m(j)-1,i,j,0.0,0.0,0.0)-2*top__l__o__H__X__a(j)*top__l__o__oo__p__x__u(n,top__l__o__H__X__m(j)+1,i,j,0.0,0.0,0.0)

def top__l__o__oo__p__x__k(i: Nat, j: Nat) -> Real:
    return real(top__l__b__X__m(i))*(1+2*top__l__b__X__a(i)*top__l__b__X__C(i))*top__l__o__oo__p__x__v(top__l__b__X__m(i)-1,i,j)-2*top__l__b__X__a(i)*top__l__o__oo__p__x__v(top__l__b__X__m(i)+1,i,j)

def top__l__o__oo__p__x__c(i: Nat, j: Nat, t: Real) -> Real:
    return top__l__o__oo__p__x__J__K(top__l__b__X__m(i),top__l__b__X__a(i),top__l__b__X__c(i),top__l__b__X__C(i),top__l__o__H__X__m(j),top__l__o__H__X__a(j),top__l__o__H__X__c(j),top__l__o__H__X__C(j),t)

def top__l__o__oo__p__z__J__M(n: Nat, m: Nat, A: Real, B: Real, C: Real, D: Real, E: Real) -> Real:
    return sum((real(factorial(k)*choose(n,k)*choose(m,k))*E**k*Mo(n-k,A,C)*Mo(m-k,B,D)) for k in range(min(n,m)+1))

def top__l__o__oo__p__z__J__J(n: Nat, a: Real, c: Real, C: Real, m: Nat, b: Real, d: Real, D: Real, v: Real, t: Real, y: Real) -> Real:
    p = a+b+t
    P = (a*c+b*d+t*y)/p
    return exp(-(a*b*(c-d)**2+a*t*(c-y)**2+b*t*(d-y)**2)/p)*(sqrt(pi/p)*top__l__o__oo__p__z__J__M(n,m,P-c,v*(P-d),C+1/(2*p),D+v**2/(2*p),v/(2*p)))

def top__l__o__oo__p__z__J__K(n: Nat, a: Real, c: Real, C: Real, m: Nat, b: Real, d: Real, D: Real, t: Real) -> Real:
    l = t/(b+t)
    return sqrt(pi/(b+t))*top__l__o__oo__p__z__J__J(n,a,c,C,m,b*l,d,D+1/(2*(b+t)),l,0.0,0.0)

def top__l__o__oo__p__z__u(n: Nat, m: Nat, i: Nat, j: Nat, s: Real, t: Real, y: Real) -> Real:
    return top__l__o__oo__p__z__J__J(n,top__l__Z__a(i),top__l__Z__c(i)+s,top__l__Z__C(i),m,top__l__o__H__Z__a(j),top__l__o__H__Z__c(j),top__l__o__H__Z__C(j),1.0,t,y)

def top__l__o__oo__p__z__o(i: Nat, j: Nat, s: Real) -> Real:
    return top__l__o__oo__p__z__u(top__l__Z__m(i),top__l__o__H__Z__m(j),i,j,s,0.0,0.0)

def top__l__o__oo__p__z__p(i: Nat, j: Nat, t: Real, y: Real) -> Real:
    return top__l__o__oo__p__z__u(top__l__Z__m(i),top__l__o__H__Z__m(j),i,j,0.0,t,y)

def top__l__o__oo__p__z__v(n: Nat, i: Nat, j: Nat) -> Real:
    return real(top__l__o__H__Z__m(j))*(1+2*top__l__o__H__Z__a(j)*top__l__o__H__Z__C(j))*top__l__o__oo__p__z__u(n,top__l__o__H__Z__m(j)-1,i,j,0.0,0.0,0.0)-2*top__l__o__H__Z__a(j)*top__l__o__oo__p__z__u(n,top__l__o__H__Z__m(j)+1,i,j,0.0,0.0,0.0)

def top__l__o__oo__p__z__k(i: Nat, j: Nat) -> Real:
    return real(top__l__Z__m(i))*(1+2*top__l__Z__a(i)*top__l__Z__C(i))*top__l__o__oo__p__z__v(top__l__Z__m(i)-1,i,j)-2*top__l__Z__a(i)*top__l__o__oo__p__z__v(top__l__Z__m(i)+1,i,j)

def top__l__o__oo__p__z__c(i: Nat, j: Nat, t: Real) -> Real:
    return top__l__o__oo__p__z__J__K(top__l__Z__m(i),top__l__Z__a(i),top__l__Z__c(i),top__l__Z__C(i),top__l__o__H__Z__m(j),top__l__o__H__Z__a(j),top__l__o__H__Z__c(j),top__l__o__H__Z__C(j),t)

@table(top__l__b__X__n, top__l__o__H__nx)
def top__l__o__oo__p__X(i: Nat, j: Nat) -> Real:
    return top__l__o__oo__p__x__o(i,j,0.0)

@table(top__l__Z__n, top__l__o__H__nz)
def top__l__o__oo__p__Z(i: Nat, j: Nat) -> Real:
    return top__l__o__oo__p__z__o(i,j,0.0)

@table(top__l__b__X__n, top__l__o__H__nx)
def top__l__o__oo__p__U(i: Nat, j: Nat) -> Real:
    return top__l__o__oo__p__x__k(i,j)

@table(top__l__Z__n, top__l__o__H__nz)
def top__l__o__oo__p__W(i: Nat, j: Nat) -> Real:
    return top__l__o__oo__p__z__k(i,j)

def top__l__o__oo__p__f(i: Nat, j: Nat) -> Real:
    return top__l__o__oo__p__X(top__l__b__ix(i),top__l__o__H__b__ix(j))*top__l__o__oo__p__X(top__l__b__iy(i),top__l__o__H__b__iy(j))*top__l__o__oo__p__Z(top__l__b__iz(i),top__l__o__H__b__iz(j))

def top__l__o__oo__p__k(i: Nat, j: Nat) -> Real:
    a = top__l__o__oo__p__X(top__l__b__ix(i),top__l__o__H__b__ix(j))
    b = top__l__o__oo__p__X(top__l__b__iy(i),top__l__o__H__b__iy(j))
    c = top__l__o__oo__p__Z(top__l__b__iz(i),top__l__o__H__b__iz(j))
    return top__l__o__oo__p__U(top__l__b__ix(i),top__l__o__H__b__ix(j))*b*c+a*top__l__o__oo__p__U(top__l__b__iy(i),top__l__o__H__b__iy(j))*c+a*b*top__l__o__oo__p__W(top__l__b__iz(i),top__l__o__H__b__iz(j))

def top__l__o__oo__t__m(i: Nat, j: Nat) -> Real:
    return top__l__o__oo__p__f(i,j)

@table(top__l__o__H__nb, top__l__b__n)
def top__l__o__oo__t__t(j: Nat, i: Nat) -> Real:
    return top__l__o__oo__t__m(i,j)

@table(top__l__A__n, top__l__o__H__nb)
def top__l__o__oo__t__h(a: Nat, j: Nat) -> Real:
    return sum((top__l__A__c(a,k)*top__l__o__oo__t__t(j,top__l__A__id(a,k))) for k in range(top__l__A__ln(a)))

@table(top__l__A__n, top__l__o__n)
def top__l__o__oo__t__f(a: Nat, b: Nat) -> Real:
    return sum((top__l__o__H__F__c(b,k)*top__l__o__oo__t__h(a,top__l__o__H__F__id(b,k))) for k in range(top__l__o__H__F__ln(b)))

def top__l__o__oo__f(i: Nat, j: Nat) -> Real:
    return top__l__o__oo__t__f(i,j)

def top__l__o__ov__p__x__J__M(n: Nat, m: Nat, A: Real, B: Real, C: Real, D: Real, E: Real) -> Real:
    return sum((real(factorial(k)*choose(n,k)*choose(m,k))*E**k*Mo(n-k,A,C)*Mo(m-k,B,D)) for k in range(min(n,m)+1))

def top__l__o__ov__p__x__J__J(n: Nat, a: Real, c: Real, C: Real, m: Nat, b: Real, d: Real, D: Real, v: Real, t: Real, y: Real) -> Real:
    p = a+b+t
    P = (a*c+b*d+t*y)/p
    return exp(-(a*b*(c-d)**2+a*t*(c-y)**2+b*t*(d-y)**2)/p)*(sqrt(pi/p)*top__l__o__ov__p__x__J__M(n,m,P-c,v*(P-d),C+1/(2*p),D+v**2/(2*p),v/(2*p)))

def top__l__o__ov__p__x__J__K(n: Nat, a: Real, c: Real, C: Real, m: Nat, b: Real, d: Real, D: Real, t: Real) -> Real:
    l = t/(b+t)
    return sqrt(pi/(b+t))*top__l__o__ov__p__x__J__J(n,a,c,C,m,b*l,d,D+1/(2*(b+t)),l,0.0,0.0)

def top__l__o__ov__p__x__u(n: Nat, m: Nat, i: Nat, j: Nat, s: Real, t: Real, y: Real) -> Real:
    return top__l__o__ov__p__x__J__J(n,top__l__o__H__X__a(i),top__l__o__H__X__c(i)+s,top__l__o__H__X__C(i),m,top__l__o__H__X__a(j),top__l__o__H__X__c(j),top__l__o__H__X__C(j),1.0,t,y)

def top__l__o__ov__p__x__o(i: Nat, j: Nat, s: Real) -> Real:
    return top__l__o__ov__p__x__u(top__l__o__H__X__m(i),top__l__o__H__X__m(j),i,j,s,0.0,0.0)

def top__l__o__ov__p__x__p(i: Nat, j: Nat, t: Real, y: Real) -> Real:
    return top__l__o__ov__p__x__u(top__l__o__H__X__m(i),top__l__o__H__X__m(j),i,j,0.0,t,y)

def top__l__o__ov__p__x__v(n: Nat, i: Nat, j: Nat) -> Real:
    return real(top__l__o__H__X__m(j))*(1+2*top__l__o__H__X__a(j)*top__l__o__H__X__C(j))*top__l__o__ov__p__x__u(n,top__l__o__H__X__m(j)-1,i,j,0.0,0.0,0.0)-2*top__l__o__H__X__a(j)*top__l__o__ov__p__x__u(n,top__l__o__H__X__m(j)+1,i,j,0.0,0.0,0.0)

def top__l__o__ov__p__x__k(i: Nat, j: Nat) -> Real:
    return real(top__l__o__H__X__m(i))*(1+2*top__l__o__H__X__a(i)*top__l__o__H__X__C(i))*top__l__o__ov__p__x__v(top__l__o__H__X__m(i)-1,i,j)-2*top__l__o__H__X__a(i)*top__l__o__ov__p__x__v(top__l__o__H__X__m(i)+1,i,j)

def top__l__o__ov__p__x__c(i: Nat, j: Nat, t: Real) -> Real:
    return top__l__o__ov__p__x__J__K(top__l__o__H__X__m(i),top__l__o__H__X__a(i),top__l__o__H__X__c(i),top__l__o__H__X__C(i),top__l__o__H__X__m(j),top__l__o__H__X__a(j),top__l__o__H__X__c(j),top__l__o__H__X__C(j),t)

def top__l__o__ov__p__z__J__M(n: Nat, m: Nat, A: Real, B: Real, C: Real, D: Real, E: Real) -> Real:
    return sum((real(factorial(k)*choose(n,k)*choose(m,k))*E**k*Mo(n-k,A,C)*Mo(m-k,B,D)) for k in range(min(n,m)+1))

def top__l__o__ov__p__z__J__J(n: Nat, a: Real, c: Real, C: Real, m: Nat, b: Real, d: Real, D: Real, v: Real, t: Real, y: Real) -> Real:
    p = a+b+t
    P = (a*c+b*d+t*y)/p
    return exp(-(a*b*(c-d)**2+a*t*(c-y)**2+b*t*(d-y)**2)/p)*(sqrt(pi/p)*top__l__o__ov__p__z__J__M(n,m,P-c,v*(P-d),C+1/(2*p),D+v**2/(2*p),v/(2*p)))

def top__l__o__ov__p__z__J__K(n: Nat, a: Real, c: Real, C: Real, m: Nat, b: Real, d: Real, D: Real, t: Real) -> Real:
    l = t/(b+t)
    return sqrt(pi/(b+t))*top__l__o__ov__p__z__J__J(n,a,c,C,m,b*l,d,D+1/(2*(b+t)),l,0.0,0.0)

def top__l__o__ov__p__z__u(n: Nat, m: Nat, i: Nat, j: Nat, s: Real, t: Real, y: Real) -> Real:
    return top__l__o__ov__p__z__J__J(n,top__l__o__H__Z__a(i),top__l__o__H__Z__c(i)+s,top__l__o__H__Z__C(i),m,top__l__o__H__Z__a(j),top__l__o__H__Z__c(j),top__l__o__H__Z__C(j),1.0,t,y)

def top__l__o__ov__p__z__o(i: Nat, j: Nat, s: Real) -> Real:
    return top__l__o__ov__p__z__u(top__l__o__H__Z__m(i),top__l__o__H__Z__m(j),i,j,s,0.0,0.0)

def top__l__o__ov__p__z__p(i: Nat, j: Nat, t: Real, y: Real) -> Real:
    return top__l__o__ov__p__z__u(top__l__o__H__Z__m(i),top__l__o__H__Z__m(j),i,j,0.0,t,y)

def top__l__o__ov__p__z__v(n: Nat, i: Nat, j: Nat) -> Real:
    return real(top__l__o__H__Z__m(j))*(1+2*top__l__o__H__Z__a(j)*top__l__o__H__Z__C(j))*top__l__o__ov__p__z__u(n,top__l__o__H__Z__m(j)-1,i,j,0.0,0.0,0.0)-2*top__l__o__H__Z__a(j)*top__l__o__ov__p__z__u(n,top__l__o__H__Z__m(j)+1,i,j,0.0,0.0,0.0)

def top__l__o__ov__p__z__k(i: Nat, j: Nat) -> Real:
    return real(top__l__o__H__Z__m(i))*(1+2*top__l__o__H__Z__a(i)*top__l__o__H__Z__C(i))*top__l__o__ov__p__z__v(top__l__o__H__Z__m(i)-1,i,j)-2*top__l__o__H__Z__a(i)*top__l__o__ov__p__z__v(top__l__o__H__Z__m(i)+1,i,j)

def top__l__o__ov__p__z__c(i: Nat, j: Nat, t: Real) -> Real:
    return top__l__o__ov__p__z__J__K(top__l__o__H__Z__m(i),top__l__o__H__Z__a(i),top__l__o__H__Z__c(i),top__l__o__H__Z__C(i),top__l__o__H__Z__m(j),top__l__o__H__Z__a(j),top__l__o__H__Z__c(j),top__l__o__H__Z__C(j),t)

@table(top__l__o__H__nx, top__l__o__H__nx)
def top__l__o__ov__p__X(i: Nat, j: Nat) -> Real:
    return top__l__o__ov__p__x__o(i,j,0.0)

@table(top__l__o__H__nz, top__l__o__H__nz)
def top__l__o__ov__p__Z(i: Nat, j: Nat) -> Real:
    return top__l__o__ov__p__z__o(i,j,0.0)

@table(top__l__o__H__nx, top__l__o__H__nx)
def top__l__o__ov__p__U(i: Nat, j: Nat) -> Real:
    return top__l__o__ov__p__x__k(i,j)

@table(top__l__o__H__nz, top__l__o__H__nz)
def top__l__o__ov__p__W(i: Nat, j: Nat) -> Real:
    return top__l__o__ov__p__z__k(i,j)

def top__l__o__ov__p__f(i: Nat, j: Nat) -> Real:
    return top__l__o__ov__p__X(top__l__o__H__b__ix(i),top__l__o__H__b__ix(j))*top__l__o__ov__p__X(top__l__o__H__b__iy(i),top__l__o__H__b__iy(j))*top__l__o__ov__p__Z(top__l__o__H__b__iz(i),top__l__o__H__b__iz(j))

def top__l__o__ov__p__k(i: Nat, j: Nat) -> Real:
    a = top__l__o__ov__p__X(top__l__o__H__b__ix(i),top__l__o__H__b__ix(j))
    b = top__l__o__ov__p__X(top__l__o__H__b__iy(i),top__l__o__H__b__iy(j))
    c = top__l__o__ov__p__Z(top__l__o__H__b__iz(i),top__l__o__H__b__iz(j))
    return top__l__o__ov__p__U(top__l__o__H__b__ix(i),top__l__o__H__b__ix(j))*b*c+a*top__l__o__ov__p__U(top__l__o__H__b__iy(i),top__l__o__H__b__iy(j))*c+a*b*top__l__o__ov__p__W(top__l__o__H__b__iz(i),top__l__o__H__b__iz(j))

def top__l__o__ov__t__m(i: Nat, j: Nat) -> Real:
    return top__l__o__ov__p__f(i,j)

@table(top__l__o__H__nb, top__l__o__H__nb)
def top__l__o__ov__t__t(j: Nat, i: Nat) -> Real:
    return top__l__o__ov__t__m(i,j)

@table(top__l__o__n, top__l__o__H__nb)
def top__l__o__ov__t__h(a: Nat, j: Nat) -> Real:
    return sum((top__l__o__H__F__c(a,k)*top__l__o__ov__t__t(j,top__l__o__H__F__id(a,k))) for k in range(top__l__o__H__F__ln(a)))

@table(top__l__o__n, top__l__o__n)
def top__l__o__ov__t__f(a: Nat, b: Nat) -> Real:
    return sum((top__l__o__H__F__c(b,k)*top__l__o__ov__t__h(a,top__l__o__H__F__id(b,k))) for k in range(top__l__o__H__F__ln(b)))

def top__l__o__ov__f(i: Nat, j: Nat) -> Real:
    return top__l__o__ov__t__f(i,j)

def top__l__o__kk__p__x__J__M(n: Nat, m: Nat, A: Real, B: Real, C: Real, D: Real, E: Real) -> Real:
    return sum((real(factorial(k)*choose(n,k)*choose(m,k))*E**k*Mo(n-k,A,C)*Mo(m-k,B,D)) for k in range(min(n,m)+1))

def top__l__o__kk__p__x__J__J(n: Nat, a: Real, c: Real, C: Real, m: Nat, b: Real, d: Real, D: Real, v: Real, t: Real, y: Real) -> Real:
    p = a+b+t
    P = (a*c+b*d+t*y)/p
    return exp(-(a*b*(c-d)**2+a*t*(c-y)**2+b*t*(d-y)**2)/p)*(sqrt(pi/p)*top__l__o__kk__p__x__J__M(n,m,P-c,v*(P-d),C+1/(2*p),D+v**2/(2*p),v/(2*p)))

def top__l__o__kk__p__x__J__K(n: Nat, a: Real, c: Real, C: Real, m: Nat, b: Real, d: Real, D: Real, t: Real) -> Real:
    l = t/(b+t)
    return sqrt(pi/(b+t))*top__l__o__kk__p__x__J__J(n,a,c,C,m,b*l,d,D+1/(2*(b+t)),l,0.0,0.0)

def top__l__o__kk__p__x__u(n: Nat, m: Nat, i: Nat, j: Nat, s: Real, t: Real, y: Real) -> Real:
    return top__l__o__kk__p__x__J__J(n,top__l__o__H__X__a(i),top__l__o__H__X__c(i)+s,top__l__o__H__X__C(i),m,top__l__o__H__X__a(j),top__l__o__H__X__c(j),top__l__o__H__X__C(j),1.0,t,y)

def top__l__o__kk__p__x__o(i: Nat, j: Nat, s: Real) -> Real:
    return top__l__o__kk__p__x__u(top__l__o__H__X__m(i),top__l__o__H__X__m(j),i,j,s,0.0,0.0)

def top__l__o__kk__p__x__p(i: Nat, j: Nat, t: Real, y: Real) -> Real:
    return top__l__o__kk__p__x__u(top__l__o__H__X__m(i),top__l__o__H__X__m(j),i,j,0.0,t,y)

def top__l__o__kk__p__x__v(n: Nat, i: Nat, j: Nat) -> Real:
    return real(top__l__o__H__X__m(j))*(1+2*top__l__o__H__X__a(j)*top__l__o__H__X__C(j))*top__l__o__kk__p__x__u(n,top__l__o__H__X__m(j)-1,i,j,0.0,0.0,0.0)-2*top__l__o__H__X__a(j)*top__l__o__kk__p__x__u(n,top__l__o__H__X__m(j)+1,i,j,0.0,0.0,0.0)

def top__l__o__kk__p__x__k(i: Nat, j: Nat) -> Real:
    return real(top__l__o__H__X__m(i))*(1+2*top__l__o__H__X__a(i)*top__l__o__H__X__C(i))*top__l__o__kk__p__x__v(top__l__o__H__X__m(i)-1,i,j)-2*top__l__o__H__X__a(i)*top__l__o__kk__p__x__v(top__l__o__H__X__m(i)+1,i,j)

def top__l__o__kk__p__x__c(i: Nat, j: Nat, t: Real) -> Real:
    return top__l__o__kk__p__x__J__K(top__l__o__H__X__m(i),top__l__o__H__X__a(i),top__l__o__H__X__c(i),top__l__o__H__X__C(i),top__l__o__H__X__m(j),top__l__o__H__X__a(j),top__l__o__H__X__c(j),top__l__o__H__X__C(j),t)

def top__l__o__kk__p__z__J__M(n: Nat, m: Nat, A: Real, B: Real, C: Real, D: Real, E: Real) -> Real:
    return sum((real(factorial(k)*choose(n,k)*choose(m,k))*E**k*Mo(n-k,A,C)*Mo(m-k,B,D)) for k in range(min(n,m)+1))

def top__l__o__kk__p__z__J__J(n: Nat, a: Real, c: Real, C: Real, m: Nat, b: Real, d: Real, D: Real, v: Real, t: Real, y: Real) -> Real:
    p = a+b+t
    P = (a*c+b*d+t*y)/p
    return exp(-(a*b*(c-d)**2+a*t*(c-y)**2+b*t*(d-y)**2)/p)*(sqrt(pi/p)*top__l__o__kk__p__z__J__M(n,m,P-c,v*(P-d),C+1/(2*p),D+v**2/(2*p),v/(2*p)))

def top__l__o__kk__p__z__J__K(n: Nat, a: Real, c: Real, C: Real, m: Nat, b: Real, d: Real, D: Real, t: Real) -> Real:
    l = t/(b+t)
    return sqrt(pi/(b+t))*top__l__o__kk__p__z__J__J(n,a,c,C,m,b*l,d,D+1/(2*(b+t)),l,0.0,0.0)

def top__l__o__kk__p__z__u(n: Nat, m: Nat, i: Nat, j: Nat, s: Real, t: Real, y: Real) -> Real:
    return top__l__o__kk__p__z__J__J(n,top__l__o__H__Z__a(i),top__l__o__H__Z__c(i)+s,top__l__o__H__Z__C(i),m,top__l__o__H__Z__a(j),top__l__o__H__Z__c(j),top__l__o__H__Z__C(j),1.0,t,y)

def top__l__o__kk__p__z__o(i: Nat, j: Nat, s: Real) -> Real:
    return top__l__o__kk__p__z__u(top__l__o__H__Z__m(i),top__l__o__H__Z__m(j),i,j,s,0.0,0.0)

def top__l__o__kk__p__z__p(i: Nat, j: Nat, t: Real, y: Real) -> Real:
    return top__l__o__kk__p__z__u(top__l__o__H__Z__m(i),top__l__o__H__Z__m(j),i,j,0.0,t,y)

def top__l__o__kk__p__z__v(n: Nat, i: Nat, j: Nat) -> Real:
    return real(top__l__o__H__Z__m(j))*(1+2*top__l__o__H__Z__a(j)*top__l__o__H__Z__C(j))*top__l__o__kk__p__z__u(n,top__l__o__H__Z__m(j)-1,i,j,0.0,0.0,0.0)-2*top__l__o__H__Z__a(j)*top__l__o__kk__p__z__u(n,top__l__o__H__Z__m(j)+1,i,j,0.0,0.0,0.0)

def top__l__o__kk__p__z__k(i: Nat, j: Nat) -> Real:
    return real(top__l__o__H__Z__m(i))*(1+2*top__l__o__H__Z__a(i)*top__l__o__H__Z__C(i))*top__l__o__kk__p__z__v(top__l__o__H__Z__m(i)-1,i,j)-2*top__l__o__H__Z__a(i)*top__l__o__kk__p__z__v(top__l__o__H__Z__m(i)+1,i,j)

def top__l__o__kk__p__z__c(i: Nat, j: Nat, t: Real) -> Real:
    return top__l__o__kk__p__z__J__K(top__l__o__H__Z__m(i),top__l__o__H__Z__a(i),top__l__o__H__Z__c(i),top__l__o__H__Z__C(i),top__l__o__H__Z__m(j),top__l__o__H__Z__a(j),top__l__o__H__Z__c(j),top__l__o__H__Z__C(j),t)

@table(top__l__o__H__nx, top__l__o__H__nx)
def top__l__o__kk__p__X(i: Nat, j: Nat) -> Real:
    return top__l__o__kk__p__x__o(i,j,0.0)

@table(top__l__o__H__nz, top__l__o__H__nz)
def top__l__o__kk__p__Z(i: Nat, j: Nat) -> Real:
    return top__l__o__kk__p__z__o(i,j,0.0)

@table(top__l__o__H__nx, top__l__o__H__nx)
def top__l__o__kk__p__U(i: Nat, j: Nat) -> Real:
    return top__l__o__kk__p__x__k(i,j)

@table(top__l__o__H__nz, top__l__o__H__nz)
def top__l__o__kk__p__W(i: Nat, j: Nat) -> Real:
    return top__l__o__kk__p__z__k(i,j)

def top__l__o__kk__p__f(i: Nat, j: Nat) -> Real:
    return top__l__o__kk__p__X(top__l__o__H__b__ix(i),top__l__o__H__b__ix(j))*top__l__o__kk__p__X(top__l__o__H__b__iy(i),top__l__o__H__b__iy(j))*top__l__o__kk__p__Z(top__l__o__H__b__iz(i),top__l__o__H__b__iz(j))

def top__l__o__kk__p__k(i: Nat, j: Nat) -> Real:
    a = top__l__o__kk__p__X(top__l__o__H__b__ix(i),top__l__o__H__b__ix(j))
    b = top__l__o__kk__p__X(top__l__o__H__b__iy(i),top__l__o__H__b__iy(j))
    c = top__l__o__kk__p__Z(top__l__o__H__b__iz(i),top__l__o__H__b__iz(j))
    return top__l__o__kk__p__U(top__l__o__H__b__ix(i),top__l__o__H__b__ix(j))*b*c+a*top__l__o__kk__p__U(top__l__o__H__b__iy(i),top__l__o__H__b__iy(j))*c+a*b*top__l__o__kk__p__W(top__l__o__H__b__iz(i),top__l__o__H__b__iz(j))

def top__l__o__kk__t__m(i: Nat, j: Nat) -> Real:
    return top__l__o__kk__p__k(i,j)

@table(top__l__o__H__nb, top__l__o__H__nb)
def top__l__o__kk__t__t(j: Nat, i: Nat) -> Real:
    return top__l__o__kk__t__m(i,j)

@table(top__l__o__n, top__l__o__H__nb)
def top__l__o__kk__t__h(a: Nat, j: Nat) -> Real:
    return sum((top__l__o__H__F__c(a,k)*top__l__o__kk__t__t(j,top__l__o__H__F__id(a,k))) for k in range(top__l__o__H__F__ln(a)))

@table(top__l__o__n, top__l__o__n)
def top__l__o__kk__t__f(a: Nat, b: Nat) -> Real:
    return sum((top__l__o__H__F__c(b,k)*top__l__o__kk__t__h(a,top__l__o__H__F__id(b,k))) for k in range(top__l__o__H__F__ln(b)))

def top__l__o__kk__f(i: Nat, j: Nat) -> Real:
    return top__l__o__kk__t__f(i,j)

def top__l__o__p0__x__J__M(n: Nat, m: Nat, A: Real, B: Real, C: Real, D: Real, E: Real) -> Real:
    return sum((real(factorial(k)*choose(n,k)*choose(m,k))*E**k*Mo(n-k,A,C)*Mo(m-k,B,D)) for k in range(min(n,m)+1))

def top__l__o__p0__x__J__J(n: Nat, a: Real, c: Real, C: Real, m: Nat, b: Real, d: Real, D: Real, v: Real, t: Real, y: Real) -> Real:
    p = a+b+t
    P = (a*c+b*d+t*y)/p
    return exp(-(a*b*(c-d)**2+a*t*(c-y)**2+b*t*(d-y)**2)/p)*(sqrt(pi/p)*top__l__o__p0__x__J__M(n,m,P-c,v*(P-d),C+1/(2*p),D+v**2/(2*p),v/(2*p)))

def top__l__o__p0__x__J__K(n: Nat, a: Real, c: Real, C: Real, m: Nat, b: Real, d: Real, D: Real, t: Real) -> Real:
    l = t/(b+t)
    return sqrt(pi/(b+t))*top__l__o__p0__x__J__J(n,a,c,C,m,b*l,d,D+1/(2*(b+t)),l,0.0,0.0)

def top__l__o__p0__x__u(n: Nat, m: Nat, i: Nat, j: Nat, s: Real, t: Real, y: Real) -> Real:
    return top__l__o__p0__x__J__J(n,top__l__o__H__X__a(i),top__l__o__H__X__c(i)+s,top__l__o__H__X__C(i),m,top__l__o__H__X__a(j),top__l__o__H__X__c(j),top__l__o__H__X__C(j),1.0,t,y)

def top__l__o__p0__x__o(i: Nat, j: Nat, s: Real) -> Real:
    return top__l__o__p0__x__u(top__l__o__H__X__m(i),top__l__o__H__X__m(j),i,j,s,0.0,0.0)

def top__l__o__p0__x__p(i: Nat, j: Nat, t: Real, y: Real) -> Real:
    return top__l__o__p0__x__u(top__l__o__H__X__m(i),top__l__o__H__X__m(j),i,j,0.0,t,y)

def top__l__o__p0__x__v(n: Nat, i: Nat, j: Nat) -> Real:
    return real(top__l__o__H__X__m(j))*(1+2*top__l__o__H__X__a(j)*top__l__o__H__X__C(j))*top__l__o__p0__x__u(n,top__l__o__H__X__m(j)-1,i,j,0.0,0.0,0.0)-2*top__l__o__H__X__a(j)*top__l__o__p0__x__u(n,top__l__o__H__X__m(j)+1,i,j,0.0,0.0,0.0)

def top__l__o__p0__x__k(i: Nat, j: Nat) -> Real:
    return real(top__l__o__H__X__m(i))*(1+2*top__l__o__H__X__a(i)*top__l__o__H__X__C(i))*top__l__o__p0__x__v(top__l__o__H__X__m(i)-1,i,j)-2*top__l__o__H__X__a(i)*top__l__o__p0__x__v(top__l__o__H__X__m(i)+1,i,j)

def top__l__o__p0__x__c(i: Nat, j: Nat, t: Real) -> Real:
    return top__l__o__p0__x__J__K(top__l__o__H__X__m(i),top__l__o__H__X__a(i),top__l__o__H__X__c(i),top__l__o__H__X__C(i),top__l__o__H__X__m(j),top__l__o__H__X__a(j),top__l__o__H__X__c(j),top__l__o__H__X__C(j),t)

def top__l__o__p0__z__J__M(n: Nat, m: Nat, A: Real, B: Real, C: Real, D: Real, E: Real) -> Real:
    return sum((real(factorial(k)*choose(n,k)*choose(m,k))*E**k*Mo(n-k,A,C)*Mo(m-k,B,D)) for k in range(min(n,m)+1))

def top__l__o__p0__z__J__J(n: Nat, a: Real, c: Real, C: Real, m: Nat, b: Real, d: Real, D: Real, v: Real, t: Real, y: Real) -> Real:
    p = a+b+t
    P = (a*c+b*d+t*y)/p
    return exp(-(a*b*(c-d)**2+a*t*(c-y)**2+b*t*(d-y)**2)/p)*(sqrt(pi/p)*top__l__o__p0__z__J__M(n,m,P-c,v*(P-d),C+1/(2*p),D+v**2/(2*p),v/(2*p)))

def top__l__o__p0__z__J__K(n: Nat, a: Real, c: Real, C: Real, m: Nat, b: Real, d: Real, D: Real, t: Real) -> Real:
    l = t/(b+t)
    return sqrt(pi/(b+t))*top__l__o__p0__z__J__J(n,a,c,C,m,b*l,d,D+1/(2*(b+t)),l,0.0,0.0)

def top__l__o__p0__z__u(n: Nat, m: Nat, i: Nat, j: Nat, s: Real, t: Real, y: Real) -> Real:
    return top__l__o__p0__z__J__J(n,top__l__o__H__Z__a(i),top__l__o__H__Z__c(i)+s,top__l__o__H__Z__C(i),m,top__l__o__H__Z__a(j),top__l__o__H__Z__c(j),top__l__o__H__Z__C(j),1.0,t,y)

def top__l__o__p0__z__o(i: Nat, j: Nat, s: Real) -> Real:
    return top__l__o__p0__z__u(top__l__o__H__Z__m(i),top__l__o__H__Z__m(j),i,j,s,0.0,0.0)

def top__l__o__p0__z__p(i: Nat, j: Nat, t: Real, y: Real) -> Real:
    return top__l__o__p0__z__u(top__l__o__H__Z__m(i),top__l__o__H__Z__m(j),i,j,0.0,t,y)

def top__l__o__p0__z__v(n: Nat, i: Nat, j: Nat) -> Real:
    return real(top__l__o__H__Z__m(j))*(1+2*top__l__o__H__Z__a(j)*top__l__o__H__Z__C(j))*top__l__o__p0__z__u(n,top__l__o__H__Z__m(j)-1,i,j,0.0,0.0,0.0)-2*top__l__o__H__Z__a(j)*top__l__o__p0__z__u(n,top__l__o__H__Z__m(j)+1,i,j,0.0,0.0,0.0)

def top__l__o__p0__z__k(i: Nat, j: Nat) -> Real:
    return real(top__l__o__H__Z__m(i))*(1+2*top__l__o__H__Z__a(i)*top__l__o__H__Z__C(i))*top__l__o__p0__z__v(top__l__o__H__Z__m(i)-1,i,j)-2*top__l__o__H__Z__a(i)*top__l__o__p0__z__v(top__l__o__H__Z__m(i)+1,i,j)

def top__l__o__p0__z__c(i: Nat, j: Nat, t: Real) -> Real:
    return top__l__o__p0__z__J__K(top__l__o__H__Z__m(i),top__l__o__H__Z__a(i),top__l__o__H__Z__c(i),top__l__o__H__Z__C(i),top__l__o__H__Z__m(j),top__l__o__H__Z__a(j),top__l__o__H__Z__c(j),top__l__o__H__Z__C(j),t)

@table(top__l__o__H__nx, top__l__o__H__nx, top__l__nb__n0__S__s__n)
def top__l__o__p0__X(i: Nat, j: Nat, k: Nat) -> Real:
    return top__l__o__p0__x__p(i,j,top__l__nb__n0__S__s__t(k),0.0)

@table(top__l__o__H__nz, top__l__o__H__nz, top__l__nb__n0__S__s__n)
def top__l__o__p0__Z(i: Nat, j: Nat, k: Nat) -> Real:
    return top__l__nb__n0__S__s__c(k)*top__l__o__p0__z__p(i,j,top__l__nb__n0__S__s__t(k),top__l__o__a0__z)

def top__l__o__p0__m(i: Nat, j: Nat) -> Real:
    a = top__l__o__H__b__ix(i)
    b = top__l__o__H__b__ix(j)
    c = top__l__o__H__b__iy(i)
    d = top__l__o__H__b__iy(j)
    u = top__l__o__H__b__iz(i)
    v = top__l__o__H__b__iz(j)
    return sum((top__l__o__p0__X(a,b,k)*top__l__o__p0__X(c,d,k)*top__l__o__p0__Z(u,v,k)) for k in range(top__l__nb__n0__S__s__n))

def top__l__o__p0__t__m(i: Nat, j: Nat) -> Real:
    return top__l__o__p0__m(i,j)

@table(top__l__o__H__nb, top__l__o__H__nb)
def top__l__o__p0__t__t(j: Nat, i: Nat) -> Real:
    return top__l__o__p0__t__m(i,j)

@table(top__l__o__n, top__l__o__H__nb)
def top__l__o__p0__t__h(a: Nat, j: Nat) -> Real:
    return sum((top__l__o__H__F__c(a,k)*top__l__o__p0__t__t(j,top__l__o__H__F__id(a,k))) for k in range(top__l__o__H__F__ln(a)))

@table(top__l__o__n, top__l__o__n)
def top__l__o__p0__t__f(a: Nat, b: Nat) -> Real:
    return sum((top__l__o__H__F__c(b,k)*top__l__o__p0__t__h(a,top__l__o__H__F__id(b,k))) for k in range(top__l__o__H__F__ln(b)))

def top__l__o__p0__f(i: Nat, j: Nat) -> Real:
    return top__l__o__p0__t__f(i,j)

# Left out here: 285 repetitive lines, which define top__l__o__p1__x__J__M, top__l__o__p1__x__J__J, top__l__o__p1__x__J__K, top__l__o__p1__x__u, top__l__o__p1__x__o, top__l__o__p1__x__p, top__l__o__p1__x__v, top__l__o__p1__x__k, top__l__o__p1__x__c, top__l__o__p1__z__J__M, top__l__o__p1__z__J__J, top__l__o__p1__z__J__K and more.

def top__l__o__M__nc_() -> Nat: ...
top__l__o__M__nc = top__l__o__M__nc_()

top__l__o__M__al = top__l__o__a0__al+top__l__o__a1__al+top__l__o__a2__al+top__l__o__a3__al

def top__l__o__M__s_() -> Real: ...
top__l__o__M__s = top__l__o__M__s_()

def top__l__o__M__th_() -> Real: ...
top__l__o__M__th = top__l__o__M__th_()

def top__l__o__M__d(b: Nat) -> Real:
    return top__l__o__a0__d(b)

def top__l__o__M__k(j: Nat) -> Real: ...

def top__l__o__M__B0(j: Nat, i: Nat) -> Real: ...

def top__l__o__M__H0(i: Nat, j: Nat) -> Real: ...

@table(top__l__o__n, top__l__o__n)
def top__l__o__M__E(i: Nat, j: Nat) -> Real:
    return top__l__nb__kc*top__l__o__kk__f(i,j)+top__l__gh__de*top__l__o__ov__f(i,j)

@table(top__l__o__n, top__l__o__n)
def top__l__o__M__S(i: Nat, j: Nat) -> Real:
    return top__l__o__p0__f(i,j)+top__l__o__p1__f(i,j)+top__l__o__p2__f(i,j)+top__l__o__p4__f(i,j)

def top__l__o__M__G(a: Nat, b: Nat) -> Real:
    return top__l__o__gf__f(a,b)

def top__l__o__M__o(b: Nat, j: Nat) -> Real:
    return top__l__o__oo__f(b,j)

top__l__o__M__be = 1.0-(1.0+1.0/top__l__o__M__s)*top__l__o__M__al-top__l__o__M__th

assert top__l__o__M__be > 0.0 and top__l__o__M__nc <= top__l__o__n  # top__l__o__M__h0

@table(top__l__o__n, top__l__o__m+top__l__o__M__nc)
def top__l__o__M__B(j: Nat, i: Nat) -> Real:
    return 0.0 if j<top__l__o__M__nc else top__l__o__M__B0(j,i)

@table(top__l__o__m+top__l__o__M__nc, top__l__o__m+top__l__o__M__nc)
def top__l__o__M__H(i: Nat, j: Nat) -> Real:
    return top__l__o__M__H0(i,j)

top__l__o__M__st__ny = 1

top__l__o__M__st__nf = top__l__o__ns+top__l__o__m

def top__l__o__M__st__eta_() -> Real: ...
top__l__o__M__st__eta = top__l__o__M__st__eta_()

def top__l__o__M__st__P(y: Nat, b: Nat, i: Nat) -> Real:
    return top__l__o__M__o(b,i)

def top__l__o__M__st__L(y: Nat, b: Nat, i: Nat) -> Real:
    return 0.0

def top__l__o__M__st__G(y: Nat, b: Nat, c: Nat) -> Real:
    return (top__l__o__M__G(b,c)-sum((top__l__o__M__o(b,j)*top__l__o__M__o(c,j)) for j in range(top__l__o__n)))/top__l__o__M__be

assert top__l__o__M__s > 0.0 and top__l__o__M__st__eta >= 0.0 and top__l__o__ns <= top__l__o__M__st__nf  # top__l__o__M__st__h0

@table(top__l__o__n+top__l__o__M__st__nf, top__l__o__M__st__ny, top__l__o__M__st__nf)
def top__l__o__M__st__M(i: Nat, y: Nat, b: Nat) -> Real:
    return top__l__o__M__st__L(y,b,i) if i<top__l__o__n else top__l__o__M__st__G(y,b,i-top__l__o__n)+(top__l__o__M__st__eta if b==i-top__l__o__n else 0.0)

def top__l__o__M__st__p(i: Nat, y: Nat, b: Nat) -> Real:
    return top__l__o__M__st__P(y,b,i) if i<top__l__o__n else 0.0

@table(top__l__o__n+top__l__o__M__st__nf, top__l__o__M__st__ny, top__l__o__ns)
def top__l__o__M__st__U(i: Nat, y: Nat, b: Nat) -> Real:
    return top__l__o__M__st__p(i,y,b)-top__l__o__M__st__M(i,y,b)/top__l__o__M__s

@table(top__l__o__ns)
def top__l__o__M__st__w(b: Nat) -> Real:
    return (1.0+1.0/top__l__o__M__s)*top__l__o__M__d(b)

@table(top__l__o__n+top__l__o__M__st__nf, top__l__o__M__st__ny, top__l__o__ns)
def top__l__o__M__st__wM(i: Nat, y: Nat, b: Nat) -> Real:
    return top__l__o__M__st__w(b)*top__l__o__M__st__M(i,y,b)

def top__l__o__M__st__Q(y: Nat, i: Nat, j: Nat) -> Real:
    return (0.0 if i<top__l__o__n else (0.0 if j<top__l__o__n else top__l__o__M__st__M(j,y,i-top__l__o__n))) + top__l__o__M__s*sum((top__l__o__M__st__U(i,y,b)*top__l__o__M__st__U(j,y,b)) for b in range(top__l__o__ns)) - sum((top__l__o__M__st__wM(i,y,b)*top__l__o__M__st__M(j,y,b)) for b in range(top__l__o__ns))

def top__l__o__M__st__o(y: Nat, i: Nat, b: Nat) -> Real:
    return top__l__o__M__st__p(i,y,b)+top__l__o__M__st__M(i,y,b)

@table(top__l__o__n+(top__l__o__ns+top__l__o__m), top__l__o__m+top__l__o__M__nc)
def top__l__o__M__X(i: Nat, a: Nat) -> Real:
    return top__l__o__M__st__o(0,i,top__l__o__ns+a) if a<top__l__o__m else (1.0 if a-top__l__o__m==i else 0.0)

@table(top__l__o__n+(top__l__o__ns+top__l__o__m), top__l__o__m+top__l__o__M__nc)
def top__l__o__M__Y(i: Nat, a: Nat) -> Real:
    return sum((top__l__o__M__H(a,b)*top__l__o__M__X(i,b)) for b in range(top__l__o__m+top__l__o__M__nc))-(2.0*top__l__o__M__B(i,a) if i<top__l__o__n else 0.0)

assert psd(top__l__o__n, lambda i,j: (1.0 if i==j else 0.0)-top__l__o__M__E(i,j))  # top__l__o__M__h1

assert psd(top__l__o__n+(top__l__o__ns+top__l__o__m), lambda i,j: top__l__o__M__st__Q(0,i,j)+((top__l__o__M__E(i,j)-(1.0+top__l__o__M__s)*top__l__o__M__S(i,j)-((0.0 if i<top__l__o__M__nc else top__l__o__M__k(i)) if i==j else 0.0) if j<top__l__o__n else 0.0) if i<top__l__o__n else 0.0)-sum((top__l__o__M__X(i,a)*top__l__o__M__Y(j,a)) for a in range(top__l__o__m+top__l__o__M__nc)))  # top__l__o__M__h2

def top__l__o__f1__a_() -> Real: ...
top__l__o__f1__a = top__l__o__f1__a_()

assert top__l__o__f1__a >= 0.0 and top__l__o__f1__a < top__l__o__M__th and all((j<top__l__o__M__nc or top__l__o__f1__a<top__l__o__M__k(j)) for j in range(top__l__o__n))  # top__l__o__f1__h0

@table(top__l__o__n)
def top__l__o__f1__ki(j: Nat) -> Real:
    return 0.0 if j<top__l__o__M__nc else 1.0/(top__l__o__M__k(j)-top__l__o__f1__a)

top__l__o__f1__ti = 1.0/(top__l__o__M__th-top__l__o__f1__a)

@table(top__l__o__n)
def top__l__o__f1__w(j: Nat) -> Real:
    return top__l__o__f1__ki(j)-top__l__o__f1__ti

@table(top__l__o__m+top__l__o__M__nc, top__l__o__n)
def top__l__o__f1__Bk(i: Nat, j: Nat) -> Real:
    return top__l__o__f1__ki(j)*top__l__o__M__B(j,i)

@table(top__l__o__m+top__l__o__M__nc, top__l__o__m+top__l__o__M__nc)
def top__l__o__f1__H(i: Nat, l: Nat) -> Real:
    return top__l__o__M__H(i,l)-sum((top__l__o__f1__Bk(i,j)*top__l__o__M__B(j,l)) for j in range(top__l__o__n))

def top__l__o__f2__a_() -> Real: ...
top__l__o__f2__a = top__l__o__f2__a_()

assert top__l__o__f2__a >= 0.0 and top__l__o__f2__a < top__l__o__M__th and all((j<top__l__o__M__nc or top__l__o__f2__a<top__l__o__M__k(j)) for j in range(top__l__o__n))  # top__l__o__f2__h0

@table(top__l__o__n)
def top__l__o__f2__ki(j: Nat) -> Real:
    return 0.0 if j<top__l__o__M__nc else 1.0/(top__l__o__M__k(j)-top__l__o__f2__a)

top__l__o__f2__ti = 1.0/(top__l__o__M__th-top__l__o__f2__a)

@table(top__l__o__n)
def top__l__o__f2__w(j: Nat) -> Real:
    return top__l__o__f2__ki(j)-top__l__o__f2__ti

@table(top__l__o__m+top__l__o__M__nc, top__l__o__n)
def top__l__o__f2__Bk(i: Nat, j: Nat) -> Real:
    return top__l__o__f2__ki(j)*top__l__o__M__B(j,i)

@table(top__l__o__m+top__l__o__M__nc, top__l__o__m+top__l__o__M__nc)
def top__l__o__f2__H(i: Nat, l: Nat) -> Real:
    return top__l__o__M__H(i,l)-sum((top__l__o__f2__Bk(i,j)*top__l__o__M__B(j,l)) for j in range(top__l__o__n))

def top__l__o__Wg__s__c0(k: Nat) -> Real:
    return top__l__nb__W0__c(k)*exp(top__l__nb__W0__t(k)*top__l__o__d__h**2/2.0)

def top__l__o__Wg__s__t0(k: Nat) -> Real:
    return top__l__nb__W0__t(k)

@table(top__l__nb__W0__n)
def top__l__o__Wg__s__c(k: Nat) -> Real:
    return top__l__o__Wg__s__c0(k)

@table(top__l__nb__W0__n)
def top__l__o__Wg__s__t(k: Nat) -> Real:
    return abs(top__l__o__Wg__s__t0(k))

def top__l__o__Wg__s__ev(z: Real) -> Real:
    return sum((top__l__o__Wg__s__c(k)*exp(-top__l__o__Wg__s__t(k)*z)) for k in range(top__l__nb__W0__n))

def top__l__o__A1__F__b__X__n_() -> Nat: ...
top__l__o__A1__F__b__X__n = top__l__o__A1__F__b__X__n_()

def top__l__o__A1__F__b__X__m(i: Nat) -> Nat: ...

def top__l__o__A1__F__b__X__w(i: Nat) -> Nat: ...

def top__l__o__A1__F__b__X__a0(i: Nat) -> Real: ...

def top__l__o__A1__F__b__X__cen(i: Nat) -> Real: ...

def top__l__o__A1__F__b__X__C(i: Nat) -> Real: ...

def top__l__o__A1__F__b__X__c(i: Nat) -> Real:
    return top__l__o__A1__F__b__X__cen(top__l__o__A1__F__b__X__w(i))

def top__l__o__A1__F__b__X__a(i: Nat) -> Real:
    return top__l__o__A1__F__b__X__a0(i) if top__l__o__A1__F__b__X__a0(i)>0 else 1.0

def top__l__o__A1__F__b__Z__n_() -> Nat: ...
top__l__o__A1__F__b__Z__n = top__l__o__A1__F__b__Z__n_()

def top__l__o__A1__F__b__Z__m(i: Nat) -> Nat: ...

def top__l__o__A1__F__b__Z__w(i: Nat) -> Nat: ...

def top__l__o__A1__F__b__Z__a0(i: Nat) -> Real: ...

def top__l__o__A1__F__b__Z__cen(i: Nat) -> Real: ...

def top__l__o__A1__F__b__Z__C(i: Nat) -> Real: ...

def top__l__o__A1__F__b__Z__c(i: Nat) -> Real:
    return top__l__o__A1__F__b__Z__cen(top__l__o__A1__F__b__Z__w(i))

def top__l__o__A1__F__b__Z__a(i: Nat) -> Real:
    return top__l__o__A1__F__b__Z__a0(i) if top__l__o__A1__F__b__Z__a0(i)>0 else 1.0

def top__l__o__A1__F__b__n_() -> Nat: ...
top__l__o__A1__F__b__n = top__l__o__A1__F__b__n_()

def top__l__o__A1__F__b__ix(i: Nat) -> Nat: ...

def top__l__o__A1__F__b__iy(i: Nat) -> Nat: ...

def top__l__o__A1__F__b__iz(i: Nat) -> Nat: ...

def top__l__o__A1__F__n_() -> Nat: ...
top__l__o__A1__F__n = top__l__o__A1__F__n_()

def top__l__o__A1__F__ln(i: Nat) -> Nat: ...

def top__l__o__A1__F__id(i: Nat, k: Nat) -> Nat: ...

def top__l__o__A1__F__c(i: Nat, k: Nat) -> Real: ...

def top__l__o__A1__gf__p__p__x__J__M(n: Nat, m: Nat, A: Real, B: Real, C: Real, D: Real, E: Real) -> Real:
    return sum((real(factorial(k)*choose(n,k)*choose(m,k))*E**k*Mo(n-k,A,C)*Mo(m-k,B,D)) for k in range(min(n,m)+1))

def top__l__o__A1__gf__p__p__x__J__J(n: Nat, a: Real, c: Real, C: Real, m: Nat, b: Real, d: Real, D: Real, v: Real, t: Real, y: Real) -> Real:
    p = a+b+t
    P = (a*c+b*d+t*y)/p
    return exp(-(a*b*(c-d)**2+a*t*(c-y)**2+b*t*(d-y)**2)/p)*(sqrt(pi/p)*top__l__o__A1__gf__p__p__x__J__M(n,m,P-c,v*(P-d),C+1/(2*p),D+v**2/(2*p),v/(2*p)))

def top__l__o__A1__gf__p__p__x__J__K(n: Nat, a: Real, c: Real, C: Real, m: Nat, b: Real, d: Real, D: Real, t: Real) -> Real:
    l = t/(b+t)
    return sqrt(pi/(b+t))*top__l__o__A1__gf__p__p__x__J__J(n,a,c,C,m,b*l,d,D+1/(2*(b+t)),l,0.0,0.0)

def top__l__o__A1__gf__p__p__x__u(n: Nat, m: Nat, i: Nat, j: Nat, s: Real, t: Real, y: Real) -> Real:
    return top__l__o__A1__gf__p__p__x__J__J(n,top__l__o__A1__F__b__X__a(i),top__l__o__A1__F__b__X__c(i)+s,top__l__o__A1__F__b__X__C(i),m,top__l__o__A1__F__b__X__a(j),top__l__o__A1__F__b__X__c(j),top__l__o__A1__F__b__X__C(j),1.0,t,y)

def top__l__o__A1__gf__p__p__x__o(i: Nat, j: Nat, s: Real) -> Real:
    return top__l__o__A1__gf__p__p__x__u(top__l__o__A1__F__b__X__m(i),top__l__o__A1__F__b__X__m(j),i,j,s,0.0,0.0)

def top__l__o__A1__gf__p__p__x__p(i: Nat, j: Nat, t: Real, y: Real) -> Real:
    return top__l__o__A1__gf__p__p__x__u(top__l__o__A1__F__b__X__m(i),top__l__o__A1__F__b__X__m(j),i,j,0.0,t,y)

def top__l__o__A1__gf__p__p__x__v(n: Nat, i: Nat, j: Nat) -> Real:
    return real(top__l__o__A1__F__b__X__m(j))*(1+2*top__l__o__A1__F__b__X__a(j)*top__l__o__A1__F__b__X__C(j))*top__l__o__A1__gf__p__p__x__u(n,top__l__o__A1__F__b__X__m(j)-1,i,j,0.0,0.0,0.0)-2*top__l__o__A1__F__b__X__a(j)*top__l__o__A1__gf__p__p__x__u(n,top__l__o__A1__F__b__X__m(j)+1,i,j,0.0,0.0,0.0)

def top__l__o__A1__gf__p__p__x__k(i: Nat, j: Nat) -> Real:
    return real(top__l__o__A1__F__b__X__m(i))*(1+2*top__l__o__A1__F__b__X__a(i)*top__l__o__A1__F__b__X__C(i))*top__l__o__A1__gf__p__p__x__v(top__l__o__A1__F__b__X__m(i)-1,i,j)-2*top__l__o__A1__F__b__X__a(i)*top__l__o__A1__gf__p__p__x__v(top__l__o__A1__F__b__X__m(i)+1,i,j)

def top__l__o__A1__gf__p__p__x__c(i: Nat, j: Nat, t: Real) -> Real:
    return top__l__o__A1__gf__p__p__x__J__K(top__l__o__A1__F__b__X__m(i),top__l__o__A1__F__b__X__a(i),top__l__o__A1__F__b__X__c(i),top__l__o__A1__F__b__X__C(i),top__l__o__A1__F__b__X__m(j),top__l__o__A1__F__b__X__a(j),top__l__o__A1__F__b__X__c(j),top__l__o__A1__F__b__X__C(j),t)

def top__l__o__A1__gf__p__p__z__J__M(n: Nat, m: Nat, A: Real, B: Real, C: Real, D: Real, E: Real) -> Real:
    return sum((real(factorial(k)*choose(n,k)*choose(m,k))*E**k*Mo(n-k,A,C)*Mo(m-k,B,D)) for k in range(min(n,m)+1))

def top__l__o__A1__gf__p__p__z__J__J(n: Nat, a: Real, c: Real, C: Real, m: Nat, b: Real, d: Real, D: Real, v: Real, t: Real, y: Real) -> Real:
    p = a+b+t
    P = (a*c+b*d+t*y)/p
    return exp(-(a*b*(c-d)**2+a*t*(c-y)**2+b*t*(d-y)**2)/p)*(sqrt(pi/p)*top__l__o__A1__gf__p__p__z__J__M(n,m,P-c,v*(P-d),C+1/(2*p),D+v**2/(2*p),v/(2*p)))

def top__l__o__A1__gf__p__p__z__J__K(n: Nat, a: Real, c: Real, C: Real, m: Nat, b: Real, d: Real, D: Real, t: Real) -> Real:
    l = t/(b+t)
    return sqrt(pi/(b+t))*top__l__o__A1__gf__p__p__z__J__J(n,a,c,C,m,b*l,d,D+1/(2*(b+t)),l,0.0,0.0)

def top__l__o__A1__gf__p__p__z__u(n: Nat, m: Nat, i: Nat, j: Nat, s: Real, t: Real, y: Real) -> Real:
    return top__l__o__A1__gf__p__p__z__J__J(n,top__l__o__A1__F__b__Z__a(i),top__l__o__A1__F__b__Z__c(i)+s,top__l__o__A1__F__b__Z__C(i),m,top__l__o__A1__F__b__Z__a(j),top__l__o__A1__F__b__Z__c(j),top__l__o__A1__F__b__Z__C(j),1.0,t,y)

def top__l__o__A1__gf__p__p__z__o(i: Nat, j: Nat, s: Real) -> Real:
    return top__l__o__A1__gf__p__p__z__u(top__l__o__A1__F__b__Z__m(i),top__l__o__A1__F__b__Z__m(j),i,j,s,0.0,0.0)

def top__l__o__A1__gf__p__p__z__p(i: Nat, j: Nat, t: Real, y: Real) -> Real:
    return top__l__o__A1__gf__p__p__z__u(top__l__o__A1__F__b__Z__m(i),top__l__o__A1__F__b__Z__m(j),i,j,0.0,t,y)

def top__l__o__A1__gf__p__p__z__v(n: Nat, i: Nat, j: Nat) -> Real:
    return real(top__l__o__A1__F__b__Z__m(j))*(1+2*top__l__o__A1__F__b__Z__a(j)*top__l__o__A1__F__b__Z__C(j))*top__l__o__A1__gf__p__p__z__u(n,top__l__o__A1__F__b__Z__m(j)-1,i,j,0.0,0.0,0.0)-2*top__l__o__A1__F__b__Z__a(j)*top__l__o__A1__gf__p__p__z__u(n,top__l__o__A1__F__b__Z__m(j)+1,i,j,0.0,0.0,0.0)

def top__l__o__A1__gf__p__p__z__k(i: Nat, j: Nat) -> Real:
    return real(top__l__o__A1__F__b__Z__m(i))*(1+2*top__l__o__A1__F__b__Z__a(i)*top__l__o__A1__F__b__Z__C(i))*top__l__o__A1__gf__p__p__z__v(top__l__o__A1__F__b__Z__m(i)-1,i,j)-2*top__l__o__A1__F__b__Z__a(i)*top__l__o__A1__gf__p__p__z__v(top__l__o__A1__F__b__Z__m(i)+1,i,j)

def top__l__o__A1__gf__p__p__z__c(i: Nat, j: Nat, t: Real) -> Real:
    return top__l__o__A1__gf__p__p__z__J__K(top__l__o__A1__F__b__Z__m(i),top__l__o__A1__F__b__Z__a(i),top__l__o__A1__F__b__Z__c(i),top__l__o__A1__F__b__Z__C(i),top__l__o__A1__F__b__Z__m(j),top__l__o__A1__F__b__Z__a(j),top__l__o__A1__F__b__Z__c(j),top__l__o__A1__F__b__Z__C(j),t)

@table(top__l__o__A1__F__b__X__n, top__l__o__A1__F__b__X__n)
def top__l__o__A1__gf__p__p__X(i: Nat, j: Nat) -> Real:
    return top__l__o__A1__gf__p__p__x__o(i,j,0.0)

@table(top__l__o__A1__F__b__Z__n, top__l__o__A1__F__b__Z__n)
def top__l__o__A1__gf__p__p__Z(i: Nat, j: Nat) -> Real:
    return top__l__o__A1__gf__p__p__z__o(i,j,0.0)

@table(top__l__o__A1__F__b__X__n, top__l__o__A1__F__b__X__n)
def top__l__o__A1__gf__p__p__U(i: Nat, j: Nat) -> Real:
    return top__l__o__A1__gf__p__p__x__k(i,j)

@table(top__l__o__A1__F__b__Z__n, top__l__o__A1__F__b__Z__n)
def top__l__o__A1__gf__p__p__W(i: Nat, j: Nat) -> Real:
    return top__l__o__A1__gf__p__p__z__k(i,j)

def top__l__o__A1__gf__p__p__f(i: Nat, j: Nat) -> Real:
    return top__l__o__A1__gf__p__p__X(top__l__o__A1__F__b__ix(i),top__l__o__A1__F__b__ix(j))*top__l__o__A1__gf__p__p__X(top__l__o__A1__F__b__iy(i),top__l__o__A1__F__b__iy(j))*top__l__o__A1__gf__p__p__Z(top__l__o__A1__F__b__iz(i),top__l__o__A1__F__b__iz(j))

def top__l__o__A1__gf__p__p__k(i: Nat, j: Nat) -> Real:
    a = top__l__o__A1__gf__p__p__X(top__l__o__A1__F__b__ix(i),top__l__o__A1__F__b__ix(j))
    b = top__l__o__A1__gf__p__p__X(top__l__o__A1__F__b__iy(i),top__l__o__A1__F__b__iy(j))
    c = top__l__o__A1__gf__p__p__Z(top__l__o__A1__F__b__iz(i),top__l__o__A1__F__b__iz(j))
    return top__l__o__A1__gf__p__p__U(top__l__o__A1__F__b__ix(i),top__l__o__A1__F__b__ix(j))*b*c+a*top__l__o__A1__gf__p__p__U(top__l__o__A1__F__b__iy(i),top__l__o__A1__F__b__iy(j))*c+a*b*top__l__o__A1__gf__p__p__W(top__l__o__A1__F__b__iz(i),top__l__o__A1__F__b__iz(j))

def top__l__o__A1__gf__p__q__x__J__M(n: Nat, m: Nat, A: Real, B: Real, C: Real, D: Real, E: Real) -> Real:
    return sum((real(factorial(k)*choose(n,k)*choose(m,k))*E**k*Mo(n-k,A,C)*Mo(m-k,B,D)) for k in range(min(n,m)+1))

def top__l__o__A1__gf__p__q__x__J__J(n: Nat, a: Real, c: Real, C: Real, m: Nat, b: Real, d: Real, D: Real, v: Real, t: Real, y: Real) -> Real:
    p = a+b+t
    P = (a*c+b*d+t*y)/p
    return exp(-(a*b*(c-d)**2+a*t*(c-y)**2+b*t*(d-y)**2)/p)*(sqrt(pi/p)*top__l__o__A1__gf__p__q__x__J__M(n,m,P-c,v*(P-d),C+1/(2*p),D+v**2/(2*p),v/(2*p)))

def top__l__o__A1__gf__p__q__x__J__K(n: Nat, a: Real, c: Real, C: Real, m: Nat, b: Real, d: Real, D: Real, t: Real) -> Real:
    l = t/(b+t)
    return sqrt(pi/(b+t))*top__l__o__A1__gf__p__q__x__J__J(n,a,c,C,m,b*l,d,D+1/(2*(b+t)),l,0.0,0.0)

def top__l__o__A1__gf__p__q__x__u(n: Nat, m: Nat, i: Nat, j: Nat, s: Real, t: Real, y: Real) -> Real:
    return top__l__o__A1__gf__p__q__x__J__J(n,top__l__o__A1__F__b__X__a(i),top__l__o__A1__F__b__X__c(i)+s,top__l__o__A1__F__b__X__C(i),m,top__l__o__A1__F__b__X__a(j),top__l__o__A1__F__b__X__c(j),top__l__o__A1__F__b__X__C(j),1.0,t,y)

def top__l__o__A1__gf__p__q__x__o(i: Nat, j: Nat, s: Real) -> Real:
    return top__l__o__A1__gf__p__q__x__u(top__l__o__A1__F__b__X__m(i),top__l__o__A1__F__b__X__m(j),i,j,s,0.0,0.0)

def top__l__o__A1__gf__p__q__x__p(i: Nat, j: Nat, t: Real, y: Real) -> Real:
    return top__l__o__A1__gf__p__q__x__u(top__l__o__A1__F__b__X__m(i),top__l__o__A1__F__b__X__m(j),i,j,0.0,t,y)

def top__l__o__A1__gf__p__q__x__v(n: Nat, i: Nat, j: Nat) -> Real:
    return real(top__l__o__A1__F__b__X__m(j))*(1+2*top__l__o__A1__F__b__X__a(j)*top__l__o__A1__F__b__X__C(j))*top__l__o__A1__gf__p__q__x__u(n,top__l__o__A1__F__b__X__m(j)-1,i,j,0.0,0.0,0.0)-2*top__l__o__A1__F__b__X__a(j)*top__l__o__A1__gf__p__q__x__u(n,top__l__o__A1__F__b__X__m(j)+1,i,j,0.0,0.0,0.0)

def top__l__o__A1__gf__p__q__x__k(i: Nat, j: Nat) -> Real:
    return real(top__l__o__A1__F__b__X__m(i))*(1+2*top__l__o__A1__F__b__X__a(i)*top__l__o__A1__F__b__X__C(i))*top__l__o__A1__gf__p__q__x__v(top__l__o__A1__F__b__X__m(i)-1,i,j)-2*top__l__o__A1__F__b__X__a(i)*top__l__o__A1__gf__p__q__x__v(top__l__o__A1__F__b__X__m(i)+1,i,j)

def top__l__o__A1__gf__p__q__x__c(i: Nat, j: Nat, t: Real) -> Real:
    return top__l__o__A1__gf__p__q__x__J__K(top__l__o__A1__F__b__X__m(i),top__l__o__A1__F__b__X__a(i),top__l__o__A1__F__b__X__c(i),top__l__o__A1__F__b__X__C(i),top__l__o__A1__F__b__X__m(j),top__l__o__A1__F__b__X__a(j),top__l__o__A1__F__b__X__c(j),top__l__o__A1__F__b__X__C(j),t)

def top__l__o__A1__gf__p__q__z__J__M(n: Nat, m: Nat, A: Real, B: Real, C: Real, D: Real, E: Real) -> Real:
    return sum((real(factorial(k)*choose(n,k)*choose(m,k))*E**k*Mo(n-k,A,C)*Mo(m-k,B,D)) for k in range(min(n,m)+1))

def top__l__o__A1__gf__p__q__z__J__J(n: Nat, a: Real, c: Real, C: Real, m: Nat, b: Real, d: Real, D: Real, v: Real, t: Real, y: Real) -> Real:
    p = a+b+t
    P = (a*c+b*d+t*y)/p
    return exp(-(a*b*(c-d)**2+a*t*(c-y)**2+b*t*(d-y)**2)/p)*(sqrt(pi/p)*top__l__o__A1__gf__p__q__z__J__M(n,m,P-c,v*(P-d),C+1/(2*p),D+v**2/(2*p),v/(2*p)))

def top__l__o__A1__gf__p__q__z__J__K(n: Nat, a: Real, c: Real, C: Real, m: Nat, b: Real, d: Real, D: Real, t: Real) -> Real:
    l = t/(b+t)
    return sqrt(pi/(b+t))*top__l__o__A1__gf__p__q__z__J__J(n,a,c,C,m,b*l,d,D+1/(2*(b+t)),l,0.0,0.0)

def top__l__o__A1__gf__p__q__z__u(n: Nat, m: Nat, i: Nat, j: Nat, s: Real, t: Real, y: Real) -> Real:
    return top__l__o__A1__gf__p__q__z__J__J(n,top__l__o__A1__F__b__Z__a(i),top__l__o__A1__F__b__Z__c(i)+s,top__l__o__A1__F__b__Z__C(i),m,top__l__o__A1__F__b__Z__a(j),top__l__o__A1__F__b__Z__c(j),top__l__o__A1__F__b__Z__C(j),1.0,t,y)

def top__l__o__A1__gf__p__q__z__o(i: Nat, j: Nat, s: Real) -> Real:
    return top__l__o__A1__gf__p__q__z__u(top__l__o__A1__F__b__Z__m(i),top__l__o__A1__F__b__Z__m(j),i,j,s,0.0,0.0)

def top__l__o__A1__gf__p__q__z__p(i: Nat, j: Nat, t: Real, y: Real) -> Real:
    return top__l__o__A1__gf__p__q__z__u(top__l__o__A1__F__b__Z__m(i),top__l__o__A1__F__b__Z__m(j),i,j,0.0,t,y)

def top__l__o__A1__gf__p__q__z__v(n: Nat, i: Nat, j: Nat) -> Real:
    return real(top__l__o__A1__F__b__Z__m(j))*(1+2*top__l__o__A1__F__b__Z__a(j)*top__l__o__A1__F__b__Z__C(j))*top__l__o__A1__gf__p__q__z__u(n,top__l__o__A1__F__b__Z__m(j)-1,i,j,0.0,0.0,0.0)-2*top__l__o__A1__F__b__Z__a(j)*top__l__o__A1__gf__p__q__z__u(n,top__l__o__A1__F__b__Z__m(j)+1,i,j,0.0,0.0,0.0)

def top__l__o__A1__gf__p__q__z__k(i: Nat, j: Nat) -> Real:
    return real(top__l__o__A1__F__b__Z__m(i))*(1+2*top__l__o__A1__F__b__Z__a(i)*top__l__o__A1__F__b__Z__C(i))*top__l__o__A1__gf__p__q__z__v(top__l__o__A1__F__b__Z__m(i)-1,i,j)-2*top__l__o__A1__F__b__Z__a(i)*top__l__o__A1__gf__p__q__z__v(top__l__o__A1__F__b__Z__m(i)+1,i,j)

def top__l__o__A1__gf__p__q__z__c(i: Nat, j: Nat, t: Real) -> Real:
    return top__l__o__A1__gf__p__q__z__J__K(top__l__o__A1__F__b__Z__m(i),top__l__o__A1__F__b__Z__a(i),top__l__o__A1__F__b__Z__c(i),top__l__o__A1__F__b__Z__C(i),top__l__o__A1__F__b__Z__m(j),top__l__o__A1__F__b__Z__a(j),top__l__o__A1__F__b__Z__c(j),top__l__o__A1__F__b__Z__C(j),t)

@table(top__l__o__A1__F__b__X__n, top__l__o__A1__F__b__X__n, top__l__gh__g__n)
def top__l__o__A1__gf__p__q__X(i: Nat, j: Nat, k: Nat) -> Real:
    return top__l__o__A1__gf__p__q__x__c(i,j,top__l__gh__g__t(k))

@table(top__l__o__A1__F__b__Z__n, top__l__o__A1__F__b__Z__n, top__l__gh__g__n)
def top__l__o__A1__gf__p__q__Z(i: Nat, j: Nat, k: Nat) -> Real:
    return top__l__gh__g__c(k)*top__l__o__A1__gf__p__q__z__c(i,j,top__l__gh__g__t(k))

def top__l__o__A1__gf__p__q__f(i: Nat, j: Nat) -> Real:
    a = top__l__o__A1__F__b__ix(i)
    b = top__l__o__A1__F__b__ix(j)
    c = top__l__o__A1__F__b__iy(i)
    d = top__l__o__A1__F__b__iy(j)
    u = top__l__o__A1__F__b__iz(i)
    v = top__l__o__A1__F__b__iz(j)
    return sum((top__l__o__A1__gf__p__q__X(a,b,k)*top__l__o__A1__gf__p__q__X(c,d,k)*top__l__o__A1__gf__p__q__Z(u,v,k)) for k in range(top__l__gh__g__n))

def top__l__o__A1__gf__p__f(i: Nat, j: Nat) -> Real:
    return top__l__o__A1__gf__p__q__f(i,j)+top__l__gh__b0*top__l__o__A1__gf__p__p__f(i,j)

def top__l__o__A1__gf__t__m(i: Nat, j: Nat) -> Real:
    return top__l__o__A1__gf__p__f(i,j)

@table(top__l__o__A1__F__b__n, top__l__o__A1__F__b__n)
def top__l__o__A1__gf__t__t(j: Nat, i: Nat) -> Real:
    return top__l__o__A1__gf__t__m(i,j)

@table(top__l__o__A1__F__n, top__l__o__A1__F__b__n)
def top__l__o__A1__gf__t__h(a: Nat, j: Nat) -> Real:
    return sum((top__l__o__A1__F__c(a,k)*top__l__o__A1__gf__t__t(j,top__l__o__A1__F__id(a,k))) for k in range(top__l__o__A1__F__ln(a)))

@table(top__l__o__A1__F__n, top__l__o__A1__F__n)
def top__l__o__A1__gf__t__f(a: Nat, b: Nat) -> Real:
    return sum((top__l__o__A1__F__c(b,k)*top__l__o__A1__gf__t__h(a,top__l__o__A1__F__id(b,k))) for k in range(top__l__o__A1__F__ln(b)))

def top__l__o__A1__gf__f(i: Nat, j: Nat) -> Real:
    return top__l__o__A1__gf__t__f(i,j)

top__l__o__A1__a__o = 0

def top__l__o__A1__a__A_() -> Nat: ...
top__l__o__A1__a__A = top__l__o__A1__a__A_()

def top__l__o__A1__a__nh(s: Nat) -> Nat: ...

def top__l__o__A1__a__nf(s: Nat) -> Nat: ...

def top__l__o__A1__a__mh_() -> Nat: ...
top__l__o__A1__a__mh = top__l__o__A1__a__mh_()

def top__l__o__A1__a__mf_() -> Nat: ...
top__l__o__A1__a__mf = top__l__o__A1__a__mf_()

def top__l__o__A1__a__d(i: Nat) -> Real: ...

def top__l__o__A1__a__g(i: Nat) -> Real: ...

def top__l__o__A1__a__a2_() -> Real: ...
top__l__o__A1__a__a2 = top__l__o__A1__a__a2_()

top__l__o__A1__a__z = top__l__o__A1__F__b__Z__cen(top__l__o__A1__a__A)

def top__l__o__A1__a__cr__al_() -> Real: ...
top__l__o__A1__a__cr__al = top__l__o__A1__a__cr__al_()

def top__l__o__A1__a__cr__om(j: Nat) -> Real: ...

def top__l__o__A1__a__cr__nn(j: Nat) -> Nat: ...

def top__l__o__A1__a__cr__ix(j: Nat, p: Nat, q: Nat, r: Nat) -> Nat: ...

def top__l__o__A1__a__cr__jj(i: Nat) -> Nat: ...

def top__l__o__A1__a__cr__m(i: Nat) -> Nat: ...

def top__l__o__A1__a__cr__n1_() -> Nat: ...
top__l__o__A1__a__cr__n1 = top__l__o__A1__a__cr__n1_()

def top__l__o__A1__a__cr__g__n_() -> Nat: ...
top__l__o__A1__a__cr__g__n = top__l__o__A1__a__cr__g__n_()

def top__l__o__A1__a__cr__g__c0(k: Nat) -> Real: ...

def top__l__o__A1__a__cr__g__t0(k: Nat) -> Real: ...

@table(top__l__o__A1__a__cr__g__n)
def top__l__o__A1__a__cr__g__c(k: Nat) -> Real:
    return top__l__o__A1__a__cr__g__c0(k)

@table(top__l__o__A1__a__cr__g__n)
def top__l__o__A1__a__cr__g__t(k: Nat) -> Real:
    return abs(top__l__o__A1__a__cr__g__t0(k))

def top__l__o__A1__a__cr__g__ev(z: Real) -> Real:
    return sum((top__l__o__A1__a__cr__g__c(k)*exp(-top__l__o__A1__a__cr__g__t(k)*z)) for k in range(top__l__o__A1__a__cr__g__n))

assert all((top__l__o__A1__a__cr__g__t(j)>0 and top__l__o__A1__a__cr__om(j)>0 and top__l__o__A1__a__cr__g__c(j)>=0) for j in range(top__l__o__A1__a__cr__g__n))  # top__l__o__A1__a__cr__h0

def top__l__o__A1__a__cr__X__m(i: Nat) -> Nat:
    return top__l__o__A1__a__cr__m(i)

def top__l__o__A1__a__cr__X__w(i: Nat) -> Nat:
    return 0

def top__l__o__A1__a__cr__X__a0(i: Nat) -> Real:
    return (top__l__o__A1__a__cr__g__t(top__l__o__A1__a__cr__jj(i))+top__l__o__A1__a__cr__om(top__l__o__A1__a__cr__jj(i)))/2

def top__l__o__A1__a__cr__X__cen(i: Nat) -> Real:
    return 0.0

def top__l__o__A1__a__cr__X__C(i: Nat) -> Real:
    return -1.0/(2*top__l__o__A1__a__cr__om(top__l__o__A1__a__cr__jj(i)))

def top__l__o__A1__a__cr__X__c(i: Nat) -> Real:
    return top__l__o__A1__a__cr__X__cen(top__l__o__A1__a__cr__X__w(i))

def top__l__o__A1__a__cr__X__a(i: Nat) -> Real:
    return top__l__o__A1__a__cr__X__a0(i) if top__l__o__A1__a__cr__X__a0(i)>0 else 1.0

def top__l__o__A1__a__cr__Z__m(i: Nat) -> Nat:
    return top__l__o__A1__a__cr__m(i)

def top__l__o__A1__a__cr__Z__w(i: Nat) -> Nat:
    return 0

def top__l__o__A1__a__cr__Z__a0(i: Nat) -> Real:
    return (top__l__o__A1__a__cr__g__t(top__l__o__A1__a__cr__jj(i))+top__l__o__A1__a__cr__om(top__l__o__A1__a__cr__jj(i)))/2

def top__l__o__A1__a__cr__Z__cen(i: Nat) -> Real:
    return top__l__o__A1__a__z

def top__l__o__A1__a__cr__Z__C(i: Nat) -> Real:
    return -1.0/(2*top__l__o__A1__a__cr__om(top__l__o__A1__a__cr__jj(i)))

def top__l__o__A1__a__cr__Z__c(i: Nat) -> Real:
    return top__l__o__A1__a__cr__Z__cen(top__l__o__A1__a__cr__Z__w(i))

def top__l__o__A1__a__cr__Z__a(i: Nat) -> Real:
    return top__l__o__A1__a__cr__Z__a0(i) if top__l__o__A1__a__cr__Z__a0(i)>0 else 1.0

def top__l__o__A1__a__cr__b__n_() -> Nat: ...
top__l__o__A1__a__cr__b__n = top__l__o__A1__a__cr__b__n_()

def top__l__o__A1__a__cr__b__ix(i: Nat) -> Nat: ...

def top__l__o__A1__a__cr__b__iy(i: Nat) -> Nat: ...

def top__l__o__A1__a__cr__b__iz(i: Nat) -> Nat: ...

def top__l__o__A1__a__cr__ok(i: Nat, j: Nat, p: Nat, q: Nat, r: Nat) -> Nat:
    return 1 if i<top__l__o__A1__a__cr__b__n and top__l__o__A1__a__cr__jj(top__l__o__A1__a__cr__b__ix(i))==j and top__l__o__A1__a__cr__jj(top__l__o__A1__a__cr__b__iy(i))==j and top__l__o__A1__a__cr__jj(top__l__o__A1__a__cr__b__iz(i))==j and top__l__o__A1__a__cr__m(top__l__o__A1__a__cr__b__ix(i))==p and top__l__o__A1__a__cr__m(top__l__o__A1__a__cr__b__iy(i))==q and top__l__o__A1__a__cr__m(top__l__o__A1__a__cr__b__iz(i))==r else 0

assert all((all((all((all((p+q+r>=top__l__o__A1__a__cr__nn(j) or top__l__o__A1__a__cr__ok(top__l__o__A1__a__cr__ix(j,p,q,r),j,p,q,r)==1) for r in range(top__l__o__A1__a__cr__nn(j)))) for q in range(top__l__o__A1__a__cr__nn(j)))) for p in range(top__l__o__A1__a__cr__nn(j)))) for j in range(top__l__o__A1__a__cr__g__n))  # top__l__o__A1__a__cr__h1

def top__l__o__A1__a__cr__P__c0(j: Nat) -> Real:
    return top__l__o__A1__a__cr__g__c(j)*(top__l__o__A1__a__cr__om(j)*(2*real(top__l__o__A1__a__cr__nn(j))+3)-3*top__l__o__A1__a__cr__g__t(j))

def top__l__o__A1__a__cr__P__t0(j: Nat) -> Real:
    return top__l__o__A1__a__cr__g__t(j)

@table(top__l__o__A1__a__cr__g__n)
def top__l__o__A1__a__cr__P__c(k: Nat) -> Real:
    return top__l__o__A1__a__cr__P__c0(k)

@table(top__l__o__A1__a__cr__g__n)
def top__l__o__A1__a__cr__P__t(k: Nat) -> Real:
    return abs(top__l__o__A1__a__cr__P__t0(k))

def top__l__o__A1__a__cr__P__ev(z: Real) -> Real:
    return sum((top__l__o__A1__a__cr__P__c(k)*exp(-top__l__o__A1__a__cr__P__t(k)*z)) for k in range(top__l__o__A1__a__cr__g__n))

def top__l__o__A1__a__cr__Q__c0(j: Nat) -> Real:
    return top__l__o__A1__a__cr__g__c(j)*(top__l__o__A1__a__cr__g__t(j)**2-top__l__o__A1__a__cr__om(j)**2)

def top__l__o__A1__a__cr__Q__t0(j: Nat) -> Real:
    return top__l__o__A1__a__cr__g__t(j)

@table(top__l__o__A1__a__cr__g__n)
def top__l__o__A1__a__cr__Q__c(k: Nat) -> Real:
    return top__l__o__A1__a__cr__Q__c0(k)

@table(top__l__o__A1__a__cr__g__n)
def top__l__o__A1__a__cr__Q__t(k: Nat) -> Real:
    return abs(top__l__o__A1__a__cr__Q__t0(k))

def top__l__o__A1__a__cr__Q__ev(z: Real) -> Real:
    return sum((top__l__o__A1__a__cr__Q__c(k)*exp(-top__l__o__A1__a__cr__Q__t(k)*z)) for k in range(top__l__o__A1__a__cr__g__n))

def top__l__o__A1__a__cr__hd__g__n_() -> Nat: ...
top__l__o__A1__a__cr__hd__g__n = top__l__o__A1__a__cr__hd__g__n_()

def top__l__o__A1__a__cr__hd__g__c0(k: Nat) -> Real: ...

def top__l__o__A1__a__cr__hd__g__t0(k: Nat) -> Real: ...

@table(top__l__o__A1__a__cr__hd__g__n)
def top__l__o__A1__a__cr__hd__g__c(k: Nat) -> Real:
    return top__l__o__A1__a__cr__hd__g__c0(k)

@table(top__l__o__A1__a__cr__hd__g__n)
def top__l__o__A1__a__cr__hd__g__t(k: Nat) -> Real:
    return abs(top__l__o__A1__a__cr__hd__g__t0(k))

def top__l__o__A1__a__cr__hd__g__ev(z: Real) -> Real:
    return sum((top__l__o__A1__a__cr__hd__g__c(k)*exp(-top__l__o__A1__a__cr__hd__g__t(k)*z)) for k in range(top__l__o__A1__a__cr__hd__g__n))

def top__l__o__A1__a__cr__hd__a_() -> Real: ...
top__l__o__A1__a__cr__hd__a = top__l__o__A1__a__cr__hd__a_()

def top__l__o__A1__a__cr__hd__ep_() -> Real: ...
top__l__o__A1__a__cr__hd__ep = top__l__o__A1__a__cr__hd__ep_()

assert top__l__o__A1__a__cr__hd__a>=0 and top__l__o__A1__a__cr__hd__ep>0  # top__l__o__A1__a__cr__hd__h0

top__l__o__A1__a__cr__hd__p__p = -top__l__o__A1__a__cr__hd__ep

top__l__o__A1__a__cr__hd__p__q = -1.0

top__l__o__A1__a__cr__hd__p__r = top__l__o__A1__a__cr__hd__a/4

top__l__o__A1__a__cr__hd__p__z0 = 0.0

def top__l__o__A1__a__cr__hd__p__zs(i: Nat) -> Real: ...

def top__l__o__A1__a__cr__hd__p__n_() -> Nat: ...
top__l__o__A1__a__cr__hd__p__n = top__l__o__A1__a__cr__hd__p__n_()

def top__l__o__A1__a__cr__hd__p__o_() -> Nat: ...
top__l__o__A1__a__cr__hd__p__o = top__l__o__A1__a__cr__hd__p__o_()

def top__l__o__A1__a__cr__hd__p__z(i: Nat) -> Real:
    return top__l__o__A1__a__cr__hd__p__z0 if i==0 else top__l__o__A1__a__cr__hd__p__zs(i)

def top__l__o__A1__a__cr__hd__p__lo(u: Real, h: Real) -> Real:
    @table(top__l__o__A1__a__cr__hd__g__n)
    def ea(k: Nat) -> Real:
        return top__l__o__A1__a__cr__hd__g__c(k)*exp(-top__l__o__A1__a__cr__hd__g__t(k)*u)
    @table(top__l__o__A1__a__cr__hd__g__n)
    def eb(k: Nat) -> Real:
        return top__l__o__A1__a__cr__hd__g__c(k)*exp(-top__l__o__A1__a__cr__hd__g__t(k)*u)
    @table(top__l__o__A1__a__cr__hd__g__n)
    def ta(k: Nat) -> Real:
        return -top__l__o__A1__a__cr__hd__g__t(k)*h
    @table(top__l__o__A1__a__cr__hd__g__n)
    def tb(k: Nat) -> Real:
        return -top__l__o__A1__a__cr__hd__g__t(k)*h
    @table(top__l__o__A1__a__cr__hd__p__o+1)
    def A(j: Nat) -> Real:
        return sum((ea(k)*ta(k)**j) for k in range(top__l__o__A1__a__cr__hd__g__n))/real(factorial(j))
    @table(top__l__o__A1__a__cr__hd__p__o+1)
    def B(j: Nat) -> Real:
        return sum((eb(k)*tb(k)**j) for k in range(top__l__o__A1__a__cr__hd__g__n))/real(factorial(j))
    return top__l__o__A1__a__cr__hd__p__r+top__l__o__A1__a__cr__hd__p__p*A(0)+top__l__o__A1__a__cr__hd__p__q*u*B(0)-sum((abs(top__l__o__A1__a__cr__hd__p__p*A(j+1)+top__l__o__A1__a__cr__hd__p__q*u*B(j+1)+top__l__o__A1__a__cr__hd__p__q*h*B(j))) for j in range(top__l__o__A1__a__cr__hd__p__o))-abs(top__l__o__A1__a__cr__hd__p__q*h*B(top__l__o__A1__a__cr__hd__p__o)) -abs(top__l__o__A1__a__cr__hd__p__p)*sum((abs(ea(k))*((top__l__o__A1__a__cr__hd__g__t(k)*h)**(top__l__o__A1__a__cr__hd__p__o+1)*exp(top__l__o__A1__a__cr__hd__g__t(k)*h))) for k in range(top__l__o__A1__a__cr__hd__g__n))-abs(top__l__o__A1__a__cr__hd__p__q)*(u+h)*sum((abs(eb(k))*((top__l__o__A1__a__cr__hd__g__t(k)*h)**(top__l__o__A1__a__cr__hd__p__o+1)*exp(top__l__o__A1__a__cr__hd__g__t(k)*h))) for k in range(top__l__o__A1__a__cr__hd__g__n))

assert all((top__l__o__A1__a__cr__hd__p__lo(top__l__o__A1__a__cr__hd__p__z(i),top__l__o__A1__a__cr__hd__p__z(i+1)-top__l__o__A1__a__cr__hd__p__z(i))>=0) for i in range(top__l__o__A1__a__cr__hd__p__n))  # top__l__o__A1__a__cr__hd__p__iv

assert all((top__l__o__A1__a__cr__hd__p__q*top__l__o__A1__a__cr__hd__g__c(k)>=0 or top__l__o__A1__a__cr__hd__g__t(k)*top__l__o__A1__a__cr__hd__p__z(top__l__o__A1__a__cr__hd__p__n)>=1) for k in range(top__l__o__A1__a__cr__hd__g__n))  # top__l__o__A1__a__cr__hd__p__tc

def top__l__o__A1__a__cr__hd__p__tl(c: Real, t: Real) -> Real:
    return c if t<=0 else min(c,0.0)*exp(-t*top__l__o__A1__a__cr__hd__p__z(top__l__o__A1__a__cr__hd__p__n))

assert top__l__o__A1__a__cr__hd__p__r+sum((top__l__o__A1__a__cr__hd__p__tl(top__l__o__A1__a__cr__hd__p__p*top__l__o__A1__a__cr__hd__g__c(k),top__l__o__A1__a__cr__hd__g__t(k))) for k in range(top__l__o__A1__a__cr__hd__g__n))+top__l__o__A1__a__cr__hd__p__z(top__l__o__A1__a__cr__hd__p__n)*sum((top__l__o__A1__a__cr__hd__p__tl(top__l__o__A1__a__cr__hd__p__q*top__l__o__A1__a__cr__hd__g__c(k),top__l__o__A1__a__cr__hd__g__t(k))) for k in range(top__l__o__A1__a__cr__hd__g__n))>=0  # top__l__o__A1__a__cr__hd__p__tb0

top__l__o__A1__a__cr__p1__p = -1.0

top__l__o__A1__a__cr__p1__q = 0.0

top__l__o__A1__a__cr__p1__r = top__l__o__A1__a__cr__al*top__l__nb__kc-top__l__o__A1__a__cr__hd__a

top__l__o__A1__a__cr__p1__z0 = 0.0

def top__l__o__A1__a__cr__p1__zs(i: Nat) -> Real: ...

def top__l__o__A1__a__cr__p1__n_() -> Nat: ...
top__l__o__A1__a__cr__p1__n = top__l__o__A1__a__cr__p1__n_()

def top__l__o__A1__a__cr__p1__o_() -> Nat: ...
top__l__o__A1__a__cr__p1__o = top__l__o__A1__a__cr__p1__o_()

def top__l__o__A1__a__cr__p1__z(i: Nat) -> Real:
    return top__l__o__A1__a__cr__p1__z0 if i==0 else top__l__o__A1__a__cr__p1__zs(i)

def top__l__o__A1__a__cr__p1__lo(u: Real, h: Real) -> Real:
    @table(top__l__o__A1__a__cr__g__n)
    def ea(k: Nat) -> Real:
        return top__l__o__A1__a__cr__g__c(k)*exp(-top__l__o__A1__a__cr__g__t(k)*u)
    @table(top__l__o__A1__a__cr__g__n)
    def eb(k: Nat) -> Real:
        return top__l__o__A1__a__cr__g__c(k)*exp(-top__l__o__A1__a__cr__g__t(k)*u)
    @table(top__l__o__A1__a__cr__g__n)
    def ta(k: Nat) -> Real:
        return -top__l__o__A1__a__cr__g__t(k)*h
    @table(top__l__o__A1__a__cr__g__n)
    def tb(k: Nat) -> Real:
        return -top__l__o__A1__a__cr__g__t(k)*h
    @table(top__l__o__A1__a__cr__p1__o+1)
    def A(j: Nat) -> Real:
        return sum((ea(k)*ta(k)**j) for k in range(top__l__o__A1__a__cr__g__n))/real(factorial(j))
    @table(top__l__o__A1__a__cr__p1__o+1)
    def B(j: Nat) -> Real:
        return sum((eb(k)*tb(k)**j) for k in range(top__l__o__A1__a__cr__g__n))/real(factorial(j))
    return top__l__o__A1__a__cr__p1__r+top__l__o__A1__a__cr__p1__p*A(0)+top__l__o__A1__a__cr__p1__q*u*B(0)-sum((abs(top__l__o__A1__a__cr__p1__p*A(j+1)+top__l__o__A1__a__cr__p1__q*u*B(j+1)+top__l__o__A1__a__cr__p1__q*h*B(j))) for j in range(top__l__o__A1__a__cr__p1__o))-abs(top__l__o__A1__a__cr__p1__q*h*B(top__l__o__A1__a__cr__p1__o)) -abs(top__l__o__A1__a__cr__p1__p)*sum((abs(ea(k))*((top__l__o__A1__a__cr__g__t(k)*h)**(top__l__o__A1__a__cr__p1__o+1)*exp(top__l__o__A1__a__cr__g__t(k)*h))) for k in range(top__l__o__A1__a__cr__g__n))-abs(top__l__o__A1__a__cr__p1__q)*(u+h)*sum((abs(eb(k))*((top__l__o__A1__a__cr__g__t(k)*h)**(top__l__o__A1__a__cr__p1__o+1)*exp(top__l__o__A1__a__cr__g__t(k)*h))) for k in range(top__l__o__A1__a__cr__g__n))

assert all((top__l__o__A1__a__cr__p1__lo(top__l__o__A1__a__cr__p1__z(i),top__l__o__A1__a__cr__p1__z(i+1)-top__l__o__A1__a__cr__p1__z(i))>=0) for i in range(top__l__o__A1__a__cr__p1__n))  # top__l__o__A1__a__cr__p1__iv

assert all((top__l__o__A1__a__cr__p1__q*top__l__o__A1__a__cr__g__c(k)>=0 or top__l__o__A1__a__cr__g__t(k)*top__l__o__A1__a__cr__p1__z(top__l__o__A1__a__cr__p1__n)>=1) for k in range(top__l__o__A1__a__cr__g__n))  # top__l__o__A1__a__cr__p1__tc

def top__l__o__A1__a__cr__p1__tl(c: Real, t: Real) -> Real:
    return c if t<=0 else min(c,0.0)*exp(-t*top__l__o__A1__a__cr__p1__z(top__l__o__A1__a__cr__p1__n))

assert top__l__o__A1__a__cr__p1__r+sum((top__l__o__A1__a__cr__p1__tl(top__l__o__A1__a__cr__p1__p*top__l__o__A1__a__cr__g__c(k),top__l__o__A1__a__cr__g__t(k))) for k in range(top__l__o__A1__a__cr__g__n))+top__l__o__A1__a__cr__p1__z(top__l__o__A1__a__cr__p1__n)*sum((top__l__o__A1__a__cr__p1__tl(top__l__o__A1__a__cr__p1__q*top__l__o__A1__a__cr__g__c(k),top__l__o__A1__a__cr__g__t(k))) for k in range(top__l__o__A1__a__cr__g__n))>=0  # top__l__o__A1__a__cr__p1__tb0

top__l__o__A1__a__cr__s1__p = 1.0

top__l__o__A1__a__cr__s1__q = 1.0

top__l__o__A1__a__cr__s1__s__n = top__l__o__A1__a__cr__hd__g__n+top__l__o__A1__a__cr__g__n

def top__l__o__A1__a__cr__s1__s__c0(k: Nat) -> Real:
    return top__l__o__A1__a__cr__s1__p*top__l__o__A1__a__cr__hd__g__c(k) if k<top__l__o__A1__a__cr__hd__g__n else top__l__o__A1__a__cr__s1__q*top__l__o__A1__a__cr__P__c(k-top__l__o__A1__a__cr__hd__g__n)

def top__l__o__A1__a__cr__s1__s__t0(k: Nat) -> Real:
    return top__l__o__A1__a__cr__hd__g__t(k) if k<top__l__o__A1__a__cr__hd__g__n else top__l__o__A1__a__cr__P__t(k-top__l__o__A1__a__cr__hd__g__n)

@table(top__l__o__A1__a__cr__s1__s__n)
def top__l__o__A1__a__cr__s1__s__c(k: Nat) -> Real:
    return top__l__o__A1__a__cr__s1__s__c0(k)

@table(top__l__o__A1__a__cr__s1__s__n)
def top__l__o__A1__a__cr__s1__s__t(k: Nat) -> Real:
    return abs(top__l__o__A1__a__cr__s1__s__t0(k))

def top__l__o__A1__a__cr__s1__s__ev(z: Real) -> Real:
    return sum((top__l__o__A1__a__cr__s1__s__c(k)*exp(-top__l__o__A1__a__cr__s1__s__t(k)*z)) for k in range(top__l__o__A1__a__cr__s1__s__n))

top__l__o__A1__a__cr__s2__p = 1.0

top__l__o__A1__a__cr__s2__q = -1.0

top__l__o__A1__a__cr__s2__s__n = top__l__o__A1__a__cr__s1__s__n+top__l__nb__W0__n

def top__l__o__A1__a__cr__s2__s__c0(k: Nat) -> Real:
    return top__l__o__A1__a__cr__s2__p*top__l__o__A1__a__cr__s1__s__c(k) if k<top__l__o__A1__a__cr__s1__s__n else top__l__o__A1__a__cr__s2__q*top__l__o__Wg__s__c(k-top__l__o__A1__a__cr__s1__s__n)

def top__l__o__A1__a__cr__s2__s__t0(k: Nat) -> Real:
    return top__l__o__A1__a__cr__s1__s__t(k) if k<top__l__o__A1__a__cr__s1__s__n else top__l__o__Wg__s__t(k-top__l__o__A1__a__cr__s1__s__n)

@table(top__l__o__A1__a__cr__s2__s__n)
def top__l__o__A1__a__cr__s2__s__c(k: Nat) -> Real:
    return top__l__o__A1__a__cr__s2__s__c0(k)

@table(top__l__o__A1__a__cr__s2__s__n)
def top__l__o__A1__a__cr__s2__s__t(k: Nat) -> Real:
    return abs(top__l__o__A1__a__cr__s2__s__t0(k))

def top__l__o__A1__a__cr__s2__s__ev(z: Real) -> Real:
    return sum((top__l__o__A1__a__cr__s2__s__c(k)*exp(-top__l__o__A1__a__cr__s2__s__t(k)*z)) for k in range(top__l__o__A1__a__cr__s2__s__n))

top__l__o__A1__a__cr__p2__p = 1.0

top__l__o__A1__a__cr__p2__q = 1.0

top__l__o__A1__a__cr__p2__r = top__l__o__A1__a__cr__al*top__l__gh__de

top__l__o__A1__a__cr__p2__z0 = 0.0

def top__l__o__A1__a__cr__p2__zs(i: Nat) -> Real: ...

def top__l__o__A1__a__cr__p2__n_() -> Nat: ...
top__l__o__A1__a__cr__p2__n = top__l__o__A1__a__cr__p2__n_()

def top__l__o__A1__a__cr__p2__o_() -> Nat: ...
top__l__o__A1__a__cr__p2__o = top__l__o__A1__a__cr__p2__o_()

def top__l__o__A1__a__cr__p2__z(i: Nat) -> Real:
    return top__l__o__A1__a__cr__p2__z0 if i==0 else top__l__o__A1__a__cr__p2__zs(i)

def top__l__o__A1__a__cr__p2__lo(u: Real, h: Real) -> Real:
    @table(top__l__o__A1__a__cr__s2__s__n)
    def ea(k: Nat) -> Real:
        return top__l__o__A1__a__cr__s2__s__c(k)*exp(-top__l__o__A1__a__cr__s2__s__t(k)*u)
    @table(top__l__o__A1__a__cr__g__n)
    def eb(k: Nat) -> Real:
        return top__l__o__A1__a__cr__Q__c(k)*exp(-top__l__o__A1__a__cr__Q__t(k)*u)
    @table(top__l__o__A1__a__cr__s2__s__n)
    def ta(k: Nat) -> Real:
        return -top__l__o__A1__a__cr__s2__s__t(k)*h
    @table(top__l__o__A1__a__cr__g__n)
    def tb(k: Nat) -> Real:
        return -top__l__o__A1__a__cr__Q__t(k)*h
    @table(top__l__o__A1__a__cr__p2__o+1)
    def A(j: Nat) -> Real:
        return sum((ea(k)*ta(k)**j) for k in range(top__l__o__A1__a__cr__s2__s__n))/real(factorial(j))
    @table(top__l__o__A1__a__cr__p2__o+1)
    def B(j: Nat) -> Real:
        return sum((eb(k)*tb(k)**j) for k in range(top__l__o__A1__a__cr__g__n))/real(factorial(j))
    return top__l__o__A1__a__cr__p2__r+top__l__o__A1__a__cr__p2__p*A(0)+top__l__o__A1__a__cr__p2__q*u*B(0)-sum((abs(top__l__o__A1__a__cr__p2__p*A(j+1)+top__l__o__A1__a__cr__p2__q*u*B(j+1)+top__l__o__A1__a__cr__p2__q*h*B(j))) for j in range(top__l__o__A1__a__cr__p2__o))-abs(top__l__o__A1__a__cr__p2__q*h*B(top__l__o__A1__a__cr__p2__o)) -abs(top__l__o__A1__a__cr__p2__p)*sum((abs(ea(k))*((top__l__o__A1__a__cr__s2__s__t(k)*h)**(top__l__o__A1__a__cr__p2__o+1)*exp(top__l__o__A1__a__cr__s2__s__t(k)*h))) for k in range(top__l__o__A1__a__cr__s2__s__n))-abs(top__l__o__A1__a__cr__p2__q)*(u+h)*sum((abs(eb(k))*((top__l__o__A1__a__cr__Q__t(k)*h)**(top__l__o__A1__a__cr__p2__o+1)*exp(top__l__o__A1__a__cr__Q__t(k)*h))) for k in range(top__l__o__A1__a__cr__g__n))

assert all((top__l__o__A1__a__cr__p2__lo(top__l__o__A1__a__cr__p2__z(i),top__l__o__A1__a__cr__p2__z(i+1)-top__l__o__A1__a__cr__p2__z(i))>=0) for i in range(top__l__o__A1__a__cr__p2__n))  # top__l__o__A1__a__cr__p2__iv

assert all((top__l__o__A1__a__cr__p2__q*top__l__o__A1__a__cr__Q__c(k)>=0 or top__l__o__A1__a__cr__Q__t(k)*top__l__o__A1__a__cr__p2__z(top__l__o__A1__a__cr__p2__n)>=1) for k in range(top__l__o__A1__a__cr__g__n))  # top__l__o__A1__a__cr__p2__tc

def top__l__o__A1__a__cr__p2__tl(c: Real, t: Real) -> Real:
    return c if t<=0 else min(c,0.0)*exp(-t*top__l__o__A1__a__cr__p2__z(top__l__o__A1__a__cr__p2__n))

assert top__l__o__A1__a__cr__p2__r+sum((top__l__o__A1__a__cr__p2__tl(top__l__o__A1__a__cr__p2__p*top__l__o__A1__a__cr__s2__s__c(k),top__l__o__A1__a__cr__s2__s__t(k))) for k in range(top__l__o__A1__a__cr__s2__s__n))+top__l__o__A1__a__cr__p2__z(top__l__o__A1__a__cr__p2__n)*sum((top__l__o__A1__a__cr__p2__tl(top__l__o__A1__a__cr__p2__q*top__l__o__A1__a__cr__Q__c(k),top__l__o__A1__a__cr__Q__t(k))) for k in range(top__l__o__A1__a__cr__g__n))>=0  # top__l__o__A1__a__cr__p2__tb0

@table(top__l__o__A1__a__cr__g__n, top__l__o__A1__a__cr__n1+1)
def top__l__o__A1__a__cr__Nn(j: Nat, k: Nat) -> Real:
    return real(factorial(k))/(2*top__l__o__A1__a__cr__om(j))**k*sqrt(pi/top__l__o__A1__a__cr__om(j))

@table(top__l__o__A1__a__cr__b__n)
def top__l__o__A1__a__cr__DD(i: Nat) -> Real:
    return sum((sum((sum((sum((top__l__o__A1__a__cr__g__c(j)*(2*top__l__o__A1__a__cr__om(j)*real(top__l__o__A1__a__cr__nn(j)-(p+q+r))/(top__l__o__A1__a__cr__Nn(j,p)*top__l__o__A1__a__cr__Nn(j,q)*top__l__o__A1__a__cr__Nn(j,r))) if top__l__o__A1__a__cr__ix(j,p,q,r)==i else 0.0) for r in range(top__l__o__A1__a__cr__nn(j)))) for q in range(top__l__o__A1__a__cr__nn(j)))) for p in range(top__l__o__A1__a__cr__nn(j)))) for j in range(top__l__o__A1__a__cr__g__n))

top__l__o__A1__a__al = top__l__o__A1__a__cr__al+top__l__o__A1__a__a2

@table(9)
def top__l__o__A1__a__oh(s: Nat) -> Nat:
    return sum((top__l__o__A1__a__nh(t)) for t in range(s))

@table(9)
def top__l__o__A1__a__og(s: Nat) -> Nat:
    return sum((top__l__o__A1__a__nf(t)) for t in range(s))

@table(top__l__o__A1__a__cr__b__n)
def top__l__o__A1__a__sH(i: Nat) -> Real:
    return sqrt(top__l__o__A1__a__cr__DD(i))

@table(top__l__o__A1__F__n)
def top__l__o__A1__a__sF(i: Nat) -> Real:
    return sqrt(top__l__o__A1__a__d(top__l__o__A1__a__o+i))

def top__l__o__A1__a__s1__f(i: Nat) -> Nat:
    return 1+top__l__o__A1__a__cr__X__m(top__l__o__A1__a__cr__b__ix(i))%2+2*(top__l__o__A1__a__cr__X__m(top__l__o__A1__a__cr__b__iy(i))%2)+4*(top__l__o__A1__a__cr__Z__m(top__l__o__A1__a__cr__b__iz(i))%2)+8*top__l__o__A1__a__cr__Z__w(top__l__o__A1__a__cr__b__iz(i)) if top__l__o__A1__a__cr__X__c(top__l__o__A1__a__cr__b__ix(i))==0 and top__l__o__A1__a__cr__X__c(top__l__o__A1__a__cr__b__iy(i))==0 else 0

def top__l__o__A1__a__s2__f(i: Nat) -> Nat:
    return 1+top__l__o__A1__F__b__X__m(top__l__o__A1__F__b__ix(i))%2+2*(top__l__o__A1__F__b__X__m(top__l__o__A1__F__b__iy(i))%2)+4*(top__l__o__A1__F__b__Z__m(top__l__o__A1__F__b__iz(i))%2)+8*top__l__o__A1__F__b__Z__w(top__l__o__A1__F__b__iz(i)) if top__l__o__A1__F__b__X__c(top__l__o__A1__F__b__ix(i))==0 and top__l__o__A1__F__b__X__c(top__l__o__A1__F__b__iy(i))==0 else 0

def top__l__o__A1__a__hh__p__x__J__M(n: Nat, m: Nat, A: Real, B: Real, C: Real, D: Real, E: Real) -> Real:
    return sum((real(factorial(k)*choose(n,k)*choose(m,k))*E**k*Mo(n-k,A,C)*Mo(m-k,B,D)) for k in range(min(n,m)+1))

def top__l__o__A1__a__hh__p__x__J__J(n: Nat, a: Real, c: Real, C: Real, m: Nat, b: Real, d: Real, D: Real, v: Real, t: Real, y: Real) -> Real:
    p = a+b+t
    P = (a*c+b*d+t*y)/p
    return exp(-(a*b*(c-d)**2+a*t*(c-y)**2+b*t*(d-y)**2)/p)*(sqrt(pi/p)*top__l__o__A1__a__hh__p__x__J__M(n,m,P-c,v*(P-d),C+1/(2*p),D+v**2/(2*p),v/(2*p)))

def top__l__o__A1__a__hh__p__x__J__K(n: Nat, a: Real, c: Real, C: Real, m: Nat, b: Real, d: Real, D: Real, t: Real) -> Real:
    l = t/(b+t)
    return sqrt(pi/(b+t))*top__l__o__A1__a__hh__p__x__J__J(n,a,c,C,m,b*l,d,D+1/(2*(b+t)),l,0.0,0.0)

def top__l__o__A1__a__hh__p__x__u(n: Nat, m: Nat, i: Nat, j: Nat, s: Real, t: Real, y: Real) -> Real:
    return top__l__o__A1__a__hh__p__x__J__J(n,top__l__o__A1__a__cr__X__a(i),top__l__o__A1__a__cr__X__c(i)+s,top__l__o__A1__a__cr__X__C(i),m,top__l__o__A1__a__cr__X__a(j),top__l__o__A1__a__cr__X__c(j),top__l__o__A1__a__cr__X__C(j),1.0,t,y)

def top__l__o__A1__a__hh__p__x__o(i: Nat, j: Nat, s: Real) -> Real:
    return top__l__o__A1__a__hh__p__x__u(top__l__o__A1__a__cr__X__m(i),top__l__o__A1__a__cr__X__m(j),i,j,s,0.0,0.0)

def top__l__o__A1__a__hh__p__x__p(i: Nat, j: Nat, t: Real, y: Real) -> Real:
    return top__l__o__A1__a__hh__p__x__u(top__l__o__A1__a__cr__X__m(i),top__l__o__A1__a__cr__X__m(j),i,j,0.0,t,y)

def top__l__o__A1__a__hh__p__x__v(n: Nat, i: Nat, j: Nat) -> Real:
    return real(top__l__o__A1__a__cr__X__m(j))*(1+2*top__l__o__A1__a__cr__X__a(j)*top__l__o__A1__a__cr__X__C(j))*top__l__o__A1__a__hh__p__x__u(n,top__l__o__A1__a__cr__X__m(j)-1,i,j,0.0,0.0,0.0)-2*top__l__o__A1__a__cr__X__a(j)*top__l__o__A1__a__hh__p__x__u(n,top__l__o__A1__a__cr__X__m(j)+1,i,j,0.0,0.0,0.0)

def top__l__o__A1__a__hh__p__x__k(i: Nat, j: Nat) -> Real:
    return real(top__l__o__A1__a__cr__X__m(i))*(1+2*top__l__o__A1__a__cr__X__a(i)*top__l__o__A1__a__cr__X__C(i))*top__l__o__A1__a__hh__p__x__v(top__l__o__A1__a__cr__X__m(i)-1,i,j)-2*top__l__o__A1__a__cr__X__a(i)*top__l__o__A1__a__hh__p__x__v(top__l__o__A1__a__cr__X__m(i)+1,i,j)

def top__l__o__A1__a__hh__p__x__c(i: Nat, j: Nat, t: Real) -> Real:
    return top__l__o__A1__a__hh__p__x__J__K(top__l__o__A1__a__cr__X__m(i),top__l__o__A1__a__cr__X__a(i),top__l__o__A1__a__cr__X__c(i),top__l__o__A1__a__cr__X__C(i),top__l__o__A1__a__cr__X__m(j),top__l__o__A1__a__cr__X__a(j),top__l__o__A1__a__cr__X__c(j),top__l__o__A1__a__cr__X__C(j),t)

def top__l__o__A1__a__hh__p__z__J__M(n: Nat, m: Nat, A: Real, B: Real, C: Real, D: Real, E: Real) -> Real:
    return sum((real(factorial(k)*choose(n,k)*choose(m,k))*E**k*Mo(n-k,A,C)*Mo(m-k,B,D)) for k in range(min(n,m)+1))

def top__l__o__A1__a__hh__p__z__J__J(n: Nat, a: Real, c: Real, C: Real, m: Nat, b: Real, d: Real, D: Real, v: Real, t: Real, y: Real) -> Real:
    p = a+b+t
    P = (a*c+b*d+t*y)/p
    return exp(-(a*b*(c-d)**2+a*t*(c-y)**2+b*t*(d-y)**2)/p)*(sqrt(pi/p)*top__l__o__A1__a__hh__p__z__J__M(n,m,P-c,v*(P-d),C+1/(2*p),D+v**2/(2*p),v/(2*p)))

def top__l__o__A1__a__hh__p__z__J__K(n: Nat, a: Real, c: Real, C: Real, m: Nat, b: Real, d: Real, D: Real, t: Real) -> Real:
    l = t/(b+t)
    return sqrt(pi/(b+t))*top__l__o__A1__a__hh__p__z__J__J(n,a,c,C,m,b*l,d,D+1/(2*(b+t)),l,0.0,0.0)

def top__l__o__A1__a__hh__p__z__u(n: Nat, m: Nat, i: Nat, j: Nat, s: Real, t: Real, y: Real) -> Real:
    return top__l__o__A1__a__hh__p__z__J__J(n,top__l__o__A1__a__cr__Z__a(i),top__l__o__A1__a__cr__Z__c(i)+s,top__l__o__A1__a__cr__Z__C(i),m,top__l__o__A1__a__cr__Z__a(j),top__l__o__A1__a__cr__Z__c(j),top__l__o__A1__a__cr__Z__C(j),1.0,t,y)

def top__l__o__A1__a__hh__p__z__o(i: Nat, j: Nat, s: Real) -> Real:
    return top__l__o__A1__a__hh__p__z__u(top__l__o__A1__a__cr__Z__m(i),top__l__o__A1__a__cr__Z__m(j),i,j,s,0.0,0.0)

def top__l__o__A1__a__hh__p__z__p(i: Nat, j: Nat, t: Real, y: Real) -> Real:
    return top__l__o__A1__a__hh__p__z__u(top__l__o__A1__a__cr__Z__m(i),top__l__o__A1__a__cr__Z__m(j),i,j,0.0,t,y)

def top__l__o__A1__a__hh__p__z__v(n: Nat, i: Nat, j: Nat) -> Real:
    return real(top__l__o__A1__a__cr__Z__m(j))*(1+2*top__l__o__A1__a__cr__Z__a(j)*top__l__o__A1__a__cr__Z__C(j))*top__l__o__A1__a__hh__p__z__u(n,top__l__o__A1__a__cr__Z__m(j)-1,i,j,0.0,0.0,0.0)-2*top__l__o__A1__a__cr__Z__a(j)*top__l__o__A1__a__hh__p__z__u(n,top__l__o__A1__a__cr__Z__m(j)+1,i,j,0.0,0.0,0.0)

def top__l__o__A1__a__hh__p__z__k(i: Nat, j: Nat) -> Real:
    return real(top__l__o__A1__a__cr__Z__m(i))*(1+2*top__l__o__A1__a__cr__Z__a(i)*top__l__o__A1__a__cr__Z__C(i))*top__l__o__A1__a__hh__p__z__v(top__l__o__A1__a__cr__Z__m(i)-1,i,j)-2*top__l__o__A1__a__cr__Z__a(i)*top__l__o__A1__a__hh__p__z__v(top__l__o__A1__a__cr__Z__m(i)+1,i,j)

def top__l__o__A1__a__hh__p__z__c(i: Nat, j: Nat, t: Real) -> Real:
    return top__l__o__A1__a__hh__p__z__J__K(top__l__o__A1__a__cr__Z__m(i),top__l__o__A1__a__cr__Z__a(i),top__l__o__A1__a__cr__Z__c(i),top__l__o__A1__a__cr__Z__C(i),top__l__o__A1__a__cr__Z__m(j),top__l__o__A1__a__cr__Z__a(j),top__l__o__A1__a__cr__Z__c(j),top__l__o__A1__a__cr__Z__C(j),t)

@table(top__l__o__A1__a__cr__n1, top__l__o__A1__a__cr__n1)
def top__l__o__A1__a__hh__p__X(i: Nat, j: Nat) -> Real:
    return top__l__o__A1__a__hh__p__x__o(i,j,0.0)

@table(top__l__o__A1__a__cr__n1, top__l__o__A1__a__cr__n1)
def top__l__o__A1__a__hh__p__Z(i: Nat, j: Nat) -> Real:
    return top__l__o__A1__a__hh__p__z__o(i,j,0.0)

@table(top__l__o__A1__a__cr__n1, top__l__o__A1__a__cr__n1)
def top__l__o__A1__a__hh__p__U(i: Nat, j: Nat) -> Real:
    return top__l__o__A1__a__hh__p__x__k(i,j)

@table(top__l__o__A1__a__cr__n1, top__l__o__A1__a__cr__n1)
def top__l__o__A1__a__hh__p__W(i: Nat, j: Nat) -> Real:
    return top__l__o__A1__a__hh__p__z__k(i,j)

def top__l__o__A1__a__hh__p__f(i: Nat, j: Nat) -> Real:
    return top__l__o__A1__a__hh__p__X(top__l__o__A1__a__cr__b__ix(i),top__l__o__A1__a__cr__b__ix(j))*top__l__o__A1__a__hh__p__X(top__l__o__A1__a__cr__b__iy(i),top__l__o__A1__a__cr__b__iy(j))*top__l__o__A1__a__hh__p__Z(top__l__o__A1__a__cr__b__iz(i),top__l__o__A1__a__cr__b__iz(j))

def top__l__o__A1__a__hh__p__k(i: Nat, j: Nat) -> Real:
    a = top__l__o__A1__a__hh__p__X(top__l__o__A1__a__cr__b__ix(i),top__l__o__A1__a__cr__b__ix(j))
    b = top__l__o__A1__a__hh__p__X(top__l__o__A1__a__cr__b__iy(i),top__l__o__A1__a__cr__b__iy(j))
    c = top__l__o__A1__a__hh__p__Z(top__l__o__A1__a__cr__b__iz(i),top__l__o__A1__a__cr__b__iz(j))
    return top__l__o__A1__a__hh__p__U(top__l__o__A1__a__cr__b__ix(i),top__l__o__A1__a__cr__b__ix(j))*b*c+a*top__l__o__A1__a__hh__p__U(top__l__o__A1__a__cr__b__iy(i),top__l__o__A1__a__cr__b__iy(j))*c+a*b*top__l__o__A1__a__hh__p__W(top__l__o__A1__a__cr__b__iz(i),top__l__o__A1__a__cr__b__iz(j))

def top__l__o__A1__a__hh__q__x__J__M(n: Nat, m: Nat, A: Real, B: Real, C: Real, D: Real, E: Real) -> Real:
    return sum((real(factorial(k)*choose(n,k)*choose(m,k))*E**k*Mo(n-k,A,C)*Mo(m-k,B,D)) for k in range(min(n,m)+1))

def top__l__o__A1__a__hh__q__x__J__J(n: Nat, a: Real, c: Real, C: Real, m: Nat, b: Real, d: Real, D: Real, v: Real, t: Real, y: Real) -> Real:
    p = a+b+t
    P = (a*c+b*d+t*y)/p
    return exp(-(a*b*(c-d)**2+a*t*(c-y)**2+b*t*(d-y)**2)/p)*(sqrt(pi/p)*top__l__o__A1__a__hh__q__x__J__M(n,m,P-c,v*(P-d),C+1/(2*p),D+v**2/(2*p),v/(2*p)))

def top__l__o__A1__a__hh__q__x__J__K(n: Nat, a: Real, c: Real, C: Real, m: Nat, b: Real, d: Real, D: Real, t: Real) -> Real:
    l = t/(b+t)
    return sqrt(pi/(b+t))*top__l__o__A1__a__hh__q__x__J__J(n,a,c,C,m,b*l,d,D+1/(2*(b+t)),l,0.0,0.0)

def top__l__o__A1__a__hh__q__x__u(n: Nat, m: Nat, i: Nat, j: Nat, s: Real, t: Real, y: Real) -> Real:
    return top__l__o__A1__a__hh__q__x__J__J(n,top__l__o__A1__a__cr__X__a(i),top__l__o__A1__a__cr__X__c(i)+s,top__l__o__A1__a__cr__X__C(i),m,top__l__o__A1__a__cr__X__a(j),top__l__o__A1__a__cr__X__c(j),top__l__o__A1__a__cr__X__C(j),1.0,t,y)

def top__l__o__A1__a__hh__q__x__o(i: Nat, j: Nat, s: Real) -> Real:
    return top__l__o__A1__a__hh__q__x__u(top__l__o__A1__a__cr__X__m(i),top__l__o__A1__a__cr__X__m(j),i,j,s,0.0,0.0)

def top__l__o__A1__a__hh__q__x__p(i: Nat, j: Nat, t: Real, y: Real) -> Real:
    return top__l__o__A1__a__hh__q__x__u(top__l__o__A1__a__cr__X__m(i),top__l__o__A1__a__cr__X__m(j),i,j,0.0,t,y)

def top__l__o__A1__a__hh__q__x__v(n: Nat, i: Nat, j: Nat) -> Real:
    return real(top__l__o__A1__a__cr__X__m(j))*(1+2*top__l__o__A1__a__cr__X__a(j)*top__l__o__A1__a__cr__X__C(j))*top__l__o__A1__a__hh__q__x__u(n,top__l__o__A1__a__cr__X__m(j)-1,i,j,0.0,0.0,0.0)-2*top__l__o__A1__a__cr__X__a(j)*top__l__o__A1__a__hh__q__x__u(n,top__l__o__A1__a__cr__X__m(j)+1,i,j,0.0,0.0,0.0)

def top__l__o__A1__a__hh__q__x__k(i: Nat, j: Nat) -> Real:
    return real(top__l__o__A1__a__cr__X__m(i))*(1+2*top__l__o__A1__a__cr__X__a(i)*top__l__o__A1__a__cr__X__C(i))*top__l__o__A1__a__hh__q__x__v(top__l__o__A1__a__cr__X__m(i)-1,i,j)-2*top__l__o__A1__a__cr__X__a(i)*top__l__o__A1__a__hh__q__x__v(top__l__o__A1__a__cr__X__m(i)+1,i,j)

def top__l__o__A1__a__hh__q__x__c(i: Nat, j: Nat, t: Real) -> Real:
    return top__l__o__A1__a__hh__q__x__J__K(top__l__o__A1__a__cr__X__m(i),top__l__o__A1__a__cr__X__a(i),top__l__o__A1__a__cr__X__c(i),top__l__o__A1__a__cr__X__C(i),top__l__o__A1__a__cr__X__m(j),top__l__o__A1__a__cr__X__a(j),top__l__o__A1__a__cr__X__c(j),top__l__o__A1__a__cr__X__C(j),t)

def top__l__o__A1__a__hh__q__z__J__M(n: Nat, m: Nat, A: Real, B: Real, C: Real, D: Real, E: Real) -> Real:
    return sum((real(factorial(k)*choose(n,k)*choose(m,k))*E**k*Mo(n-k,A,C)*Mo(m-k,B,D)) for k in range(min(n,m)+1))

def top__l__o__A1__a__hh__q__z__J__J(n: Nat, a: Real, c: Real, C: Real, m: Nat, b: Real, d: Real, D: Real, v: Real, t: Real, y: Real) -> Real:
    p = a+b+t
    P = (a*c+b*d+t*y)/p
    return exp(-(a*b*(c-d)**2+a*t*(c-y)**2+b*t*(d-y)**2)/p)*(sqrt(pi/p)*top__l__o__A1__a__hh__q__z__J__M(n,m,P-c,v*(P-d),C+1/(2*p),D+v**2/(2*p),v/(2*p)))

def top__l__o__A1__a__hh__q__z__J__K(n: Nat, a: Real, c: Real, C: Real, m: Nat, b: Real, d: Real, D: Real, t: Real) -> Real:
    l = t/(b+t)
    return sqrt(pi/(b+t))*top__l__o__A1__a__hh__q__z__J__J(n,a,c,C,m,b*l,d,D+1/(2*(b+t)),l,0.0,0.0)

def top__l__o__A1__a__hh__q__z__u(n: Nat, m: Nat, i: Nat, j: Nat, s: Real, t: Real, y: Real) -> Real:
    return top__l__o__A1__a__hh__q__z__J__J(n,top__l__o__A1__a__cr__Z__a(i),top__l__o__A1__a__cr__Z__c(i)+s,top__l__o__A1__a__cr__Z__C(i),m,top__l__o__A1__a__cr__Z__a(j),top__l__o__A1__a__cr__Z__c(j),top__l__o__A1__a__cr__Z__C(j),1.0,t,y)

def top__l__o__A1__a__hh__q__z__o(i: Nat, j: Nat, s: Real) -> Real:
    return top__l__o__A1__a__hh__q__z__u(top__l__o__A1__a__cr__Z__m(i),top__l__o__A1__a__cr__Z__m(j),i,j,s,0.0,0.0)

def top__l__o__A1__a__hh__q__z__p(i: Nat, j: Nat, t: Real, y: Real) -> Real:
    return top__l__o__A1__a__hh__q__z__u(top__l__o__A1__a__cr__Z__m(i),top__l__o__A1__a__cr__Z__m(j),i,j,0.0,t,y)

def top__l__o__A1__a__hh__q__z__v(n: Nat, i: Nat, j: Nat) -> Real:
    return real(top__l__o__A1__a__cr__Z__m(j))*(1+2*top__l__o__A1__a__cr__Z__a(j)*top__l__o__A1__a__cr__Z__C(j))*top__l__o__A1__a__hh__q__z__u(n,top__l__o__A1__a__cr__Z__m(j)-1,i,j,0.0,0.0,0.0)-2*top__l__o__A1__a__cr__Z__a(j)*top__l__o__A1__a__hh__q__z__u(n,top__l__o__A1__a__cr__Z__m(j)+1,i,j,0.0,0.0,0.0)

def top__l__o__A1__a__hh__q__z__k(i: Nat, j: Nat) -> Real:
    return real(top__l__o__A1__a__cr__Z__m(i))*(1+2*top__l__o__A1__a__cr__Z__a(i)*top__l__o__A1__a__cr__Z__C(i))*top__l__o__A1__a__hh__q__z__v(top__l__o__A1__a__cr__Z__m(i)-1,i,j)-2*top__l__o__A1__a__cr__Z__a(i)*top__l__o__A1__a__hh__q__z__v(top__l__o__A1__a__cr__Z__m(i)+1,i,j)

def top__l__o__A1__a__hh__q__z__c(i: Nat, j: Nat, t: Real) -> Real:
    return top__l__o__A1__a__hh__q__z__J__K(top__l__o__A1__a__cr__Z__m(i),top__l__o__A1__a__cr__Z__a(i),top__l__o__A1__a__cr__Z__c(i),top__l__o__A1__a__cr__Z__C(i),top__l__o__A1__a__cr__Z__m(j),top__l__o__A1__a__cr__Z__a(j),top__l__o__A1__a__cr__Z__c(j),top__l__o__A1__a__cr__Z__C(j),t)

@table(top__l__o__A1__a__cr__n1, top__l__o__A1__a__cr__n1, top__l__gh__g__n)
def top__l__o__A1__a__hh__q__X(i: Nat, j: Nat, k: Nat) -> Real:
    return top__l__o__A1__a__hh__q__x__c(i,j,top__l__gh__g__t(k))

@table(top__l__o__A1__a__cr__n1, top__l__o__A1__a__cr__n1, top__l__gh__g__n)
def top__l__o__A1__a__hh__q__Z(i: Nat, j: Nat, k: Nat) -> Real:
    return top__l__gh__g__c(k)*top__l__o__A1__a__hh__q__z__c(i,j,top__l__gh__g__t(k))

def top__l__o__A1__a__hh__q__f(i: Nat, j: Nat) -> Real:
    a = top__l__o__A1__a__cr__b__ix(i)
    b = top__l__o__A1__a__cr__b__ix(j)
    c = top__l__o__A1__a__cr__b__iy(i)
    d = top__l__o__A1__a__cr__b__iy(j)
    u = top__l__o__A1__a__cr__b__iz(i)
    v = top__l__o__A1__a__cr__b__iz(j)
    return sum((top__l__o__A1__a__hh__q__X(a,b,k)*top__l__o__A1__a__hh__q__X(c,d,k)*top__l__o__A1__a__hh__q__Z(u,v,k)) for k in range(top__l__gh__g__n))

def top__l__o__A1__a__hh__f(i: Nat, j: Nat) -> Real:
    return top__l__o__A1__a__hh__q__f(i,j)+top__l__gh__b0*top__l__o__A1__a__hh__p__f(i,j)

def top__l__o__A1__a__fh__p__x__J__M(n: Nat, m: Nat, A: Real, B: Real, C: Real, D: Real, E: Real) -> Real:
    return sum((real(factorial(k)*choose(n,k)*choose(m,k))*E**k*Mo(n-k,A,C)*Mo(m-k,B,D)) for k in range(min(n,m)+1))

def top__l__o__A1__a__fh__p__x__J__J(n: Nat, a: Real, c: Real, C: Real, m: Nat, b: Real, d: Real, D: Real, v: Real, t: Real, y: Real) -> Real:
    p = a+b+t
    P = (a*c+b*d+t*y)/p
    return exp(-(a*b*(c-d)**2+a*t*(c-y)**2+b*t*(d-y)**2)/p)*(sqrt(pi/p)*top__l__o__A1__a__fh__p__x__J__M(n,m,P-c,v*(P-d),C+1/(2*p),D+v**2/(2*p),v/(2*p)))

def top__l__o__A1__a__fh__p__x__J__K(n: Nat, a: Real, c: Real, C: Real, m: Nat, b: Real, d: Real, D: Real, t: Real) -> Real:
    l = t/(b+t)
    return sqrt(pi/(b+t))*top__l__o__A1__a__fh__p__x__J__J(n,a,c,C,m,b*l,d,D+1/(2*(b+t)),l,0.0,0.0)

def top__l__o__A1__a__fh__p__x__u(n: Nat, m: Nat, i: Nat, j: Nat, s: Real, t: Real, y: Real) -> Real:
    return top__l__o__A1__a__fh__p__x__J__J(n,top__l__o__A1__F__b__X__a(i),top__l__o__A1__F__b__X__c(i)+s,top__l__o__A1__F__b__X__C(i),m,top__l__o__A1__a__cr__X__a(j),top__l__o__A1__a__cr__X__c(j),top__l__o__A1__a__cr__X__C(j),1.0,t,y)

def top__l__o__A1__a__fh__p__x__o(i: Nat, j: Nat, s: Real) -> Real:
    return top__l__o__A1__a__fh__p__x__u(top__l__o__A1__F__b__X__m(i),top__l__o__A1__a__cr__X__m(j),i,j,s,0.0,0.0)

def top__l__o__A1__a__fh__p__x__p(i: Nat, j: Nat, t: Real, y: Real) -> Real:
    return top__l__o__A1__a__fh__p__x__u(top__l__o__A1__F__b__X__m(i),top__l__o__A1__a__cr__X__m(j),i,j,0.0,t,y)

def top__l__o__A1__a__fh__p__x__v(n: Nat, i: Nat, j: Nat) -> Real:
    return real(top__l__o__A1__a__cr__X__m(j))*(1+2*top__l__o__A1__a__cr__X__a(j)*top__l__o__A1__a__cr__X__C(j))*top__l__o__A1__a__fh__p__x__u(n,top__l__o__A1__a__cr__X__m(j)-1,i,j,0.0,0.0,0.0)-2*top__l__o__A1__a__cr__X__a(j)*top__l__o__A1__a__fh__p__x__u(n,top__l__o__A1__a__cr__X__m(j)+1,i,j,0.0,0.0,0.0)

def top__l__o__A1__a__fh__p__x__k(i: Nat, j: Nat) -> Real:
    return real(top__l__o__A1__F__b__X__m(i))*(1+2*top__l__o__A1__F__b__X__a(i)*top__l__o__A1__F__b__X__C(i))*top__l__o__A1__a__fh__p__x__v(top__l__o__A1__F__b__X__m(i)-1,i,j)-2*top__l__o__A1__F__b__X__a(i)*top__l__o__A1__a__fh__p__x__v(top__l__o__A1__F__b__X__m(i)+1,i,j)

def top__l__o__A1__a__fh__p__x__c(i: Nat, j: Nat, t: Real) -> Real:
    return top__l__o__A1__a__fh__p__x__J__K(top__l__o__A1__F__b__X__m(i),top__l__o__A1__F__b__X__a(i),top__l__o__A1__F__b__X__c(i),top__l__o__A1__F__b__X__C(i),top__l__o__A1__a__cr__X__m(j),top__l__o__A1__a__cr__X__a(j),top__l__o__A1__a__cr__X__c(j),top__l__o__A1__a__cr__X__C(j),t)

def top__l__o__A1__a__fh__p__z__J__M(n: Nat, m: Nat, A: Real, B: Real, C: Real, D: Real, E: Real) -> Real:
    return sum((real(factorial(k)*choose(n,k)*choose(m,k))*E**k*Mo(n-k,A,C)*Mo(m-k,B,D)) for k in range(min(n,m)+1))

def top__l__o__A1__a__fh__p__z__J__J(n: Nat, a: Real, c: Real, C: Real, m: Nat, b: Real, d: Real, D: Real, v: Real, t: Real, y: Real) -> Real:
    p = a+b+t
    P = (a*c+b*d+t*y)/p
    return exp(-(a*b*(c-d)**2+a*t*(c-y)**2+b*t*(d-y)**2)/p)*(sqrt(pi/p)*top__l__o__A1__a__fh__p__z__J__M(n,m,P-c,v*(P-d),C+1/(2*p),D+v**2/(2*p),v/(2*p)))

def top__l__o__A1__a__fh__p__z__J__K(n: Nat, a: Real, c: Real, C: Real, m: Nat, b: Real, d: Real, D: Real, t: Real) -> Real:
    l = t/(b+t)
    return sqrt(pi/(b+t))*top__l__o__A1__a__fh__p__z__J__J(n,a,c,C,m,b*l,d,D+1/(2*(b+t)),l,0.0,0.0)

def top__l__o__A1__a__fh__p__z__u(n: Nat, m: Nat, i: Nat, j: Nat, s: Real, t: Real, y: Real) -> Real:
    return top__l__o__A1__a__fh__p__z__J__J(n,top__l__o__A1__F__b__Z__a(i),top__l__o__A1__F__b__Z__c(i)+s,top__l__o__A1__F__b__Z__C(i),m,top__l__o__A1__a__cr__Z__a(j),top__l__o__A1__a__cr__Z__c(j),top__l__o__A1__a__cr__Z__C(j),1.0,t,y)

def top__l__o__A1__a__fh__p__z__o(i: Nat, j: Nat, s: Real) -> Real:
    return top__l__o__A1__a__fh__p__z__u(top__l__o__A1__F__b__Z__m(i),top__l__o__A1__a__cr__Z__m(j),i,j,s,0.0,0.0)

def top__l__o__A1__a__fh__p__z__p(i: Nat, j: Nat, t: Real, y: Real) -> Real:
    return top__l__o__A1__a__fh__p__z__u(top__l__o__A1__F__b__Z__m(i),top__l__o__A1__a__cr__Z__m(j),i,j,0.0,t,y)

def top__l__o__A1__a__fh__p__z__v(n: Nat, i: Nat, j: Nat) -> Real:
    return real(top__l__o__A1__a__cr__Z__m(j))*(1+2*top__l__o__A1__a__cr__Z__a(j)*top__l__o__A1__a__cr__Z__C(j))*top__l__o__A1__a__fh__p__z__u(n,top__l__o__A1__a__cr__Z__m(j)-1,i,j,0.0,0.0,0.0)-2*top__l__o__A1__a__cr__Z__a(j)*top__l__o__A1__a__fh__p__z__u(n,top__l__o__A1__a__cr__Z__m(j)+1,i,j,0.0,0.0,0.0)

def top__l__o__A1__a__fh__p__z__k(i: Nat, j: Nat) -> Real:
    return real(top__l__o__A1__F__b__Z__m(i))*(1+2*top__l__o__A1__F__b__Z__a(i)*top__l__o__A1__F__b__Z__C(i))*top__l__o__A1__a__fh__p__z__v(top__l__o__A1__F__b__Z__m(i)-1,i,j)-2*top__l__o__A1__F__b__Z__a(i)*top__l__o__A1__a__fh__p__z__v(top__l__o__A1__F__b__Z__m(i)+1,i,j)

def top__l__o__A1__a__fh__p__z__c(i: Nat, j: Nat, t: Real) -> Real:
    return top__l__o__A1__a__fh__p__z__J__K(top__l__o__A1__F__b__Z__m(i),top__l__o__A1__F__b__Z__a(i),top__l__o__A1__F__b__Z__c(i),top__l__o__A1__F__b__Z__C(i),top__l__o__A1__a__cr__Z__m(j),top__l__o__A1__a__cr__Z__a(j),top__l__o__A1__a__cr__Z__c(j),top__l__o__A1__a__cr__Z__C(j),t)

@table(top__l__o__A1__F__b__X__n, top__l__o__A1__a__cr__n1)
def top__l__o__A1__a__fh__p__X(i: Nat, j: Nat) -> Real:
    return top__l__o__A1__a__fh__p__x__o(i,j,0.0)

@table(top__l__o__A1__F__b__Z__n, top__l__o__A1__a__cr__n1)
def top__l__o__A1__a__fh__p__Z(i: Nat, j: Nat) -> Real:
    return top__l__o__A1__a__fh__p__z__o(i,j,0.0)

@table(top__l__o__A1__F__b__X__n, top__l__o__A1__a__cr__n1)
def top__l__o__A1__a__fh__p__U(i: Nat, j: Nat) -> Real:
    return top__l__o__A1__a__fh__p__x__k(i,j)

@table(top__l__o__A1__F__b__Z__n, top__l__o__A1__a__cr__n1)
def top__l__o__A1__a__fh__p__W(i: Nat, j: Nat) -> Real:
    return top__l__o__A1__a__fh__p__z__k(i,j)

def top__l__o__A1__a__fh__p__f(i: Nat, j: Nat) -> Real:
    return top__l__o__A1__a__fh__p__X(top__l__o__A1__F__b__ix(i),top__l__o__A1__a__cr__b__ix(j))*top__l__o__A1__a__fh__p__X(top__l__o__A1__F__b__iy(i),top__l__o__A1__a__cr__b__iy(j))*top__l__o__A1__a__fh__p__Z(top__l__o__A1__F__b__iz(i),top__l__o__A1__a__cr__b__iz(j))

def top__l__o__A1__a__fh__p__k(i: Nat, j: Nat) -> Real:
    a = top__l__o__A1__a__fh__p__X(top__l__o__A1__F__b__ix(i),top__l__o__A1__a__cr__b__ix(j))
    b = top__l__o__A1__a__fh__p__X(top__l__o__A1__F__b__iy(i),top__l__o__A1__a__cr__b__iy(j))
    c = top__l__o__A1__a__fh__p__Z(top__l__o__A1__F__b__iz(i),top__l__o__A1__a__cr__b__iz(j))
    return top__l__o__A1__a__fh__p__U(top__l__o__A1__F__b__ix(i),top__l__o__A1__a__cr__b__ix(j))*b*c+a*top__l__o__A1__a__fh__p__U(top__l__o__A1__F__b__iy(i),top__l__o__A1__a__cr__b__iy(j))*c+a*b*top__l__o__A1__a__fh__p__W(top__l__o__A1__F__b__iz(i),top__l__o__A1__a__cr__b__iz(j))

def top__l__o__A1__a__fh__q__x__J__M(n: Nat, m: Nat, A: Real, B: Real, C: Real, D: Real, E: Real) -> Real:
    return sum((real(factorial(k)*choose(n,k)*choose(m,k))*E**k*Mo(n-k,A,C)*Mo(m-k,B,D)) for k in range(min(n,m)+1))

def top__l__o__A1__a__fh__q__x__J__J(n: Nat, a: Real, c: Real, C: Real, m: Nat, b: Real, d: Real, D: Real, v: Real, t: Real, y: Real) -> Real:
    p = a+b+t
    P = (a*c+b*d+t*y)/p
    return exp(-(a*b*(c-d)**2+a*t*(c-y)**2+b*t*(d-y)**2)/p)*(sqrt(pi/p)*top__l__o__A1__a__fh__q__x__J__M(n,m,P-c,v*(P-d),C+1/(2*p),D+v**2/(2*p),v/(2*p)))

def top__l__o__A1__a__fh__q__x__J__K(n: Nat, a: Real, c: Real, C: Real, m: Nat, b: Real, d: Real, D: Real, t: Real) -> Real:
    l = t/(b+t)
    return sqrt(pi/(b+t))*top__l__o__A1__a__fh__q__x__J__J(n,a,c,C,m,b*l,d,D+1/(2*(b+t)),l,0.0,0.0)

def top__l__o__A1__a__fh__q__x__u(n: Nat, m: Nat, i: Nat, j: Nat, s: Real, t: Real, y: Real) -> Real:
    return top__l__o__A1__a__fh__q__x__J__J(n,top__l__o__A1__F__b__X__a(i),top__l__o__A1__F__b__X__c(i)+s,top__l__o__A1__F__b__X__C(i),m,top__l__o__A1__a__cr__X__a(j),top__l__o__A1__a__cr__X__c(j),top__l__o__A1__a__cr__X__C(j),1.0,t,y)

def top__l__o__A1__a__fh__q__x__o(i: Nat, j: Nat, s: Real) -> Real:
    return top__l__o__A1__a__fh__q__x__u(top__l__o__A1__F__b__X__m(i),top__l__o__A1__a__cr__X__m(j),i,j,s,0.0,0.0)

def top__l__o__A1__a__fh__q__x__p(i: Nat, j: Nat, t: Real, y: Real) -> Real:
    return top__l__o__A1__a__fh__q__x__u(top__l__o__A1__F__b__X__m(i),top__l__o__A1__a__cr__X__m(j),i,j,0.0,t,y)

def top__l__o__A1__a__fh__q__x__v(n: Nat, i: Nat, j: Nat) -> Real:
    return real(top__l__o__A1__a__cr__X__m(j))*(1+2*top__l__o__A1__a__cr__X__a(j)*top__l__o__A1__a__cr__X__C(j))*top__l__o__A1__a__fh__q__x__u(n,top__l__o__A1__a__cr__X__m(j)-1,i,j,0.0,0.0,0.0)-2*top__l__o__A1__a__cr__X__a(j)*top__l__o__A1__a__fh__q__x__u(n,top__l__o__A1__a__cr__X__m(j)+1,i,j,0.0,0.0,0.0)

def top__l__o__A1__a__fh__q__x__k(i: Nat, j: Nat) -> Real:
    return real(top__l__o__A1__F__b__X__m(i))*(1+2*top__l__o__A1__F__b__X__a(i)*top__l__o__A1__F__b__X__C(i))*top__l__o__A1__a__fh__q__x__v(top__l__o__A1__F__b__X__m(i)-1,i,j)-2*top__l__o__A1__F__b__X__a(i)*top__l__o__A1__a__fh__q__x__v(top__l__o__A1__F__b__X__m(i)+1,i,j)

def top__l__o__A1__a__fh__q__x__c(i: Nat, j: Nat, t: Real) -> Real:
    return top__l__o__A1__a__fh__q__x__J__K(top__l__o__A1__F__b__X__m(i),top__l__o__A1__F__b__X__a(i),top__l__o__A1__F__b__X__c(i),top__l__o__A1__F__b__X__C(i),top__l__o__A1__a__cr__X__m(j),top__l__o__A1__a__cr__X__a(j),top__l__o__A1__a__cr__X__c(j),top__l__o__A1__a__cr__X__C(j),t)

def top__l__o__A1__a__fh__q__z__J__M(n: Nat, m: Nat, A: Real, B: Real, C: Real, D: Real, E: Real) -> Real:
    return sum((real(factorial(k)*choose(n,k)*choose(m,k))*E**k*Mo(n-k,A,C)*Mo(m-k,B,D)) for k in range(min(n,m)+1))

def top__l__o__A1__a__fh__q__z__J__J(n: Nat, a: Real, c: Real, C: Real, m: Nat, b: Real, d: Real, D: Real, v: Real, t: Real, y: Real) -> Real:
    p = a+b+t
    P = (a*c+b*d+t*y)/p
    return exp(-(a*b*(c-d)**2+a*t*(c-y)**2+b*t*(d-y)**2)/p)*(sqrt(pi/p)*top__l__o__A1__a__fh__q__z__J__M(n,m,P-c,v*(P-d),C+1/(2*p),D+v**2/(2*p),v/(2*p)))

def top__l__o__A1__a__fh__q__z__J__K(n: Nat, a: Real, c: Real, C: Real, m: Nat, b: Real, d: Real, D: Real, t: Real) -> Real:
    l = t/(b+t)
    return sqrt(pi/(b+t))*top__l__o__A1__a__fh__q__z__J__J(n,a,c,C,m,b*l,d,D+1/(2*(b+t)),l,0.0,0.0)

def top__l__o__A1__a__fh__q__z__u(n: Nat, m: Nat, i: Nat, j: Nat, s: Real, t: Real, y: Real) -> Real:
    return top__l__o__A1__a__fh__q__z__J__J(n,top__l__o__A1__F__b__Z__a(i),top__l__o__A1__F__b__Z__c(i)+s,top__l__o__A1__F__b__Z__C(i),m,top__l__o__A1__a__cr__Z__a(j),top__l__o__A1__a__cr__Z__c(j),top__l__o__A1__a__cr__Z__C(j),1.0,t,y)

def top__l__o__A1__a__fh__q__z__o(i: Nat, j: Nat, s: Real) -> Real:
    return top__l__o__A1__a__fh__q__z__u(top__l__o__A1__F__b__Z__m(i),top__l__o__A1__a__cr__Z__m(j),i,j,s,0.0,0.0)

def top__l__o__A1__a__fh__q__z__p(i: Nat, j: Nat, t: Real, y: Real) -> Real:
    return top__l__o__A1__a__fh__q__z__u(top__l__o__A1__F__b__Z__m(i),top__l__o__A1__a__cr__Z__m(j),i,j,0.0,t,y)

def top__l__o__A1__a__fh__q__z__v(n: Nat, i: Nat, j: Nat) -> Real:
    return real(top__l__o__A1__a__cr__Z__m(j))*(1+2*top__l__o__A1__a__cr__Z__a(j)*top__l__o__A1__a__cr__Z__C(j))*top__l__o__A1__a__fh__q__z__u(n,top__l__o__A1__a__cr__Z__m(j)-1,i,j,0.0,0.0,0.0)-2*top__l__o__A1__a__cr__Z__a(j)*top__l__o__A1__a__fh__q__z__u(n,top__l__o__A1__a__cr__Z__m(j)+1,i,j,0.0,0.0,0.0)

def top__l__o__A1__a__fh__q__z__k(i: Nat, j: Nat) -> Real:
    return real(top__l__o__A1__F__b__Z__m(i))*(1+2*top__l__o__A1__F__b__Z__a(i)*top__l__o__A1__F__b__Z__C(i))*top__l__o__A1__a__fh__q__z__v(top__l__o__A1__F__b__Z__m(i)-1,i,j)-2*top__l__o__A1__F__b__Z__a(i)*top__l__o__A1__a__fh__q__z__v(top__l__o__A1__F__b__Z__m(i)+1,i,j)

def top__l__o__A1__a__fh__q__z__c(i: Nat, j: Nat, t: Real) -> Real:
    return top__l__o__A1__a__fh__q__z__J__K(top__l__o__A1__F__b__Z__m(i),top__l__o__A1__F__b__Z__a(i),top__l__o__A1__F__b__Z__c(i),top__l__o__A1__F__b__Z__C(i),top__l__o__A1__a__cr__Z__m(j),top__l__o__A1__a__cr__Z__a(j),top__l__o__A1__a__cr__Z__c(j),top__l__o__A1__a__cr__Z__C(j),t)

@table(top__l__o__A1__F__b__X__n, top__l__o__A1__a__cr__n1, top__l__gh__g__n)
def top__l__o__A1__a__fh__q__X(i: Nat, j: Nat, k: Nat) -> Real:
    return top__l__o__A1__a__fh__q__x__c(i,j,top__l__gh__g__t(k))

@table(top__l__o__A1__F__b__Z__n, top__l__o__A1__a__cr__n1, top__l__gh__g__n)
def top__l__o__A1__a__fh__q__Z(i: Nat, j: Nat, k: Nat) -> Real:
    return top__l__gh__g__c(k)*top__l__o__A1__a__fh__q__z__c(i,j,top__l__gh__g__t(k))

def top__l__o__A1__a__fh__q__f(i: Nat, j: Nat) -> Real:
    a = top__l__o__A1__F__b__ix(i)
    b = top__l__o__A1__a__cr__b__ix(j)
    c = top__l__o__A1__F__b__iy(i)
    d = top__l__o__A1__a__cr__b__iy(j)
    u = top__l__o__A1__F__b__iz(i)
    v = top__l__o__A1__a__cr__b__iz(j)
    return sum((top__l__o__A1__a__fh__q__X(a,b,k)*top__l__o__A1__a__fh__q__X(c,d,k)*top__l__o__A1__a__fh__q__Z(u,v,k)) for k in range(top__l__gh__g__n))

def top__l__o__A1__a__fh__f(i: Nat, j: Nat) -> Real:
    return top__l__o__A1__a__fh__q__f(i,j)+top__l__gh__b0*top__l__o__A1__a__fh__p__f(i,j)

def top__l__o__A1__a__k0(f: Nat, h: Nat) -> Real:
    return top__l__o__A1__a__sF(f)*top__l__o__A1__a__sH(h)*sum((top__l__o__A1__F__c(top__l__o__A1__a__o+f,k)*top__l__o__A1__a__fh__f(top__l__o__A1__F__id(top__l__o__A1__a__o+f,k),h)) for k in range(top__l__o__A1__F__ln(top__l__o__A1__a__o+f)))

@table(top__l__o__A1__a__mh, 8, top__l__o__A1__a__mf)
def top__l__o__A1__a__kk(i: Nat, s: Nat, b: Nat) -> Real:
    return top__l__o__A1__a__k0(top__l__o__A1__a__og(s)+b,top__l__o__A1__a__oh(s)+i) if i<top__l__o__A1__a__nh(s) and b<top__l__o__A1__a__nf(s) else 0.0

def top__l__o__A1__a__kf(i: Nat, s: Nat, b: Nat) -> Real:
    return top__l__o__A1__a__kk(i,s,b) if i<top__l__o__A1__a__nh(s) and b<top__l__o__A1__a__nf(s) else top__l__o__A1__a__k0(top__l__o__A1__a__og(s)+b,top__l__o__A1__a__oh(s)+i)

assert top__l__o__A1__a__a2>0 and top__l__o__A1__a__oh(8)==top__l__o__A1__a__cr__b__n and top__l__o__A1__a__og(8)<=top__l__o__A1__F__n and all((top__l__o__A1__a__d(top__l__o__A1__a__o+i)>=0) for i in range(top__l__o__A1__F__n))  # top__l__o__A1__a__h0

assert all((all((top__l__o__A1__a__s1__f(top__l__o__A1__a__oh(s)+i)==1+s+8*0) for i in range(top__l__o__A1__a__nh(s))) and all((top__l__o__A1__a__g(top__l__o__A1__a__og(s)+b)>=0 and all((top__l__o__A1__a__s2__f(top__l__o__A1__F__id(top__l__o__A1__a__o+(top__l__o__A1__a__og(s)+b),k))==1+s+8*top__l__o__A1__a__A) for k in range(top__l__o__A1__F__ln(top__l__o__A1__a__o+(top__l__o__A1__a__og(s)+b))))) for b in range(top__l__o__A1__a__nf(s)))) for s in range(8))  # top__l__o__A1__a__h1

assert all((psd(top__l__o__A1__a__nf(s), lambda i,j: (top__l__o__A1__a__g(top__l__o__A1__a__og(s)+i) if i==j else 0.0)-top__l__o__A1__a__sF(top__l__o__A1__a__og(s)+i)*top__l__o__A1__a__sF(top__l__o__A1__a__og(s)+j)*top__l__o__A1__gf__f(top__l__o__A1__a__o+(top__l__o__A1__a__og(s)+i),top__l__o__A1__a__o+(top__l__o__A1__a__og(s)+j)))) for s in range(8))  # top__l__o__A1__a__h2

assert all((psd(top__l__o__A1__a__nh(s), lambda i,j: (top__l__o__A1__a__a2 if i==j else 0.0)-top__l__o__A1__a__sH(top__l__o__A1__a__oh(s)+i)*top__l__o__A1__a__sH(top__l__o__A1__a__oh(s)+j)*top__l__o__A1__a__hh__f(top__l__o__A1__a__oh(s)+i,top__l__o__A1__a__oh(s)+j)+sum((top__l__o__A1__a__kf(i,s,b)*top__l__o__A1__a__kf(j,s,b)/(top__l__o__A1__a__a2+top__l__o__A1__a__g(top__l__o__A1__a__og(s)+b))) for b in range(top__l__o__A1__a__nf(s))))) for s in range(8))  # top__l__o__A1__a__h3

def top__l__o__A1__a__iv__R__n_() -> Nat: ...
top__l__o__A1__a__iv__R__n = top__l__o__A1__a__iv__R__n_()

def top__l__o__A1__a__iv__R__c0(k: Nat) -> Real: ...

def top__l__o__A1__a__iv__R__t0(k: Nat) -> Real: ...

@table(top__l__o__A1__a__iv__R__n)
def top__l__o__A1__a__iv__R__c(k: Nat) -> Real:
    return top__l__o__A1__a__iv__R__c0(k)

@table(top__l__o__A1__a__iv__R__n)
def top__l__o__A1__a__iv__R__t(k: Nat) -> Real:
    return abs(top__l__o__A1__a__iv__R__t0(k))

def top__l__o__A1__a__iv__R__ev(z: Real) -> Real:
    return sum((top__l__o__A1__a__iv__R__c(k)*exp(-top__l__o__A1__a__iv__R__t(k)*z)) for k in range(top__l__o__A1__a__iv__R__n))

top__l__o__A1__a__iv__m__s__n = top__l__o__A1__a__iv__R__n*top__l__nb__W0__n

def top__l__o__A1__a__iv__m__s__c0(k: Nat) -> Real:
    return top__l__o__A1__a__iv__R__c(k//top__l__nb__W0__n)*top__l__o__Wg__s__c(k%top__l__nb__W0__n)

def top__l__o__A1__a__iv__m__s__t0(k: Nat) -> Real:
    return top__l__o__A1__a__iv__R__t(k//top__l__nb__W0__n)+top__l__o__Wg__s__t(k%top__l__nb__W0__n)

@table(top__l__o__A1__a__iv__m__s__n)
def top__l__o__A1__a__iv__m__s__c(k: Nat) -> Real:
    return top__l__o__A1__a__iv__m__s__c0(k)

@table(top__l__o__A1__a__iv__m__s__n)
def top__l__o__A1__a__iv__m__s__t(k: Nat) -> Real:
    return abs(top__l__o__A1__a__iv__m__s__t0(k))

def top__l__o__A1__a__iv__m__s__ev(z: Real) -> Real:
    return sum((top__l__o__A1__a__iv__m__s__c(k)*exp(-top__l__o__A1__a__iv__m__s__t(k)*z)) for k in range(top__l__o__A1__a__iv__m__s__n))

top__l__o__A1__a__iv__p__p = 1.0

top__l__o__A1__a__iv__p__q = 0.0

top__l__o__A1__a__iv__p__r = -1.0

top__l__o__A1__a__iv__p__z0 = 0.0

def top__l__o__A1__a__iv__p__zs(i: Nat) -> Real: ...

def top__l__o__A1__a__iv__p__n_() -> Nat: ...
top__l__o__A1__a__iv__p__n = top__l__o__A1__a__iv__p__n_()

def top__l__o__A1__a__iv__p__o_() -> Nat: ...
top__l__o__A1__a__iv__p__o = top__l__o__A1__a__iv__p__o_()

def top__l__o__A1__a__iv__p__z(i: Nat) -> Real:
    return top__l__o__A1__a__iv__p__z0 if i==0 else top__l__o__A1__a__iv__p__zs(i)

def top__l__o__A1__a__iv__p__lo(u: Real, h: Real) -> Real:
    @table(top__l__o__A1__a__iv__m__s__n)
    def ea(k: Nat) -> Real:
        return top__l__o__A1__a__iv__m__s__c(k)*exp(-top__l__o__A1__a__iv__m__s__t(k)*u)
    @table(top__l__o__A1__a__iv__R__n)
    def eb(k: Nat) -> Real:
        return top__l__o__A1__a__iv__R__c(k)*exp(-top__l__o__A1__a__iv__R__t(k)*u)
    @table(top__l__o__A1__a__iv__m__s__n)
    def ta(k: Nat) -> Real:
        return -top__l__o__A1__a__iv__m__s__t(k)*h
    @table(top__l__o__A1__a__iv__R__n)
    def tb(k: Nat) -> Real:
        return -top__l__o__A1__a__iv__R__t(k)*h
    @table(top__l__o__A1__a__iv__p__o+1)
    def A(j: Nat) -> Real:
        return sum((ea(k)*ta(k)**j) for k in range(top__l__o__A1__a__iv__m__s__n))/real(factorial(j))
    @table(top__l__o__A1__a__iv__p__o+1)
    def B(j: Nat) -> Real:
        return sum((eb(k)*tb(k)**j) for k in range(top__l__o__A1__a__iv__R__n))/real(factorial(j))
    return top__l__o__A1__a__iv__p__r+top__l__o__A1__a__iv__p__p*A(0)+top__l__o__A1__a__iv__p__q*u*B(0)-sum((abs(top__l__o__A1__a__iv__p__p*A(j+1)+top__l__o__A1__a__iv__p__q*u*B(j+1)+top__l__o__A1__a__iv__p__q*h*B(j))) for j in range(top__l__o__A1__a__iv__p__o))-abs(top__l__o__A1__a__iv__p__q*h*B(top__l__o__A1__a__iv__p__o)) -abs(top__l__o__A1__a__iv__p__p)*sum((abs(ea(k))*((top__l__o__A1__a__iv__m__s__t(k)*h)**(top__l__o__A1__a__iv__p__o+1)*exp(top__l__o__A1__a__iv__m__s__t(k)*h))) for k in range(top__l__o__A1__a__iv__m__s__n))-abs(top__l__o__A1__a__iv__p__q)*(u+h)*sum((abs(eb(k))*((top__l__o__A1__a__iv__R__t(k)*h)**(top__l__o__A1__a__iv__p__o+1)*exp(top__l__o__A1__a__iv__R__t(k)*h))) for k in range(top__l__o__A1__a__iv__R__n))

assert all((top__l__o__A1__a__iv__p__lo(top__l__o__A1__a__iv__p__z(i),top__l__o__A1__a__iv__p__z(i+1)-top__l__o__A1__a__iv__p__z(i))>=0) for i in range(top__l__o__A1__a__iv__p__n))  # top__l__o__A1__a__iv__p__iv

assert all((top__l__o__A1__a__iv__p__q*top__l__o__A1__a__iv__R__c(k)>=0 or top__l__o__A1__a__iv__R__t(k)*top__l__o__A1__a__iv__p__z(top__l__o__A1__a__iv__p__n)>=1) for k in range(top__l__o__A1__a__iv__R__n))  # top__l__o__A1__a__iv__p__tc

def top__l__o__A1__a__iv__p__tl(c: Real, t: Real) -> Real:
    return c if t<=0 else min(c,0.0)*exp(-t*top__l__o__A1__a__iv__p__z(top__l__o__A1__a__iv__p__n))

assert top__l__o__A1__a__iv__p__r+sum((top__l__o__A1__a__iv__p__tl(top__l__o__A1__a__iv__p__p*top__l__o__A1__a__iv__m__s__c(k),top__l__o__A1__a__iv__m__s__t(k))) for k in range(top__l__o__A1__a__iv__m__s__n))+top__l__o__A1__a__iv__p__z(top__l__o__A1__a__iv__p__n)*sum((top__l__o__A1__a__iv__p__tl(top__l__o__A1__a__iv__p__q*top__l__o__A1__a__iv__R__c(k),top__l__o__A1__a__iv__R__t(k))) for k in range(top__l__o__A1__a__iv__R__n))>=0  # top__l__o__A1__a__iv__p__tb0

top__l__o__A1__a__iv__q__p = 1.0

top__l__o__A1__a__iv__q__q = 0.0

top__l__o__A1__a__iv__q__r = 0.0

top__l__o__A1__a__iv__q__z0 = 0.0

def top__l__o__A1__a__iv__q__zs(i: Nat) -> Real: ...

def top__l__o__A1__a__iv__q__n_() -> Nat: ...
top__l__o__A1__a__iv__q__n = top__l__o__A1__a__iv__q__n_()

def top__l__o__A1__a__iv__q__o_() -> Nat: ...
top__l__o__A1__a__iv__q__o = top__l__o__A1__a__iv__q__o_()

def top__l__o__A1__a__iv__q__z(i: Nat) -> Real:
    return top__l__o__A1__a__iv__q__z0 if i==0 else top__l__o__A1__a__iv__q__zs(i)

def top__l__o__A1__a__iv__q__lo(u: Real, h: Real) -> Real:
    @table(top__l__o__A1__a__iv__R__n)
    def ea(k: Nat) -> Real:
        return top__l__o__A1__a__iv__R__c(k)*exp(-top__l__o__A1__a__iv__R__t(k)*u)
    @table(top__l__o__A1__a__iv__R__n)
    def eb(k: Nat) -> Real:
        return top__l__o__A1__a__iv__R__c(k)*exp(-top__l__o__A1__a__iv__R__t(k)*u)
    @table(top__l__o__A1__a__iv__R__n)
    def ta(k: Nat) -> Real:
        return -top__l__o__A1__a__iv__R__t(k)*h
    @table(top__l__o__A1__a__iv__R__n)
    def tb(k: Nat) -> Real:
        return -top__l__o__A1__a__iv__R__t(k)*h
    @table(top__l__o__A1__a__iv__q__o+1)
    def A(j: Nat) -> Real:
        return sum((ea(k)*ta(k)**j) for k in range(top__l__o__A1__a__iv__R__n))/real(factorial(j))
    @table(top__l__o__A1__a__iv__q__o+1)
    def B(j: Nat) -> Real:
        return sum((eb(k)*tb(k)**j) for k in range(top__l__o__A1__a__iv__R__n))/real(factorial(j))
    return top__l__o__A1__a__iv__q__r+top__l__o__A1__a__iv__q__p*A(0)+top__l__o__A1__a__iv__q__q*u*B(0)-sum((abs(top__l__o__A1__a__iv__q__p*A(j+1)+top__l__o__A1__a__iv__q__q*u*B(j+1)+top__l__o__A1__a__iv__q__q*h*B(j))) for j in range(top__l__o__A1__a__iv__q__o))-abs(top__l__o__A1__a__iv__q__q*h*B(top__l__o__A1__a__iv__q__o)) -abs(top__l__o__A1__a__iv__q__p)*sum((abs(ea(k))*((top__l__o__A1__a__iv__R__t(k)*h)**(top__l__o__A1__a__iv__q__o+1)*exp(top__l__o__A1__a__iv__R__t(k)*h))) for k in range(top__l__o__A1__a__iv__R__n))-abs(top__l__o__A1__a__iv__q__q)*(u+h)*sum((abs(eb(k))*((top__l__o__A1__a__iv__R__t(k)*h)**(top__l__o__A1__a__iv__q__o+1)*exp(top__l__o__A1__a__iv__R__t(k)*h))) for k in range(top__l__o__A1__a__iv__R__n))

assert all((top__l__o__A1__a__iv__q__lo(top__l__o__A1__a__iv__q__z(i),top__l__o__A1__a__iv__q__z(i+1)-top__l__o__A1__a__iv__q__z(i))>=0) for i in range(top__l__o__A1__a__iv__q__n))  # top__l__o__A1__a__iv__q__iv

assert all((top__l__o__A1__a__iv__q__q*top__l__o__A1__a__iv__R__c(k)>=0 or top__l__o__A1__a__iv__R__t(k)*top__l__o__A1__a__iv__q__z(top__l__o__A1__a__iv__q__n)>=1) for k in range(top__l__o__A1__a__iv__R__n))  # top__l__o__A1__a__iv__q__tc

def top__l__o__A1__a__iv__q__tl(c: Real, t: Real) -> Real:
    return c if t<=0 else min(c,0.0)*exp(-t*top__l__o__A1__a__iv__q__z(top__l__o__A1__a__iv__q__n))

assert top__l__o__A1__a__iv__q__r+sum((top__l__o__A1__a__iv__q__tl(top__l__o__A1__a__iv__q__p*top__l__o__A1__a__iv__R__c(k),top__l__o__A1__a__iv__R__t(k))) for k in range(top__l__o__A1__a__iv__R__n))+top__l__o__A1__a__iv__q__z(top__l__o__A1__a__iv__q__n)*sum((top__l__o__A1__a__iv__q__tl(top__l__o__A1__a__iv__q__q*top__l__o__A1__a__iv__R__c(k),top__l__o__A1__a__iv__R__t(k))) for k in range(top__l__o__A1__a__iv__R__n))>=0  # top__l__o__A1__a__iv__q__tb0

def top__l__o__A1__a__F__ln(i: Nat) -> Nat:
    return top__l__o__A1__F__ln(top__l__o__A1__a__o+i)

def top__l__o__A1__a__F__id(i: Nat, k: Nat) -> Nat:
    return top__l__o__A1__F__id(top__l__o__A1__a__o+i,k)

def top__l__o__A1__a__F__c(i: Nat, k: Nat) -> Real:
    return top__l__o__A1__F__c(top__l__o__A1__a__o+i,k)

def top__l__o__A1__a__pt__x__J__M(n: Nat, m: Nat, A: Real, B: Real, C: Real, D: Real, E: Real) -> Real:
    return sum((real(factorial(k)*choose(n,k)*choose(m,k))*E**k*Mo(n-k,A,C)*Mo(m-k,B,D)) for k in range(min(n,m)+1))

def top__l__o__A1__a__pt__x__J__J(n: Nat, a: Real, c: Real, C: Real, m: Nat, b: Real, d: Real, D: Real, v: Real, t: Real, y: Real) -> Real:
    p = a+b+t
    P = (a*c+b*d+t*y)/p
    return exp(-(a*b*(c-d)**2+a*t*(c-y)**2+b*t*(d-y)**2)/p)*(sqrt(pi/p)*top__l__o__A1__a__pt__x__J__M(n,m,P-c,v*(P-d),C+1/(2*p),D+v**2/(2*p),v/(2*p)))

def top__l__o__A1__a__pt__x__J__K(n: Nat, a: Real, c: Real, C: Real, m: Nat, b: Real, d: Real, D: Real, t: Real) -> Real:
    l = t/(b+t)
    return sqrt(pi/(b+t))*top__l__o__A1__a__pt__x__J__J(n,a,c,C,m,b*l,d,D+1/(2*(b+t)),l,0.0,0.0)

def top__l__o__A1__a__pt__x__u(n: Nat, m: Nat, i: Nat, j: Nat, s: Real, t: Real, y: Real) -> Real:
    return top__l__o__A1__a__pt__x__J__J(n,top__l__o__A1__F__b__X__a(i),top__l__o__A1__F__b__X__c(i)+s,top__l__o__A1__F__b__X__C(i),m,top__l__o__A1__F__b__X__a(j),top__l__o__A1__F__b__X__c(j),top__l__o__A1__F__b__X__C(j),1.0,t,y)

def top__l__o__A1__a__pt__x__o(i: Nat, j: Nat, s: Real) -> Real:
    return top__l__o__A1__a__pt__x__u(top__l__o__A1__F__b__X__m(i),top__l__o__A1__F__b__X__m(j),i,j,s,0.0,0.0)

def top__l__o__A1__a__pt__x__p(i: Nat, j: Nat, t: Real, y: Real) -> Real:
    return top__l__o__A1__a__pt__x__u(top__l__o__A1__F__b__X__m(i),top__l__o__A1__F__b__X__m(j),i,j,0.0,t,y)

def top__l__o__A1__a__pt__x__v(n: Nat, i: Nat, j: Nat) -> Real:
    return real(top__l__o__A1__F__b__X__m(j))*(1+2*top__l__o__A1__F__b__X__a(j)*top__l__o__A1__F__b__X__C(j))*top__l__o__A1__a__pt__x__u(n,top__l__o__A1__F__b__X__m(j)-1,i,j,0.0,0.0,0.0)-2*top__l__o__A1__F__b__X__a(j)*top__l__o__A1__a__pt__x__u(n,top__l__o__A1__F__b__X__m(j)+1,i,j,0.0,0.0,0.0)

def top__l__o__A1__a__pt__x__k(i: Nat, j: Nat) -> Real:
    return real(top__l__o__A1__F__b__X__m(i))*(1+2*top__l__o__A1__F__b__X__a(i)*top__l__o__A1__F__b__X__C(i))*top__l__o__A1__a__pt__x__v(top__l__o__A1__F__b__X__m(i)-1,i,j)-2*top__l__o__A1__F__b__X__a(i)*top__l__o__A1__a__pt__x__v(top__l__o__A1__F__b__X__m(i)+1,i,j)

def top__l__o__A1__a__pt__x__c(i: Nat, j: Nat, t: Real) -> Real:
    return top__l__o__A1__a__pt__x__J__K(top__l__o__A1__F__b__X__m(i),top__l__o__A1__F__b__X__a(i),top__l__o__A1__F__b__X__c(i),top__l__o__A1__F__b__X__C(i),top__l__o__A1__F__b__X__m(j),top__l__o__A1__F__b__X__a(j),top__l__o__A1__F__b__X__c(j),top__l__o__A1__F__b__X__C(j),t)

def top__l__o__A1__a__pt__z__J__M(n: Nat, m: Nat, A: Real, B: Real, C: Real, D: Real, E: Real) -> Real:
    return sum((real(factorial(k)*choose(n,k)*choose(m,k))*E**k*Mo(n-k,A,C)*Mo(m-k,B,D)) for k in range(min(n,m)+1))

def top__l__o__A1__a__pt__z__J__J(n: Nat, a: Real, c: Real, C: Real, m: Nat, b: Real, d: Real, D: Real, v: Real, t: Real, y: Real) -> Real:
    p = a+b+t
    P = (a*c+b*d+t*y)/p
    return exp(-(a*b*(c-d)**2+a*t*(c-y)**2+b*t*(d-y)**2)/p)*(sqrt(pi/p)*top__l__o__A1__a__pt__z__J__M(n,m,P-c,v*(P-d),C+1/(2*p),D+v**2/(2*p),v/(2*p)))

def top__l__o__A1__a__pt__z__J__K(n: Nat, a: Real, c: Real, C: Real, m: Nat, b: Real, d: Real, D: Real, t: Real) -> Real:
    l = t/(b+t)
    return sqrt(pi/(b+t))*top__l__o__A1__a__pt__z__J__J(n,a,c,C,m,b*l,d,D+1/(2*(b+t)),l,0.0,0.0)

def top__l__o__A1__a__pt__z__u(n: Nat, m: Nat, i: Nat, j: Nat, s: Real, t: Real, y: Real) -> Real:
    return top__l__o__A1__a__pt__z__J__J(n,top__l__o__A1__F__b__Z__a(i),top__l__o__A1__F__b__Z__c(i)+s,top__l__o__A1__F__b__Z__C(i),m,top__l__o__A1__F__b__Z__a(j),top__l__o__A1__F__b__Z__c(j),top__l__o__A1__F__b__Z__C(j),1.0,t,y)

def top__l__o__A1__a__pt__z__o(i: Nat, j: Nat, s: Real) -> Real:
    return top__l__o__A1__a__pt__z__u(top__l__o__A1__F__b__Z__m(i),top__l__o__A1__F__b__Z__m(j),i,j,s,0.0,0.0)

def top__l__o__A1__a__pt__z__p(i: Nat, j: Nat, t: Real, y: Real) -> Real:
    return top__l__o__A1__a__pt__z__u(top__l__o__A1__F__b__Z__m(i),top__l__o__A1__F__b__Z__m(j),i,j,0.0,t,y)

def top__l__o__A1__a__pt__z__v(n: Nat, i: Nat, j: Nat) -> Real:
    return real(top__l__o__A1__F__b__Z__m(j))*(1+2*top__l__o__A1__F__b__Z__a(j)*top__l__o__A1__F__b__Z__C(j))*top__l__o__A1__a__pt__z__u(n,top__l__o__A1__F__b__Z__m(j)-1,i,j,0.0,0.0,0.0)-2*top__l__o__A1__F__b__Z__a(j)*top__l__o__A1__a__pt__z__u(n,top__l__o__A1__F__b__Z__m(j)+1,i,j,0.0,0.0,0.0)

def top__l__o__A1__a__pt__z__k(i: Nat, j: Nat) -> Real:
    return real(top__l__o__A1__F__b__Z__m(i))*(1+2*top__l__o__A1__F__b__Z__a(i)*top__l__o__A1__F__b__Z__C(i))*top__l__o__A1__a__pt__z__v(top__l__o__A1__F__b__Z__m(i)-1,i,j)-2*top__l__o__A1__F__b__Z__a(i)*top__l__o__A1__a__pt__z__v(top__l__o__A1__F__b__Z__m(i)+1,i,j)

def top__l__o__A1__a__pt__z__c(i: Nat, j: Nat, t: Real) -> Real:
    return top__l__o__A1__a__pt__z__J__K(top__l__o__A1__F__b__Z__m(i),top__l__o__A1__F__b__Z__a(i),top__l__o__A1__F__b__Z__c(i),top__l__o__A1__F__b__Z__C(i),top__l__o__A1__F__b__Z__m(j),top__l__o__A1__F__b__Z__a(j),top__l__o__A1__F__b__Z__c(j),top__l__o__A1__F__b__Z__C(j),t)

@table(top__l__o__A1__F__b__X__n, top__l__o__A1__F__b__X__n, top__l__o__A1__a__iv__R__n)
def top__l__o__A1__a__pt__X(i: Nat, j: Nat, k: Nat) -> Real:
    return top__l__o__A1__a__pt__x__p(i,j,top__l__o__A1__a__iv__R__t(k),0.0)

@table(top__l__o__A1__F__b__Z__n, top__l__o__A1__F__b__Z__n, top__l__o__A1__a__iv__R__n)
def top__l__o__A1__a__pt__Z(i: Nat, j: Nat, k: Nat) -> Real:
    return top__l__o__A1__a__iv__R__c(k)*top__l__o__A1__a__pt__z__p(i,j,top__l__o__A1__a__iv__R__t(k),top__l__o__A1__a__z)

def top__l__o__A1__a__pt__m(i: Nat, j: Nat) -> Real:
    a = top__l__o__A1__F__b__ix(i)
    b = top__l__o__A1__F__b__ix(j)
    c = top__l__o__A1__F__b__iy(i)
    d = top__l__o__A1__F__b__iy(j)
    u = top__l__o__A1__F__b__iz(i)
    v = top__l__o__A1__F__b__iz(j)
    return sum((top__l__o__A1__a__pt__X(a,b,k)*top__l__o__A1__a__pt__X(c,d,k)*top__l__o__A1__a__pt__Z(u,v,k)) for k in range(top__l__o__A1__a__iv__R__n))

def top__l__o__A1__a__pt__t__m(i: Nat, j: Nat) -> Real:
    return top__l__o__A1__a__pt__m(i,j)

@table(top__l__o__A1__F__b__n, top__l__o__A1__F__b__n)
def top__l__o__A1__a__pt__t__t(j: Nat, i: Nat) -> Real:
    return top__l__o__A1__a__pt__t__m(i,j)

@table(top__l__o__A1__F__n, top__l__o__A1__F__b__n)
def top__l__o__A1__a__pt__t__h(a: Nat, j: Nat) -> Real:
    return sum((top__l__o__A1__a__F__c(a,k)*top__l__o__A1__a__pt__t__t(j,top__l__o__A1__a__F__id(a,k))) for k in range(top__l__o__A1__a__F__ln(a)))

@table(top__l__o__A1__F__n, top__l__o__A1__F__n)
def top__l__o__A1__a__pt__t__f(a: Nat, b: Nat) -> Real:
    return sum((top__l__o__A1__a__F__c(b,k)*top__l__o__A1__a__pt__t__h(a,top__l__o__A1__a__F__id(b,k))) for k in range(top__l__o__A1__a__F__ln(b)))

def top__l__o__A1__a__pt__f(i: Nat, j: Nat) -> Real:
    return top__l__o__A1__a__pt__t__f(i,j)

assert psd(top__l__o__A1__F__n, lambda i,j: (1.0 if i==j else 0.0)-top__l__o__A1__a__pt__f(i,j))  # top__l__o__A1__a__h4

def top__l__o__A1__ov__p__x__J__M(n: Nat, m: Nat, A: Real, B: Real, C: Real, D: Real, E: Real) -> Real:
    return sum((real(factorial(k)*choose(n,k)*choose(m,k))*E**k*Mo(n-k,A,C)*Mo(m-k,B,D)) for k in range(min(n,m)+1))

def top__l__o__A1__ov__p__x__J__J(n: Nat, a: Real, c: Real, C: Real, m: Nat, b: Real, d: Real, D: Real, v: Real, t: Real, y: Real) -> Real:
    p = a+b+t
    P = (a*c+b*d+t*y)/p
    return exp(-(a*b*(c-d)**2+a*t*(c-y)**2+b*t*(d-y)**2)/p)*(sqrt(pi/p)*top__l__o__A1__ov__p__x__J__M(n,m,P-c,v*(P-d),C+1/(2*p),D+v**2/(2*p),v/(2*p)))

def top__l__o__A1__ov__p__x__J__K(n: Nat, a: Real, c: Real, C: Real, m: Nat, b: Real, d: Real, D: Real, t: Real) -> Real:
    l = t/(b+t)
    return sqrt(pi/(b+t))*top__l__o__A1__ov__p__x__J__J(n,a,c,C,m,b*l,d,D+1/(2*(b+t)),l,0.0,0.0)

def top__l__o__A1__ov__p__x__u(n: Nat, m: Nat, i: Nat, j: Nat, s: Real, t: Real, y: Real) -> Real:
    return top__l__o__A1__ov__p__x__J__J(n,top__l__o__A1__F__b__X__a(i),top__l__o__A1__F__b__X__c(i)+s,top__l__o__A1__F__b__X__C(i),m,top__l__o__A1__F__b__X__a(j),top__l__o__A1__F__b__X__c(j),top__l__o__A1__F__b__X__C(j),1.0,t,y)

def top__l__o__A1__ov__p__x__o(i: Nat, j: Nat, s: Real) -> Real:
    return top__l__o__A1__ov__p__x__u(top__l__o__A1__F__b__X__m(i),top__l__o__A1__F__b__X__m(j),i,j,s,0.0,0.0)

def top__l__o__A1__ov__p__x__p(i: Nat, j: Nat, t: Real, y: Real) -> Real:
    return top__l__o__A1__ov__p__x__u(top__l__o__A1__F__b__X__m(i),top__l__o__A1__F__b__X__m(j),i,j,0.0,t,y)

def top__l__o__A1__ov__p__x__v(n: Nat, i: Nat, j: Nat) -> Real:
    return real(top__l__o__A1__F__b__X__m(j))*(1+2*top__l__o__A1__F__b__X__a(j)*top__l__o__A1__F__b__X__C(j))*top__l__o__A1__ov__p__x__u(n,top__l__o__A1__F__b__X__m(j)-1,i,j,0.0,0.0,0.0)-2*top__l__o__A1__F__b__X__a(j)*top__l__o__A1__ov__p__x__u(n,top__l__o__A1__F__b__X__m(j)+1,i,j,0.0,0.0,0.0)

def top__l__o__A1__ov__p__x__k(i: Nat, j: Nat) -> Real:
    return real(top__l__o__A1__F__b__X__m(i))*(1+2*top__l__o__A1__F__b__X__a(i)*top__l__o__A1__F__b__X__C(i))*top__l__o__A1__ov__p__x__v(top__l__o__A1__F__b__X__m(i)-1,i,j)-2*top__l__o__A1__F__b__X__a(i)*top__l__o__A1__ov__p__x__v(top__l__o__A1__F__b__X__m(i)+1,i,j)

def top__l__o__A1__ov__p__x__c(i: Nat, j: Nat, t: Real) -> Real:
    return top__l__o__A1__ov__p__x__J__K(top__l__o__A1__F__b__X__m(i),top__l__o__A1__F__b__X__a(i),top__l__o__A1__F__b__X__c(i),top__l__o__A1__F__b__X__C(i),top__l__o__A1__F__b__X__m(j),top__l__o__A1__F__b__X__a(j),top__l__o__A1__F__b__X__c(j),top__l__o__A1__F__b__X__C(j),t)

def top__l__o__A1__ov__p__z__J__M(n: Nat, m: Nat, A: Real, B: Real, C: Real, D: Real, E: Real) -> Real:
    return sum((real(factorial(k)*choose(n,k)*choose(m,k))*E**k*Mo(n-k,A,C)*Mo(m-k,B,D)) for k in range(min(n,m)+1))

def top__l__o__A1__ov__p__z__J__J(n: Nat, a: Real, c: Real, C: Real, m: Nat, b: Real, d: Real, D: Real, v: Real, t: Real, y: Real) -> Real:
    p = a+b+t
    P = (a*c+b*d+t*y)/p
    return exp(-(a*b*(c-d)**2+a*t*(c-y)**2+b*t*(d-y)**2)/p)*(sqrt(pi/p)*top__l__o__A1__ov__p__z__J__M(n,m,P-c,v*(P-d),C+1/(2*p),D+v**2/(2*p),v/(2*p)))

def top__l__o__A1__ov__p__z__J__K(n: Nat, a: Real, c: Real, C: Real, m: Nat, b: Real, d: Real, D: Real, t: Real) -> Real:
    l = t/(b+t)
    return sqrt(pi/(b+t))*top__l__o__A1__ov__p__z__J__J(n,a,c,C,m,b*l,d,D+1/(2*(b+t)),l,0.0,0.0)

def top__l__o__A1__ov__p__z__u(n: Nat, m: Nat, i: Nat, j: Nat, s: Real, t: Real, y: Real) -> Real:
    return top__l__o__A1__ov__p__z__J__J(n,top__l__o__A1__F__b__Z__a(i),top__l__o__A1__F__b__Z__c(i)+s,top__l__o__A1__F__b__Z__C(i),m,top__l__o__A1__F__b__Z__a(j),top__l__o__A1__F__b__Z__c(j),top__l__o__A1__F__b__Z__C(j),1.0,t,y)

def top__l__o__A1__ov__p__z__o(i: Nat, j: Nat, s: Real) -> Real:
    return top__l__o__A1__ov__p__z__u(top__l__o__A1__F__b__Z__m(i),top__l__o__A1__F__b__Z__m(j),i,j,s,0.0,0.0)

def top__l__o__A1__ov__p__z__p(i: Nat, j: Nat, t: Real, y: Real) -> Real:
    return top__l__o__A1__ov__p__z__u(top__l__o__A1__F__b__Z__m(i),top__l__o__A1__F__b__Z__m(j),i,j,0.0,t,y)

def top__l__o__A1__ov__p__z__v(n: Nat, i: Nat, j: Nat) -> Real:
    return real(top__l__o__A1__F__b__Z__m(j))*(1+2*top__l__o__A1__F__b__Z__a(j)*top__l__o__A1__F__b__Z__C(j))*top__l__o__A1__ov__p__z__u(n,top__l__o__A1__F__b__Z__m(j)-1,i,j,0.0,0.0,0.0)-2*top__l__o__A1__F__b__Z__a(j)*top__l__o__A1__ov__p__z__u(n,top__l__o__A1__F__b__Z__m(j)+1,i,j,0.0,0.0,0.0)

def top__l__o__A1__ov__p__z__k(i: Nat, j: Nat) -> Real:
    return real(top__l__o__A1__F__b__Z__m(i))*(1+2*top__l__o__A1__F__b__Z__a(i)*top__l__o__A1__F__b__Z__C(i))*top__l__o__A1__ov__p__z__v(top__l__o__A1__F__b__Z__m(i)-1,i,j)-2*top__l__o__A1__F__b__Z__a(i)*top__l__o__A1__ov__p__z__v(top__l__o__A1__F__b__Z__m(i)+1,i,j)

def top__l__o__A1__ov__p__z__c(i: Nat, j: Nat, t: Real) -> Real:
    return top__l__o__A1__ov__p__z__J__K(top__l__o__A1__F__b__Z__m(i),top__l__o__A1__F__b__Z__a(i),top__l__o__A1__F__b__Z__c(i),top__l__o__A1__F__b__Z__C(i),top__l__o__A1__F__b__Z__m(j),top__l__o__A1__F__b__Z__a(j),top__l__o__A1__F__b__Z__c(j),top__l__o__A1__F__b__Z__C(j),t)

@table(top__l__o__A1__F__b__X__n, top__l__o__A1__F__b__X__n)
def top__l__o__A1__ov__p__X(i: Nat, j: Nat) -> Real:
    return top__l__o__A1__ov__p__x__o(i,j,0.0)

@table(top__l__o__A1__F__b__Z__n, top__l__o__A1__F__b__Z__n)
def top__l__o__A1__ov__p__Z(i: Nat, j: Nat) -> Real:
    return top__l__o__A1__ov__p__z__o(i,j,0.0)

@table(top__l__o__A1__F__b__X__n, top__l__o__A1__F__b__X__n)
def top__l__o__A1__ov__p__U(i: Nat, j: Nat) -> Real:
    return top__l__o__A1__ov__p__x__k(i,j)

@table(top__l__o__A1__F__b__Z__n, top__l__o__A1__F__b__Z__n)
def top__l__o__A1__ov__p__W(i: Nat, j: Nat) -> Real:
    return top__l__o__A1__ov__p__z__k(i,j)

def top__l__o__A1__ov__p__f(i: Nat, j: Nat) -> Real:
    return top__l__o__A1__ov__p__X(top__l__o__A1__F__b__ix(i),top__l__o__A1__F__b__ix(j))*top__l__o__A1__ov__p__X(top__l__o__A1__F__b__iy(i),top__l__o__A1__F__b__iy(j))*top__l__o__A1__ov__p__Z(top__l__o__A1__F__b__iz(i),top__l__o__A1__F__b__iz(j))

def top__l__o__A1__ov__p__k(i: Nat, j: Nat) -> Real:
    a = top__l__o__A1__ov__p__X(top__l__o__A1__F__b__ix(i),top__l__o__A1__F__b__ix(j))
    b = top__l__o__A1__ov__p__X(top__l__o__A1__F__b__iy(i),top__l__o__A1__F__b__iy(j))
    c = top__l__o__A1__ov__p__Z(top__l__o__A1__F__b__iz(i),top__l__o__A1__F__b__iz(j))
    return top__l__o__A1__ov__p__U(top__l__o__A1__F__b__ix(i),top__l__o__A1__F__b__ix(j))*b*c+a*top__l__o__A1__ov__p__U(top__l__o__A1__F__b__iy(i),top__l__o__A1__F__b__iy(j))*c+a*b*top__l__o__A1__ov__p__W(top__l__o__A1__F__b__iz(i),top__l__o__A1__F__b__iz(j))

def top__l__o__A1__ov__t__m(i: Nat, j: Nat) -> Real:
    return top__l__o__A1__ov__p__f(i,j)

@table(top__l__o__A1__F__b__n, top__l__o__A1__F__b__n)
def top__l__o__A1__ov__t__t(j: Nat, i: Nat) -> Real:
    return top__l__o__A1__ov__t__m(i,j)

@table(top__l__o__A1__F__n, top__l__o__A1__F__b__n)
def top__l__o__A1__ov__t__h(a: Nat, j: Nat) -> Real:
    return sum((top__l__o__A1__F__c(a,k)*top__l__o__A1__ov__t__t(j,top__l__o__A1__F__id(a,k))) for k in range(top__l__o__A1__F__ln(a)))

@table(top__l__o__A1__F__n, top__l__o__A1__F__n)
def top__l__o__A1__ov__t__f(a: Nat, b: Nat) -> Real:
    return sum((top__l__o__A1__F__c(b,k)*top__l__o__A1__ov__t__h(a,top__l__o__A1__F__id(b,k))) for k in range(top__l__o__A1__F__ln(b)))

def top__l__o__A1__ov__f(i: Nat, j: Nat) -> Real:
    return top__l__o__A1__ov__t__f(i,j)

assert top__l__o__A1__a__z==0.0 and all((top__l__o__Wg__s__c(k)>=0.0) for k in range(top__l__nb__W0__n))  # top__l__o__A1__h0

# Left out here: 542 repetitive lines, which define top__l__o__A2__F__b__X__n_, top__l__o__A2__F__b__X__m, top__l__o__A2__F__b__X__w, top__l__o__A2__F__b__X__a0, top__l__o__A2__F__b__X__cen, top__l__o__A2__F__b__X__C, top__l__o__A2__F__b__X__c, top__l__o__A2__F__b__X__a, top__l__o__A2__F__b__Z__n_, top__l__o__A2__F__b__Z__m, top__l__o__A2__F__b__Z__w, top__l__o__A2__F__b__Z__a0 and more.

def top__l__o__A2__a__cr__s2__s__c0(k: Nat) -> Real:
    return top__l__o__A2__a__cr__s2__p*top__l__o__A2__a__cr__s1__s__c(k) if k<top__l__o__A2__a__cr__s1__s__n else top__l__o__A2__a__cr__s2__q*top__l__nb__W0__c(k-top__l__o__A2__a__cr__s1__s__n)

def top__l__o__A2__a__cr__s2__s__t0(k: Nat) -> Real:
    return top__l__o__A2__a__cr__s1__s__t(k) if k<top__l__o__A2__a__cr__s1__s__n else top__l__nb__W0__t(k-top__l__o__A2__a__cr__s1__s__n)

# Left out here: 460 repetitive lines, which define top__l__o__A2__a__cr__s2__s__c, top__l__o__A2__a__cr__s2__s__t, top__l__o__A2__a__cr__s2__s__ev, top__l__o__A2__a__cr__p2__zs, top__l__o__A2__a__cr__p2__n_, top__l__o__A2__a__cr__p2__o_, top__l__o__A2__a__cr__p2__z, top__l__o__A2__a__cr__p2__lo, top__l__o__A2__a__cr__p2__tl, top__l__o__A2__a__cr__Nn, top__l__o__A2__a__cr__DD, top__l__o__A2__a__oh and more.

def top__l__o__A2__a__iv__m__s__c0(k: Nat) -> Real:
    return top__l__o__A2__a__iv__R__c(k//top__l__nb__W0__n)*top__l__nb__W0__c(k%top__l__nb__W0__n)

def top__l__o__A2__a__iv__m__s__t0(k: Nat) -> Real:
    return top__l__o__A2__a__iv__R__t(k//top__l__nb__W0__n)+top__l__nb__W0__t(k%top__l__nb__W0__n)

# Left out here: 318 repetitive lines, which define top__l__o__A2__a__iv__m__s__c, top__l__o__A2__a__iv__m__s__t, top__l__o__A2__a__iv__m__s__ev, top__l__o__A2__a__iv__p__zs, top__l__o__A2__a__iv__p__n_, top__l__o__A2__a__iv__p__o_, top__l__o__A2__a__iv__p__z, top__l__o__A2__a__iv__p__lo, top__l__o__A2__a__iv__p__tl, top__l__o__A2__a__iv__q__zs, top__l__o__A2__a__iv__q__n_, top__l__o__A2__a__iv__q__o_ and more.

assert top__l__o__A2__a__z==0.0 and all((top__l__nb__W0__c(k)>=0.0) for k in range(top__l__nb__W0__n))  # top__l__o__A2__h0

def top__l__o__ne__w(i: Nat, j: Nat) -> Real:
    return top__l__o__w(i,j)

def top__l__o__ne__C__nb_() -> Nat: ...
top__l__o__ne__C__nb = top__l__o__ne__C__nb_()

def top__l__o__ne__C__nx_() -> Nat: ...
top__l__o__ne__C__nx = top__l__o__ne__C__nx_()

def top__l__o__ne__C__nz_() -> Nat: ...
top__l__o__ne__C__nz = top__l__o__ne__C__nz_()

def top__l__o__ne__C__X__m(i: Nat) -> Nat:
    return top__l__o__P__X__m(i)

def top__l__o__ne__C__X__w(i: Nat) -> Nat:
    return top__l__o__P__X__w(i)

def top__l__o__ne__C__X__a0(i: Nat) -> Real:
    return top__l__o__P__X__a0(i)

def top__l__o__ne__C__X__cen(i: Nat) -> Real:
    return top__l__o__P__X__cen(i)

def top__l__o__ne__C__X__C(i: Nat) -> Real:
    return top__l__o__P__X__C(i)

def top__l__o__ne__C__X__c(i: Nat) -> Real:
    return top__l__o__ne__C__X__cen(top__l__o__ne__C__X__w(i))

def top__l__o__ne__C__X__a(i: Nat) -> Real:
    return top__l__o__ne__C__X__a0(i) if top__l__o__ne__C__X__a0(i)>0 else 1.0

def top__l__o__ne__C__Z__m(i: Nat) -> Nat:
    return top__l__o__P__Z__m(i)

def top__l__o__ne__C__Z__w(i: Nat) -> Nat:
    return top__l__o__P__Z__w(i)

def top__l__o__ne__C__Z__a0(i: Nat) -> Real:
    return top__l__o__P__Z__a0(i)

def top__l__o__ne__C__Z__cen(i: Nat) -> Real:
    return top__l__o__P__Z__cen(i)

def top__l__o__ne__C__Z__C(i: Nat) -> Real:
    return top__l__o__P__Z__C(i)

def top__l__o__ne__C__Z__c(i: Nat) -> Real:
    return top__l__o__ne__C__Z__cen(top__l__o__ne__C__Z__w(i))

def top__l__o__ne__C__Z__a(i: Nat) -> Real:
    return top__l__o__ne__C__Z__a0(i) if top__l__o__ne__C__Z__a0(i)>0 else 1.0

def top__l__o__ne__C__b__ix(i: Nat) -> Nat:
    return top__l__o__P__b__ix(i)

def top__l__o__ne__C__b__iy(i: Nat) -> Nat:
    return top__l__o__P__b__iy(i)

def top__l__o__ne__C__b__iz(i: Nat) -> Nat:
    return top__l__o__P__b__iz(i)

def top__l__o__ne__C__F__ln(i: Nat) -> Nat:
    return top__l__o__P__F__ln(top__l__o__m+i)

def top__l__o__ne__C__F__id(i: Nat, k: Nat) -> Nat:
    return top__l__o__P__F__id(top__l__o__m+i,k)

def top__l__o__ne__C__F__c(i: Nat, k: Nat) -> Real:
    return top__l__o__P__F__c(top__l__o__m+i,k)

top__l__o__ne__X__o = 0

def top__l__o__ne__X__nb_() -> Nat: ...
top__l__o__ne__X__nb = top__l__o__ne__X__nb_()

def top__l__o__ne__X__nx_() -> Nat: ...
top__l__o__ne__X__nx = top__l__o__ne__X__nx_()

def top__l__o__ne__X__nz_() -> Nat: ...
top__l__o__ne__X__nz = top__l__o__ne__X__nz_()

def top__l__o__ne__X__X__m(i: Nat) -> Nat:
    return top__l__o__P__X__m(i)

def top__l__o__ne__X__X__w(i: Nat) -> Nat:
    return top__l__o__P__X__w(i)

def top__l__o__ne__X__X__a0(i: Nat) -> Real:
    return top__l__o__P__X__a0(i)

def top__l__o__ne__X__X__cen(i: Nat) -> Real:
    return top__l__o__P__X__cen(i)

def top__l__o__ne__X__X__C(i: Nat) -> Real:
    return top__l__o__P__X__C(i)

def top__l__o__ne__X__X__c(i: Nat) -> Real:
    return top__l__o__ne__X__X__cen(top__l__o__ne__X__X__w(i))

def top__l__o__ne__X__X__a(i: Nat) -> Real:
    return top__l__o__ne__X__X__a0(i) if top__l__o__ne__X__X__a0(i)>0 else 1.0

def top__l__o__ne__X__Z__m(i: Nat) -> Nat:
    return top__l__o__P__Z__m(i)

def top__l__o__ne__X__Z__w(i: Nat) -> Nat:
    return top__l__o__P__Z__w(i)

def top__l__o__ne__X__Z__a0(i: Nat) -> Real:
    return top__l__o__P__Z__a0(i)

def top__l__o__ne__X__Z__cen(i: Nat) -> Real:
    return top__l__o__P__Z__cen(i)

def top__l__o__ne__X__Z__C(i: Nat) -> Real:
    return top__l__o__P__Z__C(i)

def top__l__o__ne__X__Z__c(i: Nat) -> Real:
    return top__l__o__ne__X__Z__cen(top__l__o__ne__X__Z__w(i))

def top__l__o__ne__X__Z__a(i: Nat) -> Real:
    return top__l__o__ne__X__Z__a0(i) if top__l__o__ne__X__Z__a0(i)>0 else 1.0

def top__l__o__ne__X__b__ix(i: Nat) -> Nat:
    return top__l__o__P__b__ix(i)

def top__l__o__ne__X__b__iy(i: Nat) -> Nat:
    return top__l__o__P__b__iy(i)

def top__l__o__ne__X__b__iz(i: Nat) -> Nat:
    return top__l__o__P__b__iz(i)

def top__l__o__ne__X__F__ln(i: Nat) -> Nat:
    return top__l__o__P__F__ln(top__l__o__ne__X__o+i)

def top__l__o__ne__X__F__id(i: Nat, k: Nat) -> Nat:
    return top__l__o__P__F__id(top__l__o__ne__X__o+i,k)

def top__l__o__ne__X__F__c(i: Nat, k: Nat) -> Real:
    return top__l__o__P__F__c(top__l__o__ne__X__o+i,k)

def top__l__o__ne__ox__p__x__J__M(n: Nat, m: Nat, A: Real, B: Real, C: Real, D: Real, E: Real) -> Real:
    return sum((real(factorial(k)*choose(n,k)*choose(m,k))*E**k*Mo(n-k,A,C)*Mo(m-k,B,D)) for k in range(min(n,m)+1))

def top__l__o__ne__ox__p__x__J__J(n: Nat, a: Real, c: Real, C: Real, m: Nat, b: Real, d: Real, D: Real, v: Real, t: Real, y: Real) -> Real:
    p = a+b+t
    P = (a*c+b*d+t*y)/p
    return exp(-(a*b*(c-d)**2+a*t*(c-y)**2+b*t*(d-y)**2)/p)*(sqrt(pi/p)*top__l__o__ne__ox__p__x__J__M(n,m,P-c,v*(P-d),C+1/(2*p),D+v**2/(2*p),v/(2*p)))

def top__l__o__ne__ox__p__x__J__K(n: Nat, a: Real, c: Real, C: Real, m: Nat, b: Real, d: Real, D: Real, t: Real) -> Real:
    l = t/(b+t)
    return sqrt(pi/(b+t))*top__l__o__ne__ox__p__x__J__J(n,a,c,C,m,b*l,d,D+1/(2*(b+t)),l,0.0,0.0)

def top__l__o__ne__ox__p__x__u(n: Nat, m: Nat, i: Nat, j: Nat, s: Real, t: Real, y: Real) -> Real:
    return top__l__o__ne__ox__p__x__J__J(n,top__l__o__ne__X__X__a(i),top__l__o__ne__X__X__c(i)+s,top__l__o__ne__X__X__C(i),m,top__l__o__ne__X__X__a(j),top__l__o__ne__X__X__c(j),top__l__o__ne__X__X__C(j),1.0,t,y)

def top__l__o__ne__ox__p__x__o(i: Nat, j: Nat, s: Real) -> Real:
    return top__l__o__ne__ox__p__x__u(top__l__o__ne__X__X__m(i),top__l__o__ne__X__X__m(j),i,j,s,0.0,0.0)

def top__l__o__ne__ox__p__x__p(i: Nat, j: Nat, t: Real, y: Real) -> Real:
    return top__l__o__ne__ox__p__x__u(top__l__o__ne__X__X__m(i),top__l__o__ne__X__X__m(j),i,j,0.0,t,y)

def top__l__o__ne__ox__p__x__v(n: Nat, i: Nat, j: Nat) -> Real:
    return real(top__l__o__ne__X__X__m(j))*(1+2*top__l__o__ne__X__X__a(j)*top__l__o__ne__X__X__C(j))*top__l__o__ne__ox__p__x__u(n,top__l__o__ne__X__X__m(j)-1,i,j,0.0,0.0,0.0)-2*top__l__o__ne__X__X__a(j)*top__l__o__ne__ox__p__x__u(n,top__l__o__ne__X__X__m(j)+1,i,j,0.0,0.0,0.0)

def top__l__o__ne__ox__p__x__k(i: Nat, j: Nat) -> Real:
    return real(top__l__o__ne__X__X__m(i))*(1+2*top__l__o__ne__X__X__a(i)*top__l__o__ne__X__X__C(i))*top__l__o__ne__ox__p__x__v(top__l__o__ne__X__X__m(i)-1,i,j)-2*top__l__o__ne__X__X__a(i)*top__l__o__ne__ox__p__x__v(top__l__o__ne__X__X__m(i)+1,i,j)

def top__l__o__ne__ox__p__x__c(i: Nat, j: Nat, t: Real) -> Real:
    return top__l__o__ne__ox__p__x__J__K(top__l__o__ne__X__X__m(i),top__l__o__ne__X__X__a(i),top__l__o__ne__X__X__c(i),top__l__o__ne__X__X__C(i),top__l__o__ne__X__X__m(j),top__l__o__ne__X__X__a(j),top__l__o__ne__X__X__c(j),top__l__o__ne__X__X__C(j),t)

def top__l__o__ne__ox__p__z__J__M(n: Nat, m: Nat, A: Real, B: Real, C: Real, D: Real, E: Real) -> Real:
    return sum((real(factorial(k)*choose(n,k)*choose(m,k))*E**k*Mo(n-k,A,C)*Mo(m-k,B,D)) for k in range(min(n,m)+1))

def top__l__o__ne__ox__p__z__J__J(n: Nat, a: Real, c: Real, C: Real, m: Nat, b: Real, d: Real, D: Real, v: Real, t: Real, y: Real) -> Real:
    p = a+b+t
    P = (a*c+b*d+t*y)/p
    return exp(-(a*b*(c-d)**2+a*t*(c-y)**2+b*t*(d-y)**2)/p)*(sqrt(pi/p)*top__l__o__ne__ox__p__z__J__M(n,m,P-c,v*(P-d),C+1/(2*p),D+v**2/(2*p),v/(2*p)))

def top__l__o__ne__ox__p__z__J__K(n: Nat, a: Real, c: Real, C: Real, m: Nat, b: Real, d: Real, D: Real, t: Real) -> Real:
    l = t/(b+t)
    return sqrt(pi/(b+t))*top__l__o__ne__ox__p__z__J__J(n,a,c,C,m,b*l,d,D+1/(2*(b+t)),l,0.0,0.0)

def top__l__o__ne__ox__p__z__u(n: Nat, m: Nat, i: Nat, j: Nat, s: Real, t: Real, y: Real) -> Real:
    return top__l__o__ne__ox__p__z__J__J(n,top__l__o__ne__X__Z__a(i),top__l__o__ne__X__Z__c(i)+s,top__l__o__ne__X__Z__C(i),m,top__l__o__ne__X__Z__a(j),top__l__o__ne__X__Z__c(j),top__l__o__ne__X__Z__C(j),1.0,t,y)

def top__l__o__ne__ox__p__z__o(i: Nat, j: Nat, s: Real) -> Real:
    return top__l__o__ne__ox__p__z__u(top__l__o__ne__X__Z__m(i),top__l__o__ne__X__Z__m(j),i,j,s,0.0,0.0)

def top__l__o__ne__ox__p__z__p(i: Nat, j: Nat, t: Real, y: Real) -> Real:
    return top__l__o__ne__ox__p__z__u(top__l__o__ne__X__Z__m(i),top__l__o__ne__X__Z__m(j),i,j,0.0,t,y)

def top__l__o__ne__ox__p__z__v(n: Nat, i: Nat, j: Nat) -> Real:
    return real(top__l__o__ne__X__Z__m(j))*(1+2*top__l__o__ne__X__Z__a(j)*top__l__o__ne__X__Z__C(j))*top__l__o__ne__ox__p__z__u(n,top__l__o__ne__X__Z__m(j)-1,i,j,0.0,0.0,0.0)-2*top__l__o__ne__X__Z__a(j)*top__l__o__ne__ox__p__z__u(n,top__l__o__ne__X__Z__m(j)+1,i,j,0.0,0.0,0.0)

def top__l__o__ne__ox__p__z__k(i: Nat, j: Nat) -> Real:
    return real(top__l__o__ne__X__Z__m(i))*(1+2*top__l__o__ne__X__Z__a(i)*top__l__o__ne__X__Z__C(i))*top__l__o__ne__ox__p__z__v(top__l__o__ne__X__Z__m(i)-1,i,j)-2*top__l__o__ne__X__Z__a(i)*top__l__o__ne__ox__p__z__v(top__l__o__ne__X__Z__m(i)+1,i,j)

def top__l__o__ne__ox__p__z__c(i: Nat, j: Nat, t: Real) -> Real:
    return top__l__o__ne__ox__p__z__J__K(top__l__o__ne__X__Z__m(i),top__l__o__ne__X__Z__a(i),top__l__o__ne__X__Z__c(i),top__l__o__ne__X__Z__C(i),top__l__o__ne__X__Z__m(j),top__l__o__ne__X__Z__a(j),top__l__o__ne__X__Z__c(j),top__l__o__ne__X__Z__C(j),t)

@table(top__l__o__ne__X__nx, top__l__o__ne__X__nx)
def top__l__o__ne__ox__p__X(i: Nat, j: Nat) -> Real:
    return top__l__o__ne__ox__p__x__o(i,j,0.0)

@table(top__l__o__ne__X__nz, top__l__o__ne__X__nz)
def top__l__o__ne__ox__p__Z(i: Nat, j: Nat) -> Real:
    return top__l__o__ne__ox__p__z__o(i,j,0.0)

@table(top__l__o__ne__X__nx, top__l__o__ne__X__nx)
def top__l__o__ne__ox__p__U(i: Nat, j: Nat) -> Real:
    return top__l__o__ne__ox__p__x__k(i,j)

@table(top__l__o__ne__X__nz, top__l__o__ne__X__nz)
def top__l__o__ne__ox__p__W(i: Nat, j: Nat) -> Real:
    return top__l__o__ne__ox__p__z__k(i,j)

def top__l__o__ne__ox__p__f(i: Nat, j: Nat) -> Real:
    return top__l__o__ne__ox__p__X(top__l__o__ne__X__b__ix(i),top__l__o__ne__X__b__ix(j))*top__l__o__ne__ox__p__X(top__l__o__ne__X__b__iy(i),top__l__o__ne__X__b__iy(j))*top__l__o__ne__ox__p__Z(top__l__o__ne__X__b__iz(i),top__l__o__ne__X__b__iz(j))

def top__l__o__ne__ox__p__k(i: Nat, j: Nat) -> Real:
    a = top__l__o__ne__ox__p__X(top__l__o__ne__X__b__ix(i),top__l__o__ne__X__b__ix(j))
    b = top__l__o__ne__ox__p__X(top__l__o__ne__X__b__iy(i),top__l__o__ne__X__b__iy(j))
    c = top__l__o__ne__ox__p__Z(top__l__o__ne__X__b__iz(i),top__l__o__ne__X__b__iz(j))
    return top__l__o__ne__ox__p__U(top__l__o__ne__X__b__ix(i),top__l__o__ne__X__b__ix(j))*b*c+a*top__l__o__ne__ox__p__U(top__l__o__ne__X__b__iy(i),top__l__o__ne__X__b__iy(j))*c+a*b*top__l__o__ne__ox__p__W(top__l__o__ne__X__b__iz(i),top__l__o__ne__X__b__iz(j))

def top__l__o__ne__ox__t__m(i: Nat, j: Nat) -> Real:
    return top__l__o__ne__ox__p__f(i,j)

@table(top__l__o__ne__X__nb, top__l__o__ne__X__nb)
def top__l__o__ne__ox__t__t(j: Nat, i: Nat) -> Real:
    return top__l__o__ne__ox__t__m(i,j)

@table(top__l__o__m, top__l__o__ne__X__nb)
def top__l__o__ne__ox__t__h(a: Nat, j: Nat) -> Real:
    return sum((top__l__o__ne__X__F__c(a,k)*top__l__o__ne__ox__t__t(j,top__l__o__ne__X__F__id(a,k))) for k in range(top__l__o__ne__X__F__ln(a)))

@table(top__l__o__m, top__l__o__m)
def top__l__o__ne__ox__t__f(a: Nat, b: Nat) -> Real:
    return sum((top__l__o__ne__X__F__c(b,k)*top__l__o__ne__ox__t__h(a,top__l__o__ne__X__F__id(b,k))) for k in range(top__l__o__ne__X__F__ln(b)))

def top__l__o__ne__ox__f(i: Nat, j: Nat) -> Real:
    return top__l__o__ne__ox__t__f(i,j)

def top__l__o__ne__ov__x__J__M(n: Nat, m: Nat, A: Real, B: Real, C: Real, D: Real, E: Real) -> Real:
    return sum((real(factorial(k)*choose(n,k)*choose(m,k))*E**k*Mo(n-k,A,C)*Mo(m-k,B,D)) for k in range(min(n,m)+1))

def top__l__o__ne__ov__x__J__J(n: Nat, a: Real, c: Real, C: Real, m: Nat, b: Real, d: Real, D: Real, v: Real, t: Real, y: Real) -> Real:
    p = a+b+t
    P = (a*c+b*d+t*y)/p
    return exp(-(a*b*(c-d)**2+a*t*(c-y)**2+b*t*(d-y)**2)/p)*(sqrt(pi/p)*top__l__o__ne__ov__x__J__M(n,m,P-c,v*(P-d),C+1/(2*p),D+v**2/(2*p),v/(2*p)))

def top__l__o__ne__ov__x__J__K(n: Nat, a: Real, c: Real, C: Real, m: Nat, b: Real, d: Real, D: Real, t: Real) -> Real:
    l = t/(b+t)
    return sqrt(pi/(b+t))*top__l__o__ne__ov__x__J__J(n,a,c,C,m,b*l,d,D+1/(2*(b+t)),l,0.0,0.0)

def top__l__o__ne__ov__x__u(n: Nat, m: Nat, i: Nat, j: Nat, s: Real, t: Real, y: Real) -> Real:
    return top__l__o__ne__ov__x__J__J(n,top__l__o__A1__F__b__X__a(i),top__l__o__A1__F__b__X__c(i)+s,top__l__o__A1__F__b__X__C(i),m,top__l__o__P__X__a(j),top__l__o__P__X__c(j),top__l__o__P__X__C(j),1.0,t,y)

def top__l__o__ne__ov__x__o(i: Nat, j: Nat, s: Real) -> Real:
    return top__l__o__ne__ov__x__u(top__l__o__A1__F__b__X__m(i),top__l__o__P__X__m(j),i,j,s,0.0,0.0)

def top__l__o__ne__ov__x__p(i: Nat, j: Nat, t: Real, y: Real) -> Real:
    return top__l__o__ne__ov__x__u(top__l__o__A1__F__b__X__m(i),top__l__o__P__X__m(j),i,j,0.0,t,y)

def top__l__o__ne__ov__x__v(n: Nat, i: Nat, j: Nat) -> Real:
    return real(top__l__o__P__X__m(j))*(1+2*top__l__o__P__X__a(j)*top__l__o__P__X__C(j))*top__l__o__ne__ov__x__u(n,top__l__o__P__X__m(j)-1,i,j,0.0,0.0,0.0)-2*top__l__o__P__X__a(j)*top__l__o__ne__ov__x__u(n,top__l__o__P__X__m(j)+1,i,j,0.0,0.0,0.0)

def top__l__o__ne__ov__x__k(i: Nat, j: Nat) -> Real:
    return real(top__l__o__A1__F__b__X__m(i))*(1+2*top__l__o__A1__F__b__X__a(i)*top__l__o__A1__F__b__X__C(i))*top__l__o__ne__ov__x__v(top__l__o__A1__F__b__X__m(i)-1,i,j)-2*top__l__o__A1__F__b__X__a(i)*top__l__o__ne__ov__x__v(top__l__o__A1__F__b__X__m(i)+1,i,j)

def top__l__o__ne__ov__x__c(i: Nat, j: Nat, t: Real) -> Real:
    return top__l__o__ne__ov__x__J__K(top__l__o__A1__F__b__X__m(i),top__l__o__A1__F__b__X__a(i),top__l__o__A1__F__b__X__c(i),top__l__o__A1__F__b__X__C(i),top__l__o__P__X__m(j),top__l__o__P__X__a(j),top__l__o__P__X__c(j),top__l__o__P__X__C(j),t)

def top__l__o__ne__ov__z__J__M(n: Nat, m: Nat, A: Real, B: Real, C: Real, D: Real, E: Real) -> Real:
    return sum((real(factorial(k)*choose(n,k)*choose(m,k))*E**k*Mo(n-k,A,C)*Mo(m-k,B,D)) for k in range(min(n,m)+1))

def top__l__o__ne__ov__z__J__J(n: Nat, a: Real, c: Real, C: Real, m: Nat, b: Real, d: Real, D: Real, v: Real, t: Real, y: Real) -> Real:
    p = a+b+t
    P = (a*c+b*d+t*y)/p
    return exp(-(a*b*(c-d)**2+a*t*(c-y)**2+b*t*(d-y)**2)/p)*(sqrt(pi/p)*top__l__o__ne__ov__z__J__M(n,m,P-c,v*(P-d),C+1/(2*p),D+v**2/(2*p),v/(2*p)))

def top__l__o__ne__ov__z__J__K(n: Nat, a: Real, c: Real, C: Real, m: Nat, b: Real, d: Real, D: Real, t: Real) -> Real:
    l = t/(b+t)
    return sqrt(pi/(b+t))*top__l__o__ne__ov__z__J__J(n,a,c,C,m,b*l,d,D+1/(2*(b+t)),l,0.0,0.0)

def top__l__o__ne__ov__z__u(n: Nat, m: Nat, i: Nat, j: Nat, s: Real, t: Real, y: Real) -> Real:
    return top__l__o__ne__ov__z__J__J(n,top__l__o__A1__F__b__Z__a(i),top__l__o__A1__F__b__Z__c(i)+s,top__l__o__A1__F__b__Z__C(i),m,top__l__o__P__Z__a(j),top__l__o__P__Z__c(j),top__l__o__P__Z__C(j),1.0,t,y)

def top__l__o__ne__ov__z__o(i: Nat, j: Nat, s: Real) -> Real:
    return top__l__o__ne__ov__z__u(top__l__o__A1__F__b__Z__m(i),top__l__o__P__Z__m(j),i,j,s,0.0,0.0)

def top__l__o__ne__ov__z__p(i: Nat, j: Nat, t: Real, y: Real) -> Real:
    return top__l__o__ne__ov__z__u(top__l__o__A1__F__b__Z__m(i),top__l__o__P__Z__m(j),i,j,0.0,t,y)

def top__l__o__ne__ov__z__v(n: Nat, i: Nat, j: Nat) -> Real:
    return real(top__l__o__P__Z__m(j))*(1+2*top__l__o__P__Z__a(j)*top__l__o__P__Z__C(j))*top__l__o__ne__ov__z__u(n,top__l__o__P__Z__m(j)-1,i,j,0.0,0.0,0.0)-2*top__l__o__P__Z__a(j)*top__l__o__ne__ov__z__u(n,top__l__o__P__Z__m(j)+1,i,j,0.0,0.0,0.0)

def top__l__o__ne__ov__z__k(i: Nat, j: Nat) -> Real:
    return real(top__l__o__A1__F__b__Z__m(i))*(1+2*top__l__o__A1__F__b__Z__a(i)*top__l__o__A1__F__b__Z__C(i))*top__l__o__ne__ov__z__v(top__l__o__A1__F__b__Z__m(i)-1,i,j)-2*top__l__o__A1__F__b__Z__a(i)*top__l__o__ne__ov__z__v(top__l__o__A1__F__b__Z__m(i)+1,i,j)

def top__l__o__ne__ov__z__c(i: Nat, j: Nat, t: Real) -> Real:
    return top__l__o__ne__ov__z__J__K(top__l__o__A1__F__b__Z__m(i),top__l__o__A1__F__b__Z__a(i),top__l__o__A1__F__b__Z__c(i),top__l__o__A1__F__b__Z__C(i),top__l__o__P__Z__m(j),top__l__o__P__Z__a(j),top__l__o__P__Z__c(j),top__l__o__P__Z__C(j),t)

@table(top__l__o__d__nr+1, top__l__o__A1__F__b__X__n, top__l__o__P__nx)
def top__l__o__ne__ov__X(r: Nat, i: Nat, j: Nat) -> Real:
    return top__l__o__ne__ov__x__o(i,j,top__l__o__d__r(r))

@table(top__l__o__A1__F__b__X__n, top__l__o__P__nx)
def top__l__o__ne__ov__Y(i: Nat, j: Nat) -> Real:
    return top__l__o__ne__ov__x__o(i,j,0.0)

@table(top__l__o__d__nz+1, top__l__o__A1__F__b__Z__n, top__l__o__P__nz)
def top__l__o__ne__ov__Z(r: Nat, i: Nat, j: Nat) -> Real:
    return top__l__o__ne__ov__z__o(i,j,top__l__o__d__z(r))

def top__l__o__ne__ov__t__m(y: Nat, i: Nat, j: Nat) -> Real:
    return top__l__o__ne__ov__X(top__l__o__d__ir(y),top__l__o__A1__F__b__ix(i),top__l__o__P__b__ix(j))*top__l__o__ne__ov__Y(top__l__o__A1__F__b__iy(i),top__l__o__P__b__iy(j))*top__l__o__ne__ov__Z(top__l__o__d__iz(y),top__l__o__A1__F__b__iz(i),top__l__o__P__b__iz(j))

@table(top__l__o__d__ny, top__l__o__A1__F__n, top__l__o__P__nb)
def top__l__o__ne__ov__t__h(y: Nat, a: Nat, j: Nat) -> Real:
    return sum((top__l__o__A1__F__c(a,k)*top__l__o__ne__ov__t__m(y,top__l__o__A1__F__id(a,k),j)) for k in range(top__l__o__A1__F__ln(a)))

@table(top__l__o__d__ny, top__l__o__A1__F__n, top__l__o__P__n)
def top__l__o__ne__ov__t__f(y: Nat, a: Nat, b: Nat) -> Real:
    return sum((top__l__o__P__F__c(b,k)*top__l__o__ne__ov__t__h(y,a,top__l__o__P__F__id(b,k))) for k in range(top__l__o__P__F__ln(b)))

def top__l__o__ne__ov__f(y: Nat, a: Nat, b: Nat) -> Real:
    return top__l__o__ne__ov__t__f(y,a,b)

def top__l__o__ne__pt__x__J__M(n: Nat, m: Nat, A: Real, B: Real, C: Real, D: Real, E: Real) -> Real:
    return sum((real(factorial(k)*choose(n,k)*choose(m,k))*E**k*Mo(n-k,A,C)*Mo(m-k,B,D)) for k in range(min(n,m)+1))

def top__l__o__ne__pt__x__J__J(n: Nat, a: Real, c: Real, C: Real, m: Nat, b: Real, d: Real, D: Real, v: Real, t: Real, y: Real) -> Real:
    p = a+b+t
    P = (a*c+b*d+t*y)/p
    return exp(-(a*b*(c-d)**2+a*t*(c-y)**2+b*t*(d-y)**2)/p)*(sqrt(pi/p)*top__l__o__ne__pt__x__J__M(n,m,P-c,v*(P-d),C+1/(2*p),D+v**2/(2*p),v/(2*p)))

def top__l__o__ne__pt__x__J__K(n: Nat, a: Real, c: Real, C: Real, m: Nat, b: Real, d: Real, D: Real, t: Real) -> Real:
    l = t/(b+t)
    return sqrt(pi/(b+t))*top__l__o__ne__pt__x__J__J(n,a,c,C,m,b*l,d,D+1/(2*(b+t)),l,0.0,0.0)

def top__l__o__ne__pt__x__u(n: Nat, m: Nat, i: Nat, j: Nat, s: Real, t: Real, y: Real) -> Real:
    return top__l__o__ne__pt__x__J__J(n,top__l__o__ne__C__X__a(i),top__l__o__ne__C__X__c(i)+s,top__l__o__ne__C__X__C(i),m,top__l__o__ne__C__X__a(j),top__l__o__ne__C__X__c(j),top__l__o__ne__C__X__C(j),1.0,t,y)

def top__l__o__ne__pt__x__o(i: Nat, j: Nat, s: Real) -> Real:
    return top__l__o__ne__pt__x__u(top__l__o__ne__C__X__m(i),top__l__o__ne__C__X__m(j),i,j,s,0.0,0.0)

def top__l__o__ne__pt__x__p(i: Nat, j: Nat, t: Real, y: Real) -> Real:
    return top__l__o__ne__pt__x__u(top__l__o__ne__C__X__m(i),top__l__o__ne__C__X__m(j),i,j,0.0,t,y)

def top__l__o__ne__pt__x__v(n: Nat, i: Nat, j: Nat) -> Real:
    return real(top__l__o__ne__C__X__m(j))*(1+2*top__l__o__ne__C__X__a(j)*top__l__o__ne__C__X__C(j))*top__l__o__ne__pt__x__u(n,top__l__o__ne__C__X__m(j)-1,i,j,0.0,0.0,0.0)-2*top__l__o__ne__C__X__a(j)*top__l__o__ne__pt__x__u(n,top__l__o__ne__C__X__m(j)+1,i,j,0.0,0.0,0.0)

def top__l__o__ne__pt__x__k(i: Nat, j: Nat) -> Real:
    return real(top__l__o__ne__C__X__m(i))*(1+2*top__l__o__ne__C__X__a(i)*top__l__o__ne__C__X__C(i))*top__l__o__ne__pt__x__v(top__l__o__ne__C__X__m(i)-1,i,j)-2*top__l__o__ne__C__X__a(i)*top__l__o__ne__pt__x__v(top__l__o__ne__C__X__m(i)+1,i,j)

def top__l__o__ne__pt__x__c(i: Nat, j: Nat, t: Real) -> Real:
    return top__l__o__ne__pt__x__J__K(top__l__o__ne__C__X__m(i),top__l__o__ne__C__X__a(i),top__l__o__ne__C__X__c(i),top__l__o__ne__C__X__C(i),top__l__o__ne__C__X__m(j),top__l__o__ne__C__X__a(j),top__l__o__ne__C__X__c(j),top__l__o__ne__C__X__C(j),t)

def top__l__o__ne__pt__z__J__M(n: Nat, m: Nat, A: Real, B: Real, C: Real, D: Real, E: Real) -> Real:
    return sum((real(factorial(k)*choose(n,k)*choose(m,k))*E**k*Mo(n-k,A,C)*Mo(m-k,B,D)) for k in range(min(n,m)+1))

def top__l__o__ne__pt__z__J__J(n: Nat, a: Real, c: Real, C: Real, m: Nat, b: Real, d: Real, D: Real, v: Real, t: Real, y: Real) -> Real:
    p = a+b+t
    P = (a*c+b*d+t*y)/p
    return exp(-(a*b*(c-d)**2+a*t*(c-y)**2+b*t*(d-y)**2)/p)*(sqrt(pi/p)*top__l__o__ne__pt__z__J__M(n,m,P-c,v*(P-d),C+1/(2*p),D+v**2/(2*p),v/(2*p)))

def top__l__o__ne__pt__z__J__K(n: Nat, a: Real, c: Real, C: Real, m: Nat, b: Real, d: Real, D: Real, t: Real) -> Real:
    l = t/(b+t)
    return sqrt(pi/(b+t))*top__l__o__ne__pt__z__J__J(n,a,c,C,m,b*l,d,D+1/(2*(b+t)),l,0.0,0.0)

def top__l__o__ne__pt__z__u(n: Nat, m: Nat, i: Nat, j: Nat, s: Real, t: Real, y: Real) -> Real:
    return top__l__o__ne__pt__z__J__J(n,top__l__o__ne__C__Z__a(i),top__l__o__ne__C__Z__c(i)+s,top__l__o__ne__C__Z__C(i),m,top__l__o__ne__C__Z__a(j),top__l__o__ne__C__Z__c(j),top__l__o__ne__C__Z__C(j),1.0,t,y)

def top__l__o__ne__pt__z__o(i: Nat, j: Nat, s: Real) -> Real:
    return top__l__o__ne__pt__z__u(top__l__o__ne__C__Z__m(i),top__l__o__ne__C__Z__m(j),i,j,s,0.0,0.0)

def top__l__o__ne__pt__z__p(i: Nat, j: Nat, t: Real, y: Real) -> Real:
    return top__l__o__ne__pt__z__u(top__l__o__ne__C__Z__m(i),top__l__o__ne__C__Z__m(j),i,j,0.0,t,y)

def top__l__o__ne__pt__z__v(n: Nat, i: Nat, j: Nat) -> Real:
    return real(top__l__o__ne__C__Z__m(j))*(1+2*top__l__o__ne__C__Z__a(j)*top__l__o__ne__C__Z__C(j))*top__l__o__ne__pt__z__u(n,top__l__o__ne__C__Z__m(j)-1,i,j,0.0,0.0,0.0)-2*top__l__o__ne__C__Z__a(j)*top__l__o__ne__pt__z__u(n,top__l__o__ne__C__Z__m(j)+1,i,j,0.0,0.0,0.0)

def top__l__o__ne__pt__z__k(i: Nat, j: Nat) -> Real:
    return real(top__l__o__ne__C__Z__m(i))*(1+2*top__l__o__ne__C__Z__a(i)*top__l__o__ne__C__Z__C(i))*top__l__o__ne__pt__z__v(top__l__o__ne__C__Z__m(i)-1,i,j)-2*top__l__o__ne__C__Z__a(i)*top__l__o__ne__pt__z__v(top__l__o__ne__C__Z__m(i)+1,i,j)

def top__l__o__ne__pt__z__c(i: Nat, j: Nat, t: Real) -> Real:
    return top__l__o__ne__pt__z__J__K(top__l__o__ne__C__Z__m(i),top__l__o__ne__C__Z__a(i),top__l__o__ne__C__Z__c(i),top__l__o__ne__C__Z__C(i),top__l__o__ne__C__Z__m(j),top__l__o__ne__C__Z__a(j),top__l__o__ne__C__Z__c(j),top__l__o__ne__C__Z__C(j),t)

@table(top__l__o__d__nr+1, top__l__o__ne__C__nx, top__l__o__ne__C__nx, top__l__nb__W0__n)
def top__l__o__ne__pt__X(r: Nat, i: Nat, j: Nat, k: Nat) -> Real:
    return top__l__o__ne__pt__x__p(i,j,top__l__o__Wg__s__t(k),top__l__o__d__r(r))

@table(top__l__o__ne__C__nx, top__l__o__ne__C__nx, top__l__nb__W0__n)
def top__l__o__ne__pt__Y(i: Nat, j: Nat, k: Nat) -> Real:
    return top__l__o__ne__pt__x__p(i,j,top__l__o__Wg__s__t(k),0.0)

@table(top__l__o__d__nz+1, top__l__o__ne__C__nz, top__l__o__ne__C__nz, top__l__nb__W0__n)
def top__l__o__ne__pt__Z(r: Nat, i: Nat, j: Nat, k: Nat) -> Real:
    return top__l__o__Wg__s__c(k)*top__l__o__ne__pt__z__p(i,j,top__l__o__Wg__s__t(k),top__l__o__d__z(r))

@table(top__l__o__d__ny, top__l__o__ne__C__nb, top__l__o__ne__C__nb)
def top__l__o__ne__pt__m(y: Nat, j: Nat, i: Nat) -> Real:
    a = top__l__o__ne__C__b__ix(i)
    b = top__l__o__ne__C__b__ix(j)
    c = top__l__o__ne__C__b__iy(i)
    e = top__l__o__ne__C__b__iy(j)
    u = top__l__o__ne__C__b__iz(i)
    v = top__l__o__ne__C__b__iz(j)
    r = top__l__o__d__ir(y)
    s = top__l__o__d__iz(y)
    return sum((top__l__o__ne__pt__X(r,a,b,k)*top__l__o__ne__pt__Y(c,e,k)*top__l__o__ne__pt__Z(s,u,v,k)) for k in range(top__l__nb__W0__n))

def top__l__o__ne__pt__t__m(y: Nat, i: Nat, j: Nat) -> Real:
    return top__l__o__ne__pt__m(y,j,i)

@table(top__l__o__d__ny, top__l__o__M__nc, top__l__o__ne__C__nb)
def top__l__o__ne__pt__t__h(y: Nat, a: Nat, j: Nat) -> Real:
    return sum((top__l__o__ne__C__F__c(a,k)*top__l__o__ne__pt__t__m(y,top__l__o__ne__C__F__id(a,k),j)) for k in range(top__l__o__ne__C__F__ln(a)))

def top__l__o__ne__pt__t__f(y: Nat, a: Nat, b: Nat) -> Real:
    return sum((top__l__o__ne__C__F__c(b,k)*top__l__o__ne__pt__t__h(y,a,top__l__o__ne__C__F__id(b,k))) for k in range(top__l__o__ne__C__F__ln(b)))

def top__l__o__ne__pt__f(y: Nat, a: Nat, b: Nat) -> Real:
    return top__l__o__ne__pt__t__f(y,a,b)

def top__l__o__ne__ow(y: Nat, b: Nat, j: Nat) -> Real:
    return top__l__o__f1__w(j)*top__l__o__ne__ov__f(y,b,top__l__o__m+j)

top__l__o__ne__st__nx = top__l__o__m+top__l__o__M__nc

def top__l__o__ne__st__s_() -> Real: ...
top__l__o__ne__st__s = top__l__o__ne__st__s_()

def top__l__o__ne__st__eta_() -> Real: ...
top__l__o__ne__st__eta = top__l__o__ne__st__eta_()

def top__l__o__ne__st__d(b: Nat) -> Real:
    return top__l__o__A1__a__d(b)

def top__l__o__ne__st__P(y: Nat, b: Nat, i: Nat) -> Real:
    return (0.0 if i<top__l__o__m else top__l__o__ne__ov__f(y,b,i))

def top__l__o__ne__st__L(y: Nat, b: Nat, i: Nat) -> Real:
    return sum((top__l__o__ne__ov__f(y,b,top__l__o__m+j)*top__l__o__f1__Bk(i,j)) for j in range(top__l__o__n))

def top__l__o__ne__st__G(y: Nat, b: Nat, c: Nat) -> Real:
    return top__l__o__f1__ti*top__l__o__A1__gf__f(b,c)+sum((top__l__o__ne__ow(y,b,j)*top__l__o__ne__ov__f(y,c,top__l__o__m+j)) for j in range(top__l__o__n))

assert top__l__o__ne__st__s > 0.0 and top__l__o__ne__st__eta >= 0.0 and top__l__o__A1__F__n <= top__l__o__A1__F__n  # top__l__o__ne__st__h0

@table(top__l__o__ne__st__nx+top__l__o__A1__F__n, top__l__o__d__ny, top__l__o__A1__F__n)
def top__l__o__ne__st__M(i: Nat, y: Nat, b: Nat) -> Real:
    return top__l__o__ne__st__L(y,b,i) if i<top__l__o__ne__st__nx else top__l__o__ne__st__G(y,b,i-top__l__o__ne__st__nx)+(top__l__o__ne__st__eta if b==i-top__l__o__ne__st__nx else 0.0)

def top__l__o__ne__st__p(i: Nat, y: Nat, b: Nat) -> Real:
    return top__l__o__ne__st__P(y,b,i) if i<top__l__o__ne__st__nx else 0.0

@table(top__l__o__ne__st__nx+top__l__o__A1__F__n, top__l__o__d__ny, top__l__o__A1__F__n)
def top__l__o__ne__st__U(i: Nat, y: Nat, b: Nat) -> Real:
    return top__l__o__ne__st__p(i,y,b)-top__l__o__ne__st__M(i,y,b)/top__l__o__ne__st__s

@table(top__l__o__A1__F__n)
def top__l__o__ne__st__w(b: Nat) -> Real:
    return (1.0+1.0/top__l__o__ne__st__s)*top__l__o__ne__st__d(b)

def top__l__o__ne__st__wM(i: Nat, y: Nat, b: Nat) -> Real:
    return top__l__o__ne__st__w(b)*top__l__o__ne__st__M(i,y,b)

def top__l__o__ne__st__Q(y: Nat, i: Nat, j: Nat) -> Real:
    return (0.0 if i<top__l__o__ne__st__nx else (0.0 if j<top__l__o__ne__st__nx else top__l__o__ne__st__M(j,y,i-top__l__o__ne__st__nx))) + top__l__o__ne__st__s*sum((top__l__o__ne__st__U(i,y,b)*top__l__o__ne__st__U(j,y,b)) for b in range(top__l__o__A1__F__n)) - sum((top__l__o__ne__st__wM(i,y,b)*top__l__o__ne__st__M(j,y,b)) for b in range(top__l__o__A1__F__n))

def top__l__o__ne__st__o(y: Nat, i: Nat, b: Nat) -> Real:
    return top__l__o__ne__st__p(i,y,b)+top__l__o__ne__st__M(i,y,b)

@table(top__l__o__m+top__l__o__M__nc, top__l__o__m+top__l__o__M__nc)
def top__l__o__ne__Hw(i: Nat, j: Nat) -> Real:
    return top__l__o__f1__H(i,j)+((top__l__o__ne__w(i,j) if j<top__l__o__m else 0.0) if i<top__l__o__m else 0.0)

top__l__o__ne__s1 = 1.0+top__l__o__ne__st__s

def top__l__o__ne__Q(y: Nat, i: Nat, j: Nat) -> Real:
    return top__l__o__ne__Hw(i,j)-(0.0 if i<top__l__o__m else (0.0 if j<top__l__o__m else top__l__o__ne__s1*top__l__o__ne__pt__f(y,i-top__l__o__m,j-top__l__o__m)))

top__l__o__ne__zt__nz = top__l__o__m+top__l__o__M__nc+top__l__o__A1__F__n

top__l__o__ne__zt__nm = top__l__o__m+top__l__o__A1__F__n

def top__l__o__ne__zt__mr_() -> Nat: ...
top__l__o__ne__zt__mr = top__l__o__ne__zt__mr_()

def top__l__o__ne__zt__rk(y: Nat) -> Nat: ...

def top__l__o__ne__zt__Q(y: Nat, i: Nat, j: Nat) -> Real:
    return top__l__o__ne__st__Q(y,i,j)+((top__l__o__ne__Q(y,i,j) if j<top__l__o__m+top__l__o__M__nc else 0.0) if i<top__l__o__m+top__l__o__M__nc else 0.0)

def top__l__o__ne__zt__Rr(y: Nat, i: Nat, a: Nat) -> Real:
    return ((1.0 if a==i else 0.0) if a<top__l__o__m else top__l__o__ne__st__o(y,i,a-top__l__o__m))

def top__l__o__ne__zt__Om(y: Nat, a: Nat, b: Nat) -> Real:
    return ((top__l__o__ne__ox__f(a,b) if b<top__l__o__m else top__l__o__ne__ov__f(y,b-top__l__o__m,a)) if a<top__l__o__m else (top__l__o__ne__ov__f(y,a-top__l__o__m,b) if b<top__l__o__m else top__l__o__A1__ov__f(a-top__l__o__m,b-top__l__o__m)))

def top__l__o__ne__zt__Z0(y: Nat, k: Nat, a: Nat) -> Real: ...

def top__l__o__ne__zt__Z(y: Nat, k: Nat, a: Nat) -> Real:
    return top__l__o__ne__zt__Z0(y,k,a) if k<top__l__o__ne__zt__rk(y) else 0.0

@table(top__l__o__ne__zt__nz, top__l__o__d__ny, top__l__o__ne__zt__mr)
def top__l__o__ne__zt__Zr(i: Nat, y: Nat, k: Nat) -> Real:
    return sum((top__l__o__ne__zt__Z(y,k,a)*top__l__o__ne__zt__Rr(y,i,a)) for a in range(top__l__o__ne__zt__nm)) if k<top__l__o__ne__zt__rk(y) else 0.0

@table(top__l__o__d__ny)
def top__l__o__ne__zt__tau(y: Nat) -> Real:
    return sum((sum((top__l__o__ne__zt__Z(y,k,a)*sum((top__l__o__ne__zt__Om(y,a,b)*top__l__o__ne__zt__Z(y,k,b)) for b in range(top__l__o__ne__zt__nm))) for a in range(top__l__o__ne__zt__nm))) for k in range(top__l__o__ne__zt__rk(y)))

assert all((psd(top__l__o__ne__zt__nz, lambda i,j: top__l__o__ne__zt__Q(y,i,j)+sum((top__l__o__ne__zt__Zr(i,y,k)*top__l__o__ne__zt__Zr(j,y,k)) for k in range(top__l__o__ne__zt__rk(y))))) for y in range(top__l__o__d__ny))  # top__l__o__ne__zt__h

assert (1.0+1.0/top__l__o__ne__st__s)*top__l__o__A1__a__al<=top__l__o__f1__a  # top__l__o__ne__h0

def top__l__o__fa__w(i: Nat, j: Nat) -> Real:
    return top__l__o__w(i,j)

def top__l__o__fa__be_() -> Real: ...
top__l__o__fa__be = top__l__o__fa__be_()

def top__l__o__fa__C_() -> Real: ...
top__l__o__fa__C = top__l__o__fa__C_()

def top__l__o__fa__en__n_() -> Nat: ...
top__l__o__fa__en__n = top__l__o__fa__en__n_()

def top__l__o__fa__en__m_() -> Nat: ...
top__l__o__fa__en__m = top__l__o__fa__en__m_()

def top__l__o__fa__en__R0_() -> Real: ...
top__l__o__fa__en__R0 = top__l__o__fa__en__R0_()

def top__l__o__fa__en__ep_() -> Real: ...
top__l__o__fa__en__ep = top__l__o__fa__en__ep_()

def top__l__o__fa__en__A_() -> Real: ...
top__l__o__fa__en__A = top__l__o__fa__en__A_()

def top__l__o__fa__en__be_() -> Real: ...
top__l__o__fa__en__be = top__l__o__fa__en__be_()

top__l__o__fa__en__p__n = top__l__o__fa__en__n+1

def top__l__o__fa__en__p__c0(k: Nat) -> Real:
    return top__l__o__fa__en__A*real(choose(top__l__o__fa__en__n,k))*(-1.0)**k

def top__l__o__fa__en__p__t0(k: Nat) -> Real:
    return top__l__o__fa__en__be*real(k)

@table(top__l__o__fa__en__p__n)
def top__l__o__fa__en__p__c(k: Nat) -> Real:
    return top__l__o__fa__en__p__c0(k)

@table(top__l__o__fa__en__p__n)
def top__l__o__fa__en__p__t(k: Nat) -> Real:
    return abs(top__l__o__fa__en__p__t0(k))

def top__l__o__fa__en__p__ev(z: Real) -> Real:
    return sum((top__l__o__fa__en__p__c(k)*exp(-top__l__o__fa__en__p__t(k)*z)) for k in range(top__l__o__fa__en__p__n))

top__l__o__fa__en__s__s__n = top__l__o__fa__en__p__n+1

def top__l__o__fa__en__s__s__c0(k: Nat) -> Real:
    return top__l__o__fa__en__p__c(k) if k<top__l__o__fa__en__p__n else top__l__o__fa__en__ep

def top__l__o__fa__en__s__s__t0(k: Nat) -> Real:
    return top__l__o__fa__en__p__t(k) if k<top__l__o__fa__en__p__n else 0.0

@table(top__l__o__fa__en__s__s__n)
def top__l__o__fa__en__s__s__c(k: Nat) -> Real:
    return top__l__o__fa__en__s__s__c0(k)

@table(top__l__o__fa__en__s__s__n)
def top__l__o__fa__en__s__s__t(k: Nat) -> Real:
    return abs(top__l__o__fa__en__s__s__t0(k))

def top__l__o__fa__en__s__s__ev(z: Real) -> Real:
    return sum((top__l__o__fa__en__s__s__c(k)*exp(-top__l__o__fa__en__s__s__t(k)*z)) for k in range(top__l__o__fa__en__s__s__n))

def top__l__o__fa__en__r(i: Nat) -> Real:
    return real(i)*top__l__o__fa__en__R0/real(top__l__o__fa__en__m)

assert top__l__o__fa__en__m>0 and top__l__o__fa__en__R0>0.0 and top__l__o__fa__en__A>=0.0 and top__l__o__fa__en__be>=0.0 and all((top__l__nb__W0__c(k)>=0.0) for k in range(top__l__nb__W0__n)) and all((top__l__nb__W0__ev((top__l__o__fa__en__R0-top__l__o__fa__en__r(i+1))**2)<=top__l__o__fa__en__A*(1.0-exp(-top__l__o__fa__en__be*top__l__o__fa__en__r(i)**2))**top__l__o__fa__en__n+top__l__o__fa__en__ep) for i in range(top__l__o__fa__en__m))  # top__l__o__fa__en__h0

def top__l__o__fa__H__nb_() -> Nat: ...
top__l__o__fa__H__nb = top__l__o__fa__H__nb_()

def top__l__o__fa__H__nx_() -> Nat: ...
top__l__o__fa__H__nx = top__l__o__fa__H__nx_()

def top__l__o__fa__H__nz_() -> Nat: ...
top__l__o__fa__H__nz = top__l__o__fa__H__nz_()

def top__l__o__fa__H__X__m(i: Nat) -> Nat:
    return top__l__o__P__X__m(i)

def top__l__o__fa__H__X__w(i: Nat) -> Nat:
    return top__l__o__P__X__w(i)

def top__l__o__fa__H__X__a0(i: Nat) -> Real:
    return top__l__o__P__X__a0(i)

def top__l__o__fa__H__X__cen(i: Nat) -> Real:
    return top__l__o__P__X__cen(i)

def top__l__o__fa__H__X__C(i: Nat) -> Real:
    return top__l__o__P__X__C(i)

def top__l__o__fa__H__X__c(i: Nat) -> Real:
    return top__l__o__fa__H__X__cen(top__l__o__fa__H__X__w(i))

def top__l__o__fa__H__X__a(i: Nat) -> Real:
    return top__l__o__fa__H__X__a0(i) if top__l__o__fa__H__X__a0(i)>0 else 1.0

def top__l__o__fa__H__Z__m(i: Nat) -> Nat:
    return top__l__o__P__Z__m(i)

def top__l__o__fa__H__Z__w(i: Nat) -> Nat:
    return top__l__o__P__Z__w(i)

def top__l__o__fa__H__Z__a0(i: Nat) -> Real:
    return top__l__o__P__Z__a0(i)

def top__l__o__fa__H__Z__cen(i: Nat) -> Real:
    return top__l__o__P__Z__cen(i)

def top__l__o__fa__H__Z__C(i: Nat) -> Real:
    return top__l__o__P__Z__C(i)

def top__l__o__fa__H__Z__c(i: Nat) -> Real:
    return top__l__o__fa__H__Z__cen(top__l__o__fa__H__Z__w(i))

def top__l__o__fa__H__Z__a(i: Nat) -> Real:
    return top__l__o__fa__H__Z__a0(i) if top__l__o__fa__H__Z__a0(i)>0 else 1.0

def top__l__o__fa__H__b__ix(i: Nat) -> Nat:
    return top__l__o__P__b__ix(i)

def top__l__o__fa__H__b__iy(i: Nat) -> Nat:
    return top__l__o__P__b__iy(i)

def top__l__o__fa__H__b__iz(i: Nat) -> Nat:
    return top__l__o__P__b__iz(i)

def top__l__o__fa__H__F__ln(i: Nat) -> Nat:
    return top__l__o__P__F__ln(top__l__o__m+i)

def top__l__o__fa__H__F__id(i: Nat, k: Nat) -> Nat:
    return top__l__o__P__F__id(top__l__o__m+i,k)

def top__l__o__fa__H__F__c(i: Nat, k: Nat) -> Real:
    return top__l__o__P__F__c(top__l__o__m+i,k)

top__l__o__fa__X__o = 0

def top__l__o__fa__X__nb_() -> Nat: ...
top__l__o__fa__X__nb = top__l__o__fa__X__nb_()

def top__l__o__fa__X__nx_() -> Nat: ...
top__l__o__fa__X__nx = top__l__o__fa__X__nx_()

def top__l__o__fa__X__nz_() -> Nat: ...
top__l__o__fa__X__nz = top__l__o__fa__X__nz_()

def top__l__o__fa__X__X__m(i: Nat) -> Nat:
    return top__l__o__P__X__m(i)

def top__l__o__fa__X__X__w(i: Nat) -> Nat:
    return top__l__o__P__X__w(i)

def top__l__o__fa__X__X__a0(i: Nat) -> Real:
    return top__l__o__P__X__a0(i)

def top__l__o__fa__X__X__cen(i: Nat) -> Real:
    return top__l__o__P__X__cen(i)

def top__l__o__fa__X__X__C(i: Nat) -> Real:
    return top__l__o__P__X__C(i)

def top__l__o__fa__X__X__c(i: Nat) -> Real:
    return top__l__o__fa__X__X__cen(top__l__o__fa__X__X__w(i))

def top__l__o__fa__X__X__a(i: Nat) -> Real:
    return top__l__o__fa__X__X__a0(i) if top__l__o__fa__X__X__a0(i)>0 else 1.0

def top__l__o__fa__X__Z__m(i: Nat) -> Nat:
    return top__l__o__P__Z__m(i)

def top__l__o__fa__X__Z__w(i: Nat) -> Nat:
    return top__l__o__P__Z__w(i)

def top__l__o__fa__X__Z__a0(i: Nat) -> Real:
    return top__l__o__P__Z__a0(i)

def top__l__o__fa__X__Z__cen(i: Nat) -> Real:
    return top__l__o__P__Z__cen(i)

def top__l__o__fa__X__Z__C(i: Nat) -> Real:
    return top__l__o__P__Z__C(i)

def top__l__o__fa__X__Z__c(i: Nat) -> Real:
    return top__l__o__fa__X__Z__cen(top__l__o__fa__X__Z__w(i))

def top__l__o__fa__X__Z__a(i: Nat) -> Real:
    return top__l__o__fa__X__Z__a0(i) if top__l__o__fa__X__Z__a0(i)>0 else 1.0

def top__l__o__fa__X__b__ix(i: Nat) -> Nat:
    return top__l__o__P__b__ix(i)

def top__l__o__fa__X__b__iy(i: Nat) -> Nat:
    return top__l__o__P__b__iy(i)

def top__l__o__fa__X__b__iz(i: Nat) -> Nat:
    return top__l__o__P__b__iz(i)

def top__l__o__fa__X__F__ln(i: Nat) -> Nat:
    return top__l__o__P__F__ln(top__l__o__fa__X__o+i)

def top__l__o__fa__X__F__id(i: Nat, k: Nat) -> Nat:
    return top__l__o__P__F__id(top__l__o__fa__X__o+i,k)

def top__l__o__fa__X__F__c(i: Nat, k: Nat) -> Real:
    return top__l__o__P__F__c(top__l__o__fa__X__o+i,k)

def top__l__o__fa__ox__p__x__J__M(n: Nat, m: Nat, A: Real, B: Real, C: Real, D: Real, E: Real) -> Real:
    return sum((real(factorial(k)*choose(n,k)*choose(m,k))*E**k*Mo(n-k,A,C)*Mo(m-k,B,D)) for k in range(min(n,m)+1))

def top__l__o__fa__ox__p__x__J__J(n: Nat, a: Real, c: Real, C: Real, m: Nat, b: Real, d: Real, D: Real, v: Real, t: Real, y: Real) -> Real:
    p = a+b+t
    P = (a*c+b*d+t*y)/p
    return exp(-(a*b*(c-d)**2+a*t*(c-y)**2+b*t*(d-y)**2)/p)*(sqrt(pi/p)*top__l__o__fa__ox__p__x__J__M(n,m,P-c,v*(P-d),C+1/(2*p),D+v**2/(2*p),v/(2*p)))

def top__l__o__fa__ox__p__x__J__K(n: Nat, a: Real, c: Real, C: Real, m: Nat, b: Real, d: Real, D: Real, t: Real) -> Real:
    l = t/(b+t)
    return sqrt(pi/(b+t))*top__l__o__fa__ox__p__x__J__J(n,a,c,C,m,b*l,d,D+1/(2*(b+t)),l,0.0,0.0)

def top__l__o__fa__ox__p__x__u(n: Nat, m: Nat, i: Nat, j: Nat, s: Real, t: Real, y: Real) -> Real:
    return top__l__o__fa__ox__p__x__J__J(n,top__l__o__fa__X__X__a(i),top__l__o__fa__X__X__c(i)+s,top__l__o__fa__X__X__C(i),m,top__l__o__fa__X__X__a(j),top__l__o__fa__X__X__c(j),top__l__o__fa__X__X__C(j),1.0,t,y)

def top__l__o__fa__ox__p__x__o(i: Nat, j: Nat, s: Real) -> Real:
    return top__l__o__fa__ox__p__x__u(top__l__o__fa__X__X__m(i),top__l__o__fa__X__X__m(j),i,j,s,0.0,0.0)

def top__l__o__fa__ox__p__x__p(i: Nat, j: Nat, t: Real, y: Real) -> Real:
    return top__l__o__fa__ox__p__x__u(top__l__o__fa__X__X__m(i),top__l__o__fa__X__X__m(j),i,j,0.0,t,y)

def top__l__o__fa__ox__p__x__v(n: Nat, i: Nat, j: Nat) -> Real:
    return real(top__l__o__fa__X__X__m(j))*(1+2*top__l__o__fa__X__X__a(j)*top__l__o__fa__X__X__C(j))*top__l__o__fa__ox__p__x__u(n,top__l__o__fa__X__X__m(j)-1,i,j,0.0,0.0,0.0)-2*top__l__o__fa__X__X__a(j)*top__l__o__fa__ox__p__x__u(n,top__l__o__fa__X__X__m(j)+1,i,j,0.0,0.0,0.0)

def top__l__o__fa__ox__p__x__k(i: Nat, j: Nat) -> Real:
    return real(top__l__o__fa__X__X__m(i))*(1+2*top__l__o__fa__X__X__a(i)*top__l__o__fa__X__X__C(i))*top__l__o__fa__ox__p__x__v(top__l__o__fa__X__X__m(i)-1,i,j)-2*top__l__o__fa__X__X__a(i)*top__l__o__fa__ox__p__x__v(top__l__o__fa__X__X__m(i)+1,i,j)

def top__l__o__fa__ox__p__x__c(i: Nat, j: Nat, t: Real) -> Real:
    return top__l__o__fa__ox__p__x__J__K(top__l__o__fa__X__X__m(i),top__l__o__fa__X__X__a(i),top__l__o__fa__X__X__c(i),top__l__o__fa__X__X__C(i),top__l__o__fa__X__X__m(j),top__l__o__fa__X__X__a(j),top__l__o__fa__X__X__c(j),top__l__o__fa__X__X__C(j),t)

def top__l__o__fa__ox__p__z__J__M(n: Nat, m: Nat, A: Real, B: Real, C: Real, D: Real, E: Real) -> Real:
    return sum((real(factorial(k)*choose(n,k)*choose(m,k))*E**k*Mo(n-k,A,C)*Mo(m-k,B,D)) for k in range(min(n,m)+1))

def top__l__o__fa__ox__p__z__J__J(n: Nat, a: Real, c: Real, C: Real, m: Nat, b: Real, d: Real, D: Real, v: Real, t: Real, y: Real) -> Real:
    p = a+b+t
    P = (a*c+b*d+t*y)/p
    return exp(-(a*b*(c-d)**2+a*t*(c-y)**2+b*t*(d-y)**2)/p)*(sqrt(pi/p)*top__l__o__fa__ox__p__z__J__M(n,m,P-c,v*(P-d),C+1/(2*p),D+v**2/(2*p),v/(2*p)))

def top__l__o__fa__ox__p__z__J__K(n: Nat, a: Real, c: Real, C: Real, m: Nat, b: Real, d: Real, D: Real, t: Real) -> Real:
    l = t/(b+t)
    return sqrt(pi/(b+t))*top__l__o__fa__ox__p__z__J__J(n,a,c,C,m,b*l,d,D+1/(2*(b+t)),l,0.0,0.0)

def top__l__o__fa__ox__p__z__u(n: Nat, m: Nat, i: Nat, j: Nat, s: Real, t: Real, y: Real) -> Real:
    return top__l__o__fa__ox__p__z__J__J(n,top__l__o__fa__X__Z__a(i),top__l__o__fa__X__Z__c(i)+s,top__l__o__fa__X__Z__C(i),m,top__l__o__fa__X__Z__a(j),top__l__o__fa__X__Z__c(j),top__l__o__fa__X__Z__C(j),1.0,t,y)

def top__l__o__fa__ox__p__z__o(i: Nat, j: Nat, s: Real) -> Real:
    return top__l__o__fa__ox__p__z__u(top__l__o__fa__X__Z__m(i),top__l__o__fa__X__Z__m(j),i,j,s,0.0,0.0)

def top__l__o__fa__ox__p__z__p(i: Nat, j: Nat, t: Real, y: Real) -> Real:
    return top__l__o__fa__ox__p__z__u(top__l__o__fa__X__Z__m(i),top__l__o__fa__X__Z__m(j),i,j,0.0,t,y)

def top__l__o__fa__ox__p__z__v(n: Nat, i: Nat, j: Nat) -> Real:
    return real(top__l__o__fa__X__Z__m(j))*(1+2*top__l__o__fa__X__Z__a(j)*top__l__o__fa__X__Z__C(j))*top__l__o__fa__ox__p__z__u(n,top__l__o__fa__X__Z__m(j)-1,i,j,0.0,0.0,0.0)-2*top__l__o__fa__X__Z__a(j)*top__l__o__fa__ox__p__z__u(n,top__l__o__fa__X__Z__m(j)+1,i,j,0.0,0.0,0.0)

def top__l__o__fa__ox__p__z__k(i: Nat, j: Nat) -> Real:
    return real(top__l__o__fa__X__Z__m(i))*(1+2*top__l__o__fa__X__Z__a(i)*top__l__o__fa__X__Z__C(i))*top__l__o__fa__ox__p__z__v(top__l__o__fa__X__Z__m(i)-1,i,j)-2*top__l__o__fa__X__Z__a(i)*top__l__o__fa__ox__p__z__v(top__l__o__fa__X__Z__m(i)+1,i,j)

def top__l__o__fa__ox__p__z__c(i: Nat, j: Nat, t: Real) -> Real:
    return top__l__o__fa__ox__p__z__J__K(top__l__o__fa__X__Z__m(i),top__l__o__fa__X__Z__a(i),top__l__o__fa__X__Z__c(i),top__l__o__fa__X__Z__C(i),top__l__o__fa__X__Z__m(j),top__l__o__fa__X__Z__a(j),top__l__o__fa__X__Z__c(j),top__l__o__fa__X__Z__C(j),t)

@table(top__l__o__fa__X__nx, top__l__o__fa__X__nx)
def top__l__o__fa__ox__p__X(i: Nat, j: Nat) -> Real:
    return top__l__o__fa__ox__p__x__o(i,j,0.0)

@table(top__l__o__fa__X__nz, top__l__o__fa__X__nz)
def top__l__o__fa__ox__p__Z(i: Nat, j: Nat) -> Real:
    return top__l__o__fa__ox__p__z__o(i,j,0.0)

@table(top__l__o__fa__X__nx, top__l__o__fa__X__nx)
def top__l__o__fa__ox__p__U(i: Nat, j: Nat) -> Real:
    return top__l__o__fa__ox__p__x__k(i,j)

@table(top__l__o__fa__X__nz, top__l__o__fa__X__nz)
def top__l__o__fa__ox__p__W(i: Nat, j: Nat) -> Real:
    return top__l__o__fa__ox__p__z__k(i,j)

def top__l__o__fa__ox__p__f(i: Nat, j: Nat) -> Real:
    return top__l__o__fa__ox__p__X(top__l__o__fa__X__b__ix(i),top__l__o__fa__X__b__ix(j))*top__l__o__fa__ox__p__X(top__l__o__fa__X__b__iy(i),top__l__o__fa__X__b__iy(j))*top__l__o__fa__ox__p__Z(top__l__o__fa__X__b__iz(i),top__l__o__fa__X__b__iz(j))

def top__l__o__fa__ox__p__k(i: Nat, j: Nat) -> Real:
    a = top__l__o__fa__ox__p__X(top__l__o__fa__X__b__ix(i),top__l__o__fa__X__b__ix(j))
    b = top__l__o__fa__ox__p__X(top__l__o__fa__X__b__iy(i),top__l__o__fa__X__b__iy(j))
    c = top__l__o__fa__ox__p__Z(top__l__o__fa__X__b__iz(i),top__l__o__fa__X__b__iz(j))
    return top__l__o__fa__ox__p__U(top__l__o__fa__X__b__ix(i),top__l__o__fa__X__b__ix(j))*b*c+a*top__l__o__fa__ox__p__U(top__l__o__fa__X__b__iy(i),top__l__o__fa__X__b__iy(j))*c+a*b*top__l__o__fa__ox__p__W(top__l__o__fa__X__b__iz(i),top__l__o__fa__X__b__iz(j))

def top__l__o__fa__ox__t__m(i: Nat, j: Nat) -> Real:
    return top__l__o__fa__ox__p__f(i,j)

@table(top__l__o__fa__X__nb, top__l__o__fa__X__nb)
def top__l__o__fa__ox__t__t(j: Nat, i: Nat) -> Real:
    return top__l__o__fa__ox__t__m(i,j)

@table(top__l__o__m, top__l__o__fa__X__nb)
def top__l__o__fa__ox__t__h(a: Nat, j: Nat) -> Real:
    return sum((top__l__o__fa__X__F__c(a,k)*top__l__o__fa__ox__t__t(j,top__l__o__fa__X__F__id(a,k))) for k in range(top__l__o__fa__X__F__ln(a)))

@table(top__l__o__m, top__l__o__m)
def top__l__o__fa__ox__t__f(a: Nat, b: Nat) -> Real:
    return sum((top__l__o__fa__X__F__c(b,k)*top__l__o__fa__ox__t__h(a,top__l__o__fa__X__F__id(b,k))) for k in range(top__l__o__fa__X__F__ln(b)))

def top__l__o__fa__ox__f(i: Nat, j: Nat) -> Real:
    return top__l__o__fa__ox__t__f(i,j)

def top__l__o__fa__pt__x__J__M(n: Nat, m: Nat, A: Real, B: Real, C: Real, D: Real, E: Real) -> Real:
    return sum((real(factorial(k)*choose(n,k)*choose(m,k))*E**k*Mo(n-k,A,C)*Mo(m-k,B,D)) for k in range(min(n,m)+1))

def top__l__o__fa__pt__x__J__J(n: Nat, a: Real, c: Real, C: Real, m: Nat, b: Real, d: Real, D: Real, v: Real, t: Real, y: Real) -> Real:
    p = a+b+t
    P = (a*c+b*d+t*y)/p
    return exp(-(a*b*(c-d)**2+a*t*(c-y)**2+b*t*(d-y)**2)/p)*(sqrt(pi/p)*top__l__o__fa__pt__x__J__M(n,m,P-c,v*(P-d),C+1/(2*p),D+v**2/(2*p),v/(2*p)))

def top__l__o__fa__pt__x__J__K(n: Nat, a: Real, c: Real, C: Real, m: Nat, b: Real, d: Real, D: Real, t: Real) -> Real:
    l = t/(b+t)
    return sqrt(pi/(b+t))*top__l__o__fa__pt__x__J__J(n,a,c,C,m,b*l,d,D+1/(2*(b+t)),l,0.0,0.0)

def top__l__o__fa__pt__x__u(n: Nat, m: Nat, i: Nat, j: Nat, s: Real, t: Real, y: Real) -> Real:
    return top__l__o__fa__pt__x__J__J(n,top__l__o__fa__H__X__a(i),top__l__o__fa__H__X__c(i)+s,top__l__o__fa__H__X__C(i),m,top__l__o__fa__H__X__a(j),top__l__o__fa__H__X__c(j),top__l__o__fa__H__X__C(j),1.0,t,y)

def top__l__o__fa__pt__x__o(i: Nat, j: Nat, s: Real) -> Real:
    return top__l__o__fa__pt__x__u(top__l__o__fa__H__X__m(i),top__l__o__fa__H__X__m(j),i,j,s,0.0,0.0)

def top__l__o__fa__pt__x__p(i: Nat, j: Nat, t: Real, y: Real) -> Real:
    return top__l__o__fa__pt__x__u(top__l__o__fa__H__X__m(i),top__l__o__fa__H__X__m(j),i,j,0.0,t,y)

def top__l__o__fa__pt__x__v(n: Nat, i: Nat, j: Nat) -> Real:
    return real(top__l__o__fa__H__X__m(j))*(1+2*top__l__o__fa__H__X__a(j)*top__l__o__fa__H__X__C(j))*top__l__o__fa__pt__x__u(n,top__l__o__fa__H__X__m(j)-1,i,j,0.0,0.0,0.0)-2*top__l__o__fa__H__X__a(j)*top__l__o__fa__pt__x__u(n,top__l__o__fa__H__X__m(j)+1,i,j,0.0,0.0,0.0)

def top__l__o__fa__pt__x__k(i: Nat, j: Nat) -> Real:
    return real(top__l__o__fa__H__X__m(i))*(1+2*top__l__o__fa__H__X__a(i)*top__l__o__fa__H__X__C(i))*top__l__o__fa__pt__x__v(top__l__o__fa__H__X__m(i)-1,i,j)-2*top__l__o__fa__H__X__a(i)*top__l__o__fa__pt__x__v(top__l__o__fa__H__X__m(i)+1,i,j)

def top__l__o__fa__pt__x__c(i: Nat, j: Nat, t: Real) -> Real:
    return top__l__o__fa__pt__x__J__K(top__l__o__fa__H__X__m(i),top__l__o__fa__H__X__a(i),top__l__o__fa__H__X__c(i),top__l__o__fa__H__X__C(i),top__l__o__fa__H__X__m(j),top__l__o__fa__H__X__a(j),top__l__o__fa__H__X__c(j),top__l__o__fa__H__X__C(j),t)

def top__l__o__fa__pt__z__J__M(n: Nat, m: Nat, A: Real, B: Real, C: Real, D: Real, E: Real) -> Real:
    return sum((real(factorial(k)*choose(n,k)*choose(m,k))*E**k*Mo(n-k,A,C)*Mo(m-k,B,D)) for k in range(min(n,m)+1))

def top__l__o__fa__pt__z__J__J(n: Nat, a: Real, c: Real, C: Real, m: Nat, b: Real, d: Real, D: Real, v: Real, t: Real, y: Real) -> Real:
    p = a+b+t
    P = (a*c+b*d+t*y)/p
    return exp(-(a*b*(c-d)**2+a*t*(c-y)**2+b*t*(d-y)**2)/p)*(sqrt(pi/p)*top__l__o__fa__pt__z__J__M(n,m,P-c,v*(P-d),C+1/(2*p),D+v**2/(2*p),v/(2*p)))

def top__l__o__fa__pt__z__J__K(n: Nat, a: Real, c: Real, C: Real, m: Nat, b: Real, d: Real, D: Real, t: Real) -> Real:
    l = t/(b+t)
    return sqrt(pi/(b+t))*top__l__o__fa__pt__z__J__J(n,a,c,C,m,b*l,d,D+1/(2*(b+t)),l,0.0,0.0)

def top__l__o__fa__pt__z__u(n: Nat, m: Nat, i: Nat, j: Nat, s: Real, t: Real, y: Real) -> Real:
    return top__l__o__fa__pt__z__J__J(n,top__l__o__fa__H__Z__a(i),top__l__o__fa__H__Z__c(i)+s,top__l__o__fa__H__Z__C(i),m,top__l__o__fa__H__Z__a(j),top__l__o__fa__H__Z__c(j),top__l__o__fa__H__Z__C(j),1.0,t,y)

def top__l__o__fa__pt__z__o(i: Nat, j: Nat, s: Real) -> Real:
    return top__l__o__fa__pt__z__u(top__l__o__fa__H__Z__m(i),top__l__o__fa__H__Z__m(j),i,j,s,0.0,0.0)

def top__l__o__fa__pt__z__p(i: Nat, j: Nat, t: Real, y: Real) -> Real:
    return top__l__o__fa__pt__z__u(top__l__o__fa__H__Z__m(i),top__l__o__fa__H__Z__m(j),i,j,0.0,t,y)

def top__l__o__fa__pt__z__v(n: Nat, i: Nat, j: Nat) -> Real:
    return real(top__l__o__fa__H__Z__m(j))*(1+2*top__l__o__fa__H__Z__a(j)*top__l__o__fa__H__Z__C(j))*top__l__o__fa__pt__z__u(n,top__l__o__fa__H__Z__m(j)-1,i,j,0.0,0.0,0.0)-2*top__l__o__fa__H__Z__a(j)*top__l__o__fa__pt__z__u(n,top__l__o__fa__H__Z__m(j)+1,i,j,0.0,0.0,0.0)

def top__l__o__fa__pt__z__k(i: Nat, j: Nat) -> Real:
    return real(top__l__o__fa__H__Z__m(i))*(1+2*top__l__o__fa__H__Z__a(i)*top__l__o__fa__H__Z__C(i))*top__l__o__fa__pt__z__v(top__l__o__fa__H__Z__m(i)-1,i,j)-2*top__l__o__fa__H__Z__a(i)*top__l__o__fa__pt__z__v(top__l__o__fa__H__Z__m(i)+1,i,j)

def top__l__o__fa__pt__z__c(i: Nat, j: Nat, t: Real) -> Real:
    return top__l__o__fa__pt__z__J__K(top__l__o__fa__H__Z__m(i),top__l__o__fa__H__Z__a(i),top__l__o__fa__H__Z__c(i),top__l__o__fa__H__Z__C(i),top__l__o__fa__H__Z__m(j),top__l__o__fa__H__Z__a(j),top__l__o__fa__H__Z__c(j),top__l__o__fa__H__Z__C(j),t)

@table(top__l__o__fa__H__nx, top__l__o__fa__H__nx, top__l__o__fa__en__s__s__n)
def top__l__o__fa__pt__X(i: Nat, j: Nat, k: Nat) -> Real:
    return top__l__o__fa__pt__x__p(i,j,top__l__o__fa__en__s__s__t(k),0.0)

@table(top__l__o__fa__H__nz, top__l__o__fa__H__nz, top__l__o__fa__en__s__s__n)
def top__l__o__fa__pt__Z(i: Nat, j: Nat, k: Nat) -> Real:
    return top__l__o__fa__en__s__s__c(k)*top__l__o__fa__pt__z__p(i,j,top__l__o__fa__en__s__s__t(k),top__l__o__y0)

def top__l__o__fa__pt__m(i: Nat, j: Nat) -> Real:
    a = top__l__o__fa__H__b__ix(i)
    b = top__l__o__fa__H__b__ix(j)
    c = top__l__o__fa__H__b__iy(i)
    d = top__l__o__fa__H__b__iy(j)
    u = top__l__o__fa__H__b__iz(i)
    v = top__l__o__fa__H__b__iz(j)
    return sum((top__l__o__fa__pt__X(a,b,k)*top__l__o__fa__pt__X(c,d,k)*top__l__o__fa__pt__Z(u,v,k)) for k in range(top__l__o__fa__en__s__s__n))

def top__l__o__fa__pt__t__m(i: Nat, j: Nat) -> Real:
    return top__l__o__fa__pt__m(i,j)

@table(top__l__o__fa__H__nb, top__l__o__fa__H__nb)
def top__l__o__fa__pt__t__t(j: Nat, i: Nat) -> Real:
    return top__l__o__fa__pt__t__m(i,j)

@table(top__l__o__M__nc, top__l__o__fa__H__nb)
def top__l__o__fa__pt__t__h(a: Nat, j: Nat) -> Real:
    return sum((top__l__o__fa__H__F__c(a,k)*top__l__o__fa__pt__t__t(j,top__l__o__fa__H__F__id(a,k))) for k in range(top__l__o__fa__H__F__ln(a)))

@table(top__l__o__M__nc, top__l__o__M__nc)
def top__l__o__fa__pt__t__f(a: Nat, b: Nat) -> Real:
    return sum((top__l__o__fa__H__F__c(b,k)*top__l__o__fa__pt__t__h(a,top__l__o__fa__H__F__id(b,k))) for k in range(top__l__o__fa__H__F__ln(b)))

def top__l__o__fa__pt__f(i: Nat, j: Nat) -> Real:
    return top__l__o__fa__pt__t__f(i,j)

top__l__o__fa__st__ny = 1

def top__l__o__fa__st__s_() -> Real: ...
top__l__o__fa__st__s = top__l__o__fa__st__s_()

def top__l__o__fa__st__eta_() -> Real: ...
top__l__o__fa__st__eta = top__l__o__fa__st__eta_()

def top__l__o__fa__st__d(b: Nat) -> Real:
    return top__l__o__A2__a__d(b)

def top__l__o__fa__st__P(y: Nat, b: Nat, i: Nat) -> Real:
    return (1.0 if b==i else 0.0)

def top__l__o__fa__st__L(y: Nat, b: Nat, i: Nat) -> Real:
    return 0.0

def top__l__o__fa__st__G(y: Nat, b: Nat, c: Nat) -> Real:
    return top__l__o__A2__gf__f(b,c)/top__l__o__fa__be

assert top__l__o__fa__st__s > 0.0 and top__l__o__fa__st__eta >= 0.0 and top__l__o__A2__F__n <= top__l__o__A2__F__n  # top__l__o__fa__st__h0

@table(top__l__o__A2__F__n+top__l__o__A2__F__n, top__l__o__fa__st__ny, top__l__o__A2__F__n)
def top__l__o__fa__st__M(i: Nat, y: Nat, b: Nat) -> Real:
    return top__l__o__fa__st__L(y,b,i) if i<top__l__o__A2__F__n else top__l__o__fa__st__G(y,b,i-top__l__o__A2__F__n)+(top__l__o__fa__st__eta if b==i-top__l__o__A2__F__n else 0.0)

def top__l__o__fa__st__p(i: Nat, y: Nat, b: Nat) -> Real:
    return top__l__o__fa__st__P(y,b,i) if i<top__l__o__A2__F__n else 0.0

@table(top__l__o__A2__F__n+top__l__o__A2__F__n, top__l__o__fa__st__ny, top__l__o__A2__F__n)
def top__l__o__fa__st__U(i: Nat, y: Nat, b: Nat) -> Real:
    return top__l__o__fa__st__p(i,y,b)-top__l__o__fa__st__M(i,y,b)/top__l__o__fa__st__s

@table(top__l__o__A2__F__n)
def top__l__o__fa__st__w(b: Nat) -> Real:
    return (1.0+1.0/top__l__o__fa__st__s)*top__l__o__fa__st__d(b)

@table(top__l__o__A2__F__n+top__l__o__A2__F__n, top__l__o__fa__st__ny, top__l__o__A2__F__n)
def top__l__o__fa__st__wM(i: Nat, y: Nat, b: Nat) -> Real:
    return top__l__o__fa__st__w(b)*top__l__o__fa__st__M(i,y,b)

def top__l__o__fa__st__Q(y: Nat, i: Nat, j: Nat) -> Real:
    return (0.0 if i<top__l__o__A2__F__n else (0.0 if j<top__l__o__A2__F__n else top__l__o__fa__st__M(j,y,i-top__l__o__A2__F__n))) + top__l__o__fa__st__s*sum((top__l__o__fa__st__U(i,y,b)*top__l__o__fa__st__U(j,y,b)) for b in range(top__l__o__A2__F__n)) - sum((top__l__o__fa__st__wM(i,y,b)*top__l__o__fa__st__M(j,y,b)) for b in range(top__l__o__A2__F__n))

def top__l__o__fa__st__o(y: Nat, i: Nat, b: Nat) -> Real:
    return top__l__o__fa__st__p(i,y,b)+top__l__o__fa__st__M(i,y,b)

top__l__o__fa__za__ny = 1

top__l__o__fa__za__nz = top__l__o__m+top__l__o__M__nc

def top__l__o__fa__za__mr_() -> Nat: ...
top__l__o__fa__za__mr = top__l__o__fa__za__mr_()

def top__l__o__fa__za__rk(y: Nat) -> Nat: ...

def top__l__o__fa__za__Q(y: Nat, i: Nat, j: Nat) -> Real:
    return top__l__o__f2__H(i,j)+((top__l__o__fa__w(i,j) if j<top__l__o__m else 0.0) if i<top__l__o__m else 0.0)-(0.0 if i<top__l__o__m else (0.0 if j<top__l__o__m else (1.0+top__l__o__fa__st__s+top__l__o__fa__C)*top__l__o__fa__pt__f(i-top__l__o__m,j-top__l__o__m)))

def top__l__o__fa__za__Rr(y: Nat, i: Nat, a: Nat) -> Real:
    return (1.0 if a==i else 0.0)

def top__l__o__fa__za__Om(y: Nat, a: Nat, b: Nat) -> Real:
    return top__l__o__fa__ox__f(a,b)

def top__l__o__fa__za__Z0(y: Nat, k: Nat, a: Nat) -> Real: ...

@table(top__l__o__fa__za__ny, top__l__o__fa__za__mr, top__l__o__m)
def top__l__o__fa__za__Z(y: Nat, k: Nat, a: Nat) -> Real:
    return top__l__o__fa__za__Z0(y,k,a) if k<top__l__o__fa__za__rk(y) else 0.0

@table(top__l__o__fa__za__nz, top__l__o__fa__za__ny, top__l__o__fa__za__mr)
def top__l__o__fa__za__Zr(i: Nat, y: Nat, k: Nat) -> Real:
    return sum((top__l__o__fa__za__Z(y,k,a)*top__l__o__fa__za__Rr(y,i,a)) for a in range(top__l__o__m)) if k<top__l__o__fa__za__rk(y) else 0.0

@table(top__l__o__fa__za__ny)
def top__l__o__fa__za__tau(y: Nat) -> Real:
    return sum((sum((top__l__o__fa__za__Z(y,k,a)*sum((top__l__o__fa__za__Om(y,a,b)*top__l__o__fa__za__Z(y,k,b)) for b in range(top__l__o__m))) for a in range(top__l__o__m))) for k in range(top__l__o__fa__za__rk(y)))

assert all((psd(top__l__o__fa__za__nz, lambda i,j: top__l__o__fa__za__Q(y,i,j)+sum((top__l__o__fa__za__Zr(i,y,k)*top__l__o__fa__za__Zr(j,y,k)) for k in range(top__l__o__fa__za__rk(y))))) for y in range(top__l__o__fa__za__ny))  # top__l__o__fa__za__h

top__l__o__fa__zb__ny = 1

top__l__o__fa__zb__nz = top__l__o__A2__F__n+top__l__o__A2__F__n

def top__l__o__fa__zb__mr_() -> Nat: ...
top__l__o__fa__zb__mr = top__l__o__fa__zb__mr_()

def top__l__o__fa__zb__rk(y: Nat) -> Nat: ...

def top__l__o__fa__zb__Q(y: Nat, i: Nat, j: Nat) -> Real:
    return top__l__o__fa__st__Q(0,i,j)+(((top__l__o__fa__C if i==j else 0.0) if j<top__l__o__A2__F__n else 0.0) if i<top__l__o__A2__F__n else 0.0)

def top__l__o__fa__zb__Rr(y: Nat, i: Nat, a: Nat) -> Real:
    return top__l__o__fa__st__o(0,i,a)

def top__l__o__fa__zb__Om(y: Nat, a: Nat, b: Nat) -> Real:
    return top__l__o__A2__ov__f(a,b)

def top__l__o__fa__zb__Z0(y: Nat, k: Nat, a: Nat) -> Real: ...

@table(top__l__o__fa__zb__ny, top__l__o__fa__zb__mr, top__l__o__A2__F__n)
def top__l__o__fa__zb__Z(y: Nat, k: Nat, a: Nat) -> Real:
    return top__l__o__fa__zb__Z0(y,k,a) if k<top__l__o__fa__zb__rk(y) else 0.0

@table(top__l__o__fa__zb__nz, top__l__o__fa__zb__ny, top__l__o__fa__zb__mr)
def top__l__o__fa__zb__Zr(i: Nat, y: Nat, k: Nat) -> Real:
    return sum((top__l__o__fa__zb__Z(y,k,a)*top__l__o__fa__zb__Rr(y,i,a)) for a in range(top__l__o__A2__F__n)) if k<top__l__o__fa__zb__rk(y) else 0.0

@table(top__l__o__fa__zb__ny)
def top__l__o__fa__zb__tau(y: Nat) -> Real:
    return sum((sum((top__l__o__fa__zb__Z(y,k,a)*sum((top__l__o__fa__zb__Om(y,a,b)*top__l__o__fa__zb__Z(y,k,b)) for b in range(top__l__o__A2__F__n))) for a in range(top__l__o__A2__F__n))) for k in range(top__l__o__fa__zb__rk(y)))

assert all((psd(top__l__o__fa__zb__nz, lambda i,j: top__l__o__fa__zb__Q(y,i,j)+sum((top__l__o__fa__zb__Zr(i,y,k)*top__l__o__fa__zb__Zr(j,y,k)) for k in range(top__l__o__fa__zb__rk(y))))) for y in range(top__l__o__fa__zb__ny))  # top__l__o__fa__zb__h

top__l__o__fa__tau = top__l__o__fa__za__tau(0)+top__l__o__fa__zb__tau(0)

assert (1.0+1.0/top__l__o__fa__st__s)*top__l__o__A2__a__al+top__l__o__fa__be<=top__l__o__f2__a and top__l__o__fa__be>0.0 and top__l__o__fa__C>=0.0  # top__l__o__fa__h0

def top__l__o__ds(r: Real, a: Real, b: Real, z: Real) -> Real:
    return r**2+max((a-z)**2,(b-z)**2)

def top__l__o__gr__nd(i: Nat, j: Nat) -> Nat: ...

def top__l__o__gr__sn(i: Nat, j: Nat) -> Nat: ...

def top__l__o__gr__tau(y: Nat) -> Real:
    return top__l__o__ne__zt__tau(y)

def top__l__o__gr__V(r: Real, a: Real, b: Real) -> Real:
    return top__l__nb__n0__V__ev(top__l__o__ds(r,a,b,top__l__o__a0__z))+top__l__nb__n1__V__ev(top__l__o__ds(r,a,b,top__l__o__a1__z))+top__l__nb__n2__V__ev(top__l__o__ds(r,a,b,top__l__o__a2__z))+top__l__nb__n3__V__ev(top__l__o__ds(r,a,b,top__l__o__a3__z))

def top__l__o__gr__ok(i: Nat, j: Nat) -> Nat:
    return 1 if top__l__o__gr__nd(i,j)<top__l__o__d__ny and top__l__o__d__ir(top__l__o__gr__nd(i,j))==i and top__l__o__d__iz(top__l__o__gr__nd(i,j))==j else 0

def top__l__o__gr__bil(i: Nat, j: Nat, l: Real, m: Real) -> Real:
    return (1.0-l)*((1.0-m)*top__l__o__gr__tau(top__l__o__gr__nd(i,j))+m*top__l__o__gr__tau(top__l__o__gr__nd(i,j+1)))+l*((1.0-m)*top__l__o__gr__tau(top__l__o__gr__nd(i+1,j))+m*top__l__o__gr__tau(top__l__o__gr__nd(i+1,j+1)))

def top__l__o__gr__fr(i: Nat, j: Nat, a: Nat) -> Real:
    return real(a)/real(top__l__o__gr__sn(i,j))

assert top__l__o__d__h>0.0 and top__l__o__fa__en__R0>0.0 and top__l__o__d__nr>0 and top__l__o__d__nz>0 and top__l__o__fa__en__R0<=top__l__o__d__r(top__l__o__d__nr) and top__l__o__d__zo<=top__l__o__y0-top__l__o__fa__en__R0 and top__l__o__y0+top__l__o__fa__en__R0<=top__l__o__d__z(top__l__o__d__nz)  # top__l__o__gr__h0

assert all((all((top__l__o__fa__en__R0**2<=top__l__o__d__r(i)**2+max(0.0,max(top__l__o__d__z(j)-top__l__o__y0,top__l__o__y0-top__l__o__d__z(j+1)))**2 or (top__l__o__gr__ok(i,j)==1 and top__l__o__gr__ok(i,j+1)==1 and top__l__o__gr__ok(i+1,j)==1 and top__l__o__gr__ok(i+1,j+1)==1 and top__l__o__gr__sn(i,j)>0 and all((all((all((all((top__l__o__L+2.0*top__l__o__gr__bil(i,j,top__l__o__gr__fr(i,j,a+s),top__l__o__gr__fr(i,j,b+t))<=top__l__o__gr__V(top__l__o__d__r(i)+top__l__o__gr__fr(i,j,a+1)*top__l__o__d__h,top__l__o__d__z(j)+top__l__o__gr__fr(i,j,b)*top__l__o__d__h,top__l__o__d__z(j)+top__l__o__gr__fr(i,j,b+1)*top__l__o__d__h)) for t in range(2))) for s in range(2))) for b in range(top__l__o__gr__sn(i,j)))) for a in range(top__l__o__gr__sn(i,j))))) for j in range(top__l__o__d__nz))) for i in range(top__l__o__d__nr))  # top__l__o__gr__h1

assert top__l__o__L+2.0*top__l__o__fa__tau<=0.0 and all((top__l__nb__n0__V__c(k)>=0.0) for k in range(top__l__nb__n0__V__n)) and all((top__l__nb__n1__V__c(k)>=0.0) for k in range(top__l__nb__n1__V__n)) and all((top__l__nb__n2__V__c(k)>=0.0) for k in range(top__l__nb__n2__V__n)) and all((top__l__nb__n3__V__c(k)>=0.0) for k in range(top__l__nb__n3__V__n))  # top__l__o__h0

def top__l__ba__Z(a: Nat, e: Nat, c: Nat, d: Nat) -> Real:
    return top__l__rd__Z(a,e,c,d)

def top__l__ba__sg(s: Nat) -> Real: ...

def top__l__ba__w(s: Nat, i: Nat) -> Real: ...

def top__l__ba__ep_() -> Real: ...
top__l__ba__ep = top__l__ba__ep_()

def top__l__ba__mx_() -> Nat: ...
top__l__ba__mx = top__l__ba__mx_()

def top__l__ba__n(s: Nat) -> Nat: ...

def top__l__ba__u(s: Nat, i: Nat) -> Nat: ...

def top__l__ba__v(s: Nat, i: Nat) -> Nat: ...

def top__l__ba__iv__R__n_() -> Nat: ...
top__l__ba__iv__R__n = top__l__ba__iv__R__n_()

def top__l__ba__iv__R__c0(k: Nat) -> Real: ...

def top__l__ba__iv__R__t0(k: Nat) -> Real: ...

@table(top__l__ba__iv__R__n)
def top__l__ba__iv__R__c(k: Nat) -> Real:
    return top__l__ba__iv__R__c0(k)

@table(top__l__ba__iv__R__n)
def top__l__ba__iv__R__t(k: Nat) -> Real:
    return abs(top__l__ba__iv__R__t0(k))

def top__l__ba__iv__R__ev(z: Real) -> Real:
    return sum((top__l__ba__iv__R__c(k)*exp(-top__l__ba__iv__R__t(k)*z)) for k in range(top__l__ba__iv__R__n))

top__l__ba__iv__m__s__n = top__l__ba__iv__R__n*top__l__nb__S__s__n

def top__l__ba__iv__m__s__c0(k: Nat) -> Real:
    return top__l__ba__iv__R__c(k//top__l__nb__S__s__n)*top__l__nb__S__s__c(k%top__l__nb__S__s__n)

def top__l__ba__iv__m__s__t0(k: Nat) -> Real:
    return top__l__ba__iv__R__t(k//top__l__nb__S__s__n)+top__l__nb__S__s__t(k%top__l__nb__S__s__n)

@table(top__l__ba__iv__m__s__n)
def top__l__ba__iv__m__s__c(k: Nat) -> Real:
    return top__l__ba__iv__m__s__c0(k)

@table(top__l__ba__iv__m__s__n)
def top__l__ba__iv__m__s__t(k: Nat) -> Real:
    return abs(top__l__ba__iv__m__s__t0(k))

def top__l__ba__iv__m__s__ev(z: Real) -> Real:
    return sum((top__l__ba__iv__m__s__c(k)*exp(-top__l__ba__iv__m__s__t(k)*z)) for k in range(top__l__ba__iv__m__s__n))

top__l__ba__iv__p__p = 1.0

top__l__ba__iv__p__q = 0.0

top__l__ba__iv__p__r = -1.0

top__l__ba__iv__p__z0 = 0.0

def top__l__ba__iv__p__zs(i: Nat) -> Real: ...

def top__l__ba__iv__p__n_() -> Nat: ...
top__l__ba__iv__p__n = top__l__ba__iv__p__n_()

def top__l__ba__iv__p__o_() -> Nat: ...
top__l__ba__iv__p__o = top__l__ba__iv__p__o_()

def top__l__ba__iv__p__z(i: Nat) -> Real:
    return top__l__ba__iv__p__z0 if i==0 else top__l__ba__iv__p__zs(i)

def top__l__ba__iv__p__lo(u: Real, h: Real) -> Real:
    @table(top__l__ba__iv__m__s__n)
    def ea(k: Nat) -> Real:
        return top__l__ba__iv__m__s__c(k)*exp(-top__l__ba__iv__m__s__t(k)*u)
    @table(top__l__ba__iv__R__n)
    def eb(k: Nat) -> Real:
        return top__l__ba__iv__R__c(k)*exp(-top__l__ba__iv__R__t(k)*u)
    @table(top__l__ba__iv__m__s__n)
    def ta(k: Nat) -> Real:
        return -top__l__ba__iv__m__s__t(k)*h
    @table(top__l__ba__iv__R__n)
    def tb(k: Nat) -> Real:
        return -top__l__ba__iv__R__t(k)*h
    @table(top__l__ba__iv__p__o+1)
    def A(j: Nat) -> Real:
        return sum((ea(k)*ta(k)**j) for k in range(top__l__ba__iv__m__s__n))/real(factorial(j))
    @table(top__l__ba__iv__p__o+1)
    def B(j: Nat) -> Real:
        return sum((eb(k)*tb(k)**j) for k in range(top__l__ba__iv__R__n))/real(factorial(j))
    return top__l__ba__iv__p__r+top__l__ba__iv__p__p*A(0)+top__l__ba__iv__p__q*u*B(0)-sum((abs(top__l__ba__iv__p__p*A(j+1)+top__l__ba__iv__p__q*u*B(j+1)+top__l__ba__iv__p__q*h*B(j))) for j in range(top__l__ba__iv__p__o))-abs(top__l__ba__iv__p__q*h*B(top__l__ba__iv__p__o)) -abs(top__l__ba__iv__p__p)*sum((abs(ea(k))*((top__l__ba__iv__m__s__t(k)*h)**(top__l__ba__iv__p__o+1)*exp(top__l__ba__iv__m__s__t(k)*h))) for k in range(top__l__ba__iv__m__s__n))-abs(top__l__ba__iv__p__q)*(u+h)*sum((abs(eb(k))*((top__l__ba__iv__R__t(k)*h)**(top__l__ba__iv__p__o+1)*exp(top__l__ba__iv__R__t(k)*h))) for k in range(top__l__ba__iv__R__n))

assert all((top__l__ba__iv__p__lo(top__l__ba__iv__p__z(i),top__l__ba__iv__p__z(i+1)-top__l__ba__iv__p__z(i))>=0) for i in range(top__l__ba__iv__p__n))  # top__l__ba__iv__p__iv

assert all((top__l__ba__iv__p__q*top__l__ba__iv__R__c(k)>=0 or top__l__ba__iv__R__t(k)*top__l__ba__iv__p__z(top__l__ba__iv__p__n)>=1) for k in range(top__l__ba__iv__R__n))  # top__l__ba__iv__p__tc

def top__l__ba__iv__p__tl(c: Real, t: Real) -> Real:
    return c if t<=0 else min(c,0.0)*exp(-t*top__l__ba__iv__p__z(top__l__ba__iv__p__n))

assert top__l__ba__iv__p__r+sum((top__l__ba__iv__p__tl(top__l__ba__iv__p__p*top__l__ba__iv__m__s__c(k),top__l__ba__iv__m__s__t(k))) for k in range(top__l__ba__iv__m__s__n))+top__l__ba__iv__p__z(top__l__ba__iv__p__n)*sum((top__l__ba__iv__p__tl(top__l__ba__iv__p__q*top__l__ba__iv__R__c(k),top__l__ba__iv__R__t(k))) for k in range(top__l__ba__iv__R__n))>=0  # top__l__ba__iv__p__tb0

top__l__ba__iv__q__p = 1.0

top__l__ba__iv__q__q = 0.0

top__l__ba__iv__q__r = 0.0

top__l__ba__iv__q__z0 = 0.0

def top__l__ba__iv__q__zs(i: Nat) -> Real: ...

def top__l__ba__iv__q__n_() -> Nat: ...
top__l__ba__iv__q__n = top__l__ba__iv__q__n_()

def top__l__ba__iv__q__o_() -> Nat: ...
top__l__ba__iv__q__o = top__l__ba__iv__q__o_()

def top__l__ba__iv__q__z(i: Nat) -> Real:
    return top__l__ba__iv__q__z0 if i==0 else top__l__ba__iv__q__zs(i)

def top__l__ba__iv__q__lo(u: Real, h: Real) -> Real:
    @table(top__l__ba__iv__R__n)
    def ea(k: Nat) -> Real:
        return top__l__ba__iv__R__c(k)*exp(-top__l__ba__iv__R__t(k)*u)
    @table(top__l__ba__iv__R__n)
    def eb(k: Nat) -> Real:
        return top__l__ba__iv__R__c(k)*exp(-top__l__ba__iv__R__t(k)*u)
    @table(top__l__ba__iv__R__n)
    def ta(k: Nat) -> Real:
        return -top__l__ba__iv__R__t(k)*h
    @table(top__l__ba__iv__R__n)
    def tb(k: Nat) -> Real:
        return -top__l__ba__iv__R__t(k)*h
    @table(top__l__ba__iv__q__o+1)
    def A(j: Nat) -> Real:
        return sum((ea(k)*ta(k)**j) for k in range(top__l__ba__iv__R__n))/real(factorial(j))
    @table(top__l__ba__iv__q__o+1)
    def B(j: Nat) -> Real:
        return sum((eb(k)*tb(k)**j) for k in range(top__l__ba__iv__R__n))/real(factorial(j))
    return top__l__ba__iv__q__r+top__l__ba__iv__q__p*A(0)+top__l__ba__iv__q__q*u*B(0)-sum((abs(top__l__ba__iv__q__p*A(j+1)+top__l__ba__iv__q__q*u*B(j+1)+top__l__ba__iv__q__q*h*B(j))) for j in range(top__l__ba__iv__q__o))-abs(top__l__ba__iv__q__q*h*B(top__l__ba__iv__q__o)) -abs(top__l__ba__iv__q__p)*sum((abs(ea(k))*((top__l__ba__iv__R__t(k)*h)**(top__l__ba__iv__q__o+1)*exp(top__l__ba__iv__R__t(k)*h))) for k in range(top__l__ba__iv__R__n))-abs(top__l__ba__iv__q__q)*(u+h)*sum((abs(eb(k))*((top__l__ba__iv__R__t(k)*h)**(top__l__ba__iv__q__o+1)*exp(top__l__ba__iv__R__t(k)*h))) for k in range(top__l__ba__iv__R__n))

assert all((top__l__ba__iv__q__lo(top__l__ba__iv__q__z(i),top__l__ba__iv__q__z(i+1)-top__l__ba__iv__q__z(i))>=0) for i in range(top__l__ba__iv__q__n))  # top__l__ba__iv__q__iv

assert all((top__l__ba__iv__q__q*top__l__ba__iv__R__c(k)>=0 or top__l__ba__iv__R__t(k)*top__l__ba__iv__q__z(top__l__ba__iv__q__n)>=1) for k in range(top__l__ba__iv__R__n))  # top__l__ba__iv__q__tc

def top__l__ba__iv__q__tl(c: Real, t: Real) -> Real:
    return c if t<=0 else min(c,0.0)*exp(-t*top__l__ba__iv__q__z(top__l__ba__iv__q__n))

assert top__l__ba__iv__q__r+sum((top__l__ba__iv__q__tl(top__l__ba__iv__q__p*top__l__ba__iv__R__c(k),top__l__ba__iv__R__t(k))) for k in range(top__l__ba__iv__R__n))+top__l__ba__iv__q__z(top__l__ba__iv__q__n)*sum((top__l__ba__iv__q__tl(top__l__ba__iv__q__q*top__l__ba__iv__R__c(k),top__l__ba__iv__R__t(k))) for k in range(top__l__ba__iv__R__n))>=0  # top__l__ba__iv__q__tb0

def top__l__ba__E__xa(x: Nat) -> Nat: ...

def top__l__ba__E__xb(x: Nat) -> Nat: ...

def top__l__ba__E__xi(a: Nat, b: Nat) -> Nat: ...

def top__l__ba__E__px(a: Nat) -> Nat: ...

def top__l__ba__E__py(a: Nat) -> Nat: ...

def top__l__ba__E__pp__nz_() -> Nat: ...
top__l__ba__E__pp__nz = top__l__ba__E__pp__nz_()

def top__l__ba__E__pp__u(w: Nat) -> Nat: ...

def top__l__ba__E__pp__v(w: Nat) -> Nat: ...

def top__l__ba__E__pp__id(p: Nat, q: Nat, j: Nat) -> Nat: ...

def top__l__ba__E__pp__P(i: Nat, k: Nat) -> Real:
    return (top__l__P__Z__a(i)*top__l__P__Z__c(i)+top__l__P__Z__a(k)*top__l__P__Z__c(k))/(top__l__P__Z__a(i)+top__l__P__Z__a(k))

def top__l__ba__E__pp__Z__m(i: Nat) -> Nat: ...

def top__l__ba__E__pp__Z__w(i: Nat) -> Nat:
    return i

@table(top__l__ba__E__pp__nz)
def top__l__ba__E__pp__Z__a0(i: Nat) -> Real:
    return top__l__P__Z__a(top__l__ba__E__pp__u(i))+top__l__P__Z__a(top__l__ba__E__pp__v(i))

@table(top__l__ba__E__pp__nz)
def top__l__ba__E__pp__Z__cen(i: Nat) -> Real:
    return top__l__ba__E__pp__P(top__l__ba__E__pp__u(i),top__l__ba__E__pp__v(i))

def top__l__ba__E__pp__Z__C(i: Nat) -> Real:
    return 0.0

def top__l__ba__E__pp__Z__c(i: Nat) -> Real:
    return top__l__ba__E__pp__Z__cen(top__l__ba__E__pp__Z__w(i))

def top__l__ba__E__pp__Z__a(i: Nat) -> Real:
    return top__l__ba__E__pp__Z__a0(i) if top__l__ba__E__pp__Z__a0(i)>0 else 1.0

def top__l__ba__E__pp__B__X__n_() -> Nat: ...
top__l__ba__E__pp__B__X__n = top__l__ba__E__pp__B__X__n_()

def top__l__ba__E__pp__B__X__m(i: Nat) -> Nat: ...

def top__l__ba__E__pp__B__X__w(i: Nat) -> Nat: ...

def top__l__ba__E__pp__B__X__Xh(i: Nat) -> Real: ...
def top__l__ba__E__pp__B__X__Xl(i: Nat) -> Real: ...
def top__l__ba__E__pp__B__X__a0(i: Nat) -> Real:
    return top__l__ba__E__pp__B__X__Xh(i)+top__l__ba__E__pp__B__X__Xl(i)
def top__l__ba__E__pp__B__X__cen(i: Nat) -> Real: ...

def top__l__ba__E__pp__B__X__C(i: Nat) -> Real: ...

def top__l__ba__E__pp__B__X__c(i: Nat) -> Real:
    return top__l__ba__E__pp__B__X__cen(top__l__ba__E__pp__B__X__w(i))

def top__l__ba__E__pp__B__X__a(i: Nat) -> Real:
    return top__l__ba__E__pp__B__X__a0(i) if top__l__ba__E__pp__B__X__a0(i)>0 else 1.0

def top__l__ba__E__pp__B__n_() -> Nat: ...
top__l__ba__E__pp__B__n = top__l__ba__E__pp__B__n_()

def top__l__ba__E__pp__B__ix(i: Nat) -> Nat: ...

def top__l__ba__E__pp__B__iy(i: Nat) -> Nat: ...

def top__l__ba__E__pp__B__iz(i: Nat) -> Nat: ...

def top__l__ba__E__pp__tb(i: Nat, k: Nat, s: Nat) -> Real:
    return real(choose(top__l__P__Z__m(i),s))*Mo(top__l__P__Z__m(i)-s,top__l__ba__E__pp__P(i,k)-top__l__P__Z__c(i),top__l__P__Z__C(i))

@table(top__l__P__nz, top__l__P__nz, 4, 4)
def top__l__ba__E__pp__co(i: Nat, k: Nat, s: Nat, t: Nat) -> Real:
    return exp(-(top__l__P__Z__a(i)*top__l__P__Z__a(k)/(top__l__P__Z__a(i)+top__l__P__Z__a(k))*(top__l__P__Z__c(i)-top__l__P__Z__c(k))**2))*top__l__ba__E__pp__tb(i,k,s)*top__l__ba__E__pp__tb(k,i,t)

def top__l__ba__E__pp__xx(i: Nat, k: Nat, w: Nat) -> Nat:
    return 1 if top__l__P__X__c(i)==0 and top__l__P__X__c(k)==0 and top__l__ba__E__pp__B__X__c(w)==0 and top__l__P__X__C(i)==0 and top__l__P__X__C(k)==0 and top__l__ba__E__pp__B__X__C(w)==0 and top__l__ba__E__pp__B__X__m(w)==top__l__P__X__m(i)+top__l__P__X__m(k) and top__l__ba__E__pp__B__X__a(w)==top__l__P__X__a(i)+top__l__P__X__a(k) else 0

def top__l__ba__E__pp__zz(i: Nat, k: Nat, w: Nat) -> Nat:
    return 1 if top__l__P__Z__a(top__l__ba__E__pp__u(w))==top__l__P__Z__a(i) and top__l__P__Z__w(top__l__ba__E__pp__u(w))==top__l__P__Z__w(i) and top__l__P__Z__a(top__l__ba__E__pp__v(w))==top__l__P__Z__a(k) and top__l__P__Z__w(top__l__ba__E__pp__v(w))==top__l__P__Z__w(k) else 0

assert all((all((all((top__l__ba__E__pp__xx(top__l__P__b__ix(p),top__l__P__b__ix(q),top__l__ba__E__pp__B__ix(top__l__ba__E__pp__id(p,q,j)))==1 and top__l__ba__E__pp__xx(top__l__P__b__iy(p),top__l__P__b__iy(q),top__l__ba__E__pp__B__iy(top__l__ba__E__pp__id(p,q,j)))==1 and top__l__ba__E__pp__Z__m(top__l__ba__E__pp__B__iz(top__l__ba__E__pp__id(p,q,j)))==j and (top__l__ba__E__pp__zz(top__l__P__b__iz(p),top__l__P__b__iz(q),top__l__ba__E__pp__B__iz(top__l__ba__E__pp__id(p,q,j)))==1 or top__l__ba__E__pp__zz(top__l__P__b__iz(q),top__l__P__b__iz(p),top__l__ba__E__pp__B__iz(top__l__ba__E__pp__id(p,q,j)))==1)) for j in range(top__l__P__Z__m(top__l__P__b__iz(p))+top__l__P__Z__m(top__l__P__b__iz(q))+1))) for q in range(top__l__P__nb))) for p in range(top__l__P__nb))  # top__l__ba__E__pp__h

def top__l__ba__E__cv__x__J__M(n: Nat, m: Nat, A: Real, B: Real, C: Real, D: Real, E: Real) -> Real:
    return sum((real(factorial(k)*choose(n,k)*choose(m,k))*E**k*Mo(n-k,A,C)*Mo(m-k,B,D)) for k in range(min(n,m)+1))

def top__l__ba__E__cv__x__J__J(n: Nat, a: Real, c: Real, C: Real, m: Nat, b: Real, d: Real, D: Real, v: Real, t: Real, y: Real) -> Real:
    p = a+b+t
    P = (a*c+b*d+t*y)/p
    return exp(-(a*b*(c-d)**2+a*t*(c-y)**2+b*t*(d-y)**2)/p)*(sqrt(pi/p)*top__l__ba__E__cv__x__J__M(n,m,P-c,v*(P-d),C+1/(2*p),D+v**2/(2*p),v/(2*p)))

def top__l__ba__E__cv__x__J__K(n: Nat, a: Real, c: Real, C: Real, m: Nat, b: Real, d: Real, D: Real, t: Real) -> Real:
    l = t/(b+t)
    return sqrt(pi/(b+t))*top__l__ba__E__cv__x__J__J(n,a,c,C,m,b*l,d,D+1/(2*(b+t)),l,0.0,0.0)

def top__l__ba__E__cv__x__u(n: Nat, m: Nat, i: Nat, j: Nat, s: Real, t: Real, y: Real) -> Real:
    return top__l__ba__E__cv__x__J__J(n,top__l__ba__E__pp__B__X__a(i),top__l__ba__E__pp__B__X__c(i)+s,top__l__ba__E__pp__B__X__C(i),m,top__l__ba__E__pp__B__X__a(j),top__l__ba__E__pp__B__X__c(j),top__l__ba__E__pp__B__X__C(j),1.0,t,y)

def top__l__ba__E__cv__x__o(i: Nat, j: Nat, s: Real) -> Real:
    return top__l__ba__E__cv__x__u(top__l__ba__E__pp__B__X__m(i),top__l__ba__E__pp__B__X__m(j),i,j,s,0.0,0.0)

def top__l__ba__E__cv__x__p(i: Nat, j: Nat, t: Real, y: Real) -> Real:
    return top__l__ba__E__cv__x__u(top__l__ba__E__pp__B__X__m(i),top__l__ba__E__pp__B__X__m(j),i,j,0.0,t,y)

def top__l__ba__E__cv__x__v(n: Nat, i: Nat, j: Nat) -> Real:
    return real(top__l__ba__E__pp__B__X__m(j))*(1+2*top__l__ba__E__pp__B__X__a(j)*top__l__ba__E__pp__B__X__C(j))*top__l__ba__E__cv__x__u(n,top__l__ba__E__pp__B__X__m(j)-1,i,j,0.0,0.0,0.0)-2*top__l__ba__E__pp__B__X__a(j)*top__l__ba__E__cv__x__u(n,top__l__ba__E__pp__B__X__m(j)+1,i,j,0.0,0.0,0.0)

def top__l__ba__E__cv__x__k(i: Nat, j: Nat) -> Real:
    return real(top__l__ba__E__pp__B__X__m(i))*(1+2*top__l__ba__E__pp__B__X__a(i)*top__l__ba__E__pp__B__X__C(i))*top__l__ba__E__cv__x__v(top__l__ba__E__pp__B__X__m(i)-1,i,j)-2*top__l__ba__E__pp__B__X__a(i)*top__l__ba__E__cv__x__v(top__l__ba__E__pp__B__X__m(i)+1,i,j)

def top__l__ba__E__cv__x__c(i: Nat, j: Nat, t: Real) -> Real:
    return top__l__ba__E__cv__x__J__K(top__l__ba__E__pp__B__X__m(i),top__l__ba__E__pp__B__X__a(i),top__l__ba__E__pp__B__X__c(i),top__l__ba__E__pp__B__X__C(i),top__l__ba__E__pp__B__X__m(j),top__l__ba__E__pp__B__X__a(j),top__l__ba__E__pp__B__X__c(j),top__l__ba__E__pp__B__X__C(j),t)

def top__l__ba__E__cv__z__J__M(n: Nat, m: Nat, A: Real, B: Real, C: Real, D: Real, E: Real) -> Real:
    return sum((real(factorial(k)*choose(n,k)*choose(m,k))*E**k*Mo(n-k,A,C)*Mo(m-k,B,D)) for k in range(min(n,m)+1))

def top__l__ba__E__cv__z__J__J(n: Nat, a: Real, c: Real, C: Real, m: Nat, b: Real, d: Real, D: Real, v: Real, t: Real, y: Real) -> Real:
    p = a+b+t
    P = (a*c+b*d+t*y)/p
    return exp(-(a*b*(c-d)**2+a*t*(c-y)**2+b*t*(d-y)**2)/p)*(sqrt(pi/p)*top__l__ba__E__cv__z__J__M(n,m,P-c,v*(P-d),C+1/(2*p),D+v**2/(2*p),v/(2*p)))

def top__l__ba__E__cv__z__J__K(n: Nat, a: Real, c: Real, C: Real, m: Nat, b: Real, d: Real, D: Real, t: Real) -> Real:
    l = t/(b+t)
    return sqrt(pi/(b+t))*top__l__ba__E__cv__z__J__J(n,a,c,C,m,b*l,d,D+1/(2*(b+t)),l,0.0,0.0)

def top__l__ba__E__cv__z__u(n: Nat, m: Nat, i: Nat, j: Nat, s: Real, t: Real, y: Real) -> Real:
    return top__l__ba__E__cv__z__J__J(n,top__l__ba__E__pp__Z__a(i),top__l__ba__E__pp__Z__c(i)+s,top__l__ba__E__pp__Z__C(i),m,top__l__ba__E__pp__Z__a(j),top__l__ba__E__pp__Z__c(j),top__l__ba__E__pp__Z__C(j),1.0,t,y)

def top__l__ba__E__cv__z__o(i: Nat, j: Nat, s: Real) -> Real:
    return top__l__ba__E__cv__z__u(top__l__ba__E__pp__Z__m(i),top__l__ba__E__pp__Z__m(j),i,j,s,0.0,0.0)

def top__l__ba__E__cv__z__p(i: Nat, j: Nat, t: Real, y: Real) -> Real:
    return top__l__ba__E__cv__z__u(top__l__ba__E__pp__Z__m(i),top__l__ba__E__pp__Z__m(j),i,j,0.0,t,y)

def top__l__ba__E__cv__z__v(n: Nat, i: Nat, j: Nat) -> Real:
    return real(top__l__ba__E__pp__Z__m(j))*(1+2*top__l__ba__E__pp__Z__a(j)*top__l__ba__E__pp__Z__C(j))*top__l__ba__E__cv__z__u(n,top__l__ba__E__pp__Z__m(j)-1,i,j,0.0,0.0,0.0)-2*top__l__ba__E__pp__Z__a(j)*top__l__ba__E__cv__z__u(n,top__l__ba__E__pp__Z__m(j)+1,i,j,0.0,0.0,0.0)

def top__l__ba__E__cv__z__k(i: Nat, j: Nat) -> Real:
    return real(top__l__ba__E__pp__Z__m(i))*(1+2*top__l__ba__E__pp__Z__a(i)*top__l__ba__E__pp__Z__C(i))*top__l__ba__E__cv__z__v(top__l__ba__E__pp__Z__m(i)-1,i,j)-2*top__l__ba__E__pp__Z__a(i)*top__l__ba__E__cv__z__v(top__l__ba__E__pp__Z__m(i)+1,i,j)

def top__l__ba__E__cv__z__c(i: Nat, j: Nat, t: Real) -> Real:
    return top__l__ba__E__cv__z__J__K(top__l__ba__E__pp__Z__m(i),top__l__ba__E__pp__Z__a(i),top__l__ba__E__pp__Z__c(i),top__l__ba__E__pp__Z__C(i),top__l__ba__E__pp__Z__m(j),top__l__ba__E__pp__Z__a(j),top__l__ba__E__pp__Z__c(j),top__l__ba__E__pp__Z__C(j),t)

@table(220, 220, top__l__ba__iv__R__n)
def top__l__ba__E__cv__X(i: Nat, j: Nat, k: Nat) -> Real:
    return top__l__ba__E__cv__x__c(i,j,top__l__ba__iv__R__t(k))

@table(1425, 1425, top__l__ba__iv__R__n)
def top__l__ba__E__cv__Z(i: Nat, j: Nat, k: Nat) -> Real:
    return top__l__ba__iv__R__c(k)*top__l__ba__E__cv__z__c(i,j,top__l__ba__iv__R__t(k))

def top__l__ba__E__cv__f(i: Nat, j: Nat) -> Real:
    a = top__l__ba__E__pp__B__ix(i)
    b = top__l__ba__E__pp__B__ix(j)
    c = top__l__ba__E__pp__B__iy(i)
    d = top__l__ba__E__pp__B__iy(j)
    u = top__l__ba__E__pp__B__iz(i)
    v = top__l__ba__E__pp__B__iz(j)
    return sum((top__l__ba__E__cv__X(a,b,k)*top__l__ba__E__cv__X(c,d,k)*top__l__ba__E__cv__Z(u,v,k)) for k in range(top__l__ba__iv__R__n))

def top__l__ba__E__M__n_() -> Nat: ...
top__l__ba__E__M__n = top__l__ba__E__M__n_()

def top__l__ba__E__M__mx_() -> Nat: ...
top__l__ba__E__M__mx = top__l__ba__E__M__mx_()

def top__l__ba__E__M__cl(x: Nat) -> Nat: ...

def top__l__ba__E__M__en(c: Nat, j: Nat) -> Nat: ...

def top__l__ba__E__M__ps(y: Nat) -> Nat: ...

def top__l__ba__E__M__m(x: Nat, y: Nat) -> Real:
    return top__l__ba__E__cv__f(x,y)

@table(top__l__ba__E__M__n, top__l__ba__E__M__mx)
def top__l__ba__E__M__t(x: Nat, j: Nat) -> Real:
    return 0.0 if top__l__ba__E__M__en(top__l__ba__E__M__cl(x),j)==0 else top__l__ba__E__M__m(x,top__l__ba__E__M__en(top__l__ba__E__M__cl(x),j)-1)

def top__l__ba__E__M__f(x: Nat, y: Nat) -> Real:
    j = top__l__ba__E__M__ps(y)
    return top__l__ba__E__M__t(x,j) if top__l__ba__E__M__en(top__l__ba__E__M__cl(x),j)==y+1 else top__l__ba__E__M__m(x,y)

def top__l__ba__E__a1__m(x: Nat, l: Nat) -> Real:
    return top__l__ba__E__M__f(x,l)

def top__l__ba__E__a1__g(x: Nat, p: Nat, q: Nat) -> Real:
    i = top__l__P__b__iz(p)
    k = top__l__P__b__iz(q)
    return sum((sum((top__l__ba__E__pp__co(i,k,s,t)*top__l__ba__E__a1__m(x,top__l__ba__E__pp__id(p,q,s+t))) for t in range(top__l__P__Z__m(k)+1))) for s in range(top__l__P__Z__m(i)+1))

def top__l__ba__E__a1__g1(x: Nat, p: Nat, b: Nat) -> Real:
    return sum((top__l__P__F__c(b,k)*top__l__ba__E__a1__g(x,p,top__l__P__F__id(b,k))) for k in range(top__l__P__F__ln(b)))

def top__l__ba__E__a1__t1__n_() -> Nat: ...
top__l__ba__E__a1__t1__n = top__l__ba__E__a1__t1__n_()

def top__l__ba__E__a1__t1__mx_() -> Nat: ...
top__l__ba__E__a1__t1__mx = top__l__ba__E__a1__t1__mx_()

def top__l__ba__E__a1__t1__cl(x: Nat) -> Nat: ...

def top__l__ba__E__a1__t1__en(c: Nat, j: Nat) -> Nat: ...

def top__l__ba__E__a1__t1__ps(y: Nat) -> Nat: ...

def top__l__ba__E__a1__t1__m(x: Nat, y: Nat) -> Real:
    return top__l__ba__E__a1__g1(x,y//top__l__k,y%top__l__k)

@table(top__l__ba__E__a1__t1__n, top__l__ba__E__a1__t1__mx)
def top__l__ba__E__a1__t1__t(x: Nat, j: Nat) -> Real:
    return 0.0 if top__l__ba__E__a1__t1__en(top__l__ba__E__a1__t1__cl(x),j)==0 else top__l__ba__E__a1__t1__m(x,top__l__ba__E__a1__t1__en(top__l__ba__E__a1__t1__cl(x),j)-1)

def top__l__ba__E__a1__t1__f(x: Nat, y: Nat) -> Real:
    j = top__l__ba__E__a1__t1__ps(y)
    return top__l__ba__E__a1__t1__t(x,j) if top__l__ba__E__a1__t1__en(top__l__ba__E__a1__t1__cl(x),j)==y+1 else top__l__ba__E__a1__t1__m(x,y)

def top__l__ba__E__a1__g2(x: Nat, a: Nat, b: Nat) -> Real:
    return sum((top__l__P__F__c(a,k)*top__l__ba__E__a1__t1__f(x,top__l__P__F__id(a,k)*top__l__k+b)) for k in range(top__l__P__F__ln(a)))

def top__l__ba__E__a1__t2__n_() -> Nat: ...
top__l__ba__E__a1__t2__n = top__l__ba__E__a1__t2__n_()

def top__l__ba__E__a1__t2__mx_() -> Nat: ...
top__l__ba__E__a1__t2__mx = top__l__ba__E__a1__t2__mx_()

def top__l__ba__E__a1__t2__cl(x: Nat) -> Nat: ...

def top__l__ba__E__a1__t2__en(c: Nat, j: Nat) -> Nat: ...

def top__l__ba__E__a1__t2__ps(y: Nat) -> Nat: ...

def top__l__ba__E__a1__t2__m(x: Nat, y: Nat) -> Real:
    return top__l__ba__E__a1__g2(x,y//top__l__k,y%top__l__k)

@table(top__l__ba__E__a1__t2__n, top__l__ba__E__a1__t2__mx)
def top__l__ba__E__a1__t2__t(x: Nat, j: Nat) -> Real:
    return 0.0 if top__l__ba__E__a1__t2__en(top__l__ba__E__a1__t2__cl(x),j)==0 else top__l__ba__E__a1__t2__m(x,top__l__ba__E__a1__t2__en(top__l__ba__E__a1__t2__cl(x),j)-1)

def top__l__ba__E__a1__t2__f(x: Nat, y: Nat) -> Real:
    j = top__l__ba__E__a1__t2__ps(y)
    return top__l__ba__E__a1__t2__t(x,j) if top__l__ba__E__a1__t2__en(top__l__ba__E__a1__t2__cl(x),j)==y+1 else top__l__ba__E__a1__t2__m(x,y)

def top__l__ba__E__a1__f(x: Nat, a: Nat, b: Nat) -> Real:
    return top__l__ba__E__a1__t2__f(x,a*top__l__k+b) if b<=a else top__l__ba__E__a1__t2__f(x,b*top__l__k+a)

assert all((all((top__l__P__F__id(a,k)<top__l__P__nb) for k in range(top__l__P__F__ln(a)))) for a in range(top__l__k))  # top__l__ba__E__a1__h

def top__l__ba__E__a2__m(x: Nat, l: Nat) -> Real:
    return top__l__ba__E__a1__f(l,top__l__ba__E__xa(x),top__l__ba__E__xb(x))

# Left out here: 62 repetitive lines, which define top__l__ba__E__a2__g, top__l__ba__E__a2__g1, top__l__ba__E__a2__t1__n_, top__l__ba__E__a2__t1__mx_, top__l__ba__E__a2__t1__cl, top__l__ba__E__a2__t1__en, top__l__ba__E__a2__t1__ps, top__l__ba__E__a2__t1__m, top__l__ba__E__a2__t1__t, top__l__ba__E__a2__t1__f, top__l__ba__E__a2__g2, top__l__ba__E__a2__t2__n_ and more.

def top__l__ba__E__f(a: Nat, b: Nat, c: Nat, d: Nat) -> Real:
    return top__l__ba__E__a2__f(top__l__ba__E__xi(a,b),c,d) if (top__l__ba__E__px(a)+top__l__ba__E__px(b))%2==(top__l__ba__E__px(c)+top__l__ba__E__px(d))%2 and (top__l__ba__E__py(a)+top__l__ba__E__py(b))%2==(top__l__ba__E__py(c)+top__l__ba__E__py(d))%2 else 0.0

assert all((all(((top__l__ba__E__xa(top__l__ba__E__xi(a,b))==a and top__l__ba__E__xb(top__l__ba__E__xi(a,b))==b) or (top__l__ba__E__xa(top__l__ba__E__xi(a,b))==b and top__l__ba__E__xb(top__l__ba__E__xi(a,b))==a)) for b in range(top__l__k))) for a in range(top__l__k))  # top__l__ba__E__h

assert all((all((top__l__P__X__c(top__l__P__b__ix(top__l__P__F__id(a,k)))==0 and top__l__P__X__c(top__l__P__b__iy(top__l__P__F__id(a,k)))==0 and top__l__P__X__m(top__l__P__b__ix(top__l__P__F__id(a,k)))%2==top__l__ba__E__px(a)%2 and top__l__P__X__m(top__l__P__b__iy(top__l__P__F__id(a,k)))%2==top__l__ba__E__py(a)%2) for k in range(top__l__P__F__ln(a)))) for a in range(top__l__k))  # top__l__ba__E__hp

def top__l__ba__G0(s: Nat, i: Nat, t: Nat, j: Nat) -> Real:
    a = top__l__ba__u(s,i)
    d = top__l__ba__v(s,i)
    b = top__l__ba__u(t,j)
    c = top__l__ba__v(t,j)
    return (1+top__l__ba__sg(s)*top__l__ba__sg(t))*top__l__ba__E__f(a,b,d,c)+(top__l__ba__sg(s)+top__l__ba__sg(t))*top__l__ba__E__f(a,c,d,b)

def top__l__ba__X0(s: Nat, i: Nat, t: Nat, j: Nat) -> Real:
    a = top__l__ba__u(s,i)
    d = top__l__ba__v(s,i)
    b = top__l__ba__u(t,j)
    c = top__l__ba__v(t,j)
    return top__l__ba__w(s,i)*top__l__ba__w(t,j)*((1+top__l__ba__sg(s)*top__l__ba__sg(t))*(top__l__ba__Z(a,b,c,d)+top__l__ba__Z(d,c,b,a))+(top__l__ba__sg(s)+top__l__ba__sg(t))*(top__l__ba__Z(a,c,b,d)+top__l__ba__Z(d,b,c,a)))

@table(8, top__l__ba__mx, top__l__ba__mx)
def top__l__ba__G(s: Nat, i: Nat, j: Nat) -> Real:
    return top__l__ba__G0(s,i,s,j)+(top__l__ba__ep*top__l__ba__ep if i==j else 0.0)

@table(8, top__l__ba__mx, top__l__ba__mx)
def top__l__ba__X(s: Nat, i: Nat, j: Nat) -> Real:
    return top__l__ba__X0(s,i,s,j)

@table(8, top__l__ba__mx, top__l__ba__mx)
def top__l__ba__H(s: Nat, j: Nat, i: Nat) -> Real:
    return sum((top__l__ba__X(s,i,l)*top__l__ba__G(s,j,l)) for l in range(top__l__ba__n(s))) if i<top__l__ba__n(s) and j<top__l__ba__n(s) else 0.0

def top__l__ba__cn(a: Nat, d: Nat, e: Nat) -> Real:
    return sum((sum(((top__l__ba__w(s,i)*top__l__ba__sg(s)**e if top__l__ba__v(s,i)==d else 0.0) if top__l__ba__u(s,i)==a else 0.0) for i in range(top__l__ba__n(s)))) for s in range(8))

assert all((top__l__ba__sg(s)*top__l__ba__sg(s)==1 and all((top__l__ba__u(s,i)<top__l__k and top__l__ba__v(s,i)<top__l__k) for i in range(top__l__ba__n(s)))) for s in range(8))  # top__l__ba__h0

assert all((all((top__l__ba__cn(a,d,0)+top__l__ba__cn(d,a,0)==1 and top__l__ba__cn(a,d,1)+top__l__ba__cn(d,a,1)==0) for d in range(top__l__k))) for a in range(top__l__k))  # top__l__ba__h1

assert all((all((s==t or all((all((top__l__ba__G0(s,i,t,j)==0 and top__l__ba__X0(s,i,t,j)==0) for j in range(top__l__ba__n(t)))) for i in range(top__l__ba__n(s)))) for t in range(8))) for s in range(8))  # top__l__ba__h2

assert all((psd(top__l__ba__n(s), lambda i,j: top__l__ba__G(s,i,j)-sum((top__l__ba__G(s,i,l)*top__l__ba__H(s,j,l)) for l in range(top__l__ba__n(s))))) for s in range(8))  # top__l__ba__h3

top__l__L = top__l__o__L-top__l__rd__c0-13*top__l__gh__de+top__l__nb__c0

assert top__l__ns==top__l__o__ns and top__l__k<=top__l__o__m  # top__l__h

top__en = 24000.0/2920+6000.0/2065+6000.0/5517+4000.0/4985+4000.0/2597+1000.0/7582

assert 1000000*(top__u__U+top__en) < -53679000.0  # top__hu

assert 1000000*(top__l__L+top__en) >= -61978300.0  # top__hl

assert show(top__u__U+top__en) > show(top__l__L+top__en)
```

The certificate's arrays, by value or by size: top__u__co__gp__n_ = 36; top__u__co__gp__c0: 36; top__u__co__gp__t0: 36; top__u__co__gm__n_ = 31; top__u__co__gm__c0: 31; top__u__co__gm__t0: 31; top__u__co__r_ = 1e-07; top__u__co__pp__zs: 822; top__u__co__pp__n_ = 821; top__u__co__pp__o_ = 8; top__u__co__pm__zs: 615; top__u__co__pm__n_ = 614; top__u__co__pm__o_ = 8; top__u__F__b__X__n_ = 43; top__u__F__b__X__m: 43; top__u__F__b__X__w: 43; top__u__F__b__X__a0: 43; top__u__F__b__X__cen = [0.0]; top__u__F__b__X__C: 43; top__u__F__b__Z__n_ = 49; top__u__F__b__Z__m: 49; top__u__F__b__Z__w: 49; top__u__F__b__Z__a0: 49; top__u__F__b__Z__cen = [1.261, -1.659, 3.326, -4.256]; top__u__F__b__Z__C: 49; top__u__F__b__n_ = 67; top__u__F__b__ix: 67; top__u__F__b__iy: 67; top__u__F__b__iz: 67; top__u__F__n_ = 14; top__u__F__ln = [45, 45, 45, 45, 45, 11, 11, 45, 45, 45, 45, 45, 11, 45]; top__u__F__id: 14 × 45; top__u__F__c: 14 × 45; top__u__ix = [[0, 1, 2, 3, 4, 5, 6], [7, 8, 9, 10, 11, 12, 13], [13, 12, 11, 10, 9, 8, 7]]; top__u__p__E__xa: 105; top__u__p__E__xb: 105; top__u__p__E__xi: 14 × 14; top__u__p__E__px = [0, 0, 0, 0, 0, 1, 0, 0, 0, 0, 0, 0, 1, 0]; top__u__p__E__py = [0, 0, 0, 0, 0, 0, 1, 0, 0, 0, 0, 0, 0, 0]; top__u__p__E__pp__nz_ = 1120; top__u__p__E__pp__u: 1120; top__u__p__E__pp__v: 1120; top__u__p__E__pp__id: 67 × 67 × 5; top__u__p__E__pp__Z__m: 1120; top__u__p__E__pp__B__X__n_ = 835; top__u__p__E__pp__B__X__m: 835; top__u__p__E__pp__B__X__w: 835; top__u__p__E__pp__B__X__Xh: 835; top__u__p__E__pp__B__X__Xl: 835; top__u__p__E__pp__B__X__cen = [0.0]; top__u__p__E__pp__B__X__C: 835; top__u__p__E__pp__B__n_ = 2363; top__u__p__E__pp__B__ix: 2363; top__u__p__E__pp__B__iy: 2363; top__u__p__E__pp__B__iz: 2363; top__u__p__E__M__n_ = 2363; top__u__p__E__M__mx_ = 1331; top__u__p__E__M__cl: 2363; top__u__p__E__M__en: 4 × 1331; top__u__p__E__M__ps: 2363; top__u__p__E__a1__t1__n_ = 2363; top__u__p__E__a1__t1__mx_ = 528; top__u__p__E__a1__t1__cl: 2363; top__u__p__E__a1__t1__en: 4 × 528; top__u__p__E__a1__t1__ps: 938; top__u__p__E__a1__t2__n_ = 2363; top__u__p__E__a1__t2__mx_ = 70; top__u__p__E__a1__t2__cl: 2363; top__u__p__E__a1__t2__en: 4 × 70; top__u__p__E__a1__t2__ps: 196; top__u__p__E__a2__t1__n_ = 105; top__u__p__E__a2__t1__mx_ = 528; top__u__p__E__a2__t1__cl: 105; top__u__p__E__a2__t1__en: 4 × 528; top__u__p__E__a2__t1__ps: 938; top__u__p__E__a2__t2__n_ = 105; top__u__p__E__a2__t2__mx_ = 70; top__u__p__E__a2__t2__cl: 105; top__u__p__E__a2__t2__en: 4 × 70; top__u__p__E__a2__t2__ps: 196; ….

The calls to `show` printed:

```text
[-53.67920233294337732643636 +/- 3.16e-24]
[-61.97523415579873881113351 +/- 2.55e-24]
```

## Proof

Comments that start with `-->` or `/->` are Lean's own output: what is new in the first goal and its hypotheses before the next tactic, apart from very long entries. In them, … is a subterm that hasn't changed since that goal or hypothesis was last shown.

```lean
namespace W noncomputable section open MeasureTheory Finset Real set_option maxRecDepth 10000 set_option maxHeartbeats 400000 set_option genInjectivity false set_option genSizeOf false set_option autoImplicit false
def dot (n : ℕ) (x y : ℕ → ℝ) : ℝ := ∑ i ∈ range n, x i * y i
def bf (n m : ℕ) (M : ℕ → ℕ → ℝ) (x y : ℕ → ℝ) : ℝ := ∑ i ∈ range n, ∑ j ∈ range m, x i * M i j * y j
lemma psd_bf {n M} (h : Numerics.psd n M) (x) : 0 ≤ bf n n M x x := h x
lemma sc {M : Type*} [AddCommMonoid M] {n : ℕ} {f g : ℕ → M} (h : ∀ i < n, f i = g i) : ∑ i ∈ range n, f i = ∑ i ∈ range n, g i :=
  sum_congr rfl fun i hi => h i (mem_range.1 hi)
lemma sle {n : ℕ} {f g : ℕ → ℝ} (h : ∀ i < n, f i ≤ g i) : ∑ i ∈ range n, f i ≤ ∑ i ∈ range n, g i :=
  sum_le_sum fun i hi => h i (mem_range.1 hi)
lemma snn {n : ℕ} {f : ℕ → ℝ} (h : ∀ i < n, 0 ≤ f i) : 0 ≤ ∑ i ∈ range n, f i :=
  sum_nonneg fun i hi => h i (mem_range.1 hi)
lemma sz {n : ℕ} {f : ℕ → ℝ} (h : ∀ i < n, f i = 0) : ∑ i ∈ range n, f i = 0 :=
  sum_eq_zero fun i hi => h i (mem_range.1 hi)
macro "sring" : tactic => `(tactic| ((repeat (with_reducible_and_instances refine Finset.sum_congr rfl fun _ _ => ?_)); ring1))
macro "sin" : tactic => `(tactic| simp only [Finset.mul_sum, Finset.sum_mul, Finset.sum_div, ← Finset.sum_add_distrib, ← Finset.sum_sub_distrib, ← Finset.sum_neg_distrib])
macro "sal" : tactic => `(tactic| (sin <;> sring))
lemma sum_rot {α β γ M : Type*} [AddCommMonoid M] (s : Finset α) (t : Finset β) (u : Finset γ) (f : α → β → γ → M) :
    ∑ a ∈ s, ∑ b ∈ t, ∑ c ∈ u, f a b c = ∑ c ∈ u, ∑ a ∈ s, ∑ b ∈ t, f a b c := by
  rw [sum_comm (s := u)]; exact sum_congr rfl fun _ _ => sum_comm
section
variable {n m : ℕ} {A B : ℕ → ℕ → ℝ} {x y a b : ℕ → ℝ} {c : ℝ}
lemma dot_comm : dot n x y = dot n y x := by unfold dot; sring
lemma dot_add : dot n (fun i => a i + b i) x = dot n a x + dot n b x := by unfold dot; sal
lemma dot_sub : dot n (fun i => a i - b i) x = dot n a x - dot n b x := by unfold dot; sal
lemma dot_neg : dot n (fun i => - a i) x = - dot n a x := by unfold dot; /-> ⊢ ∑ i ∈ range n, (fun i => -a i) i * x i = -∑ i ∈ range n, a i * x i -/ sal
lemma dot_mul : dot n (fun i => c * a i) x = c * dot n a x := by unfold dot; sal
lemma dot_div : dot n (fun i => a i / c) x = dot n a x / c := by unfold dot; /-> ⊢ ∑ i ∈ range n, (fun i => a i / c) i * x i = (∑ i ∈ range n, a i * x i) / c -/ sal
lemma dot_zero : dot n (fun _ => 0) x = 0 := by simp [dot]
lemma dot_sum : dot n (fun i => ∑ k ∈ range m, A k i) x = ∑ k ∈ range m, dot n (A k) x := by
  simp only [dot, sum_mul]; exact sum_comm
lemma dot_blk : dot (n+m) (fun i => if i < n then a i else b i) x = dot n a x + dot m (fun i => b (n+i)) (fun i => x (n+i)) := by
  unfold dot; rw [sum_range_add]; congr 1
  --> ⊢ ∑ x_1 ∈ range n, (fun i => if i < n then a i else b i) x_1 * x x_1 = ∑ i ∈ range n, a i * x i
  · exact sc fun i h => by simp [h]
  --> ⊢ ∑ x_1 ∈ range m, … (n + x_1) * x (n + x_1) = ∑ i ∈ range m, (fun i => b (n + i)) i * (fun i => x (n + i)) i
  · simp
lemma dot_congr (h : ∀ i < n, a i = b i) (h' : ∀ i < n, x i = y i) : dot n a x = dot n b y := sc fun i hi => by rw [h i hi, h' i hi]
lemma dot_single {k} (h : k < n) : dot n (fun i => if k = i then c else 0) x = c * x k := by simp [dot, h]
lemma bf_add : bf n m (fun i j => A i j + B i j) x y = bf n m A x y + bf n m B x y := by unfold bf; sal
lemma bf_sub : bf n m (fun i j => A i j - B i j) x y = bf n m A x y - bf n m B x y := by unfold bf; sal
lemma bf_neg : bf n m (fun i j => - A i j) x y = - bf n m A x y := by unfold bf; sal
lemma bf_mul : bf n m (fun i j => c * A i j) x y = c * bf n m A x y := by unfold bf; sal
lemma bf_div : bf n m (fun i j => A i j / c) x y = bf n m A x y / c := by unfold bf; sal
lemma bf_zero : bf n m (fun _ _ => 0) x y = 0 := by simp [bf]
lemma bf_one : bf n m (fun i j => a i * b j) x y = dot n a x * dot m b y := by unfold bf dot; rw [sum_mul_sum]; sring
lemma bf_sum {l} {C : ℕ → ℕ → ℕ → ℝ} : bf n m (fun i j => ∑ k ∈ range l, C k i j) x y = ∑ k ∈ range l, bf n m (C k) x y := by
  simp only [bf, mul_sum, sum_mul]; exact sum_rot ..
lemma bf_diag : bf n n (fun i j => if i = j then a i else 0) x y = ∑ i ∈ range n, a i * (x i * y i) :=
  sc fun i h => by simp [h]; ring
lemma bf_tr : bf n m A x y = bf m n (fun i j => A j i) y x := by unfold bf; rw [sum_comm]; sring
lemma bf_dot : bf n m A x y = ∑ i ∈ range n, x i * dot m (A i) y := by unfold bf dot; sal
lemma bf_congr (h : ∀ i < n, ∀ j < m, A i j = B i j) : bf n m A x y = bf n m B x y :=
  sc fun i hi => sc fun j hj => by rw [h i hi j hj]
lemma bf_congr' (h : ∀ i < n, x i = a i) (h' : ∀ i < m, y i = b i) : bf n m A x y = bf n m A a b :=
  sc fun i hi => sc fun j hj => by rw [h i hi, h' j hj]
lemma bf_row {l} : bf (n+l) m (fun i j => if i < n then A i j else B i j) x y = bf n m A x y + bf l m (fun i j => B (n+i) j) (fun i => x (n+i)) y := by
  unfold bf; rw [sum_range_add]; congr 1
  --> ⊢ ∑ x_1 ∈ range n, ∑ j ∈ range m, x x_1 * … x_1 j * y j = ∑ i ∈ range n, ∑ j ∈ range m, x i * A i j * y j
  · exact sc fun i h => by simp [h]
  --> ⊢ ∑ x_1 ∈ range l, ∑ j ∈ range m, x (n + x_1) * … (n + x_1) j * y j = ∑ i ∈ range l, ∑ j ∈ range m, (fun i => x (n + i)) i * (fun i j => B (n + i) j) i j * y j
  · simp
lemma bf_col {l} : bf n (m+l) (fun i j => if j < m then A i j else B i j) x y = bf n m A x y + bf n l (fun i j => B i (m+j)) x (fun i => y (m+i)) := by
  rw [bf_tr, bf_row, bf_tr, bf_tr (n := l)]
end
structure SB (V : Type*) [AddCommGroup V] [Module ℝ V] where
  f : V → V → ℝ
  symm : ∀ u v, f u v = f v u
  add_l : ∀ u v w, f (u+v) w = f u w + f v w
  smul_l : ∀ (c : ℝ) u v, f (c • u) v = c * f u v
section
variable {V : Type*} [AddCommGroup V] [Module ℝ V]
instance : CoeFun (SB V) fun _ => V → V → ℝ := ⟨SB.f⟩
def lc (n : ℕ) (c : ℕ → ℝ) (f : ℕ → V) : V := ∑ i ∈ range n, c i • f i
namespace SB
variable (B : SB V) (u v w : V) (c : ℝ)
lemma add_r : B w (u+v) = B w u + B w v := by simp only [B.symm w, B.add_l]
lemma smul_r : B u (c • v) = c * B u v := by simp only [B.symm u, B.smul_l]
lemma zero_l : B 0 v = 0 := by simpa using B.smul_l 0 0 v
lemma zero_r : B v 0 = 0 := by rw [B.symm, zero_l]
lemma neg_l : B (-u) v = - B u v := by simpa using B.smul_l (-1) u v
lemma neg_r : B u (-v) = - B u v := by simp only [B.symm u, B.neg_l]
lemma sub_l : B (u-v) w = B u w - B v w := by simp only [sub_eq_add_neg, B.add_l, B.neg_l]
lemma sub_r : B w (u-v) = B w u - B w v := by simp only [B.symm w, B.sub_l]
lemma sum_l {ι} (s : Finset ι) (f : ι → V) : B (∑ i ∈ s, f i) v = ∑ i ∈ s, B (f i) v :=
  map_sum (AddMonoidHom.mk' (B · v) fun _ _ => B.add_l ..) f s
lemma sum_r {ι} (s : Finset ι) (f : ι → V) : B v (∑ i ∈ s, f i) = ∑ i ∈ s, B v (f i) := by simp only [B.symm v, B.sum_l]
attribute [simp] add_l add_r smul_l smul_r zero_l zero_r neg_l neg_r sub_l sub_r sum_l sum_r
lemma lc_l (n x f) : B (lc n x f) v = dot n (fun i => B (f i) v) x := by simp [lc, dot, mul_comm]
lemma lc_r (n x f) : B v (lc n x f) = dot n (fun i => B v (f i)) x := by simp [lc, dot, mul_comm]
lemma lc2 (n m x y f g) : B (lc n x f) (lc m y g) = bf n m (fun i j => B (f i) (g j)) x y := by
  rw [lc_l, bf_dot, dot]; simp only [lc_r]; /-> ⊢ ∑ x_1 ∈ range n, dot m (fun i => B.f (f x_1) (g i)) y * x x_1 = ∑ i ∈ range n, x i * dot m (fun j => B.f (f i) (g j)) y -/ sring
lemma add2 : B (u+v) (u+v) = B u u + 2 * B u v + B v v := by simp [B.symm v u]; /-> ⊢ B.f u u + B.f u v + (B.f u v + B.f v v) = B.f u u + 2 * B.f u v + B.f v v -/ ring
lemma sub2 : B (u-v) (u-v) = B u u - 2 * B u v + B v v := by simp [B.symm v u]; /-> ⊢ B.f u u - B.f u v - (B.f u v - B.f v v) = B.f u u - 2 * B.f u v + B.f v v -/ ring
lemma two_le (h : ∀ u, 0 ≤ B u u) : 2 * B u v ≤ B u u + B v v := by linarith [h (u-v), B.sub2 u v]
def comb (a : ℝ) (A : SB V) (b : ℝ) (B : SB V) : SB V :=
  ⟨fun u v => a * A u v + b * B u v, fun u v => by rw [A.symm, B.symm], by intros; simp; ring, by intros; simp; /-> ⊢ a * (c✝ * A.f u✝ v✝) + b * (c✝ * B.f u✝ v✝) = c✝ * (a * A.f u✝ v✝ + b * B.f u✝ v✝) -/ ring⟩
lemma comb_ (a b A) : comb a A b B u v = a * A u v + b * B u v := rfl
end SB
end
macro "sb" l:(Lean.Parser.Tactic.location)? : tactic => `(tactic| simp only [SB.add_l, SB.add_r, SB.smul_l, SB.smul_r, SB.zero_l, SB.zero_r, SB.neg_l, SB.neg_r, SB.sub_l, SB.sub_r, SB.sum_l, SB.sum_r] $[$l]?)
open Lean.Parser.Tactic in
macro "bfs" "[" a:simpLemma,* "]" l:(location)? : tactic => `(tactic| simp only [bf_add, bf_sub, bf_neg, bf_mul, bf_div, bf_zero, bf_one, bf_sum, bf_diag, bf_row, bf_col, dot_add, dot_sub, dot_neg, dot_mul, dot_div, dot_zero, dot_sum, dot_blk, Nat.add_sub_cancel_left, $a,*] $[$l]?)
lemma lin0 {a e : ℝ} (h : ∀ t : ℝ, t * a ≤ e) : a = 0 := by
  by_contra h0; have := h ((e+1)/a); rw [div_mul_cancel₀ _ h0] at this; /-> h0 : ¬a = 0;  this : e + 1 ≤ e  ⊢ False -/ linarith
lemma repr {n : ℕ} {G : ℕ → ℕ → ℝ} {m : ℕ → ℝ} {e : ℝ} (hs : ∀ i < n, ∀ j < n, G i j = G j i)
    (h : ∀ d, 2 * dot n m d ≤ e + bf n n G d d) : ∃ d, (∀ i < n, m i = dot n (G i) d) ∧ bf n n G d d ≤ e := by
  have : ∃ d, ∀ i < n, m i = dot n (G i) d := by
    let L : (ℕ → ℝ) →ₗ[ℝ] EuclideanSpace ℝ (Fin n) :=
      { toFun := fun d => WithLp.toLp 2 fun i => dot n (G i) d
        map_add' := by intros; ext; /-> i✝ : Fin n  ⊢ (WithLp.toLp 2 fun i => dot n (G ↑i) (x✝ + y✝)).ofLp i✝ = ((WithLp.toLp 2 fun i => dot n (G ↑i) x✝) + WithLp.toLp 2 fun i => dot n (G ↑i) y✝).ofLp i✝ -/ simp [dot, mul_add, sum_add_distrib]
        map_smul' := by intros; ext; simp [dot]; sal }
    have : (WithLp.toLp 2 fun i : Fin n => m i) ∈ (LinearMap.range L)ᗮᗮ := by
      intro u hu
      --> u : EuclideanSpace ℝ (Fin n);  hu : u ∈ L.rangeᗮ  ⊢ inner ℝ u (WithLp.toLp 2 fun i => m ↑i) = 0
      let d : ℕ → ℝ := fun i => if h : i < n then u ⟨i, h⟩ else 0
      have k (m : ℕ → ℝ) : inner ℝ u (WithLp.toLp 2 fun i : Fin n => m i) = dot n m d := by
        simp [PiLp.inner_apply, dot, sum_range, d]
      have h0 : bf n n G d d = 0 := by
        rw [← hu (L d) ⟨d, rfl⟩, real_inner_comm, bf_dot]; /-> ⊢ ∑ i ∈ range n, d i * dot n (G i) d = inner ℝ u (L d) -/ exact dot_comm.trans (k fun i => dot n (G i) d).symm
      rw [k]; refine lin0 (e := e/2) fun t => ?_
      --> t : ℝ  ⊢ t * dot n m d ≤ e / 2
      have h1 : bf n n G (fun i => t * d i) (fun i => t * d i) = t^2 * bf n n G d d := by unfold bf; /-> ⊢ ∑ i ∈ range n, ∑ j ∈ range n, (fun i => t * d i) i * G i j * (fun i => t * d i) j = t ^ 2 * ∑ i ∈ range n, ∑ j ∈ range n, d i * G i j * d j -/ sal
      have := h fun i => t * d i
      --> this : (2 * dot n m fun i => t * d i) ≤ e + bf n n G (fun i => t * d i) fun i => t * d i
      rw [h1, h0, dot_comm, dot_mul, dot_comm] at this; /-> this : 2 * (t * dot n m d) ≤ e + t ^ 2 * 0 -/ linarith
    rw [Submodule.orthogonal_orthogonal] at this
    --> this : (WithLp.toLp 2 fun i => m ↑i) ∈ L.range
    obtain ⟨d, hd⟩ := this
    --> d : ℕ → ℝ;  hd : L d = WithLp.toLp 2 fun i => m ↑i
    exact ⟨d, fun i hi => (congrArg (fun v : EuclideanSpace ℝ (Fin n) => v ⟨i, hi⟩) hd).symm⟩
  obtain ⟨d, hd⟩ := this
  --> d : ℕ → ℝ;  hd : ∀ i < n, m i = dot n (G i) d
  refine ⟨d, hd, ?_⟩
  --> ⊢ bf n n G d d ≤ e
  have : dot n m d = bf n n G d d := by rw [bf_dot]; /-> ⊢ dot n m d = ∑ i ∈ range n, d i * dot n (G i) d -/ exact sc fun i hi => by rw [hd i hi, mul_comm]
  linarith [h d]

end
end W
namespace W noncomputable section open MeasureTheory Finset Real set_option maxRecDepth 10000 set_option maxHeartbeats 400000 set_option genInjectivity false set_option genSizeOf false set_option autoImplicit false
variable {X Y : Type*} [NormedAddCommGroup X] [NormedAddCommGroup Y]
structure PB (f : X → ℝ) : Prop where
  c : Continuous f
  b : ∃ (C : ℝ) (k : ℕ), 0 ≤ C ∧ ∀ x, |f x| ≤ C * (1+‖x‖)^k
structure RD (f : X → ℝ) : Prop where
  c : Continuous f
  b : ∀ k : ℕ, ∃ C : ℝ, ∀ x, |f x| * (1+‖x‖)^k ≤ C
variable {f g : X → ℝ}
lemma PB.of_le (h : Continuous f) (C : ℝ) (hC : ∀ x, |f x| ≤ C) : PB f := ⟨h, C, 0, (abs_nonneg _).trans (hC 0), by simpa⟩
lemma RD.pb (h : RD f) : PB f := let ⟨C, hC⟩ := h.b 0; .of_le h.c C (by simpa using hC)
lemma PB.const (c : ℝ) : PB fun _ : X => c := .of_le continuous_const _ fun _ => le_rfl
lemma PB.add (hf : PB f) (hg : PB g) : PB fun x => f x + g x := by
  obtain ⟨c, C, k, h0, h⟩ := hf; obtain ⟨c', C', k', h0', h'⟩ := hg
  --> c : Continuous f;  C : ℝ;  k : ℕ;  h0 : 0 ≤ C;  h : ∀ (x : X), |f x| ≤ C * (1 + ‖x‖) ^ k
  --> c' : Continuous g;  C' : ℝ;  k' : ℕ;  h0' : 0 ≤ C';  h' : ∀ (x : X), |g x| ≤ C' * (1 + ‖x‖) ^ k'
  refine ⟨c.add c', C+C', k+k', by positivity, fun x => (abs_add_le _ _).trans ((add_le_add (h x) (h' x)).trans ?_)⟩
  --> x : X  ⊢ C * (1 + ‖x‖) ^ k + C' * (1 + ‖x‖) ^ k' ≤ (C + C') * (1 + ‖x‖) ^ (k + k')
  rw [add_mul]; /-> ⊢ C * (1 + ‖x‖) ^ k + C' * (1 + ‖x‖) ^ k' ≤ C * (1 + ‖x‖) ^ (k + k') + C' * (1 + ‖x‖) ^ (k + k') -/ gcongr <;> simp
lemma PB.mul (hf : PB f) (hg : PB g) : PB fun x => f x * g x := by
  obtain ⟨c, C, k, h0, h⟩ := hf; obtain ⟨c', C', k', h0', h'⟩ := hg
  --> c : Continuous f;  C : ℝ;  k : ℕ;  h0 : 0 ≤ C;  h : ∀ (x : X), |f x| ≤ C * (1 + ‖x‖) ^ k
  --> c' : Continuous g;  C' : ℝ;  k' : ℕ;  h0' : 0 ≤ C';  h' : ∀ (x : X), |g x| ≤ C' * (1 + ‖x‖) ^ k'
  refine ⟨c.mul c', C*C', k+k', by positivity, fun x => ?_⟩
  --> x : X  ⊢ |f x * g x| ≤ C * C' * (1 + ‖x‖) ^ (k + k')
  rw [abs_mul]; /-> ⊢ |f x| * |g x| ≤ C * C' * (1 + ‖x‖) ^ (k + k') -/ exact (mul_le_mul (h x) (h' x) (abs_nonneg _) (by positivity)).trans_eq (by ring)
lemma PB.neg (hf : PB f) : PB fun x => - f x := by simpa using (PB.const (-1)).mul hf
lemma PB.sub (hf : PB f) (hg : PB g) : PB fun x => f x - g x := hf.add hg.neg
lemma PB.div (hf : PB f) (c : ℝ) : PB fun x => f x / c := hf.mul (.const _)
lemma PB.pow (hf : PB f) (n : ℕ) : PB fun x => f x ^ n := by
  induction n with
  | zero => simpa using PB.const 1
  | succ n h => exact h.mul hf
lemma PB.sum {ι} {s : Finset ι} {f : ι → X → ℝ} (h : ∀ i ∈ s, PB (f i)) : PB fun x => ∑ i ∈ s, f i x := by
  rw [← Finset.sum_fn]; exact sum_induction _ _ (fun _ _ => PB.add) (.const 0) h
lemma PB.norm : PB fun x : X => ‖x‖ := ⟨continuous_norm, 1, 1, by simp⟩
lemma PB.id : PB fun x : ℝ => x := ⟨continuous_id, 1, 1, by simp⟩
lemma PB.coord (k : Fin 3) : PB fun x : Space => x k :=
  ⟨by fun_prop, 1, 1, by simp, fun x => (PiLp.norm_apply_le x k).trans (by simp)⟩
lemma PB.comp (hf : PB f) {g : Y → X} (hg : Continuous g) (A : ℝ) (hA : ∀ y, ‖g y‖ ≤ A * (1+‖y‖)) : PB fun y => f (g y) := by
  obtain ⟨c, C, k, h0, h⟩ := hf
  --> c : Continuous f;  C : ℝ;  k : ℕ;  h0 : 0 ≤ C;  h : ∀ (x : X), |f x| ≤ C * (1 + ‖x‖) ^ k
  have : 0 ≤ A := by simpa using (norm_nonneg _).trans (hA 0)
  refine ⟨c.comp hg, C*(1+A)^k, k, by positivity, fun y => (h _).trans ?_⟩
  --> y : Y  ⊢ C * (1 + ‖g y‖) ^ k ≤ C * (1 + A) ^ k * (1 + ‖y‖) ^ k
  rw [mul_assoc, ← mul_pow]; gcongr; /-> ⊢ 1 + ‖g y‖ ≤ (1 + A) * (1 + ‖y‖) -/ linarith [hA y, norm_nonneg y]
lemma PB.comp1 (hf : PB f) {g : Y → X} (hg : Continuous g) (hA : ∀ y, ‖g y‖ ≤ ‖y‖) : PB fun y => f (g y) :=
  hf.comp hg 1 fun y => by linarith [hA y]
lemma RD.zero : RD fun _ : X => 0 := ⟨continuous_const, fun _ => ⟨0, by simp⟩⟩
lemma RD.add (hf : RD f) (hg : RD g) : RD fun x => f x + g x := by
  refine ⟨hf.c.add hg.c, fun k => ?_⟩
  --> k : ℕ  ⊢ ∃ C, ∀ (x : X), |f x + g x| * (1 + ‖x‖) ^ k ≤ C
  obtain ⟨C, h⟩ := hf.b k; obtain ⟨C', h'⟩ := hg.b k
  --> C : ℝ;  h : ∀ (x : X), |f x| * (1 + ‖x‖) ^ k ≤ C;  C' : ℝ;  h' : ∀ (x : X), |g x| * (1 + ‖x‖) ^ k ≤ C'
  refine ⟨C+C', fun x => le_trans ?_ (add_le_add (h x) (h' x))⟩
  --> x : X  ⊢ |f x + g x| * (1 + ‖x‖) ^ k ≤ |f x| * (1 + ‖x‖) ^ k + |g x| * (1 + ‖x‖) ^ k
  rw [← add_mul]; gcongr; /-> ⊢ |f x + g x| ≤ |f x| + |g x| -/ exact abs_add_le _ _
lemma RD.mul_l (hf : PB f) (hg : RD g) : RD fun x => f x * g x := by
  obtain ⟨c, C, k, h0, h⟩ := hf
  --> c : Continuous f;  C : ℝ;  k : ℕ;  h0 : 0 ≤ C;  h : ∀ (x : X), |f x| ≤ C * (1 + ‖x‖) ^ k
  refine ⟨c.mul hg.c, fun n => ?_⟩
  --> n : ℕ  ⊢ ∃ C, ∀ (x : X), |f x * g x| * (1 + ‖x‖) ^ n ≤ C
  obtain ⟨C', h'⟩ := hg.b (k+n)
  --> C' : ℝ;  h' : ∀ (x : X), |g x| * (1 + ‖x‖) ^ (k + n) ≤ C'
  refine ⟨C*C', fun x => ?_⟩
  --> x : X  ⊢ |f x * g x| * (1 + ‖x‖) ^ n ≤ C * C'
  grw [abs_mul, h x, ← h' x]; /-> ⊢ C * (1 + ‖x‖) ^ k * |g x| * (1 + ‖x‖) ^ n ≤ C * (|g x| * (1 + ‖x‖) ^ (k + n)) -/ exact le_of_eq (by ring)
lemma RD.mul_r (hf : RD f) (hg : PB g) : RD fun x => f x * g x := by simpa only [mul_comm] using RD.mul_l hg hf
lemma RD.neg (hf : RD f) : RD fun x => - f x := by simpa using hf.mul_r (PB.const (-1))
lemma RD.sub (hf : RD f) (hg : RD g) : RD fun x => f x - g x := hf.add hg.neg
lemma RD.div (hf : RD f) (c : ℝ) : RD fun x => f x / c := hf.mul_r (.const _)
lemma RD.sq (hf : RD f) : RD fun x => f x ^ 2 := by simpa only [pow_two] using hf.mul_r hf.pb
lemma RD.sum {ι} {s : Finset ι} {f : ι → X → ℝ} (h : ∀ i ∈ s, RD (f i)) : RD fun x => ∑ i ∈ s, f i x := by
  rw [← Finset.sum_fn]; /-> ⊢ RD (∑ c ∈ s, f c) -/ exact sum_induction _ _ (fun _ _ => RD.add) .zero h
lemma RD.mono (hf : RD f) (hg : Continuous g) (h : ∀ x, |g x| ≤ |f x|) : RD g :=
  ⟨hg, fun k => (hf.b k).imp fun C hC x => by grw [h x, hC x]⟩
lemma RD.comp (hf : RD f) {g : Y → X} (hg : Continuous g) (A : ℝ) (h0 : 0 ≤ A) (hA : ∀ y, ‖y‖ ≤ A * (1+‖g y‖)) : RD fun y => f (g y) := by
  refine ⟨hf.c.comp hg, fun k => ?_⟩
  --> k : ℕ  ⊢ ∃ C, ∀ (x : Y), |f (g x)| * (1 + ‖x‖) ^ k ≤ C
  obtain ⟨C, h⟩ := hf.b k
  --> C : ℝ;  h : ∀ (x : X), |f x| * (1 + ‖x‖) ^ k ≤ C
  refine ⟨(1+A)^k*C, fun y => ?_⟩
  --> y : Y  ⊢ |f (g y)| * (1 + ‖y‖) ^ k ≤ (1 + A) ^ k * C
  have : 1+‖y‖ ≤ (1+A)*(1+‖g y‖) := by linarith [hA y, norm_nonneg (g y)]
  grw [this, ← h (g y), mul_pow]; /-> ⊢ |f (g y)| * ((1 + A) ^ k * (1 + ‖g y‖) ^ k) ≤ (1 + A) ^ k * (|f (g y)| * (1 + ‖g y‖) ^ k) -/ exact le_of_eq (by ring)
lemma RD.comp1 (hf : RD f) {g : Y → X} (hg : Continuous g) (hA : ∀ y, ‖y‖ ≤ ‖g y‖) : RD fun y => f (g y) :=
  hf.comp hg 1 zero_le_one fun y => by linarith [hA y]
lemma RD.prod {g : Y → ℝ} (hf : RD f) (hg : RD g) : RD fun p : X × Y => f p.1 * g p.2 := by
  refine ⟨hf.c.fst'.mul hg.c.snd', fun k => ?_⟩
  --> k : ℕ  ⊢ ∃ C, ∀ (x : X × Y), |f x.1 * g x.2| * (1 + ‖x‖) ^ k ≤ C
  obtain ⟨C, h⟩ := hf.b k; obtain ⟨C', h'⟩ := hg.b k
  --> C : ℝ;  h : ∀ (x : X), |f x| * (1 + ‖x‖) ^ k ≤ C;  C' : ℝ;  h' : ∀ (x : Y), |g x| * (1 + ‖x‖) ^ k ≤ C'
  refine ⟨C*C', fun p => le_trans ?_ (mul_le_mul (h p.1) (h' p.2) (by positivity) (le_trans (by positivity) (h 0)))⟩
  --> p : X × Y
  --> ⊢ |f p.1 * g p.2| * (1 + ‖p‖) ^ k ≤ |f p.1| * (1 + ‖p.1‖) ^ k * (|g p.2| * (1 + ‖p.2‖) ^ k)
  have : 1+‖p‖ ≤ (1+‖p.1‖)*(1+‖p.2‖) := by
    rw [Prod.norm_def]; /-> ⊢ 1 + max ‖p.1‖ ‖p.2‖ ≤ (1 + ‖p.1‖) * (1 + ‖p.2‖) -/ rcases max_choice ‖p.1‖ ‖p.2‖ with h | h <;> rw [h] <;> nlinarith [norm_nonneg p.1, norm_nonneg p.2]
  grw [this, abs_mul, mul_pow]; /-> ⊢ |f p.1| * |g p.2| * ((1 + ‖p.1‖) ^ k * (1 + ‖p.2‖) ^ k) ≤ … -/ exact le_of_eq (by ring)
lemma RD.cs (hf : Continuous f) (h : HasCompactSupport f) : RD f := by
  refine ⟨hf, fun k => ?_⟩
  --> k : ℕ  ⊢ ∃ C, ∀ (x : X), |f x| * (1 + ‖x‖) ^ k ≤ C
  obtain ⟨C, hC⟩ := (h.abs.mul_right (f' := fun x => (1+‖x‖)^k)).exists_bound_of_continuous (hf.abs.mul (by fun_prop))
  --> C : ℝ;  hC : ∀ (x : X), ‖(|f| * fun x => (1 + ‖x‖) ^ k) x‖ ≤ C
  exact ⟨C, fun x => (le_abs_self _).trans (hC x)⟩
lemma RD.swap {F : X × Y → ℝ} (h : RD F) : RD fun p : Y × X => F (p.2, p.1) := h.comp1 (by fun_prop) fun _ => (max_comm _ _).le
lemma RD.slice {F : X × Y → ℝ} (h : RD F) (x : X) : RD fun y => F (x, y) := h.comp1 (by fun_prop) fun _ => le_max_right _ _
class Good (X : Type*) [NormedAddCommGroup X] [MeasureSpace X] : Prop extends BorelSpace X where
  int : ∃ n : ℕ, Integrable fun x : X => ((1+‖x‖)^n)⁻¹
lemma good [NormedSpace ℝ X] [FiniteDimensional ℝ X] [MeasureSpace X] [BorelSpace X] (_ : (volume : Measure X).IsAddHaarMeasure) : Good X where
  int := ⟨Module.finrank ℝ X + 1, (integrable_one_add_norm (r := (Module.finrank ℝ X + 1 : ℕ)) (by simp)).congr
    (ae_of_all _ fun x => by beta_reduce; /-> ⊢ (1 + ‖x‖) ^ (-↑(Module.finrank ℝ X + 1)) = ((1 + ‖x‖) ^ (Module.finrank ℝ X + 1))⁻¹ -/ rw [rpow_neg (by positivity), rpow_natCast])⟩

lemma RD.i [MeasureSpace X] [Good X] (hf : RD f) : Integrable f := by
  obtain ⟨n, hn⟩ := Good.int (X := X); obtain ⟨C, h⟩ := hf.b n
  --> n : ℕ;  hn : Integrable (fun x => ((1 + ‖x‖) ^ n)⁻¹) volume;  C : ℝ
  --> h : ∀ (x : X), |f x| * (1 + ‖x‖) ^ n ≤ C
  exact (hn.const_mul C).mono' hf.c.aestronglyMeasurable (ae_of_all _ fun x => (le_mul_inv_iff₀ (by positivity)).2 (h x))
lemma RD.int [MeasureSpace Y] [Good Y] {F : X × Y → ℝ} (hf : RD F) : RD fun x => ∫ y, F (x, y) := by
  obtain ⟨n, hn⟩ := Good.int (X := Y)
  --> n : ℕ;  hn : Integrable (fun x => ((1 + ‖x‖) ^ n)⁻¹) volume
  have k (k : ℕ) : ∃ C, ∀ x y, ‖F (x, y) * (1+‖x‖)^k‖ ≤ C * ((1+‖y‖)^n)⁻¹ := by
    refine (hf.b (k+n)).imp fun C h x y => (le_mul_inv_iff₀ (by positivity)).2 (le_trans ?_ (h (x, y)))
    --> C : ℝ;  h : ∀ (x : X × Y), |F x| * (1 + ‖x‖) ^ (k + n) ≤ C;  x : X;  y : Y
    --> ⊢ ‖F (x, y) * (1 + ‖x‖) ^ k‖ * (1 + ‖y‖) ^ n ≤ |F (x, y)| * (1 + ‖(x, y)‖) ^ (k + n)
    rw [norm_eq_abs, abs_mul, abs_of_nonneg (a := _ ^ k) (by positivity), pow_add, mul_assoc]; /-> ⊢ |F (x, y)| * ((1 + ‖x‖) ^ k * (1 + ‖y‖) ^ n) ≤ |F (x, y)| * ((1 + ‖(x, y)‖) ^ k * (1 + ‖(x, y)‖) ^ n) -/ gcongr <;> simp
  refine ⟨?_, fun j => ?_⟩
  --> ⊢ Continuous fun x => ∫ (y : Y), F (x, y)
  · obtain ⟨C, h⟩ := k 0
    --> C : ℝ;  h : ∀ (x : X) (y : Y), ‖F (x, y) * (1 + ‖x‖) ^ 0‖ ≤ C * ((1 + ‖y‖) ^ n)⁻¹
    exact continuous_of_dominated (fun x => (hf.slice x).i.1) (fun x => ae_of_all _ fun y => by simpa using h x y) (hn.const_mul C)
      (ae_of_all _ fun y => hf.c.comp (by fun_prop))
  --> j : ℕ  ⊢ ∃ C, ∀ (x : X), |∫ (y : Y), F (x, y)| * (1 + ‖x‖) ^ j ≤ C
  · obtain ⟨C, h⟩ := k j
    --> C : ℝ;  h : ∀ (x : X) (y : Y), ‖F (x, y) * (1 + ‖x‖) ^ j‖ ≤ C * ((1 + ‖y‖) ^ n)⁻¹
    refine ⟨_, fun x => le_trans ?_ (norm_integral_le_of_norm_le (hn.const_mul C) (ae_of_all _ (h x)))⟩
    --> x : X  ⊢ |∫ (y : Y), F (x, y)| * (1 + ‖x‖) ^ j ≤ ‖∫ (x_1 : Y), F (x, x_1) * (1 + ‖x‖) ^ j‖
    rw [integral_mul_const, norm_eq_abs, abs_mul, abs_of_nonneg (a := _ ^ j) (by positivity)]
syntax "rd0" : tactic
macro "rd" : tactic => `(tactic| (intros; (try beta_reduce); rd0))
macro_rules | `(tactic| rd0) => `(tactic| first | ((with_reducible apply RD.i) <;> rd) | ((with_reducible apply RD.add) <;> rd) | ((with_reducible apply RD.sub) <;> rd) | ((with_reducible apply RD.neg) <;> rd) | ((with_reducible apply RD.mul_l) <;> rd) | ((with_reducible apply RD.mul_r) <;> rd) | ((with_reducible apply RD.div) <;> rd) | ((with_reducible apply RD.sq) <;> rd) | ((with_reducible apply RD.sum) <;> rd) | ((with_reducible apply RD.zero) <;> rd) | ((with_reducible apply PB.const) <;> rd) | ((with_reducible apply PB.add) <;> rd) | ((with_reducible apply PB.sub) <;> rd) | ((with_reducible apply PB.neg) <;> rd) | ((with_reducible apply PB.mul) <;> rd) | ((with_reducible apply PB.div) <;> rd) | ((with_reducible apply PB.pow) <;> rd) | ((with_reducible apply PB.sum) <;> rd) | ((with_reducible apply PB.norm) <;> rd) | ((with_reducible apply PB.id) <;> rd) | ((with_reducible apply PB.coord) <;> rd) | ((with_reducible apply RD.pb) <;> rd))
macro_rules | `(tactic| rd0) => `(tactic| with_reducible first | assumption | (apply_assumption -exfalso -symm <;> assumption))
macro "ilin" l:(Lean.Parser.Tactic.location)? : tactic => `(tactic| simp (disch := rd) only [integral_add, integral_sub, integral_neg, integral_finsetSum, integral_const_mul, integral_mul_const, integral_div] $[$l]?)
macro "iin" l:(Lean.Parser.Tactic.location)? : tactic => `(tactic| simp (disch := rd) only [← integral_add, ← integral_sub, ← integral_neg, ← integral_finsetSum, ← integral_const_mul, ← integral_mul_const, ← integral_div] $[$l]?)
lemma ic {X : Type*} [MeasureSpace X] {f g : X → ℝ} (h : ∀ x, f x = g x) : ∫ x, f x = ∫ x, g x := by simp only [h]
lemma ile [MeasureSpace X] [Good X] (h : ∀ x, f x ≤ g x) (hf : RD f := by rd) (hg : RD g := by rd) : ∫ x, f x ≤ ∫ x, g x := integral_mono hf.i hg.i h
instance (n : ℕ) : (volume : Measure (Fin n → Space)).IsAddHaarMeasure := Measure.pi.isAddHaarMeasure _
instance : Good ℝ := good inferInstance
instance : Good Space := good inferInstance
instance (n : ℕ) : Good (Fin n → Space) := good inferInstance
instance : Good (ℝ × ℝ) := good (Measure.prod.instIsAddHaarMeasure _ _)
instance : Good (Space × Space) := good (Measure.prod.instIsAddHaarMeasure _ _)
instance (n : ℕ) : Good ((Fin n → Space) × Space) := good (Measure.prod.instIsAddHaarMeasure _ _)
elab "isC" : tactic => do unless (← Lean.instantiateMVars (← Lean.Elab.Tactic.getMainTarget)).cleanupAnnotations.isAppOf ``Continuous do throwError "no"
macro_rules | `(tactic| rd0) => `(tactic| (isC; fun_prop))
example (f : ℕ → Space → ℝ) (h : ∀ i, RD (f i)) : ∫ x, (x 1 * f 0 x + 2 * ∑ i ∈ range 3, f i x * f 1 x) = (∫ x, x 1 * f 0 x) + 2 * ∑ i ∈ range 3, ∫ x, f i x * f 1 x := by iin

end
end W
namespace W noncomputable section open MeasureTheory Finset Real set_option maxRecDepth 10000 set_option maxHeartbeats 400000 set_option genInjectivity false set_option genSizeOf false set_option autoImplicit false
export Numerics (Mo)
@[simp] lemma z0 : (0.0:ℝ) = 0 := by norm_num
@[simp] lemma z1 : (1.0:ℝ) = 1 := by norm_num
@[simp] lemma z2 : (2.0:ℝ) = 2 := by norm_num
lemma ind2 {P : ℕ → Prop} (z : P 0) (s : ∀ n, P n → P (n-1) → P (n+1)) (n) : P n := by
  induction n using Nat.strong_induction_on with | _ n ih => cases n with
  | zero => exact z
  | succ n => exact s n (ih _ (by omega)) (ih _ (by omega))
@[simp] lemma Mo_zero (A C : ℝ) : Mo 0 A C = 1 := by rw [Numerics.Mo, Numerics.Mo2]; /-> ⊢ (if 0 = 0 then 1 else Numerics.Mo2 (0 - 1) (0 + 1) A C (A * 1 + ↑0 * C * 0) 1) = 1 -/ simp
def Mo' (A C : ℝ) : ℕ → ℝ
  | 0 => 1
  | n+1 => A*Mo' A C n + n*C*Mo' A C (n-1)
lemma Mo_succ (n : ℕ) (A C : ℝ) : Mo (n+1) A C = A*Mo n A C + n*C*Mo (n-1) A C := by
  have h (k : ℕ) : ∀ (n : ℕ) (q : ℝ), n*C*q = n*C*Mo' A C (n-1) → Numerics.Mo2 k n A C (Mo' A C n) q = Mo' A C (n+k) := by
    induction k with
    --> ⊢ ∀ (n : ℕ) (q : ℝ), … → Numerics.Mo2 0 n A C (Mo' A C n) q = Mo' A C (n + 0)
    | zero => intros; rw [Numerics.Mo2]; /-> a✝ : ↑n✝ * C * q✝ = ↑n✝ * C * Mo' A C (n✝ - 1)  ⊢ (if 0 = 0 then Mo' A C n✝ else Numerics.Mo2 (0 - 1) (n✝ + 1) A C (A * Mo' A C n✝ + ↑n✝ * C * q✝) (Mo' A C n✝)) = Mo' A C (n✝ + 0) -/ simp
    | succ k ih =>
      --> ih : ∀ (n : ℕ) (q : ℝ), ↑n * C * q = ↑n * C * Mo' A C (n - 1) → Numerics.Mo2 k n A C (Mo' A C n) q = Mo' A C (n + k)
      --> ⊢ ∀ (n : ℕ) (q : ℝ), … → Numerics.Mo2 (k + 1) n A C (Mo' A C n) q = Mo' A C (n + (k + 1))
      intro n q h; rw [Numerics.Mo2]; have := ih (n+1) (Mo' A C n) rfl
      --> q : ℝ;  h : ↑n * C * q = ↑n * C * Mo' A C (n - 1)
      --> this : Numerics.Mo2 k (n + 1) A C (Mo' A C (n + 1)) (Mo' A C n) = Mo' A C (n + 1 + k)
      --> ⊢ (if k + 1 = 0 then Mo' A C n else Numerics.Mo2 (k + 1 - 1) (n + 1) A C (A * Mo' A C n + ↑n * C * q) (Mo' A C n)) = Mo' A C (n + (k + 1))
      rw [show n+(k+1) = n+1+k by omega, ← this]; /-> ⊢ … = Numerics.Mo2 k (n + 1) A C (Mo' A C (n + 1)) (Mo' A C n) -/ simp [h, Mo']
  have k (n : ℕ) : Mo n A C = Mo' A C n := by simpa [Numerics.Mo, Mo'] using h n 0 0 (by simp)
  simp only [k, Mo']
lemma Mo_der (n : ℕ) (C : ℝ) {f : ℝ → ℝ} {d x : ℝ} (h : HasDerivAt f d x) : HasDerivAt (fun x => Mo n (f x) C) (n*Mo (n-1) (f x) C*d) x := by
  induction n using ind2 with
  --> ⊢ HasDerivAt (fun x => Mo 0 (f x) C) (↑0 * Mo (0 - 1) (f x) C * d) x
  | z => simpa using hasDerivAt_const x (1:ℝ)
  | s n a b =>
    --> a : HasDerivAt (fun x => Mo n (f x) C) (↑n * Mo (n - 1) (f x) C * d) x
    --> b : HasDerivAt (fun x => Mo (n - 1) (f x) C) (↑(n - 1) * Mo (n - 1 - 1) (f x) C * d) x
    --> ⊢ HasDerivAt (fun x => Mo (n + 1) (f x) C) (↑(n + 1) * Mo (n + 1 - 1) (f x) C * d) x
    simp only [Mo_succ]; refine ((h.mul a).add (b.const_mul _)).congr_deriv ?_
    --> ⊢ d * Mo n (f x) C + f x * (↑n * Mo (n - 1) (f x) C * d) + ↑n * C * (↑(n - 1) * Mo (n - 1 - 1) (f x) C * d) = ↑(n + 1) * Mo (n + 1 - 1) (f x) C * d
    cases n <;> simp [Mo_succ]; /-> a : HasDerivAt (fun x => Mo (n✝ + 1) (f x) C) (↑(n✝ + 1) * Mo (n✝ + 1 - 1) (f x) C * d) x;  b : HasDerivAt (fun x => Mo (n✝ + 1 - 1) (f x) C) (↑(n✝ + 1 - 1) * Mo (n✝ + 1 - 1 - 1) (f x) C * d) x  ⊢ d * (f x * Mo n✝ (f x) C + ↑n✝ * C * Mo (n✝ - 1) (f x) C) + f x * ((↑n✝ + 1) * Mo n✝ (f x) C * d) + (↑n✝ + 1) * C * (↑n✝ * Mo (n✝ - 1) (f x) C * d) = (↑n✝ + 1 + 1) * (f x * Mo n✝ (f x) C + ↑n✝ * C * Mo (n✝ - 1) (f x) C) * d -/ ring
lemma Mo_scale (n : ℕ) (u A C : ℝ) : Mo n (u*A) (u^2*C) = u^n*Mo n A C := by
  induction n using ind2 with
  --> ⊢ Mo 0 (u * A) (u ^ 2 * C) = u ^ 0 * Mo 0 A C
  | z => simp
  --> a : Mo n (u * A) (u ^ 2 * C) = u ^ n * Mo n A C
  --> b : Mo (n - 1) (u * A) (u ^ 2 * C) = u ^ (n - 1) * Mo (n - 1) A C
  --> ⊢ Mo (n + 1) (u * A) (u ^ 2 * C) = u ^ (n + 1) * Mo (n + 1) A C
  | s n a b => rw [Mo_succ, Mo_succ, a, b]; cases n <;> simp; /-> a : Mo (n✝ + 1) (u * A) (u ^ 2 * C) = u ^ (n✝ + 1) * Mo (n✝ + 1) A C;  b : Mo (n✝ + 1 - 1) (u * A) (u ^ 2 * C) = u ^ (n✝ + 1 - 1) * Mo (n✝ + 1 - 1) A C  ⊢ u * A * (u ^ (n✝ + 1) * Mo (n✝ + 1) A C) + (↑n✝ + 1) * (u ^ 2 * C) * (u ^ n✝ * Mo n✝ A C) = u ^ (n✝ + 1 + 1) * (A * Mo (n✝ + 1) A C + (↑n✝ + 1) * C * Mo n✝ A C) -/ ring
section
variable {X : Type*} [NormedAddCommGroup X]
lemma PB.mo {f : X → ℝ} (h : PB f) (n : ℕ) (C : ℝ) : PB fun x => Mo n (f x) C := by
  induction n using ind2 <;> simp only [Mo_zero, Mo_succ] <;> rd
lemma RD.gauss {a : ℝ} (h : 0 < a) : RD fun x : X => exp (-a*‖x‖^2) := by
  refine ⟨by fun_prop, fun k => ⟨exp (k^2/a), fun x => ?_⟩⟩
  --> k : ℕ;  x : X  ⊢ |rexp (-a * ‖x‖ ^ 2)| * (1 + ‖x‖) ^ k ≤ rexp (↑k ^ 2 / a)
  have : 1+‖x‖ ≤ exp ‖x‖ := by linarith [add_one_le_exp ‖x‖]
  grw [this, abs_exp, ← exp_nat_mul, ← exp_add]; rw [exp_le_exp, le_div_iff₀ h]
  --> ⊢ (-a * ‖x‖ ^ 2 + ↑k * ‖x‖) * a ≤ ↑k ^ 2
  nlinarith [sq_nonneg (a*‖x‖-k), sq_nonneg (a*‖x‖), sq_nonneg (k:ℝ)]
lemma RD.shift {f : X → ℝ} (h : RD f) (c : X) : RD fun x => f (x-c) :=
  h.comp (by fun_prop) (1+‖c‖) (by positivity) fun x => by nlinarith [norm_sub_norm_le x c, norm_nonneg c, norm_nonneg (x-c)]
end
lemma RD.g1 {a : ℝ} (h : 0 < a) : RD fun x : ℝ => exp (-a*x^2) := by simpa using RD.gauss (X := ℝ) h
macro_rules | `(tactic| rd0) => `(tactic| first | ((with_reducible apply PB.mo) <;> rd) | ((with_reducible apply RD.g1) <;> rd) | ((with_reducible apply RD.gauss) <;> rd))
def Tb (A C : ℝ) (n k : ℕ) : ℝ := n.choose k * Mo (n-k) A C
lemma Tb_z {A C : ℝ} {n k : ℕ} (h : n < k) : Tb A C n k = 0 := by simp [Tb, Nat.choose_eq_zero_of_lt h]
lemma Tb_s (A C : ℝ) (n k : ℕ) : Tb A C (n+1) (k+1) = A*Tb A C n (k+1) + n*C*Tb A C (n-1) (k+1) + Tb A C n k := by
  rcases le_or_gt n k with h | h
  --> h : n ≤ k
  · simp [Tb, Nat.choose_succ_succ, Nat.choose_eq_zero_of_lt (by omega : n < k+1), Nat.choose_eq_zero_of_lt (by omega : n-1 < k+1)]
  --> h : k < n
  obtain ⟨j, rfl⟩ := Nat.exists_eq_add_of_lt h
  --> j : ℕ;  h : k < k + j + 1
  --> ⊢ Tb A C (k + j + 1 + 1) (k + 1) = A * Tb A C (k + j + 1) (k + 1) + ↑(k + j + 1) * C * Tb A C (k + j + 1 - 1) (k + 1) + Tb A C (k + j + 1) k
  have e := Nat.choose_mul_succ_eq (k+j) (k+1)
  --> e : (k + j).choose (k + 1) * (k + j + 1) = (k + j + 1).choose (k + 1) * (k + j + 1 - (k + 1))
  simp only [Tb, Nat.add_sub_cancel, show k+j+1-(k+1) = j by omega, show k+j+1+1-(k+1) = j+1 by omega, show k+j+1-k = j+1 by omega, show k+j-(k+1) = j-1 by omega, Mo_succ] at e ⊢
  --> e : (k + j).choose (k + 1) * (k + j + 1) = (k + j + 1).choose (k + 1) * j
  --> ⊢ ↑((k + j + 1 + 1).choose (k + 1)) * (A * Mo j A C + ↑j * C * Mo (j - 1) A C) = A * (↑((k + j + 1).choose (k + 1)) * Mo j A C) + ↑(k + j + 1) * C * (↑((k + j).choose (k + 1)) * Mo (j - 1) A C) + ↑((k + j + 1).choose k) * (A * Mo j A C + ↑j * C * Mo (j - 1) A C)
  rw [Nat.choose_succ_succ']; have := congrArg (Nat.cast (R := ℝ)) e; push_cast at *; /-> this : ↑((k + j).choose (k + 1)) * (↑k + ↑j + 1) = ↑((k + j + 1).choose (k + 1)) * ↑j  ⊢ (↑((k + j + 1).choose k) + ↑((k + j + 1).choose (k + 1))) * … = … + (↑k + ↑j + 1) * C * … + … -/ linear_combination -C*Mo (j-1) A C*this
lemma Tb_sum (A C : ℝ) (n m : ℕ) (u : ℕ → ℝ) : ∑ k ∈ range (m+1), Tb A C (n+1) k*u k =
    A*∑ k ∈ range (m+1), Tb A C n k*u k + n*C*∑ k ∈ range (m+1), Tb A C (n-1) k*u k + ∑ k ∈ range m, Tb A C n k*u (k+1) := by
  simp only [sum_range_succ', Tb_s, add_mul, sum_add_distrib, mul_assoc, ← mul_sum]; simp [Tb, Mo_succ]; ring
lemma sum_cut {n m : ℕ} {f : ℕ → ℝ} (h : n ≤ m) (k : ∀ i, n ≤ i → i < m → f i = 0) : ∑ i ∈ range n, f i = ∑ i ∈ range m, f i :=
  sum_subset (range_mono h) fun i a b => k i (by simpa using b) (by simpa using a)
lemma Mo_add (n : ℕ) (x A C : ℝ) : Mo n (x+A) C = ∑ k ∈ range (n+1), Tb A C n k*x^k := by
  suffices ∀ m, n < m → Mo n (x+A) C = ∑ k ∈ range m, Tb A C n k*x^k from this _ (by omega)
  --> ⊢ ∀ (m : ℕ), n < m → Mo n (x + A) C = ∑ k ∈ range m, Tb A C n k * x ^ k
  induction n using ind2 with
  --> ⊢ ∀ (m : ℕ), 0 < m → Mo 0 (x + A) C = ∑ k ∈ range m, Tb A C 0 k * x ^ k
  | z => intro m h; rw [← sum_cut (n := 1) h fun i h _ => by simp [Tb_z h]]; /-> m : ℕ;  h : 0 < m  ⊢ Mo 0 (x + A) C = ∑ i ∈ range 1, Tb A C 0 i * x ^ i -/ simp [Tb]
  | s n a b =>
    --> a : ∀ (m : ℕ), n < m → Mo n (x + A) C = ∑ k ∈ range m, Tb A C n k * x ^ k
    --> b : ∀ (m : ℕ), n - 1 < m → Mo (n - 1) (x + A) C = ∑ k ∈ range m, Tb A C (n - 1) k * x ^ k
    --> ⊢ ∀ (m : ℕ), n + 1 < m → Mo (n + 1) (x + A) C = ∑ k ∈ range m, Tb A C (n + 1) k * x ^ k
    rintro (_|m) h; /-> h : n + 1 < 0  ⊢ Mo (n + 1) (x + A) C = ∑ k ∈ range 0, Tb A C (n + 1) k * x ^ k -/ · omega
    --> m : ℕ;  h : n + 1 < m + 1  ⊢ Mo (n + 1) (x + A) C = ∑ k ∈ range (m + 1), Tb A C (n + 1) k * x ^ k
    simp only [Tb_sum, pow_succ, ← mul_assoc, ← sum_mul]
    --> ⊢ Mo (n + 1) (x + A) C = A * ∑ k ∈ range (m + 1), Tb A C n k * x ^ k + ↑n * C * ∑ k ∈ range (m + 1), Tb A C (n - 1) k * x ^ k + (∑ i ∈ range m, Tb A C n i * x ^ i) * x
    rw [← a _ (by omega), ← a _ (by omega), ← b _ (by omega), Mo_succ]; /-> ⊢ (x + A) * Mo n (x + A) C + ↑n * C * Mo (n - 1) (x + A) C = A * Mo n (x + A) C + ↑n * C * Mo (n - 1) (x + A) C + Mo n (x + A) C * x -/ ring
def M2 (n m : ℕ) (A B C D E : ℝ) : ℝ := ∑ k ∈ range (m+1), Tb A C n k*(m.descFactorial k*E^k*Mo (m-k) B D)
lemma M2_0 (m : ℕ) (A B C D E : ℝ) : M2 0 m A B C D E = Mo m B D := by simp [M2, sum_range_succ', Tb]
lemma M2_s (n m : ℕ) (A B C D E : ℝ) : M2 (n+1) m A B C D E = A*M2 n m A B C D E + n*C*M2 (n-1) m A B C D E + m*E*M2 n (m-1) A B C D E := by
  unfold M2; rw [Tb_sum]; congr 1; cases m; /-> ⊢ ∑ k ∈ range 0, Tb A C n k * (↑(Nat.descFactorial 0 (k + 1)) * E ^ (k + 1) * Mo (0 - (k + 1)) B D) = ↑0 * E * ∑ k ∈ range (0 - 1 + 1), Tb A C n k * (↑((0 - 1).descFactorial k) * E ^ k * Mo (0 - 1 - k) B D) -/ · simp
  --> ⊢ ∑ k ∈ range (n✝ + 1), Tb A C n k * (↑((n✝ + 1).descFactorial (k + 1)) * E ^ (k + 1) * Mo (n✝ + 1 - (k + 1)) B D) = ↑(n✝ + 1) * E * ∑ k ∈ range (n✝ + 1 - 1 + 1), Tb A C n k * (↑((n✝ + 1 - 1).descFactorial k) * E ^ k * Mo (n✝ + 1 - 1 - k) B D)
  simp only [Nat.add_sub_cancel, Nat.succ_descFactorial_succ, Nat.add_sub_add_right, mul_sum]; push_cast; /-> ⊢ ∑ x ∈ range (n✝ + 1), Tb A C n x * ((↑n✝ + 1) * ↑(n✝.descFactorial x) * E ^ (x + 1) * Mo (n✝ - x) B D) = ∑ x ∈ range (n✝ + 1), (↑n✝ + 1) * E * (Tb A C n x * (↑(n✝.descFactorial x) * E ^ x * Mo (n✝ - x) B D)) -/ sring
lemma I2 {p : ℝ} (hp : 0 < p) (n m : ℕ) (u v A B C D : ℝ) : ∫ x, Mo n (u*x+A) C*Mo m (v*x+B) D*exp (-p*x^2) =
    √(π/p)*M2 n m A B (C+u^2/(2*p)) (D+v^2/(2*p)) (u*v/(2*p)) := by
  obtain ⟨I, hI⟩ : ∃ I : ℕ → ℕ → ℝ → ℝ → ℝ → ℝ → ℝ → ℝ → ℝ → ℝ, ∀ n m u v A B C D x, Mo n (u*x+A) C*Mo m (v*x+B) D*exp (-p*x^2) = I n m u v A B C D x := ⟨_, fun _ _ _ _ _ _ _ _ _ => rfl⟩
  have r (n m u v A B C D) : RD (I n m u v A B C D) := by rw [← funext (hI n m u v A B C D)]; /-> ⊢ RD fun x => Mo n (u * x + A) C * Mo m (v * x + B) D * rexp (-p * x ^ 2) -/ rd
  have s (n m : ℕ) (u v A B C D) : ∫ x, I (n+1) m u v A B C D x = A*(∫ x, I n m u v A B C D x) + n*(C+u^2/(2*p))*(∫ x, I (n-1) m u v A B C D x) + m*(u*v/(2*p))*∫ x, I n (m-1) u v A B C D x := by
    rw [← sub_eq_zero]; iin
    --> ⊢ ∫ (a : ℝ), I (n + 1) m u v A B C D a - (A * I n m u v A B C D a + ↑n * (C + u ^ 2 / (2 * p)) * I (n - 1) m u v A B C D a + ↑m * (u * v / (2 * p)) * I n (m - 1) u v A B C D a) = 0
    refine integral_eq_zero_of_hasDerivAt_of_integrable (f := fun x => -u/(2*p)*I n m u v A B C D x) (fun x => ?_) (by rd) (by rd)
    --> x : ℝ
    --> ⊢ HasDerivAt (fun x => -u / (2 * p) * I n m u v A B C D x) (I (n + 1) m u v A B C D x - (A * I n m u v A B C D x + ↑n * (C + u ^ 2 / (2 * p)) * I (n - 1) m u v A B C D x + ↑m * (u * v / (2 * p)) * I n (m - 1) u v A B C D x)) x
    simp only [← hI]; have i := hasDerivAt_id' x
    --> i : HasDerivAt (fun x => x) 1 x  ⊢ (long)
    refine ((((Mo_der n C ((i.const_mul u).add_const A)).fun_mul (Mo_der m D ((i.const_mul v).add_const B))).fun_mul ((i.fun_pow 2).const_mul (-p)).exp).const_mul _).congr_deriv ?_
    rw [Mo_succ]; generalize exp _ = e; norm_num; field_simp; /-> e : ℝ  ⊢ (long) -/ ring
  simp only [hI]
  --> ⊢ ∫ (x : ℝ), I n m u v A B C D x = …
  induction n using ind2 generalizing m with
  --> a : ∀ (m : ℕ), ∫ (x : ℝ), I n m u v A B C D x = √(π / p) * M2 n m A B (C + u ^ 2 / (2 * p)) (D + v ^ 2 / (2 * p)) (u * v / (2 * p))
  --> b : ∀ (m : ℕ), ∫ (x : ℝ), I (n - 1) m u v A B C D x = √(π / p) * M2 (n - 1) m A B (C + u ^ 2 / (2 * p)) (D + v ^ 2 / (2 * p)) (u * v / (2 * p))
  --> ⊢ ∫ (x : ℝ), I (n + 1) m u v A B C D x = √(π / p) * M2 (n + 1) m A B (C + u ^ 2 / (2 * p)) (D + v ^ 2 / (2 * p)) (u * v / (2 * p))
  | s n a b => rw [s, a, a, b, M2_s]; ring
  | z =>
    --> ⊢ ∫ (x : ℝ), I 0 m u v A B C D x = √(π / p) * M2 0 m A B (C + u ^ 2 / (2 * p)) (D + v ^ 2 / (2 * p)) (u * v / (2 * p))
    rw [M2_0, ic (g := I m 0 v u B A D C) (by simp [← hI])]
    --> ⊢ ∫ (x : ℝ), I m 0 v u B A D C x = √(π / p) * Mo m B (D + v ^ 2 / (2 * p))
    induction m using ind2 with
    --> ⊢ ∫ (x : ℝ), I 0 0 v u B A D C x = √(π / p) * Mo 0 B (D + v ^ 2 / (2 * p))
    | z => simpa [← hI] using integral_gaussian p
    --> a : ∫ (x : ℝ), I n 0 v u B A D C x = √(π / p) * Mo n B (D + v ^ 2 / (2 * p))
    --> b : ∫ (x : ℝ), I (n - 1) 0 v u B A D C x = √(π / p) * Mo (n - 1) B (D + v ^ 2 / (2 * p))
    --> ⊢ ∫ (x : ℝ), I (n + 1) 0 v u B A D C x = √(π / p) * Mo (n + 1) B (D + v ^ 2 / (2 * p))
    | s n a b => rw [s, a, b, Mo_succ]; push_cast; /-> ⊢ B * (√(π / p) * Mo n B (D + v ^ 2 / (2 * p))) + ↑n * (D + v ^ 2 / (2 * p)) * (√(π / p) * Mo (n - 1) B (D + v ^ 2 / (2 * p))) + 0 * (v * u / (2 * p)) * (√(π / p) * Mo n B (D + v ^ 2 / (2 * p))) = √(π / p) * (B * Mo n B (D + v ^ 2 / (2 * p)) + ↑n * (D + v ^ 2 / (2 * p)) * Mo (n - 1) B (D + v ^ 2 / (2 * p))) -/ ring
def Jg (n : ℕ) (a c C : ℝ) (m : ℕ) (b d D v t y : ℝ) : ℝ :=
  let p := a+b+t; let P := (a*c+b*d+t*y)/p
  exp (-(a*b*(c-d)^2+a*t*(c-y)^2+b*t*(d-y)^2)/p)*(√(π/p)*M2 n m (P-c) (v*(P-d)) (C+1/(2*p)) (D+v^2/(2*p)) (v/(2*p)))
lemma I3 (n : ℕ) (a c C : ℝ) (m : ℕ) (b d D v t y : ℝ) (h : 0 < a+b+t) :
    Jg n a c C m b d D v t y = ∫ x, exp (-t*(x-y)^2)*((Mo n (x-c) C*exp (-a*(x-c)^2))*(Mo m (v*(x-d)) D*exp (-b*(x-d)^2))) := by
  have := I2 h n m 1; simp only [one_pow, one_mul] at this
  --> this : ∀ (v A B C D : ℝ), ∫ (x : ℝ), Mo n (x + A) C * Mo m (v * x + B) D * rexp (-(a + b + t) * x ^ 2) = √(π / (a + b + t)) * M2 n m A B (C + 1 / (2 * (a + b + t))) (D + v ^ 2 / (2 * (a + b + t))) (v / (2 * (a + b + t)))
  simp only [Jg]; rw [← this, ← integral_const_mul]; symm
  --> ⊢ … = ∫ (a_1 : ℝ), rexp (-(a * b * (c - d) ^ 2 + a * t * (c - y) ^ 2 + b * t * (d - y) ^ 2) / (a + b + t)) * (Mo n (a_1 + ((a * c + b * d + t * y) / (a + b + t) - c)) C * Mo m (v * a_1 + v * ((a * c + b * d + t * y) / (a + b + t) - d)) D * rexp (-(a + b + t) * a_1 ^ 2))
  rw [← integral_add_right_eq_self _ ((a*c+b*d+t*y)/(a+b+t))]; refine ic fun x => ?_
  --> x : ℝ  ⊢ (long)
  have e (p q r s u a b : ℝ) (h : p+q+r = s+u) : exp p*((a*exp q)*(b*exp r)) = exp s*(a*b*exp u) := by
    have := congrArg exp h; simp only [exp_add] at this; /-> this : rexp p * rexp q * rexp r = rexp s * rexp u -/ linear_combination a*b*this
  simp only [add_sub_assoc, mul_add v]; apply e; field_simp; /-> ⊢ -(t * (x * (a + b + t) + (a * c + b * d + t * y - y * (a + b + t))) ^ 2) + -(a * (x * (a + b + t) + (a * c + b * d + t * y - c * (a + b + t))) ^ 2) + -(b * (x * (a + b + t) + (a * c + b * d + t * y - d * (a + b + t))) ^ 2) = (a + b + t) * (-(a * (b * (c - d) ^ 2 + t * (c - y) ^ 2) + t * b * (d - y) ^ 2) + -(x ^ 2 * (a + b + t) ^ 2)) -/ ring
structure G1 where
  n : ℕ
  a : ℝ
  c : ℝ
  C : ℝ
  h : 0 < a
def G1.f (p : G1) (x : ℝ) : ℝ := Mo p.n (x-p.c) p.C*exp (-p.a*(x-p.c)^2)
abbrev G1.w (p : G1) (n : ℕ) : G1 := {p with n := n}
def G1.d (p : G1) (x : ℝ) : ℝ := p.n*(1+2*p.a*p.C)*(p.w (p.n-1)).f x - 2*p.a*(p.w (p.n+1)).f x
lemma G1.rd (p : G1) : RD p.f := by
  have := p.h; /-> this : 0 < p.a -/ exact RD.shift (f := fun x => Mo p.n x p.C*exp (-p.a*x^2)) (by rd) _
macro_rules | `(tactic| rd0) => `(tactic| first | ((with_reducible apply G1.rd) <;> rd))
lemma G1.der (p : G1) (x : ℝ) : HasDerivAt p.f (p.d x) x := by
  have i := (hasDerivAt_id' x).sub_const p.c
  --> i : HasDerivAt (fun x => x - p.c) 1 x
  refine ((Mo_der p.n p.C i).fun_mul ((i.fun_pow 2).const_mul (-p.a)).exp).congr_deriv ?_
  --> ⊢ ↑p.n * Mo (p.n - 1) (x - p.c) p.C * 1 * rexp (-p.a * (x - p.c) ^ 2) + Mo p.n (x - p.c) p.C * (rexp (-p.a * (x - p.c) ^ 2) * (-p.a * (↑2 * (x - p.c) ^ (2 - 1) * 1))) = p.d x
  simp [G1.d, G1.f, Mo_succ]; /-> ⊢ ↑p.n * Mo (p.n - 1) (x - p.c) p.C * rexp (-(p.a * (x - p.c) ^ 2)) + -(Mo p.n (x - p.c) p.C * (rexp (-(p.a * (x - p.c) ^ 2)) * (p.a * (2 * (x - p.c))))) = ↑p.n * (1 + 2 * p.a * p.C) * (Mo (p.n - 1) (x - p.c) p.C * rexp (-(p.a * (x - p.c) ^ 2))) - 2 * p.a * (((x - p.c) * Mo p.n (x - p.c) p.C + ↑p.n * p.C * Mo (p.n - 1) (x - p.c) p.C) * rexp (-(p.a * (x - p.c) ^ 2))) -/ ring
lemma G1.pot (p q : G1) {t : ℝ} (y : ℝ) (h : 0 ≤ t) : Jg p.n p.a p.c p.C q.n q.a q.c q.C 1 t y = ∫ x, exp (-t*(x-y)^2)*(p.f x*q.f x) := by
  rw [I3]; simp [G1.f]; /-> ⊢ 0 < p.a + q.a + t -/ linarith [p.h, q.h]
lemma G1.ov (p q : G1) : ∫ x, p.f x*q.f x = Jg p.n p.a p.c p.C q.n q.a q.c q.C 1 0 0 := by simp [G1.pot]
lemma G1.cv0 (q : G1) {t : ℝ} (h : 0 ≤ t) (x : ℝ) : ∫ y, exp (-t*(x-y)^2)*q.f y =
    √(π/(q.a+t))*(Mo q.n (t/(q.a+t)*(x-q.c)) (q.C+1/(2*(q.a+t)))*exp (-(q.a*(t/(q.a+t)))*(x-q.c)^2)) := by
  have k := q.h; have := I3 0 0 0 0 q.n q.a q.c q.C 1 t x (by linarith)
  --> k : 0 < q.a
  --> this : Jg 0 0 0 0 q.n q.a q.c q.C 1 t x = ∫ (x_1 : ℝ), rexp (-t * (x_1 - x) ^ 2) * (Mo 0 (x_1 - 0) 0 * rexp (-0 * (x_1 - 0) ^ 2) * (Mo q.n (1 * (x_1 - q.c)) q.C * rexp (-q.a * (x_1 - q.c) ^ 2)))
  refine ((ic fun y => by simp [G1.f, sub_sq_comm x y]).trans this.symm).trans ?_
  --> ⊢ Jg 0 0 0 0 q.n q.a q.c q.C 1 t x = …
  simp only [Jg, M2_0, zero_add, one_pow]; rw [mul_comm, mul_assoc]; /-> ⊢ √(π / (q.a + t)) * (Mo q.n (1 * ((0 * 0 + q.a * q.c + t * x) / (q.a + t) - q.c)) (q.C + 1 / (2 * (q.a + t))) * rexp (-(0 * q.a * (0 - q.c) ^ 2 + 0 * t * (0 - x) ^ 2 + q.a * t * (q.c - x) ^ 2) / (q.a + t))) = … -/ congr 3 <;> field_simp <;> ring
def K1 (t : ℝ) (f g : ℝ → ℝ) : ℝ := ∫ x, f x*∫ y, exp (-t*(x-y)^2)*g y
lemma G1.cv (p q : G1) {t : ℝ} (h : 0 ≤ t) : K1 t p.f q.f =
    √(π/(q.a+t))*Jg p.n p.a p.c p.C q.n (q.a*(t/(q.a+t))) q.c (q.C+1/(2*(q.a+t))) (t/(q.a+t)) 0 0 := by
  have := p.h; have := q.h
  --> this✝ : 0 < p.a;  this : 0 < q.a
  rw [I3 (h := by positivity), ← integral_const_mul]; refine ic fun x => ?_
  --> x : ℝ
  --> ⊢ p.f x * ∫ (y : ℝ), rexp (-t * (x - y) ^ 2) * q.f y = √(π / (q.a + t)) * (rexp (-0 * (x - 0) ^ 2) * (Mo p.n (x - p.c) p.C * rexp (-p.a * (x - p.c) ^ 2) * (Mo q.n (t / (q.a + t) * (x - q.c)) (q.C + 1 / (2 * (q.a + t))) * rexp (-(q.a * (t / (q.a + t))) * (x - q.c) ^ 2))))
  rw [q.cv0 h]; simp [G1.f]; /-> ⊢ Mo p.n (x - p.c) p.C * rexp (-(p.a * (x - p.c) ^ 2)) * (√(π / (q.a + t)) * (Mo q.n (t / (q.a + t) * (x - q.c)) (q.C + (q.a + t)⁻¹ * 2⁻¹) * rexp (-(q.a * (t / (q.a + t)) * (x - q.c) ^ 2)))) = √(π / (q.a + t)) * (Mo p.n (x - p.c) p.C * rexp (-(p.a * (x - p.c) ^ 2)) * (Mo q.n (t / (q.a + t) * (x - q.c)) (q.C + (q.a + t)⁻¹ * 2⁻¹) * rexp (-(q.a * (t / (q.a + t)) * (x - q.c) ^ 2)))) -/ ring
structure Jf where (M : ℕ → ℕ → ℝ → ℝ → ℝ → ℝ → ℝ → ℝ) (M_ : ∀ («n» : ℕ) («m» : ℕ) («A» : ℝ) («B» : ℝ) («C» : ℝ) («D» : ℝ) («E» : ℝ), M «n» «m» «A» «B» «C» «D» «E» = ((∑ «k» ∈ Finset.range ((min «n» «m») + (1 : ℕ)), (((((((Nat.cast (Nat.factorial «k») : ℝ) * (Nat.cast (Nat.choose «n» «k») : ℝ)) * … (the rest restates the numerics in Lean)




lemma Jf.eq (j : Jf) : j.J = Jg := by
  have : j.M = M2 := by
    ext n m A B C D E; rw [j.M_, sum_cut (m := m+1) (by omega) fun i a b => by simp [Nat.choose_eq_zero_of_lt (by omega : n < i)]]
    --> n m : ℕ;  A B C D E : ℝ
    --> ⊢ ∑ i ∈ range (m + 1), ↑i.factorial * ↑(n.choose i) * ↑(m.choose i) * E ^ i * Mo (n - i) A C * Mo (m - i) B D = M2 n m A B C D E
    simp only [M2, Tb, Nat.descFactorial_eq_factorial_mul_choose]; push_cast; /-> ⊢ … = ∑ x ∈ range (m + 1), ↑(n.choose x) * Mo (n - x) A C * (↑x.factorial * ↑(m.choose x) * E ^ x * Mo (m - x) B D) -/ sring
  ext; /-> x✝¹⁰ : ℕ;  x✝⁹ x✝⁸ x✝⁷ : ℝ;  x✝⁶ : ℕ;  x✝⁵ x✝⁴ x✝³ x✝² x✝¹ x✝ : ℝ  ⊢ j.J x✝¹⁰ x✝⁹ x✝⁸ x✝⁷ x✝⁶ x✝⁵ x✝⁴ x✝³ x✝² x✝¹ x✝ = Jg x✝¹⁰ x✝⁹ x✝⁸ x✝⁷ x✝⁶ x✝⁵ x✝⁴ x✝³ x✝² x✝¹ x✝ -/ simp only [j.J_, Jg, this]
lemma Jf.cv (j : Jf) (p q : G1) {t : ℝ} (h : 0 ≤ t) : j.K p.n p.a p.c p.C q.n q.a q.c q.C t = K1 t p.f q.f := by
  simp only [j.K_, j.eq, p.cv q h, z0]

end
end W
namespace W noncomputable section open MeasureTheory Finset Real set_option maxRecDepth 10000 set_option maxHeartbeats 400000 set_option genInjectivity false set_option genSizeOf false set_option autoImplicit false
open scoped SchwartzMap LineDeriv
abbrev V := 𝓢(Space, ℝ)
section
variable {X : Type*} [NormedAddCommGroup X] [NormedSpace ℝ X]
lemma RD.sch (f : 𝓢(X, ℝ)) : RD f := ⟨f.continuous, fun k => ⟨_, fun x => le_trans (by simp [mul_comm])
  (SchwartzMap.one_add_le_sup_seminorm_apply (𝕜 := ℝ) (m := (k,0)) (k := k) (n := 0) le_rfl le_rfl f x)⟩⟩
lemma exists_schw {p q : X → ℝ} (hp : p.HasTemperateGrowth) (hq : q.HasTemperateGrowth) (h : RD fun x => exp (q x)) : ∃ f : 𝓢(X, ℝ), ∀ x, f x = p x*exp (q x) := by
  refine ⟨SchwartzMap.smulLeftCLM ℝ p ⟨fun x => exp (q x), hq.1.exp, fun k n => ?_⟩, fun x => SchwartzMap.smulLeftCLM_apply_apply hp _ _⟩
  --> k n : ℕ  ⊢ ∃ C, ∀ (x : X), ‖x‖ ^ k * ‖iteratedFDeriv ℝ n (fun x => rexp (q x)) x‖ ≤ C
  obtain ⟨l, C, h0, hC⟩ := hq.norm_iteratedFDeriv_le_uniform n
  --> l : ℕ;  C : ℝ;  h0 : 0 ≤ C;  hC : ∀ N ≤ n, ∀ (x : X), ‖iteratedFDeriv ℝ N q x‖ ≤ C * (1 + ‖x‖) ^ l
  have : RD fun x => ‖x‖^k * (n.factorial * exp (q x) * (1+C*(1+‖x‖)^l)^n) := by rd
  refine (this.b 0).imp fun B hB x => le_trans ?_ (hB x)
  --> B : ℝ
  --> hB : ∀ (x : X), |‖x‖ ^ k * (↑n.factorial * rexp (q x) * (1 + C * (1 + ‖x‖) ^ l) ^ n)| * (1 + ‖x‖) ^ 0 ≤ B
  --> x : X  ⊢ … ≤ |‖x‖ ^ k * (↑n.factorial * rexp (q x) * (1 + C * (1 + ‖x‖) ^ l) ^ n)| * (1 + ‖x‖) ^ 0
  rw [pow_zero, mul_one]; refine le_trans ?_ (le_abs_self _); gcongr
  --> ⊢ ‖iteratedFDeriv ℝ n (fun x => rexp (q x)) x‖ ≤ ↑n.factorial * rexp (q x) * (1 + C * (1 + ‖x‖) ^ l) ^ n
  refine norm_iteratedFDeriv_comp_le (g := exp) contDiff_exp hq.1 (mod_cast le_top) x (fun i _ => ?_) fun i a b => ?_
  --> i : ℕ;  x✝ : i ≤ n  ⊢ ‖iteratedFDeriv ℝ i rexp (q x)‖ ≤ rexp (q x)
  · rw [norm_iteratedFDeriv_eq_norm_iteratedDeriv, iteratedDeriv_eq_iterate]; /-> ⊢ ‖deriv^[i] rexp (q x)‖ ≤ rexp (q x) -/ simp [iter_deriv_exp]
  --> i : ℕ;  a : 1 ≤ i;  b : i ≤ n  ⊢ ‖iteratedFDeriv ℝ i q x‖ ≤ (1 + C * (1 + ‖x‖) ^ l) ^ i
  · have : 0 ≤ C*(1+‖x‖)^l := by positivity
    exact le_trans (by linarith [hC i b x]) (le_self_pow₀ (by linarith) (by omega))
@[fun_prop] lemma tg_mo {f : X → ℝ} (h : f.HasTemperateGrowth) (n : ℕ) (C : ℝ) : Function.HasTemperateGrowth fun x => Mo n (f x) C := by
  induction n using ind2 <;> simp only [Mo_zero, Mo_succ] <;> fun_prop
end
macro_rules | `(tactic| rd0) => `(tactic| first | ((with_reducible apply RD.sch) <;> rd))
lemma nsq (x : Space) : ‖x‖^2 = x 0^2+x 1^2+x 2^2 := by simp [EuclideanSpace.norm_sq_eq, Fin.sum_univ_three]
lemma int3 (f g h : ℝ → ℝ) : (∫ x, f x)*(∫ x, g x)*(∫ x, h x) = ∫ x : Space, f (x 0)*g (x 1)*h (x 2) := by
  rw [← (PiLp.volume_preserving_toLp (Fin 3)).integral_comp (MeasurableEquiv.toLp 2 _).measurableEmbedding]
  simpa [Fin.prod_univ_three] using (integral_fintype_prod_volume_eq_prod ![f, g, h]).symm
lemma pr_ex (p q r : G1) : ∃ f : V, ∀ x, f x = p.f (x 0)*q.f (x 1)*r.f (x 2) := by
  have t (k : Fin 3) : Function.HasTemperateGrowth fun x : Space => x k := (EuclideanSpace.proj k : Space →L[ℝ] ℝ).hasTemperateGrowth
  have := t 0; have := t 1; have := t 2
  --> this✝¹ : Function.HasTemperateGrowth fun x => x.ofLp 0
  --> this✝ : Function.HasTemperateGrowth fun x => x.ofLp 1
  --> this : Function.HasTemperateGrowth fun x => x.ofLp 2
  refine (exists_schw (p := fun x : Space => Mo p.n (x 0-p.c) p.C*Mo q.n (x 1-q.c) q.C*Mo r.n (x 2-r.c) r.C)
    (q := fun x => -p.a*(x 0-p.c)^2+ -q.a*(x 1-q.c)^2+ -r.a*(x 2-r.c)^2) (by fun_prop) (by fun_prop) ?_).imp fun f h x => by
      --> f : V
      --> h : ∀ (x : Space), f x = Mo p.n (x.ofLp 0 - p.c) p.C * Mo q.n (x.ofLp 1 - q.c) q.C * Mo r.n (x.ofLp 2 - r.c) r.C * rexp (-p.a * (x.ofLp 0 - p.c) ^ 2 + -q.a * (x.ofLp 1 - q.c) ^ 2 + -r.a * (x.ofLp 2 - r.c) ^ 2)
      --> x : Space
      simp only [h, G1.f, exp_add]; /-> ⊢ Mo p.n (x.ofLp 0 - p.c) p.C * Mo q.n (x.ofLp 1 - q.c) q.C * Mo r.n (x.ofLp 2 - r.c) r.C * (rexp (-p.a * (x.ofLp 0 - p.c) ^ 2) * rexp (-q.a * (x.ofLp 1 - q.c) ^ 2) * rexp (-r.a * (x.ofLp 2 - r.c) ^ 2)) = Mo p.n (x.ofLp 0 - p.c) p.C * rexp (-p.a * (x.ofLp 0 - p.c) ^ 2) * (Mo q.n (x.ofLp 1 - q.c) q.C * rexp (-q.a * (x.ofLp 1 - q.c) ^ 2)) * (Mo r.n (x.ofLp 2 - r.c) r.C * rexp (-r.a * (x.ofLp 2 - r.c) ^ 2)) -/ ring
  --> ⊢ RD fun x => rexp (-p.a * (x.ofLp 0 - p.c) ^ 2 + -q.a * (x.ofLp 1 - q.c) ^ 2 + -r.a * (x.ofLp 2 - r.c) ^ 2)
  refine ((RD.gauss (lt_min p.h (lt_min q.h r.h))).shift !₂[p.c, q.c, r.c]).mono (by fun_prop) fun x => ?_
  --> x : WithLp 2 (Fin 3 → ℝ)  ⊢ |…| ≤ |rexp (-min p.a (min q.a r.a) * ‖x - !₂[p.c, q.c, r.c]‖ ^ 2)|
  simp only [abs_exp, nsq, mul_add]; change _ ≤ exp (_*(x 0-p.c)^2+_*(x 1-q.c)^2+_*(x 2-r.c)^2); /-> ⊢ … ≤ rexp (-min p.a (min q.a r.a) * (x.ofLp 0 - p.c) ^ 2 + -min p.a (min q.a r.a) * (x.ofLp 1 - q.c) ^ 2 + -min p.a (min q.a r.a) * (x.ofLp 2 - r.c) ^ 2) -/ gcongr <;> simp
def pr (p q r : G1) : V := (pr_ex p q r).choose
lemma pr_ (p q r : G1) (x : Space) : pr p q r x = p.f (x 0)*q.f (x 1)*r.f (x 2) := (pr_ex p q r).choose_spec x
attribute [irreducible] pr
def ee (k : Fin 3) : Space := EuclideanSpace.single k 1
@[simp] lemma ee_ (k j : Fin 3) : ee k j = if j = k then 1 else 0 := by simp [ee]
def D (k : Fin 3) : V →L[ℝ] V := LineDeriv.lineDerivOpCLM ℝ V (ee k)
lemma D_ (k : Fin 3) (u : V) (x : Space) : D k u x = lineDeriv ℝ u x (ee k) := SchwartzMap.lineDerivOp_apply _ _ _
lemma D_eq {k : Fin 3} {u : V} {x : Space} {d : ℝ} (h : HasDerivAt (fun t : ℝ => u (x+t • ee k)) d 0) : D k u x = d := by rw [D_]; /-> ⊢ lineDeriv ℝ (⇑u) x (ee k) = d -/ exact h.deriv
lemma D_der (k : Fin 3) (u : V) (x : Space) : HasDerivAt (fun t : ℝ => u (x+t • ee k)) (D k u x) 0 := by
  rw [D_]; exact u.differentiableAt.lineDifferentiableAt.hasLineDerivAt
def Pw (w : Space → ℝ) (h : PB w := by rd) : SB V where
  f u v := ∫ x, w x*(u x*v x)
  symm u v := ic fun x => by ring
  add_l u v w := by iin; /-> ⊢ ∫ (x : Space), w✝ x * ((u + v) x * w x) = ∫ (a : Space), w✝ a * (u a * w a) + w✝ a * (v a * w a) -/ exact ic fun x => by simp; /-> x : Space  ⊢ w✝ x * ((u x + v x) * w x) = w✝ x * (u x * w x) + w✝ x * (v x * w x) -/ ring
  smul_l c u v := by iin; /-> ⊢ ∫ (x : Space), w x * ((c • u) x * v x) = ∫ (a : Space), c * (w a * (u a * v a)) -/ exact ic fun x => by simp; /-> x : Space  ⊢ w x * (c * u x * v x) = c * (w x * (u x * v x)) -/ ring
def O : SB V where
  f u v := ∫ x, u x*v x
  symm u v := ic fun x => by ring
  add_l u v w := by iin; /-> ⊢ ∫ (x : Space), (u + v) x * w x = ∫ (a : Space), u a * w a + v a * w a -/ exact ic fun x => by simp; /-> x : Space  ⊢ (u x + v x) * w x = u x * w x + v x * w x -/ ring
  smul_l c u v := by iin; /-> ⊢ ∫ (x : Space), (c • u) x * v x = ∫ (a : Space), c * (u a * v a) -/ exact ic fun x => by simp; /-> x : Space  ⊢ c * u x * v x = c * (u x * v x) -/ ring
lemma O_ (u v : V) : O u v = ∫ x, u x*v x := rfl
lemma O0 (u : V) : 0 ≤ O u u := integral_nonneg fun x => mul_self_nonneg _
lemma OD (k : Fin 3) (u v : V) : O u (D k v) = - O (D k u) v := SchwartzMap.integral_mul_lineDerivOp_right_eq_neg_left u v _
def T : SB V where
  f u v := ∑ k, O (D k u) (D k v)
  symm u v := by simp only [O.symm]
  add_l u v w := by simp [sum_add_distrib]
  smul_l c u v := by simp [mul_sum]
lemma T_ (u v : V) : T u v = ∑ k, O (D k u) (D k v) := rfl
lemma T0 (u : V) : 0 ≤ T u u := by rw [T_]; /-> ⊢ 0 ≤ ∑ k, O.f ((D k) u) ((D k) u) -/ exact sum_nonneg fun _ _ => O0 _
def sh (y : Space) : V →L[ℝ] V := SchwartzMap.compSubConstCLM ℝ y
@[simp] lemma sh_ (y x : Space) (u : V) : sh y u x = u (x-y) := rfl
lemma sh_sh (y : Space) (u : V) : sh y (sh (-y) u) = u := by ext; /-> ⊢ ((sh y) ((sh (-y)) u)) x✝ = u x✝ -/ simp
lemma O_sh (y : Space) (u v : V) : O (sh y u) (sh y v) = O u v := integral_sub_right_eq_self (fun x => u x*v x) y
lemma T_sh (y : Space) (u v : V) : T (sh y u) (sh y v) = T u v := by
  have (k : Fin 3) (u : V) : D k (sh y u) = sh y (D k u) := by ext x; /-> x : Space  ⊢ ((D k) ((sh y) u)) x = ((sh y) ((D k) u)) x -/ exact D_eq (by simpa [add_sub_right_comm] using D_der k u (x-y))
  simp only [T_, this, O_sh]
def ml (u : V) : V →L[ℝ] V := SchwartzMap.smulLeftCLM ℝ u
@[simp] lemma ml_ (u v : V) (x : Space) : ml u v x = u x*v x := SchwartzMap.smulLeftCLM_apply_apply u.hasTemperateGrowth _ _
lemma lc_ (n c) (f : ℕ → V) (x : Space) : lc n c f x = ∑ i ∈ range n, c i*f i x := by simp [lc]
def ga (t : ℝ) (x : Space) : ℝ := exp (-t*‖x‖^2)
structure BC (w : Space → ℝ) : Prop where
  c : Continuous w
  b : ∃ C, ∀ x, |w x| ≤ C
lemma BC.ga {t : ℝ} (h : 0 ≤ t) : BC (ga t) := ⟨by unfold W.ga; fun_prop, 1, fun x => by simp [W.ga]; /-> ⊢ 0 ≤ t * ‖x‖ ^ 2 -/ positivity⟩
def cv (w f : Space → ℝ) (x : Space) : ℝ := ∫ y, w (x-y)*f y
structure GS where (n : ℕ) (c0 : ℕ → ℝ) (t0 : ℕ → ℝ) (c : ℕ → ℝ) (c_ : ∀ («k» : ℕ), c «k» = ((c0 «k»))) (t : ℕ → ℝ) (t_ : ∀ («k» : ℕ), t «k» = ((|(t0 «k»)|))) (ev : ℝ → ℝ) (ev_ : ∀ («z» : ℝ), ev «z» = ((∑ «k» ∈ Finset.range n, ((c «k») * (Real.exp ((-(t «k»)) * «z»))))))






lemma GS.h (g : GS) (k : ℕ) : 0 ≤ g.t k := by simp [g.t_]
def GS.w (g : GS) (x : Space) : ℝ := g.ev (‖x‖^2)
lemma GS.w_ (g : GS) (x : Space) : g.w x = ∑ k ∈ range g.n, g.c k*ga (g.t k) x := g.ev_ _
lemma GS.wc (g : GS) (x y : Space) : g.w (x-y) = g.w (y-x) := by simp only [GS.w, norm_sub_rev]
lemma BC.gs (g : GS) : BC g.w := by
  rw [funext g.w_]; choose C h using fun k => (BC.ga (g.h k)).b
  --> C : ℕ → ℝ;  h : ∀ (k : ℕ) (x : Space), |W.ga (g.t k) x| ≤ C k
  --> ⊢ BC fun x => ∑ k ∈ range g.n, g.c k * W.ga (g.t k) x
  exact ⟨by unfold W.ga; fun_prop, ∑ k ∈ range g.n, |g.c k| * C k, fun x => (abs_sum_le_sum_abs _ _).trans (sle fun k _ => by grw [abs_mul, h k x])⟩
section
variable {X : Type*} [NormedAddCommGroup X] {w f : Space → ℝ} {p : X → Space}
lemma BC.pb (h : BC w) (hp : Continuous p) : PB fun x => w (p x) := h.b.elim fun C k => PB.of_le (h.c.comp hp) C fun _ => k _
lemma BC.cv (h : BC w) (hf : RD f) : BC (cv w f) := by
  obtain ⟨c, C, k⟩ := h; have := hf.c
  --> c : Continuous w;  C : ℝ;  k : ∀ (x : Space), |w x| ≤ C;  this : Continuous f
  have b (x y) : ‖w (x-y)*f y‖ ≤ C*|f y| := by grw [norm_eq_abs, abs_mul, k]
  exact ⟨continuous_of_dominated (fun x => by fun_prop) (fun x => ae_of_all _ (b x)) (hf.i.abs.const_mul C) (ae_of_all _ fun y => by fun_prop),
    _, fun x => norm_integral_le_of_norm_le (hf.i.abs.const_mul C) (ae_of_all _ (b x))⟩
lemma PB.gs {g : GS} (hp : Continuous p) : PB fun x => g.w (p x) := (BC.gs g).pb hp
lemma PB.ga {t : ℝ} (h : 0 ≤ t) (hp : Continuous p) : PB fun x => ga t (p x) := (BC.ga h).pb hp
lemma PB.cv (h : BC w) (hf : RD f) (hp : Continuous p) : PB fun x => cv w f (p x) := (h.cv hf).pb hp
end
macro_rules | `(tactic| rd0) => `(tactic| first | ((with_reducible apply PB.gs) <;> rd) | ((with_reducible apply PB.ga) <;> rd) | ((with_reducible apply PB.cv) <;> rd) | ((with_reducible apply BC.gs) <;> rd) | ((with_reducible apply BC.ga) <;> rd) | ((with_reducible apply GS.h) <;> rd))
lemma cv_symm {w f h : Space → ℝ} (hw : BC w) (s : ∀ x y, w (x-y) = w (y-x)) (a : RD f) (b : RD h) : ∫ x, f x*cv w h x = ∫ x, h x*cv w f x := by
  simp only [cv, ← integral_const_mul]; rw [integral_integral_swap]
  --> ⊢ ∫ (y : Space) (x : Space), f x * (w (x - y) * h y) = ∫ (x : Space) (a : Space), h x * (w (x - a) * f a)
  · exact ic fun x => ic fun y => by rw [s]; /-> x y : Space  ⊢ f y * (w (x - y) * h x) = h x * (w (x - y) * f y) -/ ring
  --> ⊢ Integrable (Function.uncurry fun x a => f x * (w (x - a) * h a)) (volume.prod volume)
  · have := a.prod b; have := hw.pb (p := fun p : Space × Space => p.1-p.2) (by fun_prop)
    --> this✝ : RD fun p => f p.1 * h p.2;  this : PB fun x => w (x.1 - x.2)
    have : Integrable fun p : Space × Space => w (p.1-p.2)*(f p.1*h p.2) := by rd
    exact this.congr (ae_of_all _ fun p => mul_left_comm _ _ _)
def GS.P (g : GS) (y : Space) : SB V := Pw fun x => g.w (x-y)
lemma GS.P_ (g : GS) (y : Space) (u v : V) : g.P y u v = ∫ x, g.w (x-y)*(u x*v x) := rfl
lemma GS.P_sh (g : GS) (y : Space) (u v : V) : g.P y (sh y u) (sh y v) = g.P 0 u v := by
  simpa [GS.P_] using integral_sub_right_eq_self (fun x => g.w x*(u x*v x)) y
def GS.C (g : GS) : SB V where
  f u v := ∫ x, u x*cv g.w v x
  symm u v := cv_symm (.gs g) g.wc (.sch u) (.sch v)
  add_l u v w := by iin; /-> ⊢ ∫ (x : Space), (u + v) x * cv g.w (⇑w) x = ∫ (a : Space), u a * cv g.w (⇑w) a + v a * cv g.w (⇑w) a -/ exact ic fun x => by simp; /-> x : Space  ⊢ (u x + v x) * cv g.w (⇑w) x = u x * cv g.w (⇑w) x + v x * cv g.w (⇑w) x -/ ring
  smul_l c u v := by iin; /-> ⊢ ∫ (x : Space), (c • u) x * cv g.w (⇑v) x = ∫ (a : Space), c * (u a * cv g.w (⇑v) a) -/ exact ic fun x => by simp; /-> x : Space  ⊢ c * u x * cv g.w (⇑v) x = c * (u x * cv g.w (⇑v) x) -/ ring
lemma GS.C_ (g : GS) (u v : V) : g.C u v = ∫ x, u x*cv g.w v x := rfl
lemma GS.cv_ (g : GS) (v : V) (x : Space) : cv g.w v x = ∑ k ∈ range g.n, g.c k*cv (ga (g.t k)) v x := by
  simp only [cv, g.w_]; iin; /-> ⊢ ∫ (y : Space), (∑ k ∈ range g.n, g.c k * ga (g.t k) (x - y)) * v y = ∫ (a : Space), ∑ i ∈ range g.n, g.c i * (ga (g.t i) (x - a) * v a) -/ exact ic fun y => by sal
def Sep (u : Space → ℝ) (p q r : ℝ → ℝ) : Prop := ∀ x, u x = p (x 0)*q (x 1)*r (x 2)
lemma Sep.cv {u p q r} (h : Sep u p q r) (t : ℝ) (x : Space) : cv (ga t) u x =
    (∫ y, exp (-t*(x 0-y)^2)*p y)*(∫ y, exp (-t*(x 1-y)^2)*q y)*∫ y, exp (-t*(x 2-y)^2)*r y := by
  rw [int3]; /-> ⊢ W.cv (ga t) u x = ∫ (x_1 : Space), rexp (-t * (x.ofLp 0 - x_1.ofLp 0) ^ 2) * p (x_1.ofLp 0) * (rexp (-t * (x.ofLp 1 - x_1.ofLp 1) ^ 2) * q (x_1.ofLp 1)) * (rexp (-t * (x.ofLp 2 - x_1.ofLp 2) ^ 2) * r (x_1.ofLp 2)) -/ exact ic fun y => by simp only [h y, ga, nsq, mul_add, exp_add, PiLp.sub_apply]; /-> y : Space  ⊢ rexp (-t * (x.ofLp 0 - y.ofLp 0) ^ 2) * rexp (-t * (x.ofLp 1 - y.ofLp 1) ^ 2) * rexp (-t * (x.ofLp 2 - y.ofLp 2) ^ 2) * (p (y.ofLp 0) * q (y.ofLp 1) * r (y.ofLp 2)) = rexp (-t * (x.ofLp 0 - y.ofLp 0) ^ 2) * p (y.ofLp 0) * (rexp (-t * (x.ofLp 1 - y.ofLp 1) ^ 2) * q (y.ofLp 1)) * (rexp (-t * (x.ofLp 2 - y.ofLp 2) ^ 2) * r (y.ofLp 2)) -/ ring
lemma GS.C_sep (g : GS) {u v : V} {p q r p' q' r'} (a : Sep u p q r) (b : Sep v p' q' r') :
    g.C u v = ∑ k ∈ range g.n, g.c k*(K1 (g.t k) p p'*K1 (g.t k) q q'*K1 (g.t k) r r') := by
  have (t : ℝ) : K1 t p p'*K1 t q q'*K1 t r r' = ∫ x, u x*cv (ga t) v x := by
    unfold K1; rw [int3]; /-> ⊢ ∫ (x : Space), (p (x.ofLp 0) * ∫ (y : ℝ), rexp (-t * (x.ofLp 0 - y) ^ 2) * p' y) * (q (x.ofLp 1) * ∫ (y : ℝ), rexp (-t * (x.ofLp 1 - y) ^ 2) * q' y) * (r (x.ofLp 2) * ∫ (y : ℝ), rexp (-t * (x.ofLp 2 - y) ^ 2) * r' y) = … -/ exact ic fun x => by rw [b.cv, a x]; /-> x : Space  ⊢ … = p (x.ofLp 0) * q (x.ofLp 1) * r (x.ofLp 2) * (((∫ (y : ℝ), rexp (-t * (x.ofLp 0 - y) ^ 2) * p' y) * ∫ (y : ℝ), rexp (-t * (x.ofLp 1 - y) ^ 2) * q' y) * ∫ (y : ℝ), rexp (-t * (x.ofLp 2 - y) ^ 2) * r' y) -/ ring
  simp only [this, g.C_, g.cv_]; iin; /-> ⊢ ∫ (x : Space), u x * ∑ k ∈ range g.n, g.c k * cv (ga (g.t k)) (⇑v) x = ∫ (a : Space), ∑ i ∈ range g.n, g.c i * (u a * cv (ga (g.t i)) (⇑v) a) -/ exact ic fun x => by sal
def G1.pt (p q : G1) (t y : ℝ) : ℝ := ∫ x, exp (-t*(x-y)^2)*(p.f x*q.f x)
def G1.o (p q : G1) : ℝ := ∫ x, p.f x*q.f x
def G1.k (p q : G1) : ℝ := ∫ x, p.d x*q.d x
abbrev G1.s (p : G1) (y : ℝ) : G1 := {p with c := p.c+y}
section
variable (p q r p' q' r' : G1)
lemma sh_pr (y : Space) : sh y (pr p q r) = pr (p.s (y 0)) (q.s (y 1)) (r.s (y 2)) := by
  ext x; /-> x : Space  ⊢ ((sh y) (pr p q r)) x = (pr (p.s (y.ofLp 0)) (q.s (y.ofLp 1)) (r.s (y.ofLp 2))) x -/ simp [pr_, G1.f, sub_sub, add_comm]
lemma O_pr : O (pr p q r) (pr p' q' r') = p.o p'*q.o q'*r.o r' := by
  unfold G1.o; rw [int3]; /-> ⊢ O.f (pr p q r) (pr p' q' r') = ∫ (x : Space), p.f (x.ofLp 0) * p'.f (x.ofLp 0) * (q.f (x.ofLp 1) * q'.f (x.ofLp 1)) * (r.f (x.ofLp 2) * r'.f (x.ofLp 2)) -/ exact ic fun x => by simp only [pr_]; /-> x : Space  ⊢ p.f (x.ofLp 0) * q.f (x.ofLp 1) * r.f (x.ofLp 2) * (p'.f (x.ofLp 0) * q'.f (x.ofLp 1) * r'.f (x.ofLp 2)) = … -/ ring
lemma GS.P_pr (g : GS) (y : Space) : g.P y (pr p q r) (pr p' q' r') = ∑ k ∈ range g.n, g.c k*(p.pt p' (g.t k) (y 0)*q.pt q' (g.t k) (y 1)*r.pt r' (g.t k) (y 2)) := by
  have (t : ℝ) : p.pt p' t (y 0)*q.pt q' t (y 1)*r.pt r' t (y 2) = ∫ x, ga t (x-y)*(pr p q r x*pr p' q' r' x) := by
    unfold G1.pt; rw [int3]; /-> ⊢ ∫ (x : Space), rexp (-t * (x.ofLp 0 - y.ofLp 0) ^ 2) * (p.f (x.ofLp 0) * p'.f (x.ofLp 0)) * (rexp (-t * (x.ofLp 1 - y.ofLp 1) ^ 2) * (q.f (x.ofLp 1) * q'.f (x.ofLp 1))) * (rexp (-t * (x.ofLp 2 - y.ofLp 2) ^ 2) * (r.f (x.ofLp 2) * r'.f (x.ofLp 2))) = … -/ exact ic fun x => by simp only [pr_, ga, nsq, mul_add, exp_add, PiLp.sub_apply]; /-> x : Space  ⊢ … = rexp (-t * (x.ofLp 0 - y.ofLp 0) ^ 2) * rexp (-t * (x.ofLp 1 - y.ofLp 1) ^ 2) * rexp (-t * (x.ofLp 2 - y.ofLp 2) ^ 2) * (p.f (x.ofLp 0) * q.f (x.ofLp 1) * r.f (x.ofLp 2) * (p'.f (x.ofLp 0) * q'.f (x.ofLp 1) * r'.f (x.ofLp 2))) -/ ring
  simp only [this, g.P_, g.w_]; iin; /-> ⊢ ∫ (x : Space), (∑ k ∈ range g.n, g.c k * ga (g.t k) (x - y)) * ((pr p q r) x * (pr p' q' r') x) = ∫ (a : Space), ∑ i ∈ range g.n, g.c i * (ga (g.t i) (a - y) * ((pr p q r) a * (pr p' q' r') a)) -/ exact ic fun x => by sal
lemma G1.ld (x c : ℝ) : HasDerivAt (fun t => p.f (x+t*c)) (p.d x*c) 0 :=
  HasDerivAt.comp_of_eq (0:ℝ) (p.der x) ((hasDerivAt_mul_const c).const_add x) (by simp)
lemma D_pr (k : Fin 3) (x : Space) : D k (pr p q r) x = (p.d (x 0)*ee k 0*q.f (x 1)+p.f (x 0)*(q.d (x 1)*ee k 1))*r.f (x 2)+p.f (x 0)*q.f (x 1)*(r.d (x 2)*ee k 2) := by
  apply D_eq; simp only [pr_]
  --> ⊢ HasDerivAt (fun t => p.f ((x + t • ee k).ofLp 0) * q.f ((x + t • ee k).ofLp 1) * r.f ((x + t • ee k).ofLp 2)) (… + …) 0
  exact (((p.ld (x 0) (ee k 0)).fun_mul (q.ld (x 1) (ee k 1))).fun_mul (r.ld (x 2) (ee k 2))).congr_deriv (by simp only [zero_mul, add_zero])
lemma T_pr : T (pr p q r) (pr p' q' r') = p.k p'*q.o q'*r.o r'+p.o p'*q.k q'*r.o r'+p.o p'*q.o q'*r.k r' := by
  simp only [T_, Fin.sum_univ_three, G1.k, G1.o, int3, O_]
  refine congrArg₂ _ (congrArg₂ _ ?_ ?_) ?_ <;> refine ic fun x => ?_ <;> simp [D_pr] <;> ring
end

end
end W
namespace W noncomputable section open MeasureTheory Finset Real set_option maxRecDepth 10000 set_option maxHeartbeats 400000 set_option genInjectivity false set_option genSizeOf false set_option autoImplicit false
structure B1 where (n : ℕ) (m : ℕ → ℕ) (w : ℕ → ℕ) (a0 : ℕ → ℝ) (cen : ℕ → ℝ) (C : ℕ → ℝ) (c : ℕ → ℝ) (c_ : ∀ («i» : ℕ), c «i» = ((cen (w «i»)))) (a : ℕ → ℝ) (a_ : ∀ («i» : ℕ), a «i» = ((if ((a0 «i») > (0 : ℝ)) then (a0 «i») else (1.0 : ℝ))))





def B1.g (b : B1) (i : ℕ) : G1 := ⟨b.m i, b.a i, b.c i, b.C i, by rw [b.a_]; split_ifs with h; exact h; /-> h : ¬b.a0 i > 0  ⊢ 0 < 1.0 -/ simp⟩
structure B3 where (X : W.B1) (Z : W.B1) (n : ℕ) (ix : ℕ → ℕ) (iy : ℕ → ℕ) (iz : ℕ → ℕ)



def B3.f (b : B3) (i : ℕ) : V := pr (b.X.g (b.ix i)) (b.X.g (b.iy i)) (b.Z.g (b.iz i))
structure FS where (b : W.B3) (n : ℕ) (ln : ℕ → ℕ) (id : ℕ → ℕ → ℕ) (c : ℕ → ℕ → ℝ)




def FS.f (A : FS) (i : ℕ) : V := lc (A.ln i) (A.c i) fun k => A.b.f (A.id i k)
structure T1 where (A : W.B1) (B : W.B1) (J : W.Jf) (u : ℕ → ℕ → ℕ → ℕ → ℝ → ℝ → ℝ → ℝ) (u_ : ∀ («n» : ℕ) («m» : ℕ) («i» : ℕ) («j» : ℕ) («s» : ℝ) («t» : ℝ) («y» : ℝ), u «n» «m» «i» «j» «s» «t» «y» = ((J.J «n» (A.a «i») ((A.c «i») + «s») (A.C «i») «m» (B.a «j») (B.c «j») (B.C «j») (1.0 : ℝ) «t» … (the rest restates the numerics in Lean)









@[simp] lemma G1.s0 (p : G1) : p.s 0 = p := by simp [G1.s]
lemma T1.oe (x : T1) (i j s) : x.o i j s = ((x.A.g i).s s).o (x.B.g j) := by
  simp only [x.o_, x.u_, Jf.eq, G1.o, G1.ov, z0, z1]; /-> ⊢ Jg (x.A.m i) (x.A.a i) (x.A.c i + s) (x.A.C i) (x.B.m j) (x.B.a j) (x.B.c j) (x.B.C j) 1 0 0 = Jg (x.A.g i).n (x.A.g i).a ((x.A.g i).c + s) (x.A.g i).C (x.B.g j).n (x.B.g j).a (x.B.g j).c (x.B.g j).C 1 0 0 -/ rfl
lemma T1.pe (x : T1) (i j k y) (g : GS) : x.p i j (g.t k) y = (x.A.g i).pt (x.B.g j) (g.t k) y := by
  simp only [x.p_, x.u_, Jf.eq, G1.pt, ← G1.pot _ _ _ (g.h k), z0, z1, add_zero]; /-> ⊢ Jg (x.A.m i) (x.A.a i) (x.A.c i) (x.A.C i) (x.B.m j) (x.B.a j) (x.B.c j) (x.B.C j) 1 (g.t k) y = Jg (x.A.g i).n (x.A.g i).a (x.A.g i).c (x.A.g i).C (x.B.g j).n (x.B.g j).a (x.B.g j).c (x.B.g j).C 1 (g.t k) y -/ rfl
lemma T1.ce (x : T1) (i j k) (g : GS) : x.c i j (g.t k) = K1 (g.t k) (x.A.g i).f (x.B.g j).f := by
  rw [x.c_, ← x.J.cv _ _ (g.h k)]; /-> ⊢ x.J.K (x.A.m i) (x.A.a i) (x.A.c i) (x.A.C i) (x.B.m j) (x.B.a j) (x.B.c j) (x.B.C j) (g.t k) = x.J.K (x.A.g i).n (x.A.g i).a (x.A.g i).c (x.A.g i).C (x.B.g j).n (x.B.g j).a (x.B.g j).c (x.B.g j).C (g.t k) -/ rfl
lemma T1.ke (x : T1) (i j) : x.k i j = (x.A.g i).k (x.B.g j) := by
  have (n m : ℕ) : x.u n m i j 0 0 0 = ∫ y, ((x.A.g i).w n).f y*((x.B.g j).w m).f y := by simp only [x.u_, Jf.eq, G1.ov, z1, add_zero]; /-> ⊢ Jg n (x.A.a i) (x.A.c i) (x.A.C i) m (x.B.a j) (x.B.c j) (x.B.C j) 1 0 0 = Jg n (x.A.g i).a (x.A.g i).c (x.A.g i).C m (x.B.g j).a (x.B.g j).c (x.B.g j).C 1 0 0 -/ rfl
  simp only [x.k_, x.v_, z0, this]; iin; exact ic fun y => by simp only [G1.d, B1.g]; /-> y : ℝ  ⊢ (long) -/ ring
structure Ov where (A : W.B3) (B : W.B3) (x : W.T1) (x_ : x.A = A.X ∧ x.B = B.X) (z : W.T1) (z_ : z.A = A.Z ∧ z.B = B.Z) (X : ℕ → ℕ → ℝ) (X_ : ∀ («i» : ℕ) («j» : ℕ), X «i» «j» = ((x.o «i» «j» (0.0 : ℝ)))) (Z : ℕ → ℕ → ℝ) (Z_ : ∀ («i» : ℕ) («j» : ℕ), Z «i» «j» = ((z.o «i» «j» (0.0 : ℝ)))) (U : ℕ → ℕ … (the rest restates the numerics in Lean)










lemma Ov.e (x : Ov) (i j) : x.f i j = O (x.A.f i) (x.B.f j) := by
  simp only [x.f_, x.X_, x.Z_, T1.oe, x.x_, x.z_, z0, G1.s0, B3.f, O_pr]
lemma Ov.ke (x : Ov) (i j) : x.k i j = T (x.A.f i) (x.B.f j) := by
  simp only [x.k_, x.X_, x.Z_, x.U_, x.W_, T1.oe, T1.ke, x.x_, x.z_, z0, G1.s0, B3.f, T_pr]
structure Cv where (A : W.B3) (B : W.B3) (g : W.GS) (x : W.T1) (x_ : x.A = A.X ∧ x.B = B.X) (z : W.T1) (z_ : z.A = A.Z ∧ z.B = B.Z) (X : ℕ → ℕ → ℕ → ℝ) (X_ : ∀ («i» : ℕ) («j» : ℕ) («k» : ℕ), X «i» «j» «k» = ((x.c «i» «j» (g.t «k»)))) (Z : ℕ → ℕ → ℕ → ℝ) (Z_ : ∀ («i» : ℕ) («j» : ℕ) («k» : ℕ), Z «i» «j» «k» = (((g.c «k») * (z.c «i» «j» (g.t «k»))))) (f : ℕ → ℕ → ℝ) (f_ : ∀ («i» : ℕ) («j» : ℕ), f «i» «j» = (let «a» : ℕ := (A.ix «i»); let «b» : ℕ := (B.ix «j»); let «c» : ℕ := (A.iy «i»); let «d» : ℕ := (B.iy «j»); let «u» : ℕ := (A.iz «i»); let «v» : ℕ := (B.iz «j»); (∑ «k» ∈ Finset.range g.n, (((X «a» «b» «k») * (X «c» «d» «k»)) * (Z «u» «v» «k»)))))








lemma Cv.e (x : Cv) (i j) : x.f i j = x.g.C (x.A.f i) (x.B.f j) := by
  simp only [x.f_, x.X_, x.Z_, T1.ce, x.x_, x.z_, B3.f]; rw [x.g.C_sep (pr_ _ _ _) (pr_ _ _ _)]; sring
def p3 (r z : ℝ) : Space := !₂[r, 0, z]
@[simp] lemma p3_ (r z : ℝ) : p3 r z 0 = r ∧ p3 r z 1 = 0 ∧ p3 r z 2 = z := ⟨rfl, rfl, rfl⟩
structure Tr where (A : W.FS) (B : W.FS) (m : ℕ → ℕ → ℝ) (t : ℕ → ℕ → ℝ) (t_ : ∀ («j» : ℕ) («i» : ℕ), t «j» «i» = ((m «i» «j»))) (h : ℕ → ℕ → ℝ) (h_ : ∀ («a» : ℕ) («j» : ℕ), h «a» «j» = ((∑ «k» ∈ Finset.range (A.ln «a»), ((A.c «a» «k») * (t «j» (A.id «a» «k»)))))) (f : ℕ → ℕ → ℝ) (f_ : ∀ («a» : ℕ) («b» : ℕ), f «a» «b» = ((∑ «k» ∈ Finset.range (B.ln «b»), ((B.c «b» «k») * (h «a» (B.id «b» «k»))))))






lemma FS.l (A : FS) (Q : SB V) (a v) : ∑ k ∈ range (A.ln a), A.c a k*Q (A.b.f (A.id a k)) v = Q (A.f a) v := by simp [FS.f, lc]
lemma FS.r (A : FS) (Q : SB V) (a v) : ∑ k ∈ range (A.ln a), A.c a k*Q v (A.b.f (A.id a k)) = Q v (A.f a) := by simp [FS.f, lc]
lemma Tr.e (x : Tr) (Q : SB V) (h : ∀ i j, x.m i j = Q (x.A.b.f i) (x.B.b.f j)) (a b) : x.f a b = Q (x.A.f a) (x.B.f b) := by
  simp only [x.f_, x.h_, x.t_, h, FS.l, FS.r]
structure OvF where (A : W.FS) (B : W.FS) (p : W.Ov) (p_ : p.A = A.b ∧ p.B = B.b) (t : W.Tr) (t_ : t.A = A ∧ t.B = B ∧ t.m = (fun («i» : ℕ) («j» : ℕ) => ((p.f «i» «j»)))) (f : ℕ → ℕ → ℝ) (f_ : ∀ («i» : ℕ) («j» : ℕ), f «i» «j» = ((t.f «i» «j»)))





lemma OvF.e (x : OvF) (i j) : x.f i j = O (x.A.f i) (x.B.f j) := by
  rw [x.f_, x.t.e O] <;> simp only [x.t_, x.p_, Ov.e, implies_true]
structure KnF where (A : W.FS) (p : W.Ov) (p_ : p.A = A.b ∧ p.B = A.b) (t : W.Tr) (t_ : t.A = A ∧ t.B = A ∧ t.m = (fun («i» : ℕ) («j» : ℕ) => ((p.k «i» «j»)))) (f : ℕ → ℕ → ℝ) (f_ : ∀ («i» : ℕ) («j» : ℕ), f «i» «j» = ((t.f «i» «j»)))





lemma KnF.e (x : KnF) (i j) : x.f i j = T (x.A.f i) (x.A.f j) := by
  rw [x.f_, x.t.e T] <;> simp only [x.t_, x.p_, Ov.ke, implies_true]
structure CvF where (A : W.FS) (B : W.FS) (g : W.GS) (p : W.Cv) (p_ : p.A = A.b ∧ p.B = B.b ∧ p.g = g) (t : W.Tr) (t_ : t.A = A ∧ t.B = B ∧ t.m = (fun («i» : ℕ) («j» : ℕ) => ((p.f «i» «j»)))) (f : ℕ → ℕ → ℝ) (f_ : ∀ («i» : ℕ) («j» : ℕ), f «i» «j» = ((t.f «i» «j»)))






lemma CvF.e (x : CvF) (i j) : x.f i j = x.g.C (x.A.f i) (x.B.f j) := by
  rw [x.f_, x.t.e x.g.C] <;> simp only [x.t_, x.p_, Cv.e, implies_true]
structure PtF where (A : W.FS) (g : W.GS) (y : ℝ) (x : W.T1) (x_ : x.A = A.b.X ∧ x.B = A.b.X) (z : W.T1) (z_ : z.A = A.b.Z ∧ z.B = A.b.Z) (X : ℕ → ℕ → ℕ → ℝ) (X_ : ∀ («i» : ℕ) («j» : ℕ) («k» : ℕ), X «i» «j» «k» = ((x.p «i» «j» (g.t «k») (0.0 : ℝ)))) (Z : ℕ → ℕ → ℕ → ℝ) (Z_ : ∀ («i» : ℕ) («j» : ℕ) («k» : ℕ), Z «i» «j» «k» = (((g.c «k») * (z.p «i» «j» (g.t «k») y)))) (m : ℕ → ℕ → ℝ) (m_ : ∀ («i» : ℕ) («j» : ℕ), m «i» «j» = (let «a» : ℕ := (A.b.ix «i»); let «b» : ℕ := (A.b.ix «j»); let «c» : ℕ := (A.b.iy «i»); let «d» : ℕ := (A.b.iy «j»); let «u» : ℕ := (A.b.iz «i»); let «v» : ℕ := (A.b.iz «j»); (∑ «k» ∈ Finset.range g.n, (((X «a» «b» «k») * (X «c» «d» «k»)) * (Z «u» «v» «k»))))) (t : W.Tr) (t_ : t.A = A ∧ t.B = A ∧ t.m = (fun («i» : ℕ) («j» : ℕ) => ((m «i» «j»)))) (f : ℕ → ℕ → ℝ) (f_ : ∀ («i» : ℕ) («j» : ℕ), f «i» «j» = ((t.f «i» «j»)))











lemma PtF.e (x : PtF) (i j) : x.f i j = x.g.P (p3 0 x.y) (x.A.f i) (x.A.f j) := by
  rw [x.f_, x.t.e (x.g.P (p3 0 x.y))] <;> simp only [x.t_, x.m_, x.X_, x.Z_, T1.pe, x.x_, x.z_, B3.f, GS.P_pr, p3_]
  intros; (try simp only [z0]); sring

end
end W
namespace W noncomputable section open MeasureTheory Finset Real set_option maxRecDepth 10000 set_option maxHeartbeats 400000 set_option genInjectivity false set_option genSizeOf false set_option autoImplicit false
lemma GS.e0 (g : GS) (z : ℝ) : g.ev z = ∑ k ∈ range g.n, g.c0 k*exp (-|g.t0 k| * z) := by simp only [g.ev_, g.c_, g.t_]
@[simp] lemma GS.abs (g : GS) (k) : |g.t k| = g.t k := abs_of_nonneg (g.h k)
structure GAdd where (a : W.GS) (b : W.GS) (p : ℝ) (q : ℝ) (s : W.GS) (s_ : s.n = (a.n + b.n) ∧ s.c0 = (fun («k» : ℕ) => ((if («k» < a.n) then (p * (a.c «k»)) else (q * (b.c («k» - a.n)))))) ∧ s.t0 = (fun («k» : ℕ) => ((if («k» < a.n) then (a.t «k») else (b.t («k» - a.n))))))




lemma GAdd.e (x : GAdd) (z : ℝ) : x.s.ev z = x.p*x.a.ev z+x.q*x.b.ev z := by
  rw [GS.e0]; simp only [x.s_, GS.ev_, sum_range_add, mul_sum]; congr 1 <;> exact sc fun i h => by simp [h, mul_assoc]
structure GCon where (a : W.GS) (r : ℝ) (s : W.GS) (s_ : s.n = (a.n + (1 : ℕ)) ∧ s.c0 = (fun («k» : ℕ) => ((if («k» < a.n) then (a.c «k») else r))) ∧ s.t0 = (fun («k» : ℕ) => ((if («k» < a.n) then (a.t «k») else (0.0 : ℝ)))))




lemma GCon.e (x : GCon) (z : ℝ) : x.s.ev z = x.a.ev z+x.r := by
  rw [GS.e0]; simp only [x.s_, GS.ev_, sum_range_succ]; congr 1; /-> ⊢ ∑ x_1 ∈ range x.a.n, (if x_1 < x.a.n then x.a.c x_1 else x.r) * rexp (-|if x_1 < x.a.n then x.a.t x_1 else 0.0| * z) = ∑ k ∈ range x.a.n, x.a.c k * rexp (-x.a.t k * z) -/ exact sc fun i h => by simp [h]
  --> ⊢ (if x.a.n < x.a.n then x.a.c x.a.n else x.r) * rexp (-|if x.a.n < x.a.n then x.a.t x.a.n else 0.0| * z) = x.r
  simp
lemma sum_dm {M : Type*} [AddCommMonoid M] (n m : ℕ) (f : ℕ → ℕ → M) : ∑ i ∈ range n, ∑ j ∈ range m, f i j = ∑ k ∈ range (n*m), f (k/m) (k%m) := by
  induction n with
  | zero => simp
  | succ n ih =>
    rw [sum_range_succ, ih, Nat.succ_mul, sum_range_add]; congr 1; refine sc fun j h => ?_
    rw [add_comm, Nat.add_mul_div_right _ _ (by omega)]; simp [Nat.div_eq_of_lt h, Nat.mod_eq_of_lt h]
structure GMul where (a : W.GS) (b : W.GS) (s : W.GS) (s_ : s.n = (a.n * b.n) ∧ s.c0 = (fun («k» : ℕ) => (((a.c («k» / b.n)) * (b.c («k» % b.n))))) ∧ s.t0 = (fun («k» : ℕ) => (((a.t («k» / b.n)) + (b.t («k» % b.n))))))



lemma GMul.e (x : GMul) (z : ℝ) : x.s.ev z = x.a.ev z*x.b.ev z := by
  rw [GS.e0]; simp only [x.s_, GS.ev_, sum_mul_sum, sum_dm]; refine sc fun i _ => ?_
  --> i : ℕ;  x✝ : i < x.a.n * x.b.n
  --> ⊢ x.a.c (i / x.b.n) * x.b.c (i % x.b.n) * rexp (-|x.a.t (i / x.b.n) + x.b.t (i % x.b.n)| * z) = x.a.c (i / x.b.n) * rexp (-x.a.t (i / x.b.n) * z) * (x.b.c (i % x.b.n) * rexp (-x.b.t (i % x.b.n) * z))
  rw [abs_of_nonneg (add_nonneg (GS.h _ _) (GS.h _ _)), neg_add, add_mul, exp_add]; /-> ⊢ … * (rexp (-x.a.t (i / x.b.n) * z) * rexp (-x.b.t (i % x.b.n) * z)) = … -/ ring
def GS.A (g : GS) (u h : ℝ) (j : ℕ) : ℝ := (∑ k ∈ range g.n, g.c k*exp (-g.t k*u)*(-g.t k*h)^j)/j.factorial
def GS.B (g : GS) (u h : ℝ) (j : ℕ) : ℝ := ∑ k ∈ range g.n, |g.c k*exp (-g.t k*u)| * ((g.t k*h)^j*exp (g.t k*h))
lemma GS.tay (g : GS) (u : ℝ) {h s : ℝ} (n : ℕ) (h0 : 0 ≤ h) (h1 : |s| ≤ 1) : |g.ev (u+h*s)-∑ j ∈ range n, g.A u h j*s^j| ≤ g.B u h n := by
  simp only [GS.A, g.ev_, sum_div, sum_mul]; rw [sum_comm, ← sum_sub_distrib]
  --> ⊢ |∑ x ∈ range g.n, (g.c x * rexp (-g.t x * (u + h * s)) - ∑ x_1 ∈ range n, g.c x * rexp (-g.t x * u) * (-g.t x * h) ^ x_1 / ↑x_1.factorial * s ^ x_1)| ≤ g.B u h n
  refine (abs_sum_le_sum_abs _ _).trans (sle fun k _ => ?_)
  --> k : ℕ;  x✝ : k < g.n
  --> ⊢ |g.c k * rexp (-g.t k * (u + h * s)) - ∑ x ∈ range n, g.c k * rexp (-g.t k * u) * (-g.t k * h) ^ x / ↑x.factorial * s ^ x| ≤ |g.c k * rexp (-g.t k * u)| * ((g.t k * h) ^ n * rexp (g.t k * h))
  have a (x : ℝ) : |exp x-∑ j ∈ range n, x^j/j.factorial| ≤ |x|^n*exp |x| := mod_cast Complex.norm_exp_sub_sum_le_norm_mul_exp x n
  have t := g.h k
  --> t : 0 ≤ g.t k
  have b : |-g.t k*h*s| ≤ g.t k*h := by grw [abs_mul, h1]; /-> ⊢ |-g.t k * h| * 1 ≤ g.t k * h -/ simp [abs_of_nonneg h0]
  refine le_trans (le_of_eq ?_) (mul_le_mul_of_nonneg_left ((a (-g.t k*h*s)).trans (by gcongr)) (abs_nonneg _))
  --> ⊢ … = |g.c k * rexp (-g.t k * u)| * |rexp (-g.t k * h * s) - ∑ j ∈ range n, (-g.t k * h * s) ^ j / ↑j.factorial|
  rw [← abs_mul, mul_sub, mul_add, exp_add, mul_sum]; congr 2; /-> ⊢ g.c k * (rexp (-g.t k * u) * rexp (-g.t k * (h * s))) = g.c k * rexp (-g.t k * u) * rexp (-g.t k * h * s) -/ · simp only [mul_assoc]
  --> ⊢ … = ∑ i ∈ range n, g.c k * rexp (-g.t k * u) * ((-g.t k * h * s) ^ i / ↑i.factorial)
  simp only [mul_pow]; /-> ⊢ ∑ x ∈ range n, g.c k * rexp (-g.t k * u) * ((-g.t k) ^ x * h ^ x) / ↑x.factorial * s ^ x = ∑ x ∈ range n, g.c k * rexp (-g.t k * u) * ((-g.t k) ^ x * h ^ x * s ^ x / ↑x.factorial) -/ sring
lemma find_iv (z : ℕ → ℝ) (n : ℕ) {x : ℝ} (h : z 0 ≤ x) : z n ≤ x ∨ ∃ i < n, z i ≤ x ∧ x < z (i+1) := by
  induction n with
  | zero => exact .inl h
  | succ n ih => grind
structure Pos where (a : W.GS) (b : W.GS) (p : ℝ) (q : ℝ) (r : ℝ) (z0 : ℝ) (zs : ℕ → ℝ) (n : ℕ) (o : ℕ) (z : ℕ → ℝ) (z_ : ∀ («i» : ℕ), z «i» = ((if («i» = (0 : ℕ)) then z0 else (zs «i»)))) (lo : ℝ → ℝ → ℝ) (lo_ : ∀ («u» : ℝ) («h» : ℝ), lo «u» «h» = (let «ea» («k» : ℕ) : ℝ := (((a.c «k») * (Real.exp … (the rest restates the numerics in Lean)













lemma Pos.e (x : Pos) {z : ℝ} (h0 : 0 ≤ z) (hz : x.z0 ≤ z) : 0 ≤ x.r+x.p*x.a.ev z+x.q*z*x.b.ev z := by
  obtain h | ⟨i, hi, h, h'⟩ := find_iv x.z x.n (x := z) (by simpa [x.z_])
  --> h : x.z x.n ≤ z
  · refine le_trans x.tb0 (add_le_add (add_le_add le_rfl ?_) ?_) <;> simp only [GS.ev_, mul_sum, x.tl_, W.z0] <;> refine sle fun k hk => ?_
    --> k : ℕ;  hk : k < x.a.n
    --> ⊢ (if x.a.t k ≤ 0 then x.p * x.a.c k else min (x.p * x.a.c k) 0 * rexp (-x.a.t k * x.z x.n)) ≤ x.p * (x.a.c k * rexp (-x.a.t k * z))
    · split_ifs with t; /-> t : x.a.t k ≤ 0  ⊢ x.p * x.a.c k ≤ x.p * (x.a.c k * rexp (-x.a.t k * z)) -/ · simp [le_antisymm t (GS.h _ _)]
      --> t : ¬x.a.t k ≤ 0
      --> ⊢ min (x.p * x.a.c k) 0 * rexp (-x.a.t k * x.z x.n) ≤ x.p * (x.a.c k * rexp (-x.a.t k * z))
      rw [← mul_assoc]; refine le_trans ?_ (mul_le_mul_of_nonneg_right (min_le_left _ 0) (exp_nonneg _))
      --> ⊢ min (x.p * x.a.c k) 0 * rexp (-x.a.t k * x.z x.n) ≤ min (x.p * x.a.c k) 0 * rexp (-x.a.t k * z)
      exact mul_le_mul_of_nonpos_left (exp_le_exp.2 (by nlinarith)) (min_le_right _ _)
    --> k : ℕ;  hk : k < x.b.n
    --> ⊢ (x.z x.n * if x.b.t k ≤ 0 then x.q * x.b.c k else min (x.q * x.b.c k) 0 * rexp (-x.b.t k * x.z x.n)) ≤ x.q * z * (x.b.c k * rexp (-x.b.t k * z))
    · have c := x.tc k hk; have t0 := x.b.h k; generalize x.z x.n = u, x.b.t k = t at *
      --> u t : ℝ;  h : u ≤ z;  c : x.q * x.b.c k ≥ 0 ∨ t * u ≥ 1;  t0 : 0 ≤ t
      --> ⊢ (u * if t ≤ 0 then x.q * x.b.c k else min (x.q * x.b.c k) 0 * rexp (-t * u)) ≤ x.q * z * (x.b.c k * rexp (-t * z))
      split_ifs with ht
      --> ht : t ≤ 0  ⊢ u * (x.q * x.b.c k) ≤ x.q * z * (x.b.c k * rexp (-t * z))
      · obtain rfl := le_antisymm ht t0; norm_num at c ⊢; /-> t0 ht : 0 ≤ 0;  c : 0 ≤ x.q * x.b.c k  ⊢ u * (x.q * x.b.c k) ≤ x.q * z * x.b.c k -/ nlinarith
      --> ht : ¬t ≤ 0  ⊢ u * (min (x.q * x.b.c k) 0 * rexp (-t * u)) ≤ x.q * z * (x.b.c k * rexp (-t * z))
      rcases le_or_gt 0 (x.q*x.b.c k) with d | d
      --> d : 0 ≤ x.q * x.b.c k
      · rw [min_eq_right d]; /-> ⊢ u * (0 * rexp (-t * u)) ≤ x.q * z * (x.b.c k * rexp (-t * z)) -/ nlinarith [mul_nonneg (mul_nonneg d h0) (exp_nonneg (-t*z))]
      --> d : x.q * x.b.c k < 0
      have c := c.resolve_left d.not_ge
      --> c : t * u ≥ 1
      have : z*exp (-t*z) ≤ u*exp (-t*u) := by
        rw [show -t*u = t*(z-u)+ -t*z by ring, exp_add, ← mul_assoc]; gcongr
        --> ⊢ z ≤ u * rexp (t * (z - u))
        have : 0 ≤ u := by nlinarith
        nlinarith [add_one_le_exp (t*(z-u))]
      rw [min_eq_left d.le]; /-> ⊢ u * (x.q * x.b.c k * rexp (-t * u)) ≤ x.q * z * (x.b.c k * rexp (-t * z)) -/ nlinarith
  --> i : ℕ;  hi : i < x.n;  h : x.z i ≤ z;  h' : z < x.z (i + 1)
  have k := x.iv i hi; simp only [x.lo_, ← GS.A.eq_1, ← GS.B.eq_1] at k
  have d : z-x.z i < x.z (i+1)-x.z i := by linarith
  generalize x.z (i+1)-x.z i = w at k d; generalize x.z i = u at k d h
  --> w u : ℝ
  --> k : x.r + x.p * x.a.A u w 0 + x.q * u * x.b.A u w 0 - ∑ x_1 ∈ range x.o, |x.p * x.a.A u w (x_1 + 1) + x.q * u * x.b.A u w (x_1 + 1) + x.q * w * x.b.A u w x_1| - |x.q * w * x.b.A u w x.o| - |x.p| * x.a.B u w (x.o + 1) - |x.q| * (u + w) * x.b.B u w (x.o + 1) ≥ 0
  --> d : z - u < w;  h : u ≤ z
  have w0 : 0 < w := by linarith
  obtain ⟨s, rfl⟩ : ∃ s, z = u+w*s := ⟨(z-u)/w, by field_simp; /-> ⊢ z = u + (z - u) -/ ring⟩
  --> ⊢ 0 ≤ x.r + x.p * x.a.ev (u + w * s) + x.q * (u + w * s) * x.b.ev (u + w * s)
  have s1 : |s| ≤ 1 := abs_le.2 ⟨by nlinarith, by nlinarith⟩
  have m {a b c d : ℝ} (h : |a| ≤ b) (k : |c| ≤ d) : -(b*d) ≤ a*c := neg_le_of_abs_le (by rw [abs_mul]; gcongr; /-> a b c d : ℝ;  h : |a| ≤ b;  k : |c| ≤ d  ⊢ 0 ≤ b -/ exact (abs_nonneg _).trans h)
  have p (j : ℕ) : |s^j| ≤ 1 := by rw [abs_pow]; /-> ⊢ |s| ^ j ≤ 1 -/ exact pow_le_one₀ (abs_nonneg _) s1
  have a := m (le_refl |x.p|) (x.a.tay u (x.o+1) w0.le s1)
  --> a : -(|x.p| * x.a.B u w (x.o + 1)) ≤ x.p * (x.a.ev (u + w * s) - ∑ j ∈ range (x.o + 1), x.a.A u w j * s ^ j)
  have b := m (a := x.q*(u+w*s)) (b := |x.q| * (u+w)) (by rw [abs_mul, abs_of_nonneg h0]; gcongr; linarith) (x.b.tay u (x.o+1) w0.le s1)
  --> b : -(|x.q| * (u + w) * x.b.B u w (x.o + 1)) ≤ x.q * (u + w * s) * (x.b.ev (u + w * s) - ∑ j ∈ range (x.o + 1), x.b.A u w j * s ^ j)
  generalize x.a.A u w = A, x.b.A u w = B at k a b
  --> A B : ℕ → ℝ
  --> k : x.r + x.p * A 0 + x.q * u * B 0 - ∑ x_1 ∈ range x.o, |x.p * A (x_1 + 1) + x.q * u * B (x_1 + 1) + x.q * w * B x_1| - |x.q * w * B x.o| - |x.p| * x.a.B u w (x.o + 1) - … ≥ 0
  --> a : -(|x.p| * x.a.B u w (x.o + 1)) ≤ x.p * (x.a.ev (u + w * s) - ∑ j ∈ range (x.o + 1), A j * s ^ j)
  --> b : … ≤ x.q * (u + w * s) * (x.b.ev (u + w * s) - ∑ j ∈ range (x.o + 1), B j * s ^ j)
  have c := sle (n := x.o) fun j _ => m (le_refl |x.p*A (j+1)+x.q*u*B (j+1)+x.q*w*B j|) (p (j+1))
  --> c : ∑ i ∈ range x.o, -(|x.p * A (i + 1) + x.q * u * B (i + 1) + x.q * w * B i| * 1) ≤ ∑ i ∈ range x.o, (x.p * A (i + 1) + x.q * u * B (i + 1) + x.q * w * B i) * s ^ (i + 1)
  have e : ∑ j ∈ range x.o, (x.p*A (j+1)+x.q*u*B (j+1)+x.q*w*B j)*s^(j+1) = x.p*∑ j ∈ range x.o, A (j+1)*s^(j+1)+x.q*u*∑ j ∈ range x.o, B (j+1)*s^(j+1)+x.q*w*s*∑ j ∈ range x.o, B j*s^j := by sal
  simp only [e, mul_one, sum_neg_distrib] at c
  --> c : -∑ x_1 ∈ range x.o, |x.p * A (x_1 + 1) + x.q * u * B (x_1 + 1) + x.q * w * B x_1| ≤ x.p * ∑ j ∈ range x.o, A (j + 1) * s ^ (j + 1) + x.q * u * ∑ j ∈ range x.o, B (j + 1) * s ^ (j + 1) + x.q * w * s * ∑ j ∈ range x.o, B j * s ^ j
  linear_combination k+a+b+c+m (le_refl |x.q*w*B x.o|) (p (x.o+1))-x.p*sum_range_succ' (fun j => A j*s^j) x.o-x.q*u*sum_range_succ' (fun j => B j*s^j) x.o-x.q*w*s*sum_range_succ (fun j => B j*s^j) x.o

end
end W
namespace W noncomputable section open MeasureTheory Finset Real set_option maxRecDepth 10000 set_option maxHeartbeats 400000 set_option genInjectivity false set_option genSizeOf false set_option autoImplicit false
open scoped SchwartzMap LineDeriv FourierTransform
abbrev VC := 𝓢(Space, ℂ)
def cx (u : V) : VC := u.postcompCLM Complex.ofRealCLM
@[simp] lemma cx_ (u : V) (x) : cx u x = u x := rfl
def cd (a b : VC) (x : Space) : ℝ := (a x).re*(b x).re+(a x).im*(b x).im
lemma RD.cd (a b : VC) : RD (cd a b) := by
  have (p q r s : V) : RD fun x => p x*q x+r x*s x := by rd
  exact this (a.postcompCLM Complex.reCLM) (b.postcompCLM Complex.reCLM) (a.postcompCLM Complex.imCLM) (b.postcompCLM Complex.imCLM)
macro_rules | `(tactic| rd0) => `(tactic| first | ((with_reducible apply RD.cd) <;> rd))
lemma pl (a b : VC) : ∫ x, cd a b x = ∫ x, cd (𝓕 a) (𝓕 b) x := by
  have h (a : VC) : ∫ x, cd (𝓕 a) (𝓕 a) x = ∫ x, cd a a x := by
    simpa only [Complex.sq_norm, Complex.normSq_apply, cd] using SchwartzMap.integral_norm_sq_fourier a
  have k (a b : VC) : ∫ x, cd a b x = ((∫ x, cd (a+b) (a+b) x)-(∫ x, cd a a x)-∫ x, cd b b x)/2 := by
    iin; /-> ⊢ ∫ (x : Space), cd a b x = ∫ (a_1 : Space), (cd (a + b) (a + b) a_1 - cd a a a_1 - cd b b a_1) / 2 -/ exact ic fun x => by simp [cd]; /-> x : Space  ⊢ (a x).re * (b x).re + (a x).im * (b x).im = (((a x).re + (b x).re) * ((a x).re + (b x).re) + ((a x).im + (b x).im) * ((a x).im + (b x).im) - ((a x).re * (a x).re + (a x).im * (a x).im) - ((b x).re * (b x).re + (b x).im * (b x).im)) / 2 -/ ring
  rw [k a b, k (𝓕 a), ← FourierTransform.fourier_add, h, h, h]
def gv (t : ℝ) (h : 0 < t) : V := pr ⟨0,t,0,0,h⟩ ⟨0,t,0,0,h⟩ ⟨0,t,0,0,h⟩
@[simp] lemma gv_ (t h x) : gv t h x = ga t x := by
  simp only [gv, pr_, G1.f, Mo_zero, one_mul, ← exp_add, ga, nsq]; congr 1; /-> ⊢ -t * (x.ofLp 0 - 0) ^ 2 + -t * (x.ofLp 1 - 0) ^ 2 + -t * (x.ofLp 2 - 0) ^ 2 = -t * (x.ofLp 0 ^ 2 + x.ofLp 1 ^ 2 + x.ofLp 2 ^ 2) -/ ring
def ff (u v : V) := cd (𝓕 (cx u)) (𝓕 (cx v))
lemma RD.ff (u v : V) : RD (ff u v) := RD.cd _ _
macro_rules | `(tactic| rd0) => `(tactic| first | ((with_reducible apply RD.ff) <;> rd))
lemma O_ff (u v : V) : O u v = ∫ x, ff u v x := by rw [ff, ← pl, O_]; /-> ⊢ ∫ (x : Space), u x * v x = ∫ (x : Space), cd (cx u) (cx v) x -/ simp [cd]
lemma T_ff (u : V) : T u u = ∫ x, 4*π^2*‖x‖^2*ff u u x := by
  have h (k : Fin 3) : cx (D k u) = ∂_{ee k} (cx u) := by
    ext x; rw [SchwartzMap.lineDerivOp_apply, cx_]; /-> x : Space  ⊢ ↑(((D k) u) x) = lineDeriv ℝ (⇑(cx u)) x (ee k) -/ exact (HasLineDerivAt.lineDeriv (𝕜 := ℝ) (f := cx u) (D_der k u x).ofReal_comp).symm
  --> h : ∀ (k : Fin 3), cx ((D k) u) = ∂_{ee k} (cx u)
  have h2 (k : Fin 3) (x : Space) : ff (D k u) (D k u) x = 4*π^2*x k^2*ff u u x := by
    have t : (inner ℝ · (ee k) : Space → ℝ).HasTemperateGrowth := by fun_prop
    simp only [ff, cd, h, SchwartzMap.fourier_lineDerivOp_eq, smul_apply, SchwartzMap.smulLeftCLM_apply_apply t]
    --> ⊢ ((2 * ↑π * Complex.I) • inner ℝ x (ee k) • (𝓕 (cx u)) x).re * ((2 * ↑π * Complex.I) • inner ℝ x (ee k) • (𝓕 (cx u)) x).re + ((2 * ↑π * Complex.I) • inner ℝ x (ee k) • (𝓕 (cx u)) x).im * ((2 * ↑π * Complex.I) • inner ℝ x (ee k) • (𝓕 (cx u)) x).im = 4 * π ^ 2 * x.ofLp k ^ 2 * (((𝓕 (cx u)) x).re * ((𝓕 (cx u)) x).re + ((𝓕 (cx u)) x).im * ((𝓕 (cx u)) x).im)
    simp [ee, EuclideanSpace.inner_single_right]; /-> ⊢ 2 * π * (x.ofLp k * ((𝓕 (cx u)) x).im) * (2 * π * (x.ofLp k * ((𝓕 (cx u)) x).im)) + 2 * π * (x.ofLp k * ((𝓕 (cx u)) x).re) * (2 * π * (x.ofLp k * ((𝓕 (cx u)) x).re)) = … -/ ring
  simp only [T_, O_ff]; iin; /-> ⊢ ∫ (a : Space), ∑ i, ff ((D i) u) ((D i) u) a = ∫ (x : Space), 4 * π ^ 2 * ‖x‖ ^ 2 * ff u u x -/ exact ic fun x => by simp only [h2, Fin.sum_univ_three, nsq]; /-> x : Space  ⊢ 4 * π ^ 2 * x.ofLp 0 ^ 2 * ff u u x + 4 * π ^ 2 * x.ofLp 1 ^ 2 * ff u u x + 4 * π ^ 2 * x.ofLp 2 ^ 2 * ff u u x = 4 * π ^ 2 * (x.ofLp 0 ^ 2 + x.ofLp 1 ^ 2 + x.ofLp 2 ^ 2) * ff u u x -/ ring
lemma C_ff (u : V) {t : ℝ} (h : 0 < t) : ∫ x, u x*cv (ga t) u x = ∫ x, √(π/t)^3*ga (π^2/t) x*ff u u x := by
  have a (x : Space) : 𝓕 (cx (gv t h)) x = (√(π/t)^3*ga (π^2/t) x : ℝ) := by
    have : ⇑(cx (gv t h)) = fun v : Space => Complex.exp (-t*‖v‖^2) := by ext; /-> ⊢ (cx (gv t h)) x✝ = Complex.exp (-↑t * ↑‖x✝‖ ^ 2) -/ simp [ga]
    have p : 0 ≤ π/t := by positivity
    rw [SchwartzMap.fourier_coe, this, fourier_gaussian_innerProductSpace (by simpa), sqrt_eq_rpow, ← rpow_natCast, ← rpow_mul p, Complex.ofReal_mul, Complex.ofReal_cpow p]
    --> ⊢ (↑π / ↑t) ^ (↑(Module.finrank ℝ Space) / 2) * Complex.exp (-↑π ^ 2 * ↑‖x‖ ^ 2 / ↑t) = ↑(π / t) ^ ↑(1 / 2 * ↑3) * ↑(ga (π ^ 2 / t) x)
    simp [ga]; /-> ⊢ (↑π / ↑t) ^ (3 / 2) * Complex.exp (-(↑π ^ 2 * ↑‖x‖ ^ 2) / ↑t) = (↑π / ↑t) ^ (2⁻¹ * 3) * Complex.exp (-(↑π ^ 2 / ↑t * ↑‖x‖ ^ 2)) -/ congr 2 <;> ring
  have b (x : Space) : SchwartzMap.convolution (.mul ℂ ℂ) (cx u) (cx (gv t h)) x = (cv (ga t) u x : ℝ) := by
    rw [SchwartzMap.convolution_apply, cv, ← integral_complex_ofReal]; /-> ⊢ MeasureTheory.convolution (⇑(cx u)) (⇑(cx (gv t h))) (ContinuousLinearMap.mul ℂ ℂ) volume x = ∫ (x_1 : Space), ↑(ga t (x - x_1) * u x_1) -/ simp [MeasureTheory.convolution, mul_comm]
  convert pl (cx u) (SchwartzMap.convolution (.mul ℂ ℂ) (cx u) (cx (gv t h))) using 3 with x x
  --> x : Space
  --> ⊢ u x * cv (ga t) (⇑u) x = cd (cx u) (((SchwartzMap.convolution (ContinuousLinearMap.mul ℂ ℂ)) (cx u)) (cx (gv t h))) x
  · simp [cd, b]
  --> x : Space
  --> ⊢ … = cd (𝓕 (cx u)) (𝓕 (((SchwartzMap.convolution (ContinuousLinearMap.mul ℂ ℂ)) (cx u)) (cx (gv t h)))) x
  · simp only [cd, ff, SchwartzMap.fourier_convolution, SchwartzMap.pairing_apply_apply, a, ContinuousLinearMap.mul_apply', Complex.re_mul_ofReal, Complex.im_mul_ofReal]; /-> ⊢ √(π / t) ^ 3 * ga (π ^ 2 / t) x * (((𝓕 (cx u)) x).re * ((𝓕 (cx u)) x).re + ((𝓕 (cx u)) x).im * ((𝓕 (cx u)) x).im) = ((𝓕 (cx u)) x).re * (((𝓕 (cx u)) x).re * (√(π / t) ^ 3 * ga (π ^ 2 / t) x)) + ((𝓕 (cx u)) x).im * (((𝓕 (cx u)) x).im * (√(π / t) ^ 3 * ga (π ^ 2 / t) x)) -/ ring
structure Gh where (g : W.GS) (kc : ℝ) (de : ℝ) (b0 : ℝ) (h0 : ((kc > (0 : ℝ)) ∧ ((de > (0 : ℝ)) ∧ (∀ «k» : ℕ, «k» < g.n → ((g.t «k») > (0 : ℝ)))))) (h : W.GS) (h_ : h.n = g.n ∧ h.c0 = (fun («k» : ℕ) => (((g.c «k») * ((Real.sqrt (Real.pi / (g.t «k»))) ^ (3 : ℕ))))) ∧ h.t0 = (fun («k» : ℕ) => (((Real.pi ^ (2 : ℕ)) / (g.t «k»))))) (s : W.GCon) (s_ : s.a = h ∧ s.r = b0) (p : W.Pos) (p_ : p.a = s.s ∧ p.b = s.s ∧ p.p = de ∧ p.q = (((4 : ℝ) * (Real.pi ^ (2 : ℕ))) * kc) ∧ p.r = (-(1.0 : ℝ)) ∧ p.z0 = (0.0 : ℝ))







def Gh.E (x : Gh) : SB V := SB.comb x.kc T x.de O
def Gh.G (x : Gh) : SB V := SB.comb 1 x.g.C x.b0 O
lemma Gh.E_ (x : Gh) (u v : V) : x.E u v = x.kc*T u v+x.de*O u v := rfl
lemma Gh.G_ (x : Gh) (u v : V) : x.G u v = x.g.C u v+x.b0*O u v := by rw [Gh.G, SB.comb_, one_mul]
lemma Gh.E0 (x : Gh) (u : V) : 0 ≤ x.E u u := by
  have := x.h0.1; have := x.h0.2.1; have := T0 u; have := O0 u; rw [x.E_]; /-> this✝² : x.kc > 0;  this✝¹ : x.de > 0;  this✝ : 0 ≤ T.f u u;  this : 0 ≤ O.f u u  ⊢ 0 ≤ x.kc * T.f u u + x.de * O.f u u -/ positivity
lemma Gh.e (x : Gh) (f v : V) : 2*O f v ≤ x.E v v+x.G f f := by
  obtain ⟨h1, h2, h3⟩ := x.h0
  --> h1 : x.kc > 0;  h2 : x.de > 0;  h3 : ∀ k < x.g.n, x.g.t k > 0
  have c : x.g.C f f = ∫ y, x.h.w y*ff f f y := by
    trans ∑ k ∈ range x.g.n, x.g.c k*∫ y, f y*cv (ga (x.g.t k)) f y
    --> ⊢ x.g.C.f f f = ∑ k ∈ range x.g.n, x.g.c k * ∫ (y : Space), f y * cv (ga (x.g.t k)) (⇑f) y
    · simp only [x.g.C_, x.g.cv_]; iin; /-> ⊢ ∫ (x_1 : Space), f x_1 * ∑ k ∈ range x.g.n, x.g.c k * cv (ga (x.g.t k)) (⇑f) x_1 = ∫ (a : Space), ∑ i ∈ range x.g.n, x.g.c i * (f a * cv (ga (x.g.t i)) (⇑f) a) -/ exact ic fun y => by sal
    --> ⊢ ∑ k ∈ range x.g.n, x.g.c k * ∫ (y : Space), f y * cv (ga (x.g.t k)) (⇑f) y = ∫ (y : Space), x.h.w y * ff f f y
    trans ∑ k ∈ range x.h.n, ∫ y, x.h.c k*ga (x.h.t k) y*ff f f y
    --> ⊢ … = ∑ k ∈ range x.h.n, ∫ (y : Space), x.h.c k * ga (x.h.t k) y * ff f f y
    · simp only [x.h.c_, x.h.t_, x.h_]; refine sc fun k hk => ?_
      --> k : ℕ;  hk : k < x.g.n
      --> ⊢ … = ∫ (y : Space), x.g.c k * √(π / x.g.t k) ^ 3 * ga |π ^ 2 / x.g.t k| y * ff f f y
      have := h3 k hk
      --> this : x.g.t k > 0
      rw [C_ff f this, ← integral_const_mul, abs_of_pos (by positivity)]; /-> ⊢ ∫ (a : Space), x.g.c k * (√(π / x.g.t k) ^ 3 * ga (π ^ 2 / x.g.t k) a * ff f f a) = ∫ (y : Space), x.g.c k * √(π / x.g.t k) ^ 3 * ga (π ^ 2 / x.g.t k) y * ff f f y -/ exact ic fun y => by ring
    --> ⊢ ∑ k ∈ range x.h.n, ∫ (y : Space), x.h.c k * ga (x.h.t k) y * ff f f y = ∫ (y : Space), x.h.w y * ff f f y
    · iin; /-> ⊢ ∫ (a : Space), ∑ i ∈ range x.h.n, x.h.c i * ga (x.h.t i) a * ff f f a = ∫ (y : Space), x.h.w y * ff f f y -/ simp only [x.h.w_, sum_mul]
  rw [x.E_, x.G_, c, T_ff]; simp only [O_ff]; iin; refine ile fun y => ?_
  --> y : Space
  --> ⊢ 2 * ff f v y ≤ x.kc * (4 * π ^ 2 * ‖y‖ ^ 2 * ff v v y) + x.de * ff v v y + (x.h.w y * ff f f y + x.b0 * ff f f y)
  have p := x.p.e (sq_nonneg ‖y‖) (by simp [x.p_]); simp only [x.p_, x.s.e, x.s_, z1] at p
  --> p : 0 ≤ -1 + x.de * (x.h.ev (‖y‖ ^ 2) + x.b0) + 4 * π ^ 2 * x.kc * ‖y‖ ^ 2 * (x.h.ev (‖y‖ ^ 2) + x.b0)
  have e : 0 < x.kc*(4*π^2*‖y‖^2)+x.de := by positivity
  have k (e g a b : ℝ) (h : 0 < e) (h2 : 1 ≤ e*g) : 2*a*b ≤ e*b^2+g*a^2 :=
    le_of_mul_le_mul_left (by nlinarith [sq_nonneg (e*b-a), mul_le_mul_of_nonneg_right h2 (sq_nonneg a)]) h
  have k := fun a b => k _ (x.h.w y+x.b0) a b e (by rw [GS.w]; /-> a b : ℝ  ⊢ 1 ≤ (x.kc * (4 * π ^ 2 * ‖y‖ ^ 2) + x.de) * (x.h.ev (‖y‖ ^ 2) + x.b0) -/ linarith)
  --> k : ∀ (a b : ℝ), 2 * a * b ≤ (x.kc * (4 * π ^ 2 * ‖y‖ ^ 2) + x.de) * b ^ 2 + (x.h.w y + x.b0) * a ^ 2
  simp only [ff, cd]; linarith [k (𝓕 (cx f) y).re (𝓕 (cx v) y).re, k (𝓕 (cx f) y).im (𝓕 (cx v) y).im]
def rf (z : ℝ) (k : Fin 3) (x : Space) : Space := x-(2*(x k-p3 0 z k)) • ee k
lemma rf_n (z k x y) : ‖rf z k x-rf z k y‖ = ‖x-y‖ := by
  rw [← sq_eq_sq₀ (norm_nonneg _) (norm_nonneg _), nsq, nsq]; /-> ⊢ (rf z k x - rf z k y).ofLp 0 ^ 2 + (rf z k x - rf z k y).ofLp 1 ^ 2 + (rf z k x - rf z k y).ofLp 2 ^ 2 = (x - y).ofLp 0 ^ 2 + (x - y).ofLp 1 ^ 2 + (x - y).ofLp 2 ^ 2 -/ fin_cases k <;> simp [rf] <;> ring
lemma rf_i (z k) (f : Space → ℝ) : ∫ x, f (rf z k x) = ∫ x, f x := by
  let L : Space →ₗᵢ[ℝ] Space := ⟨⟨⟨fun x => rf z k x-rf z k 0, fun x y => by simp only [rf, PiLp.add_apply, PiLp.zero_apply]; module⟩, fun c x => by simp only [rf, PiLp.smul_apply, PiLp.zero_apply, smul_eq_mul, RingHom.id_apply]; module⟩, fun x => (rf_n z k x 0).trans (by simp)⟩
  let M := L.toLinearIsometryEquiv rfl
  rw [← integral_add_right_eq_self f (rf z k 0), ← M.measurePreserving.integral_comp M.toHomeomorph.measurableEmbedding fun x => f (x+rf z k 0)]
  --> ⊢ ∫ (x : Space), f (rf z k x) = ∫ (x : Space), f (M x + rf z k 0) ∂volume
  exact ic fun x => congrArg f (sub_add_cancel _ _).symm
def Par (z : ℝ) (k : Fin 3) (n : ℕ) (u : V) : Prop := ∀ x, u (rf z k x) = (-1)^n*u x
section
variable {z : ℝ} {k : Fin 3} {n m : ℕ} {u v : V}
lemma Par.md (h : Par z k n u) (e : n%2 = m%2) : Par z k m u := fun x => by rw [h, neg_one_pow_eq_pow_mod_two, e, ← neg_one_pow_eq_pow_mod_two]
lemma Par.lc {f : ℕ → V} {c} (h : ∀ i < m, Par z k n (f i)) : Par z k n (lc m c f) := fun x => by
  --> ⊢ (W.lc m c f) (rf z k x) = (-1) ^ n * (W.lc m c f) x
  simp only [lc_, mul_sum]; /-> ⊢ ∑ i ∈ range m, c i * (f i) (rf z k x) = ∑ i ∈ range m, (-1) ^ n * (c i * (f i) x) -/ exact sc fun i hi => by rw [h i hi]; /-> i : ℕ;  hi : i < m  ⊢ c i * ((-1) ^ n * (f i) x) = (-1) ^ n * (c i * (f i) x) -/ ring
lemma Par.sub (h : Par z k n u) (g : Par z k n v) : Par z k n (u-v) := fun x => by simp [h x, g x, mul_sub]
lemma Par.smul (h : Par z k n u) (c : ℝ) : Par z k n (c • u) := fun x => by simp [h x]; /-> ⊢ c * ((-1) ^ n * u x) = (-1) ^ n * (c * u x) -/ ring
lemma Par.ml (h : Par z k n u) (g : Par z k m v) : Par z k (n+m) (ml u v) := fun x => by simp only [ml_, h x, g x]; /-> ⊢ (-1) ^ n * u x * ((-1) ^ m * v x) = (-1) ^ (n + m) * (u x * v x) -/ ring
lemma Par.ze (h : Par z k n u) (g : Par z k m v) (e : n%2 ≠ m%2) (w : GS) : O u v = 0 ∧ w.C u v = 0 := by
  have s : (-1:ℝ)^n*(-1)^m = -1 := by rw [← pow_add]; /-> ⊢ (-1) ^ (n + m) = -1 -/ exact Odd.neg_one_pow (Nat.odd_iff.2 (by omega))
  have a (f : Space → ℝ) (g : ∀ x, f (rf z k x) = (-1)^m*f x) : ∫ x, u x*f x = 0 := by
    have : ∫ x, u x*f x = ∫ x, -(u x*f x) := by rw [← rf_i z k]; /-> ⊢ ∫ (x : Space), u (rf z k x) * f (rf z k x) = ∫ (x : Space), -(u x * f x) -/ exact ic fun x => by rw [h, g]; /-> x : Space  ⊢ (-1) ^ n * u x * ((-1) ^ m * f x) = -(u x * f x) -/ linear_combination u x*f x*s
    rw [integral_neg] at this; /-> this : ∫ (x : Space), u x * f x = -∫ (a : Space), u a * f a -/ linarith
  refine ⟨by rw [O_, a v g], a _ fun x => ?_⟩
  --> x : Space  ⊢ cv w.w (⇑v) (rf z k x) = (-1) ^ m * cv w.w (⇑v) x
  simp only [cv]; rw [← rf_i z k, ← integral_const_mul]; /-> ⊢ ∫ (x_1 : Space), w.w (rf z k x - rf z k x_1) * v (rf z k x_1) = ∫ (a : Space), (-1) ^ m * (w.w (x - a) * v a) -/ exact ic fun y => by simp only [GS.w, rf_n, g y]; /-> y : Space  ⊢ w.ev (‖x - y‖ ^ 2) * ((-1) ^ m * v y) = (-1) ^ m * (w.ev (‖x - y‖ ^ 2) * v y) -/ ring
end
lemma G1.par (p : G1) (x : ℝ) : p.f (x-2*(x-p.c)) = (-1)^p.n*p.f x := by
  simp only [G1.f, show x-2*(x-p.c)-p.c = -1*(x-p.c) by ring]
  --> ⊢ Mo p.n (-1 * (x - p.c)) p.C * rexp (-p.a * (-1 * (x - p.c)) ^ 2) = (-1) ^ p.n * (Mo p.n (x - p.c) p.C * rexp (-p.a * (x - p.c) ^ 2))
  have := Mo_scale p.n (-1) (x-p.c) p.C
  --> this : Mo p.n (-1 * (x - p.c)) ((-1) ^ 2 * p.C) = (-1) ^ p.n * Mo p.n (x - p.c) p.C
  simp only [mul_pow, even_two, Even.neg_pow, one_pow, one_mul] at this ⊢; /-> this : Mo p.n (-1 * (x - p.c)) p.C = (-1) ^ p.n * Mo p.n (x - p.c) p.C  ⊢ Mo p.n (-1 * (x - p.c)) p.C * rexp (-p.a * (x - p.c) ^ 2) = … -/ rw [← mul_assoc, ← this]
lemma par_pr (p q r : G1) (z : ℝ) : (p.c = 0 → Par z 0 p.n (pr p q r)) ∧ (q.c = 0 → Par z 1 q.n (pr p q r)) ∧ (r.c = z → Par z 2 r.n (pr p q r)) := by
  refine ⟨fun h x => ?_, fun h x => ?_, fun h x => ?_⟩
  --> h : p.c = 0;  x : Space  ⊢ (pr p q r) (rf z 0 x) = (-1) ^ p.n * (pr p q r) x
  · have := p.par (x 0); simp [h] at this; simp [pr_, rf, this]; /-> this : p.f (x.ofLp 0 - 2 * x.ofLp 0) = (-1) ^ p.n * p.f (x.ofLp 0)  ⊢ (-1) ^ p.n * p.f (x.ofLp 0) * q.f (x.ofLp 1) * r.f (x.ofLp 2) = (-1) ^ p.n * (p.f (x.ofLp 0) * q.f (x.ofLp 1) * r.f (x.ofLp 2)) -/ ring
  --> h : q.c = 0;  x : Space  ⊢ (pr p q r) (rf z 1 x) = (-1) ^ q.n * (pr p q r) x
  · have := q.par (x 1); simp [h] at this; simp [pr_, rf, this]; /-> this : q.f (x.ofLp 1 - 2 * x.ofLp 1) = (-1) ^ q.n * q.f (x.ofLp 1)  ⊢ p.f (x.ofLp 0) * ((-1) ^ q.n * q.f (x.ofLp 1)) * r.f (x.ofLp 2) = (-1) ^ q.n * (p.f (x.ofLp 0) * q.f (x.ofLp 1) * r.f (x.ofLp 2)) -/ ring
  --> h : r.c = z;  x : Space  ⊢ (pr p q r) (rf z 2 x) = (-1) ^ r.n * (pr p q r) x
  · have := r.par (x 2); simp [h] at this; simp [pr_, rf, this]; /-> this : r.f (x.ofLp 2 - 2 * (x.ofLp 2 - z)) = (-1) ^ r.n * r.f (x.ofLp 2)  ⊢ p.f (x.ofLp 0) * q.f (x.ofLp 1) * ((-1) ^ r.n * r.f (x.ofLp 2)) = (-1) ^ r.n * (p.f (x.ofLp 0) * q.f (x.ofLp 1) * r.f (x.ofLp 2)) -/ ring

end
end W
namespace W noncomputable section open MeasureTheory Finset Real set_option maxRecDepth 10000 set_option maxHeartbeats 400000 set_option genInjectivity false set_option genSizeOf false set_option autoImplicit false
open scoped SchwartzMap LineDeriv
section
variable {X : Type*} [NormedAddCommGroup X] [NormedSpace ℝ X]
def Dv (e : X) : 𝓢(X,ℝ) →L[ℝ] 𝓢(X,ℝ) := LineDeriv.lineDerivOpCLM ℝ _ e
lemma Dv_ (e : X) (u : 𝓢(X,ℝ)) (x) : Dv e u x = lineDeriv ℝ u x e := SchwartzMap.lineDerivOp_apply ..
lemma Dv_der (e : X) (u : 𝓢(X,ℝ)) (x) : HasDerivAt (fun t : ℝ => u (x+t • e)) (Dv e u x) 0 := by
  rw [Dv_]; exact u.differentiableAt.lineDifferentiableAt.hasLineDerivAt
variable (X) in
structure Fr where
  M : X →L[ℝ] Space
  y : Space
  e : Fin 3 → X
  h : ∀ k, M (e k) = ee k
def Fr.L (F : Fr X) (x : X) := F.M x-F.y
lemma Fr.c (F : Fr X) : Continuous F.L := F.M.continuous.sub continuous_const
lemma Fr.pb (F : Fr X) {f : Space → ℝ} (h : PB f) : PB fun x => f (F.L x) :=
  h.comp F.c (‖F.M‖+‖F.y‖) fun x => (norm_sub_le _ _).trans (by nlinarith [F.M.le_opNorm x, norm_nonneg F.M, norm_nonneg F.y, norm_nonneg x])
lemma Fr.b (F : Fr X) (k) : PB fun x => F.L x k := F.pb (f := fun x => x k) (by rd)
lemma Fr.n (F : Fr X) : PB fun x => ‖F.L x‖ := F.pb (f := fun x => ‖x‖) (by rd)
macro_rules | `(tactic| rd0) => `(tactic| first | ((with_reducible apply Fr.c) <;> rd) | ((with_reducible apply Fr.b) <;> rd) | ((with_reducible apply Fr.n) <;> rd))
variable [MeasureSpace X]
def Fr.T (F : Fr X) (u : 𝓢(X,ℝ)) : ℝ := ∑ k, ∫ x, Dv (F.e k) u x^2
lemma Fr.T0 (F : Fr X) (u : 𝓢(X,ℝ)) : 0 ≤ F.T u := by unfold Fr.T; /-> ⊢ 0 ≤ ∑ k, ∫ (x : X), ((Dv (F.e k)) u) x ^ 2 -/ positivity
variable [Good X] [FiniteDimensional ℝ X] [(volume : Measure X).IsAddHaarMeasure]
lemma int_der {f g : X → ℝ} (e : X) (h : ∀ x, HasDerivAt (fun t : ℝ => f (x+t • e)) (g x) 0) (hf : RD f) (hg : RD g) : ∫ x, g x = 0 := by
  have := integral_bilinear_hasLineDerivAt_right_eq_neg_left_of_integrable (μ := volume) (f := fun _ : X => (1:ℝ)) (f' := fun _ => 0) (g := f) (g' := g) (v := e) (B := .mul ℝ ℝ)
    (by simp) (by simpa using hg.i) (by simpa using hf.i) (by intros; exact hasDerivAt_const _ _) (by intros; /-> a✝ : x✝ ∈ tsupport fun x => 1  ⊢ HasLineDerivAt ℝ f (g x✝) x✝ e -/ exact h _)
  --> this : ∫ (x : X), ((ContinuousLinearMap.mul ℝ ℝ) 1) (g x) = -∫ (x : X), ((ContinuousLinearMap.mul ℝ ℝ) 0) (f x)
  simpa
variable (F : Fr X) (u : 𝓢(X,ℝ)) {m d : ℝ → ℝ}
lemma Fr.id (h : ∀ z, 0 ≤ z → HasDerivAt m (d z) z) (hm : PB fun x => m (‖F.L x‖^2)) (hd : PB fun x => d (‖F.L x‖^2)) :
    ∫ x, ((3*m (‖F.L x‖^2)+2*‖F.L x‖^2*d (‖F.L x‖^2))*u x^2+2*m (‖F.L x‖^2)*u x*∑ k, F.L x k*Dv (F.e k) u x) = 0 := by
  have a (k : Fin 3) : ∫ x, ((m (‖F.L x‖^2)+2*F.L x k^2*d (‖F.L x‖^2))*u x^2+2*m (‖F.L x‖^2)*u x*(F.L x k*Dv (F.e k) u x)) = 0 := by
    refine int_der (f := fun x => m (‖F.L x‖^2)*F.L x k*u x^2) (F.e k) (fun x => ?_) (by rd) (by rd)
    --> x : X
    --> ⊢ HasDerivAt (fun t => m (‖F.L (x + t • F.e k)‖ ^ 2) * (F.L (x + t • F.e k)).ofLp k * u (x + t • F.e k) ^ 2) (… + …) 0
    have l (t : ℝ) : F.L (x+t • F.e k) = F.L x+t • ee k := by simp [Fr.L, F.h]; /-> ⊢ F.M x + t • ee k - F.y = F.M x - F.y + t • ee k -/ abel
    have n (t : ℝ) : ‖F.L x+t • ee k‖^2 = ‖F.L x‖^2+t*(2*F.L x k+t) := by rw [nsq, nsq]; /-> ⊢ (F.L x + t • ee k).ofLp 0 ^ 2 + (F.L x + t • ee k).ofLp 1 ^ 2 + (F.L x + t • ee k).ofLp 2 ^ 2 = (F.L x).ofLp 0 ^ 2 + (F.L x).ofLp 1 ^ 2 + (F.L x).ofLp 2 ^ 2 + t * (2 * (F.L x).ofLp k + t) -/ fin_cases k <;> simp <;> ring
    have i := hasDerivAt_id' (0:ℝ)
    --> i : HasDerivAt (fun x => x) 1 0
    have := (((h _ (sq_nonneg ‖F.L x‖)).comp_of_eq (0:ℝ) ((i.fun_mul (i.const_add (2*F.L x k))).const_add (‖F.L x‖^2)) (by simp)).fun_mul (i.const_add (F.L x k))).fun_mul ((Dv_der (F.e k) u x).fun_pow 2)
    simp only [l, n]; convert! this using 1
    --> ⊢ (fun t => m (‖F.L x‖ ^ 2 + t * (2 * (F.L x).ofLp k + t)) * (F.L x + t • ee k).ofLp k * u (x + t • F.e k) ^ 2) = fun i => (m ∘ fun x_1 => ‖F.L x‖ ^ 2 + x_1 * (2 * (F.L x).ofLp k + x_1)) i * ((F.L x).ofLp k + i) * u (x + i • F.e k) ^ 2
    · simp
    --> ⊢ … + … = (d (‖F.L x‖ ^ 2) * (1 * (2 * (F.L x).ofLp k + 0) + 0 * 1) * ((F.L x).ofLp k + 0) + (m ∘ fun x_1 => ‖F.L x‖ ^ 2 + x_1 * (2 * (F.L x).ofLp k + x_1)) 0 * 1) * u (x + 0 • F.e k) ^ 2 + (m ∘ fun x_1 => ‖F.L x‖ ^ 2 + x_1 * (2 * (F.L x).ofLp k + x_1)) 0 * ((F.L x).ofLp k + 0) * (↑2 * u (x + 0 • F.e k) ^ (2 - 1) * ((Dv (F.e k)) u) x)
    · simp; /-> ⊢ … = (d (‖F.L x‖ ^ 2) * (2 * (F.L x).ofLp k) * (F.L x).ofLp k + m (‖F.L x‖ ^ 2)) * u x ^ 2 + m (‖F.L x‖ ^ 2) * (F.L x).ofLp k * (2 * u x * ((Dv (F.e k)) u) x) -/ ring
  rw [← sum_eq_zero (s := univ) fun k _ => a k]; iin
  --> ⊢ ∫ (x : X), … + 2 * m (‖F.L x‖ ^ 2) * u x * ∑ x_1, (F.L x).ofLp x_1 * ((Dv (F.e x_1)) u) x = ∫ (a : X), ∑ i, ((m (‖F.L a‖ ^ 2) + 2 * (F.L a).ofLp i ^ 2 * d (‖F.L a‖ ^ 2)) * u a ^ 2 + 2 * m (‖F.L a‖ ^ 2) * u a * ((F.L a).ofLp i * ((Dv (F.e i)) u) a))
  refine ic fun x => ?_; generalize m _ = p; generalize d _ = q; simp only [Fin.sum_univ_three, nsq]; /-> x : X;  p q : ℝ  ⊢ (long) -/ ring
lemma Fr.flux (h : ∀ z, 0 ≤ z → HasDerivAt m (d z) z) (hm : PB fun x => m (‖F.L x‖^2)) (hd : PB fun x => d (‖F.L x‖^2)) {a : ℝ} (ha : 0 < a)
    (g : ℝ → ℝ) (hg : PB fun x => g (‖F.L x‖^2)) (l : ∀ z, 0 ≤ z → g z ≤ 3*m z+2*z*d z-z*m z^2/a) : ∫ x, g (‖F.L x‖^2)*u x^2 ≤ a*F.T u := by
  rw [← add_zero (a*_), ← F.id u h hm hd, Fr.T]; iin; refine ile fun x => ?_
  --> x : X
  --> ⊢ g (‖F.L x‖ ^ 2) * u x ^ 2 ≤ a * ∑ i, ((Dv (F.e i)) u) x ^ 2 + ((3 * m (‖F.L x‖ ^ 2) + 2 * ‖F.L x‖ ^ 2 * d (‖F.L x‖ ^ 2)) * u x ^ 2 + 2 * m (‖F.L x‖ ^ 2) * u x * ∑ x_1, (F.L x).ofLp x_1 * ((Dv (F.e x_1)) u) x)
  grw [l _ (sq_nonneg _)]; generalize m _ = p; generalize d _ = q; simp only [Fin.sum_univ_three, nsq]
  --> p q : ℝ  ⊢ (long)
  have s (k : Fin 3) : 0 ≤ a*Dv (F.e k) u x^2+2*p*u x*(F.L x k*Dv (F.e k) u x)+F.L x k^2*p^2/a*u x^2 := by
    convert! (by positivity : 0 ≤ (a*Dv (F.e k) u x+p*u x*F.L x k)^2/a) using 1; field_simp; /-> ⊢ a * ((Dv (F.e k)) u) x * (a * ((Dv (F.e k)) u) x + 2 * p * u x * (F.L x).ofLp k) + p ^ 2 * u x ^ 2 * (F.L x).ofLp k ^ 2 = (a * ((Dv (F.e k)) u) x + p * u x * (F.L x).ofLp k) ^ 2 -/ ring
  linear_combination s 0+s 1+s 2
lemma PB.iv {ε : ℝ} (h : 0 < ε) : PB fun x => (‖F.L x‖^2+ε)⁻¹ :=
  .of_le (((F.c.norm.pow 2).add continuous_const).inv₀ fun x => (by positivity : ‖F.L x‖^2+ε ≠ 0)) ε⁻¹ fun x => by
    --> ⊢ |(‖F.L x‖ ^ 2 + ε)⁻¹| ≤ ε⁻¹
    rw [abs_of_pos (by positivity)]; /-> ⊢ (‖F.L x‖ ^ 2 + ε)⁻¹ ≤ ε⁻¹ -/ exact inv_anti₀ h (by simp)
lemma Fr.hardy {ε : ℝ} (h : 0 < ε) : ∫ x, (‖F.L x‖^2+ε)⁻¹*u x^2 ≤ 4*F.T u := by
  have := PB.iv F h
  --> this : PB fun x => (‖F.L x‖ ^ 2 + ε)⁻¹
  refine F.flux u (m := fun z => 2*(z+ε)⁻¹) (d := fun z => 2*(-((z+ε)⁻¹)^2)) (fun z hz => ?_) (by rd) (by rd) (by norm_num) (fun z => (z+ε)⁻¹) this fun z hz => ?_
  --> z : ℝ;  hz : 0 ≤ z  ⊢ HasDerivAt (fun z => 2 * (z + ε)⁻¹) (2 * -(z + ε)⁻¹ ^ 2) z
  · convert! (((hasDerivAt_id' z).add_const ε).fun_inv (by positivity)).const_mul 2 using 1; /-> ⊢ 2 * -(z + ε)⁻¹ ^ 2 = 2 * (-1 / (z + ε) ^ 2) -/ simp [neg_div]
  --> z : ℝ;  hz : 0 ≤ z
  --> ⊢ (z + ε)⁻¹ ≤ 3 * (2 * (z + ε)⁻¹) + 2 * z * (2 * -(z + ε)⁻¹ ^ 2) - z * (2 * (z + ε)⁻¹) ^ 2 / 4
  · field_simp; /-> ⊢ (z + ε) * 4 ≤ 2 * (((z + ε) * 3 + -(z * 2)) * 4 - z * 2) -/ linarith
lemma fatou {f : ℕ → X → ℝ} {g : X → ℝ} {C : ℝ} (r : ∀ n, RD (f n)) (p : ∀ n x, 0 ≤ f n x) (l : ∀ x, Filter.Tendsto (f · x) Filter.atTop (nhds (g x))) (b : ∀ n, ∫ x, f n x ≤ C) : Integrable g ∧ ∫ x, g x ≤ C := by
  have g0 : 0 ≤ᵐ[volume] g := .of_forall fun x => ge_of_tendsto' (l x) (p · x)
  have m : AEStronglyMeasurable g := aestronglyMeasurable_of_tendsto_ae _ (fun n => (r n).i.1) (.of_forall l)
  have : ∫⁻ x, .ofReal (g x) ≤ .ofReal C := by
    simp only [← fun x => (ENNReal.tendsto_ofReal (l x)).liminf_eq]
    --> ⊢ ∫⁻ (x : X), Filter.liminf (fun a => ENNReal.ofReal (f a x)) Filter.atTop ≤ ENNReal.ofReal C
    refine (lintegral_liminf_le fun n => (r n).c.measurable.ennreal_ofReal).trans (Filter.liminf_le_of_frequently_le' (.of_forall fun n => ?_))
    --> n : ℕ  ⊢ ∫⁻ (a : X), ENNReal.ofReal (f n a) ≤ ENNReal.ofReal C
    rw [← ofReal_integral_eq_lintegral_ofReal (r n).i (.of_forall (p n))]; /-> ⊢ ENNReal.ofReal (∫ (x : X), f n x) ≤ ENNReal.ofReal C -/ exact ENNReal.ofReal_le_ofReal (b n)
  refine ⟨⟨m, (hasFiniteIntegral_iff_ofReal g0).2 (this.trans_lt (by simp))⟩, ?_⟩
  --> ⊢ ∫ (x : X), g x ≤ C
  rw [integral_eq_lintegral_of_nonneg_ae g0 m]; /-> ⊢ (∫⁻ (a : X), ENNReal.ofReal (g a)).toReal ≤ C -/ exact ENNReal.toReal_le_of_le_ofReal ((integral_nonneg (p 0)).trans (b 0)) this
def Fr.P (g : GS) : ℝ := ∫ x, g.w (F.L x)*u x^2
def Fr.C : ℝ := ∫ x, ‖F.L x‖⁻¹*u x^2
end
structure Cou where (gp : W.GS) (gm : W.GS) (r : ℝ) (h0 : ((r > (0 : ℝ)) ∧ (∀ «k» : ℕ, «k» < gp.n → ((gp.c «k») ≥ (0 : ℝ))))) (ge : W.GS) (ge_ : ge.n = (1 : ℕ) ∧ ge.c0 = (fun («k» : ℕ) => (((4000 : ℝ) * r))) ∧ ge.t0 = (fun («k» : ℕ) => ((2000.0 : ℝ)))) (ap : W.GAdd) (ap_ : ap.a = gp ∧ ap.b = ge ∧ ap.p = (1.0 : ℝ) ∧ ap.q = (1.0 : ℝ)) (am : W.GAdd) (am_ : am.a = gm ∧ am.b = ge ∧ am.p = (1.0 : ℝ) ∧ am.q = (-(1.0 : ℝ))) (sp : W.GMul) (sp_ : sp.a = ap.s ∧ sp.b = ap.s) (sm : W.GMul) (sm_ : sm.a = am.s ∧ sm.b = am.s) (pp : W.Pos) (pp_ : pp.a = sp.s ∧ pp.b = sp.s ∧ pp.p = (0.0 : ℝ) ∧ pp.q = (1.0 : ℝ) ∧ pp.r = (-(1.0 : ℝ)) ∧ pp.z0 = (r ^ (2 : ℕ))) (pm : W.Pos) (pm_ : pm.a = sm.s ∧ pm.b = sm.s ∧ pm.p = (0.0 : ℝ) ∧ pm.q = (-(1.0 : ℝ)) ∧ pm.r = (1.0 : ℝ) ∧ pm.z0 = (0.0 : ℝ))











structure Flx where (m : W.GS) (g : W.GS) (a : ℝ) (h0 : (a > (0 : ℝ))) (d : W.GS) (d_ : d.n = m.n ∧ d.c0 = (fun («k» : ℕ) => (((-(m.c «k»)) * (m.t «k»)))) ∧ d.t0 = (fun («k» : ℕ) => ((m.t «k»)))) (s : W.GMul) (s_ : s.a = m ∧ s.b = m) (b : W.GAdd) (b_ : b.a = d ∧ b.b = s.s ∧ b.p = (2.0 : ℝ) ∧ b.q = ((-(1 : ℝ)) / a)) (c : W.GAdd) (c_ : c.a = m ∧ c.b = g ∧ c.p = (3 : ℕ) ∧ c.q = (-(1.0 : ℝ))) (p : W.Pos) (p_ : p.a = c.s ∧ p.b = b.s ∧ p.p = (1.0 : ℝ) ∧ p.q = (1.0 : ℝ) ∧ p.r = (0.0 : ℝ) ∧ p.z0 = (0.0 : ℝ))









structure Hd where (g : W.GS) (a : ℝ) (ep : ℝ) (h0 : ((a ≥ (0 : ℝ)) ∧ (ep > (0 : ℝ)))) (p : W.Pos) (p_ : p.a = g ∧ p.b = g ∧ p.p = (-ep) ∧ p.q = (-(1.0 : ℝ)) ∧ p.r = (a / (4 : ℝ)) ∧ p.z0 = (0.0 : ℝ))





lemma GS.nn (g : GS) (h : ∀ k < g.n, 0 ≤ g.c k) (z : ℝ) : 0 ≤ g.ev z := by
  rw [g.ev_]; /-> ⊢ 0 ≤ ∑ k ∈ range g.n, g.c k * rexp (-g.t k * z) -/ exact snn fun k hk => mul_nonneg (h k hk) (exp_nonneg _)
section
variable {X : Type*} [NormedAddCommGroup X] [NormedSpace ℝ X] [MeasureSpace X] [Good X] [FiniteDimensional ℝ X] [(volume : Measure X).IsAddHaarMeasure]
lemma Cou.el (c : Cou) {z ε : ℝ} (h : 0 ≤ z) (e : ε ≤ 1/8000) : c.ge.ev z*(z+ε) ≤ c.r := by
  have a : c.ge.ev z = 4000*c.r/exp (2000*z) := by rw [GS.ev_]; simp only [GS.c_, GS.t_, c.ge_]; /-> ⊢ ∑ x ∈ range 1, 4000 * c.r * rexp (-|2000.0| * z) = 4000 * c.r / rexp (2000 * z) -/ norm_num [exp_neg, div_eq_mul_inv]
  have b := quadratic_le_exp_of_nonneg (x := 2000*z) (by positivity)
  --> b : 1 + 2000 * z + (2000 * z) ^ 2 / 2 ≤ rexp (2000 * z)
  have d : 4000*(z+ε) ≤ exp (2000*z) := by nlinarith [sq_nonneg (2000*z-1)]
  rw [a, div_mul_eq_mul_div, div_le_iff₀ (exp_pos _)]; /-> ⊢ 4000 * c.r * (z + ε) ≤ c.r * rexp (2000 * z) -/ nlinarith [c.h0.1]
lemma Cou.pt (c : Cou) {r : ℝ} (h : c.r ≤ r) : r ≤ c.gp.ev (r^2)*r^2+c.r := by
  have r0 := c.h0.1; have p := c.pp.e (sq_nonneg r) (by simp only [c.pp_]; /-> r0 : c.r > 0  ⊢ c.r ^ 2 ≤ r ^ 2 -/ gcongr)
  --> r0 : c.r > 0;  p : 0 ≤ c.pp.r + c.pp.p * c.pp.a.ev (r ^ 2) + c.pp.q * r ^ 2 * c.pp.b.ev (r ^ 2)
  simp only [c.pp_, c.sp.e, c.sp_, c.ap.e, c.ap_, z0, z1, one_mul] at p
  --> p : 0 ≤ -1 + 0 * ((c.gp.ev (r ^ 2) + c.ge.ev (r ^ 2)) * (c.gp.ev (r ^ 2) + c.ge.ev (r ^ 2))) + r ^ 2 * ((c.gp.ev (r ^ 2) + c.ge.ev (r ^ 2)) * (c.gp.ev (r ^ 2) + c.ge.ev (r ^ 2)))
  have r1 : 0 < r := by linarith
  have g : 0 ≤ c.ge.ev (r^2) := c.ge.nn (fun k _ => by simp only [GS.c_, c.ge_]; positivity) _
  have : 1 ≤ (c.gp.ev (r^2)+c.ge.ev (r^2))*r := by nlinarith [mul_nonneg (add_nonneg (c.gp.nn c.h0.2 (r^2)) g) r1.le]
  nlinarith [c.el (ε := 0) (sq_nonneg r) (by norm_num), mul_le_mul_of_nonneg_right this r1.le]
lemma Cou.up (c : Cou) (F : Fr X) (u : 𝓢(X,ℝ)) : Integrable (fun x => ‖F.L x‖⁻¹*u x^2) ∧ F.C u ≤ F.P u c.gp+4*c.r*F.T u := by
  have r0 := c.h0.1
  --> r0 : c.r > 0
  have e (n : ℕ) : (0:ℝ) < 1/(n+1) := by positivity
  refine fatou (f := fun n x => ‖F.L x‖*(‖F.L x‖^2+1/(n+1))⁻¹*u x^2) (fun n => by have := PB.iv F (e n); rd) (fun n x => by positivity) (fun x => .mul_const _ ?_) fun n => ?_
  --> x : X
  --> ⊢ Filter.Tendsto (fun x_1 => ‖F.L x‖ * (‖F.L x‖ ^ 2 + 1 / (↑x_1 + 1))⁻¹) Filter.atTop (nhds ‖F.L x‖⁻¹)
  · generalize ‖F.L x‖ = r; by_cases h : r = 0; /-> r : ℝ;  h : r = 0  ⊢ Filter.Tendsto (fun x => r * (r ^ 2 + 1 / (↑x + 1))⁻¹) Filter.atTop (nhds r⁻¹) -/ · simp [h]
    --> r : ℝ;  h : ¬r = 0  ⊢ Filter.Tendsto (fun x => r * (r ^ 2 + 1 / (↑x + 1))⁻¹) Filter.atTop (nhds r⁻¹)
    convert! (((tendsto_one_div_add_atTop_nhds_zero_nat (𝕜 := ℝ)).const_add (r^2)).inv₀ (by positivity)).const_mul r using 2; rw [add_zero]; /-> ⊢ r⁻¹ = r * (r ^ 2)⁻¹ -/ field_simp
  --> n : ℕ  ⊢ ∫ (x : X), ‖F.L x‖ * (‖F.L x‖ ^ 2 + 1 / (↑n + 1))⁻¹ * u x ^ 2 ≤ F.P u c.gp + 4 * c.r * F.T u
  have e := e n; generalize 1/((n:ℝ)+1) = ε at e; have := PB.iv F e
  --> ε : ℝ;  e : 0 < ε;  this : PB fun x => (‖F.L x‖ ^ 2 + ε)⁻¹
  --> ⊢ ∫ (x : X), ‖F.L x‖ * (‖F.L x‖ ^ 2 + ε)⁻¹ * u x ^ 2 ≤ F.P u c.gp + 4 * c.r * F.T u
  rw [mul_comm 4, mul_assoc]; grw [← F.hardy u e]; rw [Fr.P]; iin; refine ile fun x => ?_
  --> x : X
  --> ⊢ ‖F.L x‖ * (‖F.L x‖ ^ 2 + ε)⁻¹ * u x ^ 2 ≤ c.gp.w (F.L x) * u x ^ 2 + c.r * ((‖F.L x‖ ^ 2 + ε)⁻¹ * u x ^ 2)
  rw [← mul_assoc, ← add_mul, GS.w]; gcongr; have n := norm_nonneg (F.L x); generalize ‖F.L x‖ = r at n
  --> r : ℝ;  n : 0 ≤ r  ⊢ r * (r ^ 2 + ε)⁻¹ ≤ c.gp.ev (r ^ 2) + c.r * (r ^ 2 + ε)⁻¹
  rcases le_total r c.r with h | h
  --> h : r ≤ c.r
  · exact le_add_of_nonneg_of_le (c.gp.nn c.h0.2 _) (by gcongr)
  --> h : c.r ≤ r
  · have : 0 < r := by linarith
    have p := c.pt h; have q := mul_nonneg (c.gp.nn c.h0.2 (r^2)) e.le
    --> p : r ≤ c.gp.ev (r ^ 2) * r ^ 2 + c.r;  q : 0 ≤ c.gp.ev (r ^ 2) * ε
    generalize c.gp.ev (r^2) = y at p q; field_simp; /-> y : ℝ;  p : r ≤ y * r ^ 2 + c.r;  q : 0 ≤ y * ε  ⊢ r ≤ (r ^ 2 + ε) * y + c.r -/ nlinarith
lemma Cou.lo (c : Cou) (F : Fr X) (u : 𝓢(X,ℝ)) : F.P u c.gm ≤ F.C u+4*c.r*F.T u := by
  have r0 := c.h0.1
  --> r0 : c.r > 0
  have e : 0 < c.r/(|c.gm.ev 0|+8000*c.r) := by positivity
  have := PB.iv F e; have i := (c.up F u).1
  --> this : PB fun x => (‖F.L x‖ ^ 2 + c.r / (|c.gm.ev 0| + 8000 * c.r))⁻¹
  --> i : Integrable (fun x => ‖F.L x‖⁻¹ * u x ^ 2) volume
  rw [mul_comm 4, mul_assoc]; grw [← F.hardy u e]; rw [Fr.C, ← integral_const_mul, ← integral_add i (by rd)]
  --> ⊢ F.P u c.gm ≤ ∫ (a : X), ‖F.L a‖⁻¹ * u a ^ 2 + c.r * ((‖F.L a‖ ^ 2 + c.r / (|c.gm.ev 0| + 8000 * c.r))⁻¹ * u a ^ 2)
  refine integral_mono (by rd) (i.add (by rd)) fun x => ?_
  --> x : X
  --> ⊢ c.gm.w (F.L x) * u x ^ 2 ≤ ‖F.L x‖⁻¹ * u x ^ 2 + c.r * ((‖F.L x‖ ^ 2 + c.r / (|c.gm.ev 0| + 8000 * c.r))⁻¹ * u x ^ 2)
  dsimp only; rw [← mul_assoc, ← add_mul, GS.w]; gcongr; have n := norm_nonneg (F.L x); generalize ‖F.L x‖ = r at n
  --> r : ℝ;  n : 0 ≤ r  ⊢ c.gm.ev (r ^ 2) ≤ r⁻¹ + c.r * (r ^ 2 + c.r / (|c.gm.ev 0| + 8000 * c.r))⁻¹
  rcases n.eq_or_lt with rfl | h
  --> n : 0 ≤ 0  ⊢ c.gm.ev (0 ^ 2) ≤ 0⁻¹ + c.r * (0 ^ 2 + c.r / (|c.gm.ev 0| + 8000 * c.r))⁻¹
  · simp; field_simp; /-> ⊢ c.gm.ev 0 ≤ |c.gm.ev 0| + c.r * 8000 -/ linarith [le_abs_self (c.gm.ev 0)]
  --> h : 0 < r
  · have p := c.pm.e (sq_nonneg r) (by simp only [c.pm_, z0]; /-> ⊢ 0 ≤ r ^ 2 -/ positivity)
    --> p : 0 ≤ c.pm.r + c.pm.p * c.pm.a.ev (r ^ 2) + c.pm.q * r ^ 2 * c.pm.b.ev (r ^ 2)
    simp only [c.pm_, c.sm.e, c.sm_, c.am.e, c.am_, z0, z1, one_mul] at p
    --> p : 0 ≤ 1 + 0 * ((c.gm.ev (r ^ 2) + -1 * c.ge.ev (r ^ 2)) * (c.gm.ev (r ^ 2) + -1 * c.ge.ev (r ^ 2))) + -1 * r ^ 2 * ((c.gm.ev (r ^ 2) + -1 * c.ge.ev (r ^ 2)) * (c.gm.ev (r ^ 2) + -1 * c.ge.ev (r ^ 2)))
    have a : c.gm.ev (r^2)-c.ge.ev (r^2) ≤ r⁻¹ := by rw [← one_div, le_div_iff₀ h]; /-> ⊢ (c.gm.ev (r ^ 2) - c.ge.ev (r ^ 2)) * r ≤ 1 -/ nlinarith [sq_nonneg ((c.gm.ev (r^2)-c.ge.ev (r^2))*r-1)]
    have b := c.el (ε := c.r/(|c.gm.ev 0|+8000*c.r)) (sq_nonneg r) (by rw [div_le_iff₀ (by positivity)]; /-> ⊢ c.r ≤ 1 / 8000 * (|c.gm.ev 0| + 8000 * c.r) -/ linarith [abs_nonneg (c.gm.ev 0)])
    --> b : c.ge.ev (r ^ 2) * (r ^ 2 + c.r / (|c.gm.ev 0| + 8000 * c.r)) ≤ c.r
    rw [← le_mul_inv_iff₀ (by positivity)] at b; /-> b : c.ge.ev (r ^ 2) ≤ c.r * (r ^ 2 + c.r / (|c.gm.ev 0| + 8000 * c.r))⁻¹ -/ linarith
lemma Flx.e (c : Flx) (F : Fr X) (u : 𝓢(X,ℝ)) : F.P u c.g ≤ c.a*F.T u := by
  refine F.flux u (m := c.m.ev) (d := c.d.ev) (fun z _ => ?_) (PB.gs F.c) (PB.gs F.c) c.h0 c.g.ev (PB.gs F.c) fun z hz => ?_
  --> z : ℝ;  x✝ : 0 ≤ z  ⊢ HasDerivAt c.m.ev (c.d.ev z) z
  · rw [funext c.m.ev_]; simp only [c.d.e0, c.d_, GS.abs]
    --> ⊢ HasDerivAt (fun x => ∑ k ∈ range c.m.n, c.m.c k * rexp (-c.m.t k * x)) (∑ x ∈ range c.m.n, -c.m.c x * c.m.t x * rexp (-c.m.t x * z)) z
    refine .fun_sum fun k _ => ?_
    --> k : ℕ;  x✝ : k ∈ range c.m.n
    --> ⊢ HasDerivAt (fun x => c.m.c k * rexp (-c.m.t k * x)) (-c.m.c k * c.m.t k * rexp (-c.m.t k * z)) z
    convert! (((hasDerivAt_id' z).const_mul (-c.m.t k)).exp).const_mul (c.m.c k) using 1; /-> ⊢ -c.m.c k * c.m.t k * rexp (-c.m.t k * z) = c.m.c k * (rexp (-c.m.t k * z) * (-c.m.t k * 1)) -/ ring
  --> z : ℝ;  hz : 0 ≤ z  ⊢ c.g.ev z ≤ 3 * c.m.ev z + 2 * z * c.d.ev z - z * c.m.ev z ^ 2 / c.a
  · have p := c.p.e hz (by simpa [c.p_]); simp only [c.p_, c.c.e, c.c_, c.b.e, c.b_, c.s.e, c.s_, z0, z1, z2] at p
    --> p : 0 ≤ 0 + 1 * (↑3 * c.m.ev z + -1 * c.g.ev z) + 1 * z * (2 * c.d.ev z + -1 / c.a * (c.m.ev z * c.m.ev z))
    push_cast at p; /-> p : 0 ≤ 0 + 1 * (3 * c.m.ev z + -1 * c.g.ev z) + 1 * z * (2 * c.d.ev z + -1 / c.a * (c.m.ev z * c.m.ev z)) -/ linear_combination p
lemma Hd.e (c : Hd) (F : Fr X) (u : 𝓢(X,ℝ)) : F.P u c.g ≤ c.a*F.T u := by
  obtain ⟨a, e⟩ := c.h0; have := PB.iv F e
  --> a : c.a ≥ 0;  e : c.ep > 0;  this : PB fun x => (‖F.L x‖ ^ 2 + c.ep)⁻¹
  rw [show c.a*F.T u = c.a/4*(4*F.T u) by ring]; grw [← F.hardy u e]; rw [Fr.P]; iin; refine ile fun x => ?_
  --> x : X  ⊢ c.g.w (F.L x) * u x ^ 2 ≤ c.a / 4 * ((‖F.L x‖ ^ 2 + c.ep)⁻¹ * u x ^ 2)
  have p := c.p.e (sq_nonneg ‖F.L x‖) (by simp [c.p_]); simp only [c.p_, z1] at p
  --> p : 0 ≤ c.a / 4 + -c.ep * c.g.ev (‖F.L x‖ ^ 2) + -1 * ‖F.L x‖ ^ 2 * c.g.ev (‖F.L x‖ ^ 2)
  rw [← mul_assoc]; gcongr; rw [le_mul_inv_iff₀ (by positivity), GS.w]; /-> ⊢ c.g.ev (‖F.L x‖ ^ 2) * (‖F.L x‖ ^ 2 + c.ep) ≤ c.a / 4 -/ linarith
end
def F1 : Fr Space := ⟨.id ℝ _, 0, ee, fun _ => rfl⟩
@[simp] lemma F1_L (x) : F1.L x = x := sub_zero x
@[simp] lemma F1_D (k) : Dv (F1.e k) = D k := rfl
lemma F1_T (u : V) : F1.T u = T u u := by simp only [Fr.T, F1_D, T_, O_, sq]
lemma F1_P (u : V) (g : GS) : F1.P u g = g.P 0 u u := by simp [Fr.P, GS.P_, sq]

end
end W
namespace W noncomputable section open MeasureTheory Finset Real set_option maxRecDepth 10000 set_option maxHeartbeats 400000 set_option genInjectivity false set_option genSizeOf false set_option autoImplicit false
open scoped SchwartzMap FourierTransform
structure Om where
  w : ℝ
  h : 0 < w
abbrev N3 := ℕ × ℕ × ℕ
namespace Om
variable (o : Om)
def g (n : ℕ) : G1 := ⟨n, o.w/2, 0, -1/(2*o.w), half_pos o.h⟩
lemma xf (n : ℕ) (x : ℝ) : x*(o.g n).f x = (o.g (n+1)).f x+n/(2*o.w)*(o.g (n-1)).f x := by
  simp only [G1.f, g, Mo_succ]; /-> ⊢ x * (Mo n (x - 0) (-1 / (2 * o.w)) * rexp (-(o.w / 2) * (x - 0) ^ 2)) = ((x - 0) * Mo n (x - 0) (-1 / (2 * o.w)) + ↑n * (-1 / (2 * o.w)) * Mo (n - 1) (x - 0) (-1 / (2 * o.w))) * rexp (-(o.w / 2) * (x - 0) ^ 2) + ↑n / (2 * o.w) * (Mo (n - 1) (x - 0) (-1 / (2 * o.w)) * rexp (-(o.w / 2) * (x - 0) ^ 2)) -/ ring
lemma xg (n : ℕ) (x : ℝ) : o.w*x*(o.g n).f x = o.w*(o.g (n+1)).f x+n/2*(o.g (n-1)).f x := by
  have := o.h; rw [mul_assoc, xf]; /-> this : 0 < o.w  ⊢ o.w * ((o.g (n + 1)).f x + ↑n / (2 * o.w) * (o.g (n - 1)).f x) = … -/ field_simp
lemma df (n : ℕ) (x : ℝ) : (o.g n).d x = n/2*(o.g (n-1)).f x-o.w*(o.g (n+1)).f x := by
  have := o.h; simp only [G1.d, G1.w, g]; congr 2 <;> field_simp; /-> this : 0 < o.w  ⊢ ↑n * (2 + -1) = ↑n -/ ring
lemma dd (n : ℕ) (x : ℝ) : n/2*(o.g (n-1)).d x-o.w*(o.g (n+1)).d x = (o.w^2*x^2-o.w*(2*n+1))*(o.g n).f x := by
  have a := o.xg n x; have b := o.xg (n+1) x; have c := o.xg (n-1) x
  --> a : o.w * x * (o.g n).f x = o.w * (o.g (n + 1)).f x + ↑n / 2 * (o.g (n - 1)).f x
  --> b : o.w * x * (o.g (n + 1)).f x = o.w * (o.g (n + 1 + 1)).f x + ↑(n + 1) / 2 * (o.g (n + 1 - 1)).f x
  --> c : o.w * x * (o.g (n - 1)).f x = o.w * (o.g (n - 1 + 1)).f x + ↑(n - 1) / 2 * (o.g (n - 1 - 1)).f x
  rcases n with _|n <;> simp [df] at a b c ⊢
  --> a : o.w * x * (o.g 0).f x = o.w * (o.g 1).f x
  --> b : o.w * x * (o.g 1).f x = o.w * (o.g 2).f x + 2⁻¹ * (o.g 0).f x
  --> c : o.w * x * (o.g 0).f x = o.w * (o.g 1).f x
  --> ⊢ -(o.w * (2⁻¹ * (o.g 0).f x - o.w * (o.g 2).f x)) = (o.w ^ 2 * x ^ 2 - o.w) * (o.g 0).f x
  · linear_combination -o.w*x*a-o.w*b
  --> a : o.w * x * (o.g (n + 1)).f x = o.w * (o.g (n + 1 + 1)).f x + (↑n + 1) / 2 * (o.g n).f x
  --> b : o.w * x * (o.g (n + 1 + 1)).f x = o.w * (o.g (n + 1 + 1 + 1)).f x + (↑n + 1 + 1) / 2 * (o.g (n + 1)).f x
  --> c : o.w * x * (o.g n).f x = o.w * (o.g (n + 1)).f x + ↑n / 2 * (o.g (n - 1)).f x
  --> ⊢ (↑n + 1) / 2 * (↑n / 2 * (o.g (n - 1)).f x - o.w * (o.g (n + 1)).f x) - o.w * ((↑n + 1 + 1) / 2 * (o.g (n + 1)).f x - o.w * (o.g (n + 1 + 1 + 1)).f x) = (o.w ^ 2 * x ^ 2 - o.w * (2 * (↑n + 1) + 1)) * (o.g (n + 1)).f x
  · linear_combination -o.w*x*a-o.w*b-(n+1)/2*c
def N (n : ℕ) : ℝ := n.factorial/(2*o.w)^n*√(π/o.w)
lemma N0 (n) : 0 < o.N n := by have := o.h; unfold N; /-> this : 0 < o.w  ⊢ 0 < ↑n.factorial / (2 * o.w) ^ n * √(π / o.w) -/ positivity
lemma Is (n m : ℕ) : (o.g (n+1)).o (o.g m) = m/(2*o.w)*(o.g n).o (o.g (m-1)) := by
  have r (n : ℕ) := (o.g n).rd
  --> r : ∀ (n : ℕ), RD (o.g n).f
  have := integral_eq_zero_of_hasDerivAt_of_integrable (f := fun x => (o.g n).f x*(o.g m).f x)
    (f' := fun x => m*((o.g n).f x*(o.g (m-1)).f x)-2*o.w*((o.g (n+1)).f x*(o.g m).f x))
    (fun x => by
      --> x : ℝ
      --> ⊢ HasDerivAt (fun x => (o.g n).f x * (o.g m).f x) (↑m * ((o.g n).f x * (o.g (m - 1)).f x) - 2 * o.w * ((o.g (n + 1)).f x * (o.g m).f x)) x
      convert! ((o.g n).der x).mul ((o.g m).der x) using 1
      --> ⊢ … - … = (o.g n).d x * (o.g m).f x + (o.g n).f x * (o.g m).d x
      simp only [df]; linear_combination (o.g m).f x*o.xg n x-(o.g n).f x*o.xg m x) (by rd) (by rd)
  --> this : ∫ (x : ℝ), ↑m * ((o.g n).f x * (o.g (m - 1)).f x) - 2 * o.w * ((o.g (n + 1)).f x * (o.g m).f x) = 0
  ilin at this
  --> this : (↑m * ∫ (a : ℝ), (o.g n).f a * (o.g (m - 1)).f a) - 2 * o.w * ∫ (a : ℝ), (o.g (n + 1)).f a * (o.g m).f a = 0
  have h := o.h; unfold G1.o; field_simp; /-> h : 0 < o.w  ⊢ (∫ (x : ℝ), (o.g (n + 1)).f x * (o.g m).f x) * 2 * o.w = ↑m * ∫ (x : ℝ), (o.g n).f x * (o.g (m - 1)).f x -/ linarith
lemma Ie (n m : ℕ) : (o.g n).o (o.g m) = if n = m then o.N n else 0 := by
  have h := o.h
  --> h : 0 < o.w
  induction n generalizing m with
  | zero =>
    --> ⊢ (o.g 0).o (o.g m) = if 0 = m then o.N 0 else 0
    rcases m with _|m
    --> ⊢ (o.g 0).o (o.g 0) = if 0 = 0 then o.N 0 else 0
    · simp [N, G1.o, G1.f, g, Mo_zero, -sqrt_div', -sqrt_div, ← integral_gaussian]; /-> ⊢ ∫ (x : ℝ), rexp (-(o.w / 2 * x ^ 2)) * rexp (-(o.w / 2 * x ^ 2)) = ∫ (x : ℝ), rexp (-(o.w * x ^ 2)) -/ exact ic fun x => by rw [← exp_add]; /-> x : ℝ  ⊢ rexp (-(o.w / 2 * x ^ 2) + -(o.w / 2 * x ^ 2)) = rexp (-(o.w * x ^ 2)) -/ ring_nf
    --> ⊢ (o.g 0).o (o.g (m + 1)) = if 0 = m + 1 then o.N 0 else 0
    · have := o.Is m 0; /-> this : (o.g (m + 1)).o (o.g 0) = ↑0 / (2 * o.w) * (o.g m).o (o.g (0 - 1)) -/ simpa [G1.o, mul_comm] using this
  | succ n i =>
    --> i : ∀ (m : ℕ), (o.g n).o (o.g m) = if n = m then o.N n else 0
    --> ⊢ (o.g (n + 1)).o (o.g m) = if n + 1 = m then o.N (n + 1) else 0
    rw [Is, i]; rcases m with _|m <;> simp
    --> ⊢ (if n = m then (↑m + 1) / (2 * o.w) * o.N n else 0) = if n = m then o.N (n + 1) else 0
    split_ifs with e
    --> e : n = m  ⊢ (↑m + 1) / (2 * o.w) * o.N n = o.N (n + 1)
    · simp [N, e, Nat.factorial_succ]; field_simp; /-> ⊢ (2 * o.w) ^ (m + 1) = 2 * o.w * (2 * o.w) ^ m -/ ring
    --> e : ¬n = m  ⊢ 0 = 0
    · rfl
def H (m : N3) : V := pr (o.g m.1) (o.g m.2.1) (o.g m.2.2)
def M (m : N3) : ℝ := o.N m.1*o.N m.2.1*o.N m.2.2
lemma M0 (m) : 0 < o.M m := mul_pos (mul_pos (o.N0 _) (o.N0 _)) (o.N0 _)
lemma OH (m n) : O (o.H m) (o.H n) = if m = n then o.M m else 0 := by
  simp only [H, O_pr, Ie, M, Prod.ext_iff]; /-> ⊢ (((if m.1 = n.1 then o.N m.1 else 0) * if m.2.1 = n.2.1 then o.N m.2.1 else 0) * if m.2.2 = n.2.2 then o.N m.2.2 else 0) = if m.1 = n.1 ∧ m.2.1 = n.2.1 ∧ m.2.2 = n.2.2 then o.N m.1 * o.N m.2.1 * o.N m.2.2 else 0 -/ split_ifs <;> simp_all
lemma H0 (x) : o.H (0,0,0) x = exp (-(o.w/2)*‖x‖^2) := by
  simp [H, pr_, G1.f, g, Mo_zero, ← exp_add, nsq]; /-> ⊢ -(o.w / 2 * x.ofLp 0 ^ 2) + -(o.w / 2 * x.ofLp 1 ^ 2) + -(o.w / 2 * x.ofLp 2 ^ 2) = -(o.w / 2 * (x.ofLp 0 ^ 2 + x.ofLp 1 ^ 2 + x.ofLp 2 ^ 2)) -/ ring
lemma tot (f : Space → ℝ) (hf : MemLp f 2) (h : ∀ m, ∫ x, o.H m x*f x = 0) : f =ᵐ[volume] 0 := by
  have hw := o.h
  --> hw : 0 < o.w
  have i {u : Space → ℝ} (r : RD u) : Integrable fun x => u x*f x :=
    ((memLp_two_iff_integrable_sq r.c.aestronglyMeasurable).2 (by rd)).integrable_mul hf
  let Z (u : Space → ℝ) := (Integrable fun x => u x*f x) ∧ ∫ x, u x*f x = 0
  have ad {u v} (a b : ℝ) (p : Z u) (q : Z v) : Z fun x => a*u x+b*v x := by
    simp only [Z, add_mul, mul_assoc]; refine ⟨(p.1.const_mul a).add (q.1.const_mul b), ?_⟩
    --> ⊢ ∫ (x : Space), a * (u x * f x) + b * (v x * f x) = 0
    simp [integral_add (p.1.const_mul a) (q.1.const_mul b), integral_const_mul, p.2, q.2]
  have z (w : Space) (n : ℕ) (a b c : ℕ) : Z fun x => inner ℝ x w^n*o.H (a,b,c) x := by
    induction n generalizing a b c with
    --> ⊢ Z fun x => inner ℝ x w ^ 0 * (o.H (a, b, c)) x
    | zero => simpa [Z, h] using i (RD.sch _)
    | succ n j =>
      --> j : ∀ (a b c : ℕ), Z fun x => inner ℝ x w ^ n * (o.H (a, b, c)) x
      --> ⊢ Z fun x => inner ℝ x w ^ (n + 1) * (o.H (a, b, c)) x
      convert ad 1 (w 2) (ad (w 0) (w 1) (ad 1 (a/(2*o.w)) (j (a+1) b c) (j (a-1) b c)) (ad 1 (b/(2*o.w)) (j a (b+1) c) (j a (b-1) c))) (ad 1 (c/(2*o.w)) (j a b (c+1)) (j a b (c-1))) using 2 with x
      --> x : Space
      --> ⊢ … = 1 * (w.ofLp 0 * (1 * (inner ℝ x w ^ n * (o.H (a + 1, b, c)) x) + ↑a / (2 * o.w) * (inner ℝ x w ^ n * (o.H (a - 1, b, c)) x)) + w.ofLp 1 * (1 * (inner ℝ x w ^ n * (o.H (a, b + 1, c)) x) + ↑b / (2 * o.w) * (inner ℝ x w ^ n * (o.H (a, b - 1, c)) x))) + w.ofLp 2 * (1 * (inner ℝ x w ^ n * (o.H (a, b, c + 1)) x) + ↑c / (2 * o.w) * (inner ℝ x w ^ n * (o.H (a, b, c - 1)) x))
      have e (n : ℕ) (x : ℝ) := eq_sub_of_add_eq (o.xf n x).symm
      --> e : ∀ (n : ℕ) (x : ℝ), (o.g (n + 1)).f x = x * (o.g n).f x - ↑n / (2 * o.w) * (o.g (n - 1)).f x
      rw [pow_succ]; generalize inner ℝ x w^n = t
      --> t : ℝ
      --> ⊢ t * inner ℝ x w * (o.H (a, b, c)) x = 1 * (w.ofLp 0 * (1 * (t * (o.H (a + 1, b, c)) x) + ↑a / (2 * o.w) * (t * (o.H (a - 1, b, c)) x)) + w.ofLp 1 * (1 * (t * (o.H (a, b + 1, c)) x) + ↑b / (2 * o.w) * (t * (o.H (a, b - 1, c)) x))) + w.ofLp 2 * (1 * (t * (o.H (a, b, c + 1)) x) + ↑c / (2 * o.w) * (t * (o.H (a, b, c - 1)) x))
      simp [H, pr_, e, PiLp.inner_apply, Fin.sum_univ_three]; ring
  let F (x) : ℂ := ↑(o.H (0,0,0) x*f x)
  have iF : Integrable F := (i (RD.sch _)).ofReal
  have ft (w : Space) : 𝓕 F w = 0 := by
    let v := (-2*π) • w
    have es (t : ℝ) : HasSum (fun n : ℕ => t^n/n.factorial) (exp t) := by rw [exp_eq_exp_ℝ]; /-> ⊢ HasSum (fun n => t ^ n / ↑n.factorial) (NormedSpace.exp t) -/ exact NormedSpace.expSeries_div_hasSum_exp t
    rw [Real.fourier_eq']
    --> ⊢ ∫ (v : Space), Complex.exp (↑(-2 * π * inner ℝ v w) * Complex.I) • F v = 0
    refine (hasSum_integral_of_dominated_convergence (F := fun (n : ℕ) x => Complex.I^n/n.factorial*((inner ℝ x v^n*o.H (0,0,0) x*f x : ℝ) : ℂ)) (fun n x => |inner ℝ x v|^n/n.factorial*|o.H (0,0,0) x*f x|) (fun n => ((z v n 0 0 0).1.ofReal.const_mul _).1) (fun n => .of_forall fun x => le_of_eq ?_) (.of_forall fun x => ((es _).mul_right _).summable) ?_ (.of_forall fun x => ?_)).unique ?_
    --> n : ℕ;  x : Space
    --> ⊢ ‖Complex.I ^ n / ↑n.factorial * ↑(inner ℝ x v ^ n * (o.H (0, 0, 0)) x * f x)‖ = |inner ℝ x v| ^ n / ↑n.factorial * |(o.H (0, 0, 0)) x * f x|
    · simp; /-> ⊢ (↑n.factorial)⁻¹ * (|inner ℝ x v| ^ n * |(o.H (0, 0, 0)) x| * |f x|) = |inner ℝ x v| ^ n / ↑n.factorial * (|(o.H (0, 0, 0)) x| * |f x|) -/ ring
    --> ⊢ Integrable (fun a => ∑' (n : ℕ), |inner ℝ a v| ^ n / ↑n.factorial * |(o.H (0, 0, 0)) a * f a|) volume
    · simp only [((es _).mul_right _).tsum_eq]
      --> ⊢ Integrable (fun a => rexp |inner ℝ a v| * |(o.H (0, 0, 0)) a * f a|) volume
      have r := RD.gauss (X := Space) (a := o.w/4) (by positivity)
      --> r : RD fun x => rexp (-(o.w / 4) * ‖x‖ ^ 2)
      have : RD fun x => exp |inner ℝ x v| * o.H (0,0,0) x := by
        refine RD.mono (f := fun x => exp (‖v‖^2/o.w)*exp (-(o.w/4)*‖x‖^2)) (by rd) (by fun_prop) fun x => ?_
        --> x : Space
        --> ⊢ |rexp |inner ℝ x v| * (o.H (0, 0, 0)) x| ≤ |rexp (‖v‖ ^ 2 / o.w) * rexp (-(o.w / 4) * ‖x‖ ^ 2)|
        simp only [H0, ← exp_add, abs_exp, exp_le_exp]; grw [abs_real_inner_le_norm]
        --> ⊢ ‖x‖ * ‖v‖ + -(o.w / 2) * ‖x‖ ^ 2 ≤ ‖v‖ ^ 2 / o.w + -(o.w / 4) * ‖x‖ ^ 2
        have : 0 ≤ (o.w*‖x‖-2*‖v‖)^2/(4*o.w) := by positivity
        refine sub_nonneg.1 (this.trans_eq ?_); field_simp; /-> ⊢ 2 * (o.w * ‖x‖ - 2 * ‖v‖) ^ 2 = 2 * (‖v‖ ^ 2 * 4 + -(o.w ^ 2 * ‖x‖ ^ 2)) - o.w * ‖x‖ * 4 * (2 * ‖v‖ + -(o.w * ‖x‖)) -/ ring
      simpa [mul_assoc] using (i this).abs
    --> x : Space
    --> ⊢ HasSum (fun n => Complex.I ^ n / ↑n.factorial * ↑(inner ℝ x v ^ n * (o.H (0, 0, 0)) x * f x)) (Complex.exp (↑(-2 * π * inner ℝ x w) * Complex.I) • F x)
    · have := (NormedSpace.expSeries_div_hasSum_exp ((inner ℝ x v : ℝ)*Complex.I)).mul_right (F x)
      --> this : HasSum (fun i => (↑(inner ℝ x v) * Complex.I) ^ i / ↑i.factorial * F x) (NormedSpace.exp (↑(inner ℝ x v) * Complex.I) * F x)
      convert! this using 1
      --> ⊢ … = fun i => (↑(inner ℝ x v) * Complex.I) ^ i / ↑i.factorial * F x
      · ext n; simp [F]; /-> n : ℕ  ⊢ Complex.I ^ n / ↑n.factorial * (↑(inner ℝ x v) ^ n * ↑((o.H (0, 0, 0)) x) * ↑(f x)) = (↑(inner ℝ x v) * Complex.I) ^ n / ↑n.factorial * (↑((o.H (0, 0, 0)) x) * ↑(f x)) -/ ring
      --> ⊢ Complex.exp (↑(-2 * π * inner ℝ x w) * Complex.I) • F x = NormedSpace.exp (↑(inner ℝ x v) * Complex.I) * F x
      · simp [Complex.exp_eq_exp_ℂ, v, inner_smul_right]
    --> ⊢ HasSum (fun n => ∫ (a : Space), Complex.I ^ n / ↑n.factorial * ↑(inner ℝ a v ^ n * (o.H (0, 0, 0)) a * f a) ∂volume) 0
    · simp only [integral_const_mul, integral_complex_ofReal, (z v _ 0 0 0).2]; /-> ⊢ HasSum (fun n => Complex.I ^ n / ↑n.factorial * ↑0) 0 -/ simp
  have := ae_eq_zero_of_integral_contDiff_smul_eq_zero iF.locallyIntegrable fun u a b => by
    --> u : Space → ℝ;  a : ContDiff ℝ (↑⊤) u;  b : HasCompactSupport u  ⊢ ∫ (x : Space), u x • F x = 0
    let p : VC := 𝓕⁻ (cx (b.toSchwartzMap a))
    have : ∫ x, 𝓕 p x • F x = ∫ x, p x • 𝓕 F x := by
      simpa using! VectorFourier.integral_fourierIntegral_smul_eq_flip (L := innerₗ Space) continuous_fourierChar continuous_inner (p.integrable (μ := volume)) iF
    simpa [ft, p, cx_] using this
  --> this : ∀ᵐ (x : Space), F x = 0
  filter_upwards [this] with x e; /-> x : Space;  e : F x = 0  ⊢ f x = 0 x -/ simpa [F, H0] using e
lemma par (v : V) : HasSum (fun m => O (o.H m) v^2/o.M m) (O v v) := by
  have a (u : V) (f : Lp ℝ 2 (volume : Measure Space)) : inner ℝ (u.toLp 2) f = ∫ x, u x*f x := by
    refine integral_congr_ae ?_; filter_upwards [u.coeFn_toLp 2] with x e; /-> x : Space;  e : ↑↑(SchwartzMap.toLp u 2 volume) x = u x  ⊢ inner ℝ (↑↑(SchwartzMap.toLp u 2 volume) x) (↑↑f x) = u x * ↑↑f x -/ simp [e, mul_comm]
  have b (u v : V) : inner ℝ (u.toLp 2) (v.toLp 2) = O u v := by
    rw [a]; refine integral_congr_ae ?_; filter_upwards [v.coeFn_toLp 2] with x e; /-> x : Space;  e : ↑↑(SchwartzMap.toLp v 2 volume) x = v x  ⊢ u x * ↑↑(SchwartzMap.toLp v 2 volume) x = u x * v x -/ simp [e]
  let e (m) := (√(o.M m))⁻¹ • (o.H m).toLp 2
  have s (m : N3) : (√(o.M m))⁻¹^2 = (o.M m)⁻¹ := by simp [(o.M0 m).le]
  have on : Orthonormal ℝ e := orthonormal_iff_ite.2 fun m n => by
    --> m n : N3  ⊢ inner ℝ (e m) (e n) = if m = n then 1 else 0
    simp only [e, real_inner_smul_left, real_inner_smul_right, b, OH]; split_ifs with h
    --> h : m = n  ⊢ (√(o.M n))⁻¹ * ((√(o.M m))⁻¹ * o.M m) = 1
    · rw [h, ← mul_assoc, ← sq, s]; /-> ⊢ (o.M n)⁻¹ * o.M n = 1 -/ simp [(o.M0 n).ne']
    --> h : ¬m = n  ⊢ (√(o.M n))⁻¹ * ((√(o.M m))⁻¹ * 0) = 0
    · simp
  have z : (Submodule.span ℝ (Set.range e))ᗮ = ⊥ := (Submodule.eq_bot_iff _).2 fun f h =>
    Lp.eq_zero_iff_ae_eq_zero.2 <| o.tot f (Lp.memLp f) fun m => by
      --> f : ↥(Lp ℝ 2 volume);  h : f ∈ (Submodule.span ℝ (Set.range e))ᗮ;  m : N3
      --> ⊢ ∫ (x : Space), (o.H m) x * ↑↑f x = 0
      have := h _ (Submodule.subset_span ⟨m, rfl⟩)
      --> this : inner ℝ (e m) f = 0
      simpa [e, real_inner_smul_left, a, (sqrt_pos.2 (o.M0 m)).ne'] using this
  have := (HilbertBasis.mkOfOrthogonalEqBot on z).hasSum_inner_mul_inner (v.toLp 2) (v.toLp 2)
  --> this : HasSum (fun i => inner ℝ (SchwartzMap.toLp v 2 volume) ((HilbertBasis.mkOfOrthogonalEqBot on z) i) * inner ℝ ((HilbertBasis.mkOfOrthogonalEqBot on z) i) (SchwartzMap.toLp v 2 volume)) (inner ℝ (SchwartzMap.toLp v 2 volume) (SchwartzMap.toLp v 2 volume))
  simp only [HilbertBasis.coe_mkOfOrthogonalEqBot, e, real_inner_smul_left, real_inner_smul_right, b] at this
  --> this : HasSum (fun i => (√(o.M i))⁻¹ * O.f v (o.H i) * ((√(o.M i))⁻¹ * O.f (o.H i) v)) (O.f v v)
  convert! this using 2 with m; rw [O.symm v, div_eq_mul_inv, ← s]; /-> m : N3  ⊢ O.f (o.H m) v ^ 2 * (√(o.M m))⁻¹ ^ 2 = (√(o.M m))⁻¹ * O.f (o.H m) v * ((√(o.M m))⁻¹ * O.f (o.H m) v) -/ ring
def Q : SB V := .comb 1 T (o.w^2) (Pw fun x => ‖x‖^2)
lemma Q_ (u v : V) : o.Q u v = T u v+o.w^2*∫ x, ‖x‖^2*(u x*v x) := by rw [Q, SB.comb_, one_mul]; /-> ⊢ T.f u v + o.w ^ 2 * (Pw (fun x => ‖x‖ ^ 2) Q._proof_1).f u v = … -/ rfl
def L (m : N3) : ℝ := o.w*(2*(m.1+m.2.1+m.2.2)+3)
lemma QH (m v) : o.Q (o.H m) v = o.L m*O (o.H m) v := by
  obtain ⟨a,b,c⟩ := m
  --> a b c : ℕ  ⊢ o.Q.f (o.H (a, b, c)) v = o.L (a, b, c) * O.f (o.H (a, b, c)) v
  have d : D 0 (o.H (a,b,c)) = (a/2:ℝ) • o.H (a-1,b,c)-o.w • o.H (a+1,b,c) ∧ D 1 (o.H (a,b,c)) = (b/2:ℝ) • o.H (a,b-1,c)-o.w • o.H (a,b+1,c) ∧ D 2 (o.H (a,b,c)) = (c/2:ℝ) • o.H (a,b,c-1)-o.w • o.H (a,b,c+1) := by
    refine ⟨?_,?_,?_⟩ <;> ext x <;> simp [H, D_pr, pr_, df] <;> ring
  simp only [Q_, T_, Fin.sum_univ_three, OD]; simp only [O_]; iin
  --> ⊢ ∫ (a_1 : Space), -(((D 0) ((D 0) (o.H (a, b, c)))) a_1 * v a_1) + -(((D 1) ((D 1) (o.H (a, b, c)))) a_1 * v a_1) + -(((D 2) ((D 2) (o.H (a, b, c)))) a_1 * v a_1) + o.w ^ 2 * (‖a_1‖ ^ 2 * ((o.H (a, b, c)) a_1 * v a_1)) = ∫ (a_1 : Space), o.L (a, b, c) * ((o.H (a, b, c)) a_1 * v a_1)
  refine ic fun x => ?_
  --> x : Space
  --> ⊢ -(((D 0) ((D 0) (o.H (a, b, c)))) x * v x) + -(((D 1) ((D 1) (o.H (a, b, c)))) x * v x) + -(((D 2) ((D 2) (o.H (a, b, c)))) x * v x) + o.w ^ 2 * (‖x‖ ^ 2 * ((o.H (a, b, c)) x * v x)) = o.L (a, b, c) * ((o.H (a, b, c)) x * v x)
  simp only [d, map_sub, map_smul]; simp [H, D_pr, pr_, nsq, L]
  linear_combination -v x*((o.g b).f (x 1)*(o.g c).f (x 2)*o.dd a (x 0)+(o.g a).f (x 0)*(o.g c).f (x 2)*o.dd b (x 1)+(o.g a).f (x 0)*(o.g b).f (x 1)*o.dd c (x 2))
def wt (n : ℕ) (m : N3) : ℝ := 2*o.w*(n-(m.1+m.2.1+m.2.2) : ℕ)/o.M m
lemma osc (n : ℕ) (v : V) : o.w*(2*n+3)*O v v ≤ o.Q v v+∑ m ∈ range n ×ˢ range n ×ˢ range n, o.wt n m*O (o.H m) v^2 := by
  have hw := o.h
  --> hw : 0 < o.w
  refine hasSum_le_of_sum_le ((o.par v).mul_left _) fun s => ?_
  --> s : Finset N3  ⊢ ∑ i ∈ s, o.w * (2 * ↑n + 3) * (O.f (o.H i) v ^ 2 / o.M i) ≤ …
  have b : ∑ m ∈ s, o.L m*(O (o.H m) v^2/o.M m) ≤ o.Q v v := by
    induction s using Finset.induction_on generalizing v with
    --> ⊢ ∑ m ∈ ∅, o.L m * (O.f (o.H m) v ^ 2 / o.M m) ≤ o.Q.f v v
    | empty => simpa [Q_] using add_nonneg (T0 v) (mul_nonneg (sq_nonneg o.w) (integral_nonneg fun x : Space => mul_nonneg (sq_nonneg ‖x‖) (mul_self_nonneg (v x))))
    | insert m s h i =>
      --> m : N3;  h : m ∉ s;  i : ∀ (v : V), ∑ m ∈ s, o.L m * (O.f (o.H m) v ^ 2 / o.M m) ≤ o.Q.f v v
      --> ⊢ ∑ m ∈ insert m s, o.L m * (O.f (o.H m) v ^ 2 / o.M m) ≤ o.Q.f v v
      have := i (v-(O (o.H m) v/o.M m) • o.H m); have p := o.M0 m
      --> this : ∑ m_1 ∈ s, o.L m_1 * (O.f (o.H m_1) (v - (O.f (o.H m) v / o.M m) • o.H m) ^ 2 / o.M m_1) ≤ o.Q.f (v - (O.f (o.H m) v / o.M m) • o.H m) (v - (O.f (o.H m) v / o.M m) • o.H m)
      --> p : 0 < o.M m
      rw [sum_congr rfl (g := fun m => o.L m*(O (o.H m) v^2/o.M m)) fun k hk => by simp [OH, ne_of_mem_of_not_mem hk h]] at this
      --> this : ∑ m ∈ s, o.L m * (O.f (o.H m) v ^ 2 / o.M m) ≤ …
      grw [sum_insert h, this]; simp [o.Q.symm v (o.H m), QH, OH]; field_simp; /-> ⊢ o.L m * O.f (o.H m) v ^ 2 + (o.M m * o.Q.f v v - o.L m * O.f (o.H m) v ^ 2 - o.L m * O.f (o.H m) v ^ 2 * (1 - 1)) ≤ o.M m * o.Q.f v v -/ linarith
  grw [← b, ← sum_le_hasSum s (fun m _ => by have := o.M0 m; unfold wt; positivity) (hasSum_sum_of_ne_finset_zero (L := .unconditional _) (f := fun m => o.wt n m*O (o.H m) v^2) (s := range n ×ˢ range n ×ˢ range n) fun m h => by
    --> m : N3;  h : m ∉ range n ×ˢ range n ×ˢ range n  ⊢ o.wt n m * O.f (o.H m) v ^ 2 = 0
    simp at h; simp [wt, show n-(m.1+m.2.1+m.2.2) = 0 by omega]), ← sum_add_distrib]
  --> ⊢ … ≤ ∑ x ∈ s, (o.L x * (O.f (o.H x) v ^ 2 / o.M x) + o.wt n x * O.f (o.H x) v ^ 2)
  refine sum_le_sum fun m _ => ?_
  --> m : N3;  x✝ : m ∈ s
  --> ⊢ o.w * (2 * ↑n + 3) * (O.f (o.H m) v ^ 2 / o.M m) ≤ o.L m * (O.f (o.H m) v ^ 2 / o.M m) + o.wt n m * O.f (o.H m) v ^ 2
  have p := o.M0 m
  --> p : 0 < o.M m
  have : (n:ℝ) ≤ (n-(m.1+m.2.1+m.2.2) : ℕ)+(m.1+m.2.1+m.2.2) := by norm_cast; /-> ⊢ n ≤ n - (m.1 + m.2.1 + m.2.2) + (m.1 + m.2.1 + m.2.2) -/ omega
  grw [this]; unfold wt L; apply le_of_eq; /-> ⊢ o.w * (2 * (↑(n - (m.1 + m.2.1 + m.2.2)) + (↑m.1 + ↑m.2.1 + ↑m.2.2)) + 3) * (O.f (o.H m) v ^ 2 / o.M m) = o.w * (2 * (↑m.1 + ↑m.2.1 + ↑m.2.2) + 3) * (O.f (o.H m) v ^ 2 / o.M m) + 2 * o.w * ↑(n - (m.1 + m.2.1 + m.2.2)) / o.M m * O.f (o.H m) v ^ 2 -/ ring
lemma cru (t : ℝ) (h : 0 < t) (n : ℕ) (v : V) : ∫ x, ga t x*((o.w*(2*n+3)-3*t-(o.w^2-t^2)*‖x‖^2)*v x^2-∑ k, D k v x^2) ≤ ∑ m ∈ range n ×ˢ range n ×ˢ range n, o.wt n m*O (ml (gv _ (half_pos h)) (o.H m)) v^2 := by
  have h0 := h.le
  --> h0 : 0 ≤ t
  have a := o.osc n (ml (gv _ (half_pos h)) v)
  --> a : o.w * (2 * ↑n + 3) * O.f ((ml (gv (t / 2) ⋯)) v) ((ml (gv (t / 2) ⋯)) v) ≤ o.Q.f ((ml (gv (t / 2) ⋯)) v) ((ml (gv (t / 2) ⋯)) v) + ∑ m ∈ range n ×ˢ range n ×ˢ range n, o.wt n m * O.f (o.H m) ((ml (gv (t / 2) ⋯)) v) ^ 2
  have e (u : V) : O u (ml (gv _ (half_pos h)) v) = O (ml (gv _ (half_pos h)) u) v := ic fun x => by simp only [ml_]; /-> u : V;  x : Space  ⊢ u x * ((gv (t / 2) ⋯) x * v x) = (gv (t / 2) ⋯) x * u x * v x -/ ring
  --> e : ∀ (u : V), O.f u ((ml (gv (t / 2) ⋯)) v) = O.f ((ml (gv (t / 2) ⋯)) u) v
  simp only [e (o.H _)] at a
  --> a : … ≤ … + ∑ x ∈ range n ×ˢ range n ×ˢ range n, o.wt n x * O.f ((ml (gv (t / 2) ⋯)) (o.H x)) v ^ 2
  refine le_trans (le_of_eq ?_) (sub_le_iff_le_add'.2 a)
  --> ⊢ … = o.w * (2 * ↑n + 3) * O.f ((ml (gv (t / 2) ⋯)) v) ((ml (gv (t / 2) ⋯)) v) - o.Q.f ((ml (gv (t / 2) ⋯)) v) ((ml (gv (t / 2) ⋯)) v)
  have d (k : Fin 3) (x : Space) : D k (ml (gv _ (half_pos h)) v) x = ga (t/2) x*(D k v x-t*x k*v x) := by
    apply D_eq; simp only [ml_]; convert! (D_der k (gv _ (half_pos h)) x).mul (D_der k v x) using 1
    --> ⊢ … = ((D k) (gv (t / 2) ⋯)) x * v (x + 0 • ee k) + (gv (t / 2) ⋯) (x + 0 • ee k) * ((D k) v) x
    rw [← gv_ _ (half_pos h)]; /-> ⊢ (gv (t / 2) ⋯) x * (((D k) v) x - t * x.ofLp k * v x) = … -/ fin_cases k <;> simp [gv, D_pr, pr_, G1.d, G1.f, Mo_succ, Mo_zero] <;> ring
  --> d : ∀ (k : Fin 3) (x : Space), ((D k) ((ml (gv (t / 2) ⋯)) v)) x = ga (t / 2) x * (((D k) v) x - t * x.ofLp k * v x)
  have p : PB fun x : Space => ga t (F1.L x) := by simp only [F1_L]; /-> ⊢ PB fun x => ga t x -/ rd
  have i := F1.id v (m := fun z => t*exp (-t*z)) (d := fun z => -t^2*exp (-t*z)) (fun z _ => by
    --> z : ℝ;  x✝ : 0 ≤ z  ⊢ HasDerivAt (fun z => t * rexp (-t * z)) (-t ^ 2 * rexp (-t * z)) z
    convert! (((hasDerivAt_id z).const_mul (-t)).exp).const_mul t using 1; simp; ring) ((PB.const _).mul p) ((PB.const _).mul p)
  --> i : ∫ (x : Space), (3 * (t * rexp (-t * ‖F1.L x‖ ^ 2)) + 2 * ‖F1.L x‖ ^ 2 * (-t ^ 2 * rexp (-t * ‖F1.L x‖ ^ 2))) * v x ^ 2 + 2 * (t * rexp (-t * ‖F1.L x‖ ^ 2)) * v x * ∑ k, (F1.L x).ofLp k * ((Dv (F1.e k)) v) x = 0
  simp only [F1_L, F1_D, ← ga.eq_1] at i
  --> i : ∫ (x : Space), (3 * (t * ga t x) + 2 * ‖x‖ ^ 2 * (-t ^ 2 * ga t x)) * v x ^ 2 + 2 * (t * ga t x) * v x * ∑ k, x.ofLp k * ((D k) v) x = 0
  refine (show ∀ a b c : ℝ, c = 0 → a+c = b → a = b by intro a b c h; simp [h]) _ _ _ i ?_
  --> ⊢ (∫ (x : Space), …) + ∫ (x : Space), (3 * (t * ga t x) + 2 * ‖x‖ ^ 2 * (-t ^ 2 * ga t x)) * v x ^ 2 + 2 * (t * ga t x) * v x * ∑ k, x.ofLp k * ((D k) v) x = …
  simp only [Q_, T_, O_]; iin
  refine ic fun x => ?_
  --> x : Space
  --> ⊢ … + (… + …) = o.w * (2 * ↑n + 3) * (((ml (gv (t / 2) ⋯)) v) x * ((ml (gv (t / 2) ⋯)) v) x) - (∑ i, ((D i) ((ml (gv (t / 2) ⋯)) v)) x * ((D i) ((ml (gv (t / 2) ⋯)) v)) x + o.w ^ 2 * (‖x‖ ^ 2 * (((ml (gv (t / 2) ⋯)) v) x * ((ml (gv (t / 2) ⋯)) v) x)))
  have : ga t x = ga (t/2) x^2 := by simp only [ga, sq, ← exp_add]; /-> ⊢ rexp (-t * (‖x‖ * ‖x‖)) = rexp (-(t / 2) * (‖x‖ * ‖x‖) + -(t / 2) * (‖x‖ * ‖x‖)) -/ ring_nf
  simp only [d, ml_, gv_, this, Fin.sum_univ_three, nsq]; ring
end Om

end
end W
namespace W noncomputable section open MeasureTheory Finset Real set_option maxRecDepth 10000 set_option maxHeartbeats 400000 set_option genInjectivity false set_option genSizeOf false set_option autoImplicit false
def Up (S E : SB V) (α : ℝ) (n : ℕ) (F : ℕ → V) (d : ℕ → ℝ) := ∀ v, S v v ≤ α*E v v+∑ b ∈ range n, d b*O (F b) v^2
structure Sand (S E : SB V) (α : ℝ) (n : ℕ) (F : ℕ → V) (d : ℕ → ℝ) : Prop where
  lo : ∀ v, ∑ b ∈ range n, O (F b) v^2 ≤ S v v
  up : Up S E α n F d
lemma Sand.add {S S' E α α' n n' F d} (h : Sand S E α n F d) (g : Sand S' E α' n' (fun i => F (n+i)) fun i => d (n+i)) :
    Sand (SB.comb 1 S 1 S') E (α+α') (n+n') F d :=
  ⟨fun v => by rw [sum_range_add, SB.comb_]; linarith [h.lo v, g.lo v], fun v => by rw [sum_range_add, SB.comb_]; /-> ⊢ 1 * S.f v v + 1 * S'.f v v ≤ (α + α') * E.f v v + (∑ x ∈ range n, d x * O.f (F x) v ^ 2 + ∑ x ∈ range n', d (n + x) * O.f (F (n + x)) v ^ 2) -/ linarith [h.up v, g.up v]⟩
lemma Gh.E_sh (x : Gh) (y : Space) (u : V) : x.E (sh y u) (sh y u) = x.E u u := by simp only [x.E_, O_sh, T_sh]
lemma sh_sur (y : Space) (v : V) : ∃ u, v = sh y u := ⟨_, (sh_sh y v).symm⟩
lemma Sand.sh {g : GS} {x : Gh} {α n F d} (h : Sand (g.P 0) x.E α n F d) (y : Space) : Sand (g.P y) x.E α n (fun i => sh y (F i)) d := by
  constructor <;> intro v <;> obtain ⟨u, rfl⟩ := sh_sur y v <;> simp only [O_sh, x.E_sh, g.P_sh]
  --> u : V  ⊢ ∑ x ∈ range n, O.f (F x) u ^ 2 ≤ (g.P 0).f u u
  exacts [h.lo u, h.up u]
lemma Sand.split {S E α n F d} (h : Sand S E α n F d) {s : ℝ} (hs : 0 < s) (u v : V) : S (u+v) (u+v) ≤ (1+s)*S u u+(1+1/s)*α*E v v+
    ∑ b ∈ range n, (-s*O (F b) u^2+2*O (F b) u*O (F b) v+((1+1/s)*d b-1/s)*O (F b) v^2) := by
  have a := h.lo (s • u-v)
  --> a : ∑ b ∈ range n, O.f (F b) (s • u - v) ^ 2 ≤ S.f (s • u - v) (s • u - v)
  have e : ∑ b ∈ range n, (-s*O (F b) u^2+2*O (F b) u*O (F b) v+((1+1/s)*d b-1/s)*O (F b) v^2) =
      (1+1/s)*∑ b ∈ range n, d b*O (F b) v^2-1/s*∑ b ∈ range n, O (F b) (s • u-v)^2 := by
    simp only [mul_sum, ← sum_sub_distrib]; refine sc fun i _ => ?_
    --> i : ℕ;  x✝ : i < n
    --> ⊢ -s * O.f (F i) u ^ 2 + 2 * O.f (F i) u * O.f (F i) v + ((1 + 1 / s) * d i - 1 / s) * O.f (F i) v ^ 2 = (1 + 1 / s) * (d i * O.f (F i) v ^ 2) - 1 / s * O.f (F i) (s • u - v) ^ 2
    sb; field_simp; /-> ⊢ s * O.f (F i) u * (-(s * O.f (F i) u) + 2 * O.f (F i) v) + O.f (F i) v ^ 2 * ((s + 1) * d i - 1) = O.f (F i) v ^ 2 * (s + 1) * d i - (s * O.f (F i) u - O.f (F i) v) ^ 2 -/ ring
  have c : S (u+v) (u+v) = (1+s)*S u u+(1+1/s)*S v v-1/s*S (s • u-v) (s • u-v) := by
    rw [S.add2, S.sub2]; sb; field_simp; /-> ⊢ (S.f u u + 2 * S.f u v + S.f v v) * s = S.f u u * s * (1 + s) + S.f v v * (s + 1) - (s * (S.f u u * s - 2 * S.f u v) + S.f v v) -/ ring
  rw [e, c]; /-> ⊢ (1 + s) * S.f u u + (1 + 1 / s) * S.f v v - 1 / s * S.f (s • u - v) (s • u - v) ≤ … + ((1 + 1 / s) * ∑ b ∈ range n, d b * O.f (F b) v ^ 2 - 1 / s * ∑ b ∈ range n, O.f (F b) (s • u - v) ^ 2) -/ linear_combination (1+1/s)*h.up v+1/s*a

structure Cr where (gh : W.Gh) (S : W.GS) (al : ℝ) (z : ℝ) (om : ℕ → ℝ) (nn : ℕ → ℕ) (ix : ℕ → ℕ → ℕ → ℕ → ℕ) (jj : ℕ → ℕ) (m : ℕ → ℕ) (n1 : ℕ) (g : W.GS) (h0 : (∀ «j» : ℕ, «j» < g.n → (((g.t «j») > (0 : ℝ)) ∧ (((om «j») > (0 : ℝ)) ∧ ((g.c «j») ≥ (0 : ℝ)))))) (X : W.B1) (X_ : X.n = n1 ∧ X.m = (fun … (the rest restates the numerics in Lean)






… (14 more lines like those above)

lemma Cr.e (c : Cr) : Up (c.S.P (p3 0 c.z)) c.gh.E c.al c.b.n c.b.f c.DD := by
  intro v
  obtain ⟨u, rfl⟩ := sh_sur (p3 0 c.z) v
  rw [c.gh.E_sh, GS.P_sh, c.gh.E_]
  have h := c.hd.e F1 u
  rw [F1_T, F1_P] at h
  have a : c.S.P 0 u u ≤ c.al*c.gh.de*O u u+c.hd.g.P 0 u u+(c.al*c.gh.kc-c.hd.a)*T u u+∑ j ∈ range c.g.n, c.g.c j*
      ∫ x, ga (c.g.t j) x*((c.om j*(2*c.nn j+3)-3*c.g.t j-(c.om j^2-c.g.t j^2)*‖x‖^2)*u x^2-∑ k, D k u x^2) := by
    simp only [GS.P_, T_, O_, sub_zero]; iin
    refine ile fun x => ?_
    have p := c.p1.e (sq_nonneg ‖x‖) (by simp [c.p1_])
    have q := c.p2.e (sq_nonneg ‖x‖) (by simp [c.p2_])
    simp only [c.p1_, c.p2_, c.s2.e, c.s2_, c.s1.e, c.s1_, z0, z1] at p q
    have e : ∑ j ∈ range c.g.n, c.g.c j*(ga (c.g.t j) x*((c.om j*(2*c.nn j+3)-3*c.g.t j-(c.om j^2-c.g.t j^2)*‖x‖^2)*u x^2-∑ k, D k u x^2)) =
        u x^2*c.P.ev (‖x‖^2)+u x^2*‖x‖^2*c.Q.ev (‖x‖^2)-(∑ k, D k u x^2)*c.g.ev (‖x‖^2) := by
      generalize ∑ k, D k u x^2 = w
      rw [c.P.e0, c.Q.e0, c.g.ev_]; simp only [c.P_, c.Q_, GS.abs, ga]; sal
    rw [e]; simp only [GS.w, ← sq]
    linear_combination (∑ k, D k u x^2)*p+u x^2*q
  refine a.trans (le_of_le_of_eq (add_le_add (show _ ≤ c.al*(c.gh.kc*T u u+c.gh.de*O u u) by linarith) ?_) rfl)
  show _ ≤ dot _ (fun i => c.DD i) _
  simp only [c.DD_, dot_sum, z0]
  refine sle fun j hj => ?_
  obtain ⟨h1, h2, h3⟩ := c.h0 j hj
  refine (mul_le_mul_of_nonneg_left (Om.cru ⟨_, h2⟩ _ h1 _ u) h3).trans_eq ?_
  simp only [sum_product, mul_sum]
  refine sc fun p hp => sc fun q hq => sc fun r hr => ?_
  rcases c.h1 j hj p hp q hq r hr with k | k
  · simp [Om.wt, Nat.sub_eq_zero_of_le k, dot]
  simp only [c.ok_, ite_eq_left_iff, zero_ne_one, imp_false, not_not] at k
  rw [dot_single k.1, ← mul_assoc, ← O_sh (p3 0 c.z)]; simp only [Om.wt, Om.M, Om.N, c.Nn_]
  congr 3; ext x
  have h4 : (c.g.t j+c.om j)/2 > 0 := by positivity
  simp only [sh_, ml_, gv_, Om.H, Om.g, B3.f, B1.g, pr_, G1.f, B1.a_, B1.c_, c.b_, c.X_, c.Z_, k, h4, if_true, ga, nsq, z0, z1]
  simp only [PiLp.sub_apply, p3_, sub_zero]
  refine (show ∀ a b c d e f g h i j : ℝ, a+c+e+g = h+i+j → exp a*(b*exp c*(d*exp e)*(f*exp g)) = b*exp h*(d*exp i)*(f*exp j) from fun a b c d e f g h i j k => by
    have := congrArg exp k; simp only [exp_add] at this; linear_combination b*d*f*this) _ _ _ _ _ _ _ _ _ _ (by ring)

structure Inv where (S : W.GS) (R : W.GS) (m : W.GMul) (m_ : m.a = R ∧ m.b = S) (p : W.Pos) (p_ : p.a = m.s ∧ p.b = R ∧ p.p = (1.0 : ℝ) ∧ p.q = (0.0 : ℝ) ∧ p.r = (-(1.0 : ℝ)) ∧ p.z0 = (0.0 : ℝ)) (q : W.Pos) (q_ : q.a = R ∧ q.b = R ∧ q.p = (1.0 : ℝ) ∧ q.q = (0.0 : ℝ) ∧ q.r = (0.0 : ℝ) ∧ q.z0 = (0.0 : ℝ))






lemma Inv.e (c : Inv) (x : Space) (a b : ℝ) : 2*(a*b) ≤ c.R.w x*(a*a)+c.S.w x*(b*b) := by
  have p := c.p.e (sq_nonneg ‖x‖) (by simp [c.p_])
  --> p : 0 ≤ c.p.r + c.p.p * c.p.a.ev (‖x‖ ^ 2) + c.p.q * ‖x‖ ^ 2 * c.p.b.ev (‖x‖ ^ 2)
  have q := c.q.e (sq_nonneg ‖x‖) (by simp [c.q_])
  --> q : 0 ≤ c.q.r + c.q.p * c.q.a.ev (‖x‖ ^ 2) + c.q.q * ‖x‖ ^ 2 * c.q.b.ev (‖x‖ ^ 2)
  simp only [c.p_, c.q_, c.m.e, c.m_, z0, z1, zero_mul, add_zero, zero_add, one_mul] at p q
  --> p : 0 ≤ -1 + c.R.ev (‖x‖ ^ 2) * c.S.ev (‖x‖ ^ 2);  q : 0 ≤ c.R.ev (‖x‖ ^ 2)
  simp only [GS.w]
  --> ⊢ 2 * (a * b) ≤ c.R.ev (‖x‖ ^ 2) * (a * a) + c.S.ev (‖x‖ ^ 2) * (b * b)
  have : 0 < c.R.ev (‖x‖^2) := q.lt_of_ne fun h => by rw [← h] at p; /-> p : 0 ≤ -1 + 0 * c.S.ev (‖x‖ ^ 2);  h : 0 = c.R.ev (‖x‖ ^ 2)  ⊢ False -/ linarith
  refine le_of_mul_le_mul_left ?_ this
  --> ⊢ c.R.ev (‖x‖ ^ 2) * (2 * (a * b)) ≤ c.R.ev (‖x‖ ^ 2) * (c.R.ev (‖x‖ ^ 2) * (a * a) + c.S.ev (‖x‖ ^ 2) * (b * b))
  linear_combination b^2*p+sq_nonneg (c.R.ev (‖x‖^2)*a-b)

def Sec (z : ℝ) (s : ℕ) (u : V) := ∀ k : Fin 3, Par z k (s/2^k.val) u
lemma Sec.ze {z s t u v} (h : Sec z s u) (g : Sec z t v) (hs : s < 8) (ht : t < 8) (e : s ≠ t) (x : Gh) : x.G u v = 0 := by
  obtain ⟨k, hk⟩ := (by decide : ∀ s < 8, ∀ t < 8, s ≠ t → ∃ k : Fin 3, s/2^k.val%2 ≠ t/2^k.val%2) s hs t ht e
  --> k : Fin 3;  hk : s / 2 ^ ↑k % 2 ≠ t / 2 ^ ↑k % 2
  simp [x.G_, (h k).ze (g k) hk x.g]

structure Sc where (b : W.B3) (f : ℕ → ℕ) (f_ : ∀ («i» : ℕ), f «i» = ((if (((b.X.c (b.ix «i»)) = (0 : ℝ)) ∧ ((b.X.c (b.iy «i»)) = (0 : ℝ))) then (((((1 : ℕ) + ((b.X.m (b.ix «i»)) % (2 : ℕ))) + ((2 : ℕ) * ((b.X.m (b.iy «i»)) % (2 : ℕ)))) + ((4 : ℕ) * ((b.Z.m (b.iz «i»)) % (2 : ℕ)))) + ((8 : ℕ) * (b.Z.w (b.iz «i»)))) else (0 : ℕ))))



lemma Sc.e (c : Sc) {i s A} (hs : s < 8) (h : c.f i = 1+s+8*A) : Sec (c.b.Z.cen A) s (c.b.f i) := by
  rw [c.f_] at h; split_ifs at h with g; swap; /-> g : ¬(c.b.X.c (c.b.ix i) = 0 ∧ c.b.X.c (c.b.iy i) = 0);  h : 0 = 1 + s + 8 * A -/ omega
  --> g : c.b.X.c (c.b.ix i) = 0 ∧ c.b.X.c (c.b.iy i) = 0
  --> h : 1 + c.b.X.m (c.b.ix i) % 2 + 2 * (c.b.X.m (c.b.iy i) % 2) + 4 * (c.b.Z.m (c.b.iz i) % 2) + 8 * c.b.Z.w (c.b.iz i) = 1 + s + 8 * A
  obtain ⟨p, q, r⟩ := par_pr (c.b.X.g (c.b.ix i)) (c.b.X.g (c.b.iy i)) (c.b.Z.g (c.b.iz i)) (c.b.Z.cen A)
  --> p : (c.b.X.g (c.b.ix i)).c = 0 → Par (c.b.Z.cen A) 0 (c.b.X.g (c.b.ix i)).n (pr (c.b.X.g (c.b.ix i)) (c.b.X.g (c.b.iy i)) (c.b.Z.g (c.b.iz i)))
  --> q : (c.b.X.g (c.b.iy i)).c = 0 → Par (c.b.Z.cen A) 1 (c.b.X.g (c.b.iy i)).n (pr (c.b.X.g (c.b.ix i)) (c.b.X.g (c.b.iy i)) (c.b.Z.g (c.b.iz i)))
  --> r : (c.b.Z.g (c.b.iz i)).c = c.b.Z.cen A → Par (c.b.Z.cen A) 2 (c.b.Z.g (c.b.iz i)).n (pr (c.b.X.g (c.b.ix i)) (c.b.X.g (c.b.iy i)) (c.b.Z.g (c.b.iz i)))
  intro k; fin_cases k
  --> ⊢ Par (c.b.Z.cen A) ((fun i => i) ⟨0, ⋯⟩) (s / 2 ^ ↑((fun i => i) ⟨0, ⋯⟩)) (c.b.f i)
  · exact (p g.1).md (by simp only [B1.g]; /-> ⊢ c.b.X.m (c.b.ix i) % 2 = s / 2 ^ 0 % 2 -/ omega)
  --> ⊢ Par (c.b.Z.cen A) ((fun i => i) ⟨1, ⋯⟩) (s / 2 ^ ↑((fun i => i) ⟨1, ⋯⟩)) (c.b.f i)
  · exact (q g.2).md (by simp only [B1.g]; /-> ⊢ c.b.X.m (c.b.iy i) % 2 = s / 2 ^ 1 % 2 -/ omega)
  --> ⊢ Par (c.b.Z.cen A) ((fun i => i) ⟨2, ⋯⟩) (s / 2 ^ ↑((fun i => i) ⟨2, ⋯⟩)) (c.b.f i)
  · exact (r (by simp only [B1.g, B1.c_]; congr; omega)).md (by simp only [B1.g]; /-> ⊢ c.b.Z.m (c.b.iz i) % 2 = s / 2 ^ 2 % 2 -/ omega)

structure GP where (gh : W.Gh) (A : W.B3) (B : W.B3) (p : W.Ov) (p_ : p.A = A ∧ p.B = B) (q : W.Cv) (q_ : q.A = A ∧ q.B = B ∧ q.g = gh.g) (f : ℕ → ℕ → ℝ) (f_ : ∀ («i» : ℕ) («j» : ℕ), f «i» «j» = (((q.f «i» «j») + (gh.b0 * (p.f «i» «j»)))))






lemma GP.e (c : GP) (i j) : c.f i j = c.gh.G (c.A.f i) (c.B.f j) := by simp only [c.f_, Ov.e, Cv.e, c.p_, c.q_, Gh.G_]

structure GF where (gh : W.Gh) (A : W.FS) (p : W.GP) (p_ : p.gh = gh ∧ p.A = A.b ∧ p.B = A.b) (t : W.Tr) (t_ : t.A = A ∧ t.B = A ∧ t.m = (fun («i» : ℕ) («j» : ℕ) => ((p.f «i» «j»)))) (f : ℕ → ℕ → ℝ) (f_ : ∀ («i» : ℕ) («j» : ℕ), f «i» «j» = ((t.f «i» «j»)))






lemma GF.e (c : GF) (i j) : c.f i j = c.gh.G (c.A.f i) (c.A.f j) := by
  rw [c.f_, c.t.e c.gh.G (by simp [c.t_, GP.e, c.p_])]; /-> ⊢ c.gh.G.f (c.t.A.f i) (c.t.B.f j) = c.gh.G.f (c.A.f i) (c.A.f j) -/ simp only [c.t_]

lemma sum_off (n : ℕ) (l : ℕ → ℕ) (f : ℕ → ℝ) : ∑ s ∈ range n, ∑ i ∈ range (l s), f (∑ t ∈ range s, l t+i) = ∑ i ∈ range (∑ t ∈ range n, l t), f i := by
  induction n with
  --> ⊢ ∑ s ∈ range 0, ∑ i ∈ range (l s), f (∑ t ∈ range s, l t + i) = ∑ i ∈ range (∑ t ∈ range 0, l t), f i
  | zero => simp
  --> h : ∑ s ∈ range n, ∑ i ∈ range (l s), f (∑ t ∈ range s, l t + i) = ∑ i ∈ range (∑ t ∈ range n, l t), f i
  --> ⊢ ∑ s ∈ range (n + 1), … = ∑ i ∈ range (∑ t ∈ range (n + 1), l t), f i
  | succ n h => rw [sum_range_succ, h, sum_range_succ, sum_range_add]

lemma comp (G : SB V) {n m : ℕ} {H F : ℕ → V} {a : ℝ} {g : ℕ → ℝ} (ha : 0 < a) (hg : ∀ b < m, 0 ≤ g b)
    (p : Numerics.psd m fun i j => (if i = j then g i else 0)-G (F i) (F j))
    (q : Numerics.psd n fun i j => (if i = j then a else 0)-G (H i) (H j)+∑ b ∈ range m, G (F b) (H i)*G (F b) (H j)/(a+g b)) (v : V) :
    ∃ h e, a*∑ i ∈ range n, O (H i) v^2+G (lc n h H-lc m e F) (lc n h H-lc m e F) ≤ 2*a*O (lc n h H-lc m e F) v+a*∑ b ∈ range m, O (F b) v^2 := by
  set h := fun i => O (H i) v
  obtain ⟨e, he⟩ : ∃ e : ℕ → ℝ, ∀ b < m, G (F b) (lc n h H) = e b*(a+g b) :=
    ⟨fun b => G (F b) (lc n h H)/(a+g b), fun b k => by have := hg b k; /-> b : ℕ;  k : b < m;  this : 0 ≤ g b  ⊢ G.f (F b) (lc n h H) = (fun b => G.f (F b) (lc n h H) / (a + g b)) b * (a + g b) -/ field_simp⟩
  refine ⟨h, e, ?_⟩
  --> ⊢ a * ∑ i ∈ range n, O.f (H i) v ^ 2 + G.f (lc n h H - lc m e F) (lc n h H - lc m e F) ≤ 2 * a * O.f (lc n h H - lc m e F) v + a * ∑ b ∈ range m, O.f (F b) v ^ 2
  have p := psd_bf p e
  --> p : 0 ≤ bf m m (fun i j => (if i = j then g i else 0) - G.f (F i) (F j)) e e
  have q := psd_bf q h
  --> q : 0 ≤ bf n n (fun i j => …) h h
  simp only [bf_add, bf_sub, bf_diag, bf_sum, bf_div, bf_one, ← SB.lc2, ← SB.lc_r] at p q
  --> p : 0 ≤ ∑ i ∈ range m, g i * (e i * e i) - G.f (lc m e F) (lc m e F)
  --> q : 0 ≤ ∑ i ∈ range n, a * (h i * h i) - G.f (lc n h H) (lc n h H) + ∑ x ∈ range m, G.f (F x) (lc n h H) * G.f (F x) (lc n h H) / (a + g x)
  have r : ∑ b ∈ range m, G (F b) (lc n h H)*G (F b) (lc n h H)/(a+g b)+∑ b ∈ range m, g b*(e b*e b)+2*a*O (lc m e F) v ≤
      2*G (lc m e F) (lc n h H)+a*∑ b ∈ range m, O (F b) v^2 := by
    rw [O.lc_l, G.lc_l]; simp only [dot, mul_sum, ← sum_add_distrib]
    --> ⊢ ∑ x ∈ range m, (G.f (F x) (lc n h H) * G.f (F x) (lc n h H) / (a + g x) + g x * (e x * e x) + 2 * a * (O.f (F x) v * e x)) ≤ ∑ x ∈ range m, (2 * (G.f (F x) (lc n h H) * e x) + a * O.f (F x) v ^ 2)
    refine sle fun b k => ?_
    --> b : ℕ;  k : b < m
    --> ⊢ G.f (F b) (lc n h H) * G.f (F b) (lc n h H) / (a + g b) + g b * (e b * e b) + 2 * a * (O.f (F b) v * e b) ≤ 2 * (G.f (F b) (lc n h H) * e b) + a * O.f (F b) v ^ 2
    have := hg b k
    --> this : 0 ≤ g b
    rw [he b k, mul_div_assoc, mul_div_cancel_right₀ _ (by positivity)]
    --> ⊢ e b * (a + g b) * e b + g b * (e b * e b) + 2 * a * (O.f (F b) v * e b) ≤ 2 * (e b * (a + g b) * e b) + a * O.f (F b) v ^ 2
    linear_combination a*sq_nonneg (e b-O (F b) v)
  have s : O (lc n h H) v = ∑ i ∈ range n, O (H i) v^2 := by rw [O.lc_l]; /-> ⊢ dot n (fun i => O.f (H i) v) h = ∑ i ∈ range n, O.f (H i) v ^ 2 -/ simp only [dot, sq, h]
  have t : ∑ i ∈ range n, a*(h i*h i) = a*∑ i ∈ range n, O (H i) v^2 := by simp only [mul_sum, sq, h]
  have u : O (lc n h H-lc m e F) v = O (lc n h H) v-O (lc m e F) v := by simp
  rw [G.sub2, u, s, G.symm (lc n h H) (lc m e F)]; /-> ⊢ a * ∑ i ∈ range n, O.f (H i) v ^ 2 + (G.f (lc n h H) (lc n h H) - 2 * G.f (lc m e F) (lc n h H) + G.f (lc m e F) (lc m e F)) ≤ 2 * a * (∑ i ∈ range n, O.f (H i) v ^ 2 - O.f (lc m e F) v) + a * ∑ b ∈ range m, O.f (F b) v ^ 2 -/ linarith

structure At where (gf : W.GF) (S : W.GS) (o : ℕ) (n : ℕ) (A : ℕ) (nh : ℕ → ℕ) (nf : ℕ → ℕ) (mh : ℕ) (mf : ℕ) (d : ℕ → ℝ) (g : ℕ → ℝ) (a2 : ℝ) (z : ℝ) (z_ : z  = (gf.A.b.Z.cen A)) (cr : W.Cr) (cr_ : cr.gh = gf.gh ∧ cr.S = S ∧ cr.z = z) (al : ℝ) (al_ : al  = (cr.al + a2)) (oh : ℕ → ℕ) (oh_ : ∀ («s» … (the rest restates the numerics in Lean)






… (20 more lines like those above)

lemma At.e (c : At) : Sand (c.S.P (p3 0 c.z)) c.gf.gh.E c.al c.n (fun i => c.gf.A.f (c.o+i)) fun i => c.d (c.o+i) := by
  constructor <;> intro v
  · have p := psd_bf c.h4 fun i => O (c.gf.A.f (c.o+i)) v
    have e (i : ℕ) : c.F.f i = c.gf.A.f (c.o+i) := by simp only [FS.f, c.F_]
    simp only [PtF.e, c.pt_, e, z0, z1, bf_sub, bf_diag, ← SB.lc2, one_mul] at p
    have s := O.lc_l v c.n (fun i => O (c.gf.A.f (c.o+i)) v) fun i => c.gf.A.f (c.o+i)
    generalize (lc c.n _ _ : V) = f at p s
    have : 2*O f v ≤ c.iv.R.P (p3 0 c.z) f f+c.S.P (p3 0 c.z) v v := by
      simp only [GS.P_, O_]; iin
      exact ile fun x => by simpa only [c.iv_] using c.iv.e _ _ _
    simp only [dot, sq] at *; linarith
  obtain ⟨h1, h2, h3, h4⟩ := c.h0
  set G := c.gf.gh.G with hG
  have sm (a b : ℝ) (u w : V) : a*b*G u w = G (a • u) (b • w) := by sb; ring
  have k (i s b : ℕ) : c.kf i s b = G (c.sF (c.og s+b) • c.gf.A.f (c.o+(c.og s+b))) (c.sH (c.oh s+i) • c.cr.b.f (c.oh s+i)) := by
    have : c.kf i s b = c.k0 (c.og s+b) (c.oh s+i) := by rw [c.kf_, c.kk_]; split_ifs <;> rfl
    simp only [this, c.k0_, GP.e, c.fh_, FS.l, ← hG, sm]
  have a (s : ℕ) (hs : s < 8) : ∃ f, Sec c.z s f ∧ c.a2*∑ i ∈ range (c.nh s), O (c.sH (c.oh s+i) • c.cr.b.f (c.oh s+i)) v^2+G f f ≤
      2*c.a2*O f v+c.a2*∑ b ∈ range (c.nf s), O (c.sF (c.og s+b) • c.gf.A.f (c.o+(c.og s+b))) v^2 := by
    have p := c.h2 s hs
    have q := c.h3 s hs
    obtain ⟨r, t⟩ := c.h1 s hs
    simp only [z0, k, GP.e, GF.e, c.hh_, ← hG, sm] at p q
    obtain ⟨h, e, w⟩ := comp G h1 (fun b h => (t b h).1) p q v
    refine ⟨_, fun k => (Par.lc fun i hi => .smul ?_ _).sub (.lc fun b hb => .smul (.lc fun j hj => ?_) _), w⟩
    · simpa only [c.s1_, c.cr.b_, c.cr.Z_, c.cr_] using c.s1.e hs (r i hi) k
    · simpa only [c.s2_, c.z_] using c.s2.e hs ((t b hb).2 j hj) k
  choose! f a b using a
  have b := sle b
  simp only [sum_add_distrib, ← mul_sum, c.oh_, c.og_] at b
  rw [sum_off 8 c.nh fun i => O (c.sH i • c.cr.b.f i) v^2, sum_off 8 c.nf fun i => O (c.sF i • c.gf.A.f (c.o+i)) v^2, ← c.oh_, ← c.og_, h2] at b
  have e := c.gf.gh.e (lc 8 (fun _ => 1) f) (c.a2 • v)
  have g : G (lc 8 (fun _ => 1) f) (lc 8 (fun _ => 1) f) = ∑ s ∈ range 8, G (f s) (f s) := by
    simp only [SB.lc2, bf, one_mul, mul_one]
    exact sc fun s hs => sum_eq_single_of_mem s (mem_range.2 hs) fun t ht n => (a s hs).ze (a t (mem_range.1 ht)) hs (mem_range.1 ht) n.symm _
  rw [← hG, g, O.smul_r, O.lc_l, SB.smul_l, SB.smul_r] at e; simp only [dot, mul_one] at e
  have r := c.cr.e v
  simp only [c.cr_] at r
  have s : ∑ i ∈ range c.cr.b.n, c.cr.DD i*O (c.cr.b.f i) v^2 ≤ ∑ i ∈ range c.cr.b.n, O (c.sH i • c.cr.b.f i) v^2 := sle fun i _ => by
    rw [O.smul_l, mul_pow, c.sH_, sq_sqrt']; gcongr; simp
  have t : ∑ i ∈ range (c.og 8), O (c.sF i • c.gf.A.f (c.o+i)) v^2 ≤ ∑ i ∈ range c.n, c.d (c.o+i)*O (c.gf.A.f (c.o+i)) v^2 :=
    (sum_le_sum_of_subset_of_nonneg (range_mono h3) fun _ _ _ => sq_nonneg _).trans_eq (sc fun i h => by rw [O.smul_l, mul_pow, c.sF_, sq_sqrt (h4 i h)])
  refine le_of_mul_le_mul_left ?_ h1
  rw [c.al_]; linear_combination c.a2*(r+s+t)+b+e

end
end W
namespace W noncomputable section open MeasureTheory Finset Real set_option maxRecDepth 10000 set_option maxHeartbeats 400000 set_option genInjectivity false set_option genSizeOf false set_option autoImplicit false
def Bes (B : SB V) (v : V) (e : ℝ) := ∀ f, 2*O f v ≤ e+B f f
def Gw (G : SB V) (a : ℝ) (n : ℕ) (w : ℕ → ℝ) (Φ : ℕ → V) : SB V where
  f u v := a*G u v+∑ j ∈ range n, w j*O u (Φ j)*O v (Φ j)
  symm u v := by rw [G.symm]; congr 1; /-> ⊢ ∑ j ∈ range n, w j * O.f u (Φ j) * O.f v (Φ j) = ∑ j ∈ range n, w j * O.f v (Φ j) * O.f u (Φ j) -/ sring
  add_l u v w := by sb; simp only [mul_add, add_mul, sum_add_distrib]; /-> ⊢ a * G.f u w + a * G.f v w + (∑ x ∈ range n, w✝ x * O.f u (Φ x) * O.f w (Φ x) + ∑ x ∈ range n, w✝ x * O.f v (Φ x) * O.f w (Φ x)) = a * G.f u w + ∑ x ∈ range n, w✝ x * O.f u (Φ x) * O.f w (Φ x) + (a * G.f v w + ∑ x ∈ range n, w✝ x * O.f v (Φ x) * O.f w (Φ x)) -/ ring
  smul_l c u v := by sb; rw [mul_add]; congr 1; ring; /-> ⊢ ∑ x ∈ range n, w x * (c * O.f u (Φ x)) * O.f v (Φ x) = c * ∑ j ∈ range n, w j * O.f u (Φ j) * O.f v (Φ j) -/ sal
lemma Gw_ (G a n w Φ u v) : Gw G a n w Φ u v = a*G u v+∑ j ∈ range n, w j*O u (Φ j)*O v (Φ j) := rfl
lemma Bes.nn {B v e} (h : Bes B v e) : 0 ≤ e := by simpa using h 0
inductive Tc : (V → ℝ) → ℝ → Prop
  | one (z : V) : Tc (fun u => O z u^2) (O z z)
  | add {p q s t} {a b : ℝ} : Tc p s → Tc q t → 0 ≤ a → 0 ≤ b → Tc (fun u => a*p u+b*q u) (a*s+b*t)
lemma Tc.zero : Tc (fun _ => 0) 0 := by simpa using Tc.one 0
lemma Tc.add1 {p q s t} (h : Tc p s) (g : Tc q t) : Tc (fun u => p u+q u) (s+t) := by
  simpa using h.add g zero_le_one zero_le_one
lemma Tc.sum (n : ℕ) (z : ℕ → V) : Tc (fun u => ∑ k ∈ range n, O (z k) u^2) (∑ k ∈ range n, O (z k) (z k)) := by
  induction n with
  --> ⊢ Tc (fun u => ∑ k ∈ range 0, O.f (z k) u ^ 2) (∑ k ∈ range 0, O.f (z k) (z k))
  | zero => exact Tc.zero
  --> ih : Tc (fun u => ∑ k ∈ range n, O.f (z k) u ^ 2) (∑ k ∈ range n, O.f (z k) (z k))
  --> ⊢ Tc (fun u => ∑ k ∈ range (n + 1), O.f (z k) u ^ 2) (∑ k ∈ range (n + 1), O.f (z k) (z k))
  | succ n ih => simp only [sum_range_succ]; /-> ⊢ Tc (fun u => ∑ k ∈ range n, O.f (z k) u ^ 2 + O.f (z n) u ^ 2) (∑ k ∈ range n, O.f (z k) (z k) + O.f (z n) (z n)) -/ exact ih.add1 (.one _)
def LB (q : V → ℝ) (τ : ℝ) := ∃ p, Tc p τ ∧ ∀ u, 0 ≤ q u+p u
lemma LB.mono {q r : V → ℝ} {τ} (h : LB q τ) (g : ∀ u, q u ≤ r u) : LB r τ :=
  let ⟨p, a, b⟩ := h; ⟨p, a, fun u => by linarith [b u, g u]⟩
lemma LB.add {p q s t} {a b : ℝ} (h : LB p s) (g : LB q t) (ha : 0 ≤ a) (hb : 0 ≤ b) : LB (fun u => a*p u+b*q u) (a*s+b*t) := by
  obtain ⟨x, x1, x2⟩ := h; obtain ⟨y, y1, y2⟩ := g
  --> x : V → ℝ;  x1 : Tc x s;  x2 : ∀ (u : V), 0 ≤ p u + x u;  y : V → ℝ;  y1 : Tc y t
  --> y2 : ∀ (u : V), 0 ≤ q u + y u
  exact ⟨_, x1.add y1 ha hb, fun u => by linear_combination a*x2 u+b*y2 u⟩

structure Step where (ny : ℕ) (nx : ℕ) (nf : ℕ) (ns : ℕ) (s : ℝ) (eta : ℝ) (d : ℕ → ℝ) (P : ℕ → ℕ → ℕ → ℝ) (L : ℕ → ℕ → ℕ → ℝ) (G : ℕ → ℕ → ℕ → ℝ) (h0 : ((s > (0.0 : ℝ)) ∧ ((eta ≥ (0.0 : ℝ)) ∧ (ns ≤ nf)))) (M : ℕ → ℕ → ℕ → ℝ) (M_ : ∀ («i» : ℕ) («y» : ℕ) («b» : ℕ), M «i» «y» «b» = ((if («i» < nx) … (the rest restates the numerics in Lean)











lemma Step.e (t : Step) (y : ℕ) {S E B : SB V} {α e F} {u v v1 : V} (x : ℕ → ℝ) (h : Sand S E α t.ns F t.d)
    (hb : Bes B (v-v1) e) (hP : ∀ b < t.nf, O (F b) u = dot t.nx (t.P y b) x) (hL : ∀ b < t.nf, O (F b) v1 = dot t.nx (t.L y b) x)
    (hG : ∀ b c, t.G y b c = B (F b) (F c)) :
    ∃ z, (∀ i < t.nx, z i = x i) ∧ (∀ b < t.nf, O (F b) (u+v) = dot (t.nx+t.nf) (fun i => t.o y i b) z) ∧
    S (u+v) (u+v)+bf (t.nx+t.nf) (t.nx+t.nf) (t.Q y) z z ≤ (1+t.s)*S u u+(1+1/t.s)*α*E v v+e := by
  obtain ⟨s0, e0, n0⟩ := t.h0
  --> s0 : t.s > 0.0;  e0 : t.eta ≥ 0.0;  n0 : t.ns ≤ t.nf
  rw [z0] at s0 e0
  --> s0 : t.s > 0;  e0 : t.eta ≥ 0
  let G (b c : ℕ) := B (F b) (F c)+(if b = c then t.eta else 0)
  obtain ⟨c, c1, c2⟩ := repr (n := t.nf) (G := G) (m := fun b => O (F b) (v-v1)) (e := e)
    (fun i _ j _ => by simp only [G, B.symm (F i), eq_comm (a := i)]) (fun d => by
      --> d : ℕ → ℝ  ⊢ 2 * dot t.nf (fun b => O.f (F b) (v - v1)) d ≤ e + bf t.nf t.nf G d d
      have := hb (lc t.nf d F)
      --> this : 2 * O.f (lc t.nf d F) (v - v1) ≤ e + B.f (lc t.nf d F) (lc t.nf d F)
      rw [SB.lc_l, SB.lc2] at this
      --> this : 2 * dot t.nf (fun i => O.f (F i) (v - v1)) d ≤ e + bf t.nf t.nf (fun i j => B.f (F i) (F j)) d d
      have k : 0 ≤ ∑ i ∈ range t.nf, t.eta*(d i*d i) := snn fun i _ => mul_nonneg e0 (mul_self_nonneg _)
      simp only [G, bf_add, bf_diag]; /-> ⊢ … ≤ e + (bf t.nf t.nf (fun i j => B.f (F i) (F j)) d d + ∑ i ∈ range t.nf, t.eta * (d i * d i)) -/ linarith)
  --> c : ℕ → ℝ;  c1 : ∀ i < t.nf, O.f (F i) (v - v1) = dot t.nf (G i) c;  c2 : bf t.nf t.nf G c c ≤ e
  obtain ⟨z, zx, zc⟩ : ∃ z : ℕ → ℝ, (∀ i < t.nx, z i = x i) ∧ ∀ i, z (t.nx+i) = c i :=
    ⟨fun i => if i < t.nx then x i else c (i-t.nx), by simp +contextual, by simp⟩
  have dz (a : ℕ → ℝ) : dot t.nx a z = dot t.nx a x := dot_congr (fun _ _ => rfl) zx
  have kp (b : ℕ) (l : b < t.nf) : dot (t.nx+t.nf) (fun i => t.p i y b) z = O (F b) u := by
    bfs [t.p_, z0, dz, hP b l, add_zero]
  have km (b : ℕ) (l : b < t.nf) : dot (t.nx+t.nf) (fun i => t.M i y b) z = O (F b) v := by
    have := c1 b l
    --> this : O.f (F b) (v - v1) = dot t.nf (G b) c
    simp only [t.M_, dot_blk, z0, dz, zc, hG, Nat.add_sub_cancel_left]
    --> ⊢ (dot t.nx (t.L y b) x + dot t.nf (fun i => B.f (F b) (F i) + if b = i then t.eta else 0) fun i => c i) = O.f (F b) v
    rw [SB.sub_r, hL b l] at this; /-> this : O.f (F b) v - dot t.nx (t.L y b) x = dot t.nf (G b) c -/ linarith
  refine ⟨z, zx, fun b l => by bfs [t.o_, kp b l, km b l, SB.add_r], ?_⟩
  --> ⊢ S.f (u + v) (u + v) + bf (t.nx + t.nf) (t.nx + t.nf) (t.Q y) z z ≤ (1 + t.s) * S.f u u + (1 + 1 / t.s) * α * E.f v v + e
  have k : bf t.nf t.nf (fun i j => t.M (t.nx+j) y i) c c = bf t.nf t.nf G c c := by simp [t.M_, hG, G]
  rw [funext₂ (t.Q_ y)]; bfs [z0, zc, k, t.U_, t.wM_]
  --> ⊢ S.f (u + v) (u + v) + (0 + (0 + bf t.nf t.nf G c c) + t.s * ∑ x ∈ range t.ns, (dot (t.nx + t.nf) (fun i => t.p i y x) z - dot (t.nx + t.nf) (fun i => t.M i y x) z / t.s) * (dot (t.nx + t.nf) (fun i => t.p i y x) z - dot (t.nx + t.nf) (fun i => t.M i y x) z / t.s) - ∑ x ∈ range t.ns, t.w x * dot (t.nx + t.nf) (fun i => t.M i y x) z * dot (t.nx + t.nf) (fun i => t.M i y x) z) ≤ …
  have := h.split s0 u v
  --> this : S.f (u + v) (u + v) ≤ (1 + t.s) * S.f u u + (1 + 1 / t.s) * α * E.f v v + ∑ b ∈ range t.ns, (-t.s * O.f (F b) u ^ 2 + 2 * O.f (F b) u * O.f (F b) v + ((1 + 1 / t.s) * t.d b - 1 / t.s) * O.f (F b) v ^ 2)
  have q : ∑ b ∈ range t.ns, (-t.s*O (F b) u^2+2*O (F b) u*O (F b) v+((1+1/t.s)*t.d b-1/t.s)*O (F b) v^2) =
    ∑ b ∈ range t.ns, (t.w b*dot (t.nx+t.nf) (fun i => t.M i y b) z*dot (t.nx+t.nf) (fun i => t.M i y b) z-
    t.s*(dot (t.nx+t.nf) (fun i => t.p i y b) z-dot (t.nx+t.nf) (fun i => t.M i y b) z/t.s)^2) :=
    sc fun b l => by rw [kp b (by omega), km b (by omega), t.w_, z1]; field_simp; /-> b : ℕ;  l : b < t.ns  ⊢ t.s * O.f (F b) u * (-(t.s * O.f (F b) u) + 2 * O.f (F b) v) + O.f (F b) v ^ 2 * ((t.s + 1) * t.d b - 1) = O.f (F b) v ^ 2 * (t.s + 1) * t.d b - (t.s * O.f (F b) u - O.f (F b) v) ^ 2 -/ ring
  rw [q, sum_sub_distrib, ← mul_sum] at this; simp only [sq] at this; /-> this : S.f (u + v) (u + v) ≤ … + (∑ x ∈ range t.ns, t.w x * dot (t.nx + t.nf) (fun i => t.M i y x) z * dot (t.nx + t.nf) (fun i => t.M i y x) z - t.s * ∑ x ∈ range t.ns, (dot (t.nx + t.nf) (fun i => t.p i y x) z - dot (t.nx + t.nf) (fun i => t.M i y x) z / t.s) * (dot (t.nx + t.nf) (fun i => t.p i y x) z - dot (t.nx + t.nf) (fun i => t.M i y x) z / t.s)) -/ linarith

structure Zt where (ny : ℕ) (nz : ℕ) (nm : ℕ) (mr : ℕ) (rk : ℕ → ℕ) (Q : ℕ → ℕ → ℕ → ℝ) (Rr : ℕ → ℕ → ℕ → ℝ) (Om : ℕ → ℕ → ℕ → ℝ) (Z0 : ℕ → ℕ → ℕ → ℝ) (Z : ℕ → ℕ → ℕ → ℝ) (Z_ : ∀ («y» : ℕ) («k» : ℕ) («a» : ℕ), Z «y» «k» «a» = ((if («k» < (rk «y»)) then (Z0 «y» «k» «a») else (0.0 : ℝ)))) (Zr : ℕ → ℕ → ℕ → ℝ) (Zr_ : ∀ («i» : ℕ) («y» : ℕ) («k» : ℕ), Zr «i» «y» «k» = ((if («k» < (rk «y»)) then (∑ «a» ∈ Finset.range nm, ((Z «y» «k» «a») * (Rr «y» «i» «a»))) else (0.0 : ℝ)))) (tau : ℕ → ℝ) (tau_ : ∀ («y» : ℕ), tau «y» = ((∑ «k» ∈ Finset.range (rk «y»), (∑ «a» ∈ Finset.range nm, ((Z «y» «k» «a») * (∑ «b» ∈ Finset.range nm, ((Om «y» «a» «b») * (Z «y» «k» «b»)))))))) (h : (∀ «y» : ℕ, «y» < ny → (Numerics.psd nz fun «i» «j» : ℕ => ((Q «y» «i» «j») + (∑ «k» ∈ Finset.range (rk «y»), ((Zr «i» «y» «k») * (Zr «j» «y» «k»)))))))







lemma Zt.e (t : Zt) {y : ℕ} (l : y < t.ny) (f : ℕ → V) (h : ∀ a b, t.Om y a b = O (f a) (f b)) :
    ∃ p, Tc p (t.tau y) ∧ ∀ u z, (∀ a < t.nm, O (f a) u = dot t.nz (fun i => t.Rr y i a) z) → 0 ≤ bf t.nz t.nz (t.Q y) z z+p u := by
  refine ⟨fun u => ∑ k ∈ range (t.rk y), O (lc t.nm (t.Z y k) f) u^2, ?_, fun u z g => ?_⟩
  --> ⊢ Tc (fun u => ∑ k ∈ range (t.rk y), O.f (lc t.nm (t.Z y k) f) u ^ 2) (t.tau y)
  · convert Tc.sum _ _; /-> ⊢ t.tau y = ∑ k ∈ range (t.rk y), O.f (lc t.nm (t.Z y k) f) (lc t.nm (t.Z y k) f) -/ simp only [t.tau_, SB.lc2, h, bf_dot, dot]
  --> u : V;  z : ℕ → ℝ;  g : ∀ a < t.nm, O.f (f a) u = dot t.nz (fun i => t.Rr y i a) z
  --> ⊢ 0 ≤ bf t.nz t.nz (t.Q y) z z + (fun u => ∑ k ∈ range (t.rk y), O.f (lc t.nm (t.Z y k) f) u ^ 2) u
  · have := psd_bf (t.h y l) z
    --> this : 0 ≤ bf t.nz t.nz (fun i j => t.Q y i j + ∑ k ∈ range (t.rk y), t.Zr i y k * t.Zr j y k) z z
    bfs [] at this
    --> this : 0 ≤ bf t.nz t.nz (t.Q y) z z + ∑ x ∈ range (t.rk y), dot t.nz (fun i => t.Zr i y x) z * dot t.nz (fun i => t.Zr i y x) z
    refine this.trans_eq (congrArg _ (sc fun k l => ?_))
    --> k : ℕ;  l : k < t.rk y
    --> ⊢ dot t.nz (fun i => t.Zr i y k) z * dot t.nz (fun i => t.Zr i y k) z = O.f (lc t.nm (t.Z y k) f) u ^ 2
    bfs [t.Zr_, l, if_true, SB.lc_l, ← sq]; congr 1
    --> ⊢ ∑ x ∈ range t.nm, t.Z y k x * dot t.nz (fun i => t.Rr y i x) z = dot t.nm (fun i => O.f (f i) u) (t.Z y k)
    exact sc fun a l => by simp only [g a l, mul_comm]

structure Mol where (ns : ℕ) (m : ℕ) (n : ℕ) (nc : ℕ) (al : ℝ) (s : ℝ) (th : ℝ) (d : ℕ → ℝ) (k : ℕ → ℝ) (B0 : ℕ → ℕ → ℝ) (H0 : ℕ → ℕ → ℝ) (E : ℕ → ℕ → ℝ) (S : ℕ → ℕ → ℝ) (G : ℕ → ℕ → ℝ) (o : ℕ → ℕ → ℝ) (be : ℝ) (be_ : be  = (((1.0 : ℝ) - (((1.0 : ℝ) + ((1.0 : ℝ) / s)) * al)) - th)) (h0 : ((be > … (the rest restates the numerics in Lean)












structure Mol.Ok (M : Mol) (g : Gh) (S : SB V) (F Φ : ℕ → V) : Prop where
  s : Sand S g.E M.al M.ns F M.d
  E : ∀ i j, M.E i j = g.E (Φ i) (Φ j)
  S : ∀ i j, M.S i j = S (Φ i) (Φ j)
  G : ∀ i j, M.G i j = g.G (F i) (F j)
  o : ∀ i j, M.o i j = O (F i) (Φ j)
section
variable {M : Mol} {g : Gh} {S : SB V} {F Φ : ℕ → V}
lemma Mol.Ok.el (h : M.Ok g S F Φ) {v} (hv : ∀ t, g.E (lc M.n t Φ) v = 0) (t) :
    g.E (lc M.n t Φ+v) (lc M.n t Φ+v) ≤ ∑ j ∈ range M.n, t j^2+g.E v v := by
  have := psd_bf M.h1 t
  --> this : 0 ≤ bf M.n M.n (fun i j => (if i = j then 1.0 else 0.0) - M.E i j) t t
  bfs [z0, z1, h.E, ← SB.lc2, one_mul, ← sq] at this
  --> this : 0 ≤ ∑ x ∈ range M.n, t x ^ 2 - g.E.f (lc M.n t Φ) (lc M.n t Φ)
  rw [SB.add2, hv]; /-> ⊢ g.E.f (lc M.n t Φ) (lc M.n t Φ) + 2 * 0 + g.E.f v v ≤ ∑ j ∈ range M.n, t j ^ 2 + g.E.f v v -/ linarith
lemma Mol.Ok.bes (h : M.Ok g S F Φ) {v} (hv : ∀ t, g.E (lc M.n t Φ) v = 0) {b : ℝ} (hb : 0 < b) (f : V) :
    2*O f v ≤ b*g.E v v+(g.G f f-∑ j ∈ range M.n, O f (Φ j)^2)/b := by
  have p := h.el (v := b • v) (by simp [hv]) fun j => O f (Φ j)
  --> p : g.E.f (lc M.n (fun j => O.f f (Φ j)) Φ + b • v) (lc M.n (fun j => O.f f (Φ j)) Φ + b • v) ≤ ∑ j ∈ range M.n, O.f f (Φ j) ^ 2 + g.E.f (b • v) (b • v)
  have q := g.e f (lc M.n (fun j => O f (Φ j)) Φ+b • v)
  --> q : 2 * O.f f (lc M.n (fun j => O.f f (Φ j)) Φ + b • v) ≤ g.E.f (lc M.n (fun j => O.f f (Φ j)) Φ + b • v) (lc M.n (fun j => O.f f (Φ j)) Φ + b • v) + g.G.f f f
  rw [O.add_r, O.lc_r, O.smul_r] at q; rw [SB.smul_l, SB.smul_r] at p
  --> p : … ≤ ∑ j ∈ range M.n, O.f f (Φ j) ^ 2 + b * (b * g.E.f v v)
  --> q : 2 * ((dot M.n (fun i => O.f f (Φ i)) fun j => O.f f (Φ j)) + b * O.f f v) ≤ …
  simp only [dot, ← sq] at q
  --> q : 2 * (∑ x ∈ range M.n, O.f f (Φ x) ^ 2 + b * O.f f v) ≤ …
  rw [← sub_le_iff_le_add', le_div_iff₀ hb]; /-> ⊢ (2 * O.f f v - b * g.E.f v v) * b ≤ g.G.f f f - ∑ j ∈ range M.n, O.f f (Φ j) ^ 2 -/ linarith
lemma Mol.Ok.e (h : M.Ok g S F Φ) (u : V) : ∃ (x c : ℕ → ℝ) (v : V), (∀ i < M.m, x i = O (F (M.ns+i)) u) ∧ (∀ j < M.nc, c j = 0) ∧
    u = lc M.nc (fun i => x (M.m+i)) Φ+(lc M.n c Φ+v) ∧ (∀ t, g.E (lc M.n t Φ) v = 0) ∧
    M.th*g.E v v+∑ j ∈ range M.n, (M.k j*c j^2-2*c j*dot (M.m+M.nc) (M.B j) x)+bf (M.m+M.nc) (M.m+M.nc) M.H x x ≤ g.E u u-S u u := by
  obtain ⟨b0, n0⟩ := M.h0
  --> b0 : M.be > 0.0;  n0 : M.nc ≤ M.n
  rw [z0] at b0
  --> b0 : M.be > 0
  obtain ⟨c, c1, -⟩ := repr (n := M.n) (G := fun i j => g.E (Φ i) (Φ j)) (m := fun i => g.E (Φ i) u) (e := g.E u u)
    (fun _ _ _ _ => SB.symm ..) fun d => by
      --> d : ℕ → ℝ
      --> ⊢ 2 * dot M.n (fun i => g.E.f (Φ i) u) d ≤ g.E.f u u + bf M.n M.n (fun i j => g.E.f (Φ i) (Φ j)) d d
      rw [← SB.lc_l, ← SB.lc2]; /-> ⊢ 2 * g.E.f (lc M.n d Φ) u ≤ g.E.f u u + g.E.f (lc M.n d Φ) (lc M.n d Φ) -/ linarith [g.E.two_le (lc M.n d Φ) u g.E0]
  --> c : ℕ → ℝ;  c1 : ∀ i < M.n, g.E.f (Φ i) u = dot M.n (fun j => g.E.f (Φ i) (Φ j)) c
  obtain ⟨v, rfl⟩ : ∃ v, u = lc M.n c Φ+v := ⟨u-lc M.n c Φ, by abel⟩
  --> ⊢ ∃ x c_1 v_1, (∀ i < M.m, x i = O.f (F (M.ns + i)) (lc M.n c Φ + v)) ∧ (∀ j < M.nc, c_1 j = 0) ∧ lc M.n c Φ + v = lc M.nc (fun i => x (M.m + i)) Φ + (lc M.n c_1 Φ + v_1) ∧ (∀ (t : ℕ → ℝ), g.E.f (lc M.n t Φ) v_1 = 0) ∧ M.th * g.E.f v_1 v_1 + ∑ j ∈ range M.n, (M.k j * c_1 j ^ 2 - 2 * c_1 j * dot (M.m + M.nc) (M.B j) x) + … ≤ g.E.f (lc M.n c Φ + v) (lc M.n c Φ + v) - S.f (lc M.n c Φ + v) (lc M.n c Φ + v)
  have hv (t : ℕ → ℝ) : g.E (lc M.n t Φ) v = 0 := by
    rw [SB.lc_l]; refine sz fun i l => mul_eq_zero_of_left ?_ _
    --> i : ℕ;  l : i < M.n  ⊢ (fun i => g.E.f (Φ i) v) i = 0
    simpa [SB.lc_r] using c1 i l
  have kG (f k : V) : Gw g.G (1/M.be) M.n (fun _ => -1/M.be) Φ f k = (g.G f k-∑ j ∈ range M.n, O f (Φ j)*O k (Φ j))/M.be := by
    simp only [Gw_, mul_assoc, ← mul_sum]; /-> ⊢ 1 / M.be * g.G.f f k + -1 / M.be * ∑ i ∈ range M.n, O.f f (Φ i) * O.f k (Φ i) = … -/ ring
  --> kG : ∀ (f k : V), (Gw g.G (1 / M.be) M.n (fun x => -1 / M.be) Φ).f f k = (g.G.f f k - ∑ j ∈ range M.n, O.f f (Φ j) * O.f k (Φ j)) / M.be
  have := M.st.e 0 (S := S) (E := g.E) (α := M.al) (F := F) (B := Gw g.G (1/M.be) M.n (fun _ => -1/M.be) Φ) (u := lc M.n c Φ) (v := v) (v1 := 0) (e := M.be*g.E v v) c
  simp only [M.st_] at this
  obtain ⟨z, zc, zo, zq⟩ := this h.s (fun f => by simpa only [kG, sub_zero, sq] using h.bes hv b0 f)
    (by simp [SB.lc_r, h.o]) (by simp [dot]) (fun _ _ => by simp only [kG, h.G, h.o])
  --> z : ℕ → ℝ;  zc : ∀ i < M.n, z i = c i
  --> zo : ∀ b < M.ns + M.m, O.f (F b) (lc M.n c Φ + v) = dot (M.n + (M.ns + M.m)) (fun i => M.st.o 0 i b) z
  --> zq : S.f (lc M.n c Φ + v) (lc M.n c Φ + v) + bf (M.n + (M.ns + M.m)) (M.n + (M.ns + M.m)) (M.st.Q 0) z z ≤ (1 + M.s) * S.f (lc M.n c Φ) (lc M.n c Φ) + (1 + 1 / M.s) * M.al * g.E.f v v + M.be * g.E.f v v
  obtain ⟨x, hx⟩ : ∃ x : ℕ → ℝ, ∀ a, dot (M.n+(M.ns+M.m)) (fun i => M.X i a) z = x a := ⟨_, fun _ => rfl⟩
  refine ⟨x, fun j => if j < M.nc then 0 else c j, v, fun i l => ?_, by simp +contextual, ?_, hv, ?_⟩
  --> i : ℕ;  l : i < M.m  ⊢ x i = O.f (F (M.ns + i)) (lc M.n c Φ + v)
  · simp only [← hx, M.X_, l, if_true, zo (M.ns+i) (by omega)]
  --> ⊢ lc M.n c Φ + v = lc M.nc (fun i => x (M.m + i)) Φ + (lc M.n (fun j => if j < M.nc then 0 else c j) Φ + v)
  · rw [← add_assoc]; congr 1
    --> ⊢ lc M.n c Φ = lc M.nc (fun i => x (M.m + i)) Φ + lc M.n (fun j => if j < M.nc then 0 else c j) Φ
    have : lc M.nc (fun i => x (M.m+i)) Φ = lc M.nc c Φ := sum_congr rfl fun i l => by
      --> i : ℕ;  l : i ∈ range M.nc  ⊢ (fun i => x (M.m + i)) i • Φ i = c i • Φ i
      rw [mem_range] at l
      --> l : i < M.nc
      simp [← hx, M.X_, dot_single (show i < M.n+(M.ns+M.m) by omega), zc i (by omega)]
    obtain ⟨r, hr⟩ := Nat.exists_eq_add_of_le n0
    --> r : ℕ;  hr : M.n = M.nc + r
    rw [this, hr]; /-> ⊢ lc (M.nc + r) c Φ = lc M.nc c Φ + lc (M.nc + r) (fun j => if j < M.nc then 0 else c j) Φ -/ simp +contextual [lc, sum_range_add, sum_eq_zero]
  --> ⊢ M.th * g.E.f v v + ∑ j ∈ range M.n, (M.k j * (fun j => if j < M.nc then 0 else c j) j ^ 2 - 2 * (fun j => if j < M.nc then 0 else c j) j * dot (M.m + M.nc) (M.B j) x) + … ≤ …
  · have p := psd_bf M.h2 z
    --> p : 0 ≤ bf (M.n + (M.ns + M.m)) (M.n + (M.ns + M.m)) (fun i j => (M.st.Q 0 i j + if i < M.n then if j < M.n then M.E i j - (1.0 + M.s) * M.S i j - if i = j then if i < M.nc then 0.0 else M.k i else 0.0 else 0.0 else 0.0) - ∑ a ∈ range (M.m + M.nc), M.X i a * M.Y j a) z z
    have lz : lc M.n z Φ = lc M.n c Φ := sum_congr rfl fun i l => by rw [zc i (mem_range.1 l)]
    bfs [z0, z1, z2, M.Y_, hx, h.E, h.S, ← SB.lc2, lz, add_zero, mul_sub, sum_sub_distrib] at p
    --> p : 0 ≤ bf (M.n + (M.ns + M.m)) (M.n + (M.ns + M.m)) (M.st.Q 0) z z + (g.E.f (lc M.n c Φ) (lc M.n c Φ) - (1 + M.s) * S.f (lc M.n c Φ) (lc M.n c Φ) - ∑ i ∈ range M.n, (if i < M.nc then 0 else M.k i) * (z i * z i)) - (∑ x_1 ∈ range (M.m + M.nc), x x_1 * ∑ x_2 ∈ range (M.m + M.nc), M.H x_1 x_2 * x x_2 - ∑ x_1 ∈ range (M.m + M.nc), x x_1 * (2 * dot M.n (fun i => M.B i x_1) z))
    have k1 : ∑ j ∈ range M.n, M.k j*(if j < M.nc then 0 else c j)^2 = ∑ j ∈ range M.n, (if j < M.nc then 0 else M.k j)*(z j*z j) :=
      sc fun j l => by rw [zc j l]; /-> j : ℕ;  l : j < M.n  ⊢ M.k j * (if j < M.nc then 0 else c j) ^ 2 = (if j < M.nc then 0 else M.k j) * (c j * c j) -/ split_ifs <;> ring
    have k2 : ∑ j ∈ range M.n, 2*(if j < M.nc then 0 else c j)*dot (M.m+M.nc) (M.B j) x = ∑ a ∈ range (M.m+M.nc), x a*(2*dot M.n (fun j => M.B j a) z) := by
      unfold dot; sin; rw [sum_comm]; refine sc fun a _ => sc fun j l => ?_
      --> a : ℕ;  x✝ : a < M.m + M.nc;  j : ℕ;  l : j < M.n
      --> ⊢ (2 * if j < M.nc then 0 else c j) * (M.B j a * x a) = x a * (2 * (M.B j a * z j))
      rw [zc j l, M.B_, z0]; /-> ⊢ (2 * if j < M.nc then 0 else c j) * ((if j < M.nc then 0 else M.B0 j a) * x a) = x a * (2 * ((if j < M.nc then 0 else M.B0 j a) * c j)) -/ split_ifs <;> ring
    have b := M.be_; rw [z1] at b
    --> b : M.be = 1 - (1 + 1 / M.s) * M.al - M.th
    rw [sum_sub_distrib, k1, k2, g.E.add2, hv, bf_dot]; rw [b] at zq
    --> zq : … ≤ … + (1 - (1 + 1 / M.s) * M.al - M.th) * g.E.f v v
    --> ⊢ M.th * g.E.f v v + (∑ j ∈ range M.n, (if j < M.nc then 0 else M.k j) * (z j * z j) - ∑ a ∈ range (M.m + M.nc), x a * (2 * dot M.n (fun j => M.B j a) z)) + ∑ i ∈ range (M.m + M.nc), x i * dot (M.m + M.nc) (M.H i) x ≤ g.E.f (lc M.n c Φ) (lc M.n c Φ) + 2 * 0 + g.E.f v v - …
    simp only [dot] at p ⊢; /-> p : 0 ≤ … - (… - ∑ x_1 ∈ range (M.m + M.nc), x x_1 * (2 * ∑ x ∈ range M.n, M.B x x_1 * z x))  ⊢ M.th * g.E.f v v + (… - ∑ x_1 ∈ range (M.m + M.nc), x x_1 * (2 * ∑ x ∈ range M.n, M.B x x_1 * z x)) + ∑ i ∈ range (M.m + M.nc), x i * ∑ i_1 ∈ range (M.m + M.nc), M.H i i_1 * x i_1 ≤ … -/ linarith
end

structure Fe where (M : W.Mol) (a : ℝ) (h0 : ((a ≥ (0.0 : ℝ)) ∧ ((a < M.th) ∧ (∀ «j» : ℕ, «j» < M.n → ((«j» < M.nc) ∨ (a < (M.k «j»))))))) (ki : ℕ → ℝ) (ki_ : ∀ («j» : ℕ), ki «j» = ((if («j» < M.nc) then (0.0 : ℝ) else ((1.0 : ℝ) / ((M.k «j») - a))))) (ti : ℝ) (ti_ : ti  = ((1.0 : ℝ) / (M.th - a))) (w : ℕ → ℝ) (w_ : ∀ («j» : ℕ), w «j» = (((ki «j») - ti))) (Bk : ℕ → ℕ → ℝ) (Bk_ : ∀ («i» : ℕ) («j» : ℕ), Bk «i» «j» = (((ki «j») * (M.B «j» «i»)))) (H : ℕ → ℕ → ℝ) (H_ : ∀ («i» : ℕ) («l» : ℕ), H «i» «l» = (((M.H «i» «l») - (∑ «j» ∈ Finset.range M.n, ((Bk «i» «j») * (M.B «j» «l»))))))









lemma Fe.e (f : Fe) {g S F Φ} (h : f.M.Ok g S F Φ) (u : V) : ∃ (x : ℕ → ℝ) (v : V) (e : ℝ), (∀ i < f.M.m, x i = O (F (f.M.ns+i)) u) ∧
    u = lc f.M.nc (fun i => x (f.M.m+i)) Φ+v ∧ f.a*g.E v v+bf (f.M.m+f.M.nc) (f.M.m+f.M.nc) f.H x x+e ≤ g.E u u-S u u ∧
    Bes (Gw g.G f.ti f.M.n f.w Φ) (v-lc f.M.n (fun j => dot (f.M.m+f.M.nc) (fun i => f.Bk i j) x) Φ) e := by
  obtain ⟨x, c, v, h1, h2, h3, hv, h4⟩ := h.e u
  --> x c : ℕ → ℝ;  v : V;  h1 : ∀ i < f.M.m, x i = O.f (F (f.M.ns + i)) u;  h2 : ∀ j < f.M.nc, c j = 0
  --> h3 : u = lc f.M.nc (fun i => x (f.M.m + i)) Φ + (lc f.M.n c Φ + v)
  --> hv : ∀ (t : ℕ → ℝ), g.E.f (lc f.M.n t Φ) v = 0
  --> h4 : f.M.th * g.E.f v v + ∑ j ∈ range f.M.n, (f.M.k j * c j ^ 2 - 2 * c j * dot (f.M.m + f.M.nc) (f.M.B j) x) + bf (f.M.m + f.M.nc) (f.M.m + f.M.nc) f.M.H x x ≤ g.E.f u u - S.f u u
  obtain ⟨a0, a1, a2⟩ := f.h0
  --> a0 : f.a ≥ 0.0;  a1 : f.a < f.M.th;  a2 : ∀ j < f.M.n, j < f.M.nc ∨ f.a < f.M.k j
  rw [z0] at a0
  --> a0 : f.a ≥ 0
  let b (j : ℕ) := dot (f.M.m+f.M.nc) (f.M.B j) x
  have hb (j : ℕ) : dot (f.M.m+f.M.nc) (f.M.B j) x = b j := rfl
  clear_value b
  refine ⟨x, _, (f.M.th-f.a)*g.E v v+∑ j ∈ range f.M.n, (f.M.k j-f.a)*(c j-f.ki j*b j)^2, h1, h3, ?_, fun k => ?_⟩
  --> ⊢ f.a * g.E.f (lc f.M.n c Φ + v) (lc f.M.n c Φ + v) + … + ((f.M.th - f.a) * g.E.f v v + ∑ j ∈ range f.M.n, (f.M.k j - f.a) * (c j - f.ki j * b j) ^ 2) ≤ g.E.f u u - S.f u u
  · rw [funext₂ f.H_]; bfs [f.Bk_, hb] at h4 ⊢
    --> h4 : f.M.th * g.E.f v v + ∑ x ∈ range f.M.n, (f.M.k x * c x ^ 2 - 2 * c x * b x) + … ≤ g.E.f u u - S.f u u
    --> ⊢ … + (bf (f.M.m + f.M.nc) (f.M.m + f.M.nc) f.M.H x x - ∑ x ∈ range f.M.n, f.ki x * b x * b x) + … ≤ g.E.f u u - S.f u u
    have : ∑ j ∈ range f.M.n, (f.M.k j-f.a)*(c j-f.ki j*b j)^2+f.a*∑ j ∈ range f.M.n, c j^2 = ∑ j ∈ range f.M.n, (f.M.k j*c j^2-2*c j*b j)+∑ j ∈ range f.M.n, f.ki j*b j*b j := by
      sin; refine sc fun j l => ?_
      --> j : ℕ;  l : j < f.M.n  ⊢ … + f.a * c j ^ 2 = f.M.k j * c j ^ 2 - 2 * c j * b j + f.ki j * b j * b j
      rw [f.ki_, z0, z1]; split_ifs with q
      --> q : j < f.M.nc
      --> ⊢ (f.M.k j - f.a) * (c j - 0 * b j) ^ 2 + f.a * c j ^ 2 = f.M.k j * c j ^ 2 - 2 * c j * b j + 0 * b j * b j
      · simp [h2 j q]
      --> q : ¬j < f.M.nc
      --> ⊢ (f.M.k j - f.a) * (c j - 1 / (f.M.k j - f.a) * b j) ^ 2 + f.a * c j ^ 2 = f.M.k j * c j ^ 2 - 2 * c j * b j + 1 / (f.M.k j - f.a) * b j * b j
      · have := sub_pos.2 ((a2 j l).resolve_left q); field_simp; /-> this : 0 < f.M.k j - f.a  ⊢ ((f.M.k j - f.a) * c j - b j) ^ 2 + f.a * (f.M.k j - f.a) * c j ^ 2 = (f.M.k j - f.a) * c j * (f.M.k j * c j - b j * 2) + b j ^ 2 -/ ring
    linear_combination h4+this+f.a*h.el hv c
  --> k : V
  --> ⊢ 2 * O.f k (lc f.M.n c Φ + v - …) ≤ (f.M.th - f.a) * g.E.f v v + ∑ j ∈ range f.M.n, (f.M.k j - f.a) * (c j - f.ki j * b j) ^ 2 + (Gw g.G f.ti f.M.n f.w Φ).f k k
  · have p := h.bes hv (sub_pos.2 a1) k
    --> p : 2 * O.f k v ≤ (f.M.th - f.a) * g.E.f v v + (g.G.f k k - ∑ j ∈ range f.M.n, O.f k (Φ j) ^ 2) / (f.M.th - f.a)
    have : 2*(dot f.M.n (fun i => O k (Φ i)) c-dot f.M.n (fun i => O k (Φ i)) fun j => f.ki j*b j) ≤
        ∑ j ∈ range f.M.n, (f.M.k j-f.a)*(c j-f.ki j*b j)^2+∑ j ∈ range f.M.n, f.w j*O k (Φ j)*O k (Φ j)+f.ti*∑ j ∈ range f.M.n, O k (Φ j)^2 := by
      unfold dot; sin; refine sle fun j l => ?_
      --> j : ℕ;  l : j < f.M.n
      --> ⊢ 2 * (O.f k (Φ j) * c j - O.f k (Φ j) * (f.ki j * b j)) ≤ … + f.w j * O.f k (Φ j) * O.f k (Φ j) + f.ti * O.f k (Φ j) ^ 2
      rw [f.w_, f.ki_, z0, z1]; split_ifs with q
      --> q : j < f.M.nc
      --> ⊢ 2 * (O.f k (Φ j) * c j - O.f k (Φ j) * (0 * b j)) ≤ (f.M.k j - f.a) * (c j - 0 * b j) ^ 2 + (0 - f.ti) * O.f k (Φ j) * O.f k (Φ j) + f.ti * O.f k (Φ j) ^ 2
      · rw [h2 j q]; /-> ⊢ 2 * (O.f k (Φ j) * 0 - O.f k (Φ j) * (0 * b j)) ≤ (f.M.k j - f.a) * (0 - 0 * b j) ^ 2 + … + f.ti * O.f k (Φ j) ^ 2 -/ linarith
      --> q : ¬j < f.M.nc
      --> ⊢ 2 * (O.f k (Φ j) * c j - O.f k (Φ j) * (1 / (f.M.k j - f.a) * b j)) ≤ (f.M.k j - f.a) * (c j - 1 / (f.M.k j - f.a) * b j) ^ 2 + (1 / (f.M.k j - f.a) - f.ti) * O.f k (Φ j) * O.f k (Φ j) + f.ti * O.f k (Φ j) ^ 2
      · have := sub_pos.2 ((a2 j l).resolve_left q)
        --> this : 0 < f.M.k j - f.a
        generalize f.M.k j-f.a = r at *
        --> r : ℝ;  this : 0 < r
        --> ⊢ 2 * (O.f k (Φ j) * c j - O.f k (Φ j) * (1 / r * b j)) ≤ r * (c j - 1 / r * b j) ^ 2 + (1 / r - f.ti) * O.f k (Φ j) * O.f k (Φ j) + f.ti * O.f k (Φ j) ^ 2
        have s : 0 ≤ (r*c j-b j-O k (Φ j))^2/r := by positivity
        rw [← sub_nonneg]; refine s.trans_eq ?_; field_simp; /-> ⊢ (r * c j - b j - O.f k (Φ j)) ^ 2 = (r * c j - b j) ^ 2 + O.f k (Φ j) ^ 2 * (1 - r * f.ti) + r * O.f k (Φ j) ^ 2 * f.ti - (r * c j - b j) * O.f k (Φ j) * 2 -/ ring
    sb; simp only [Gw_, SB.lc_r, f.Bk_, dot_mul, hb]
    --> ⊢ 2 * (dot f.M.n (fun i => O.f k (Φ i)) c + O.f k v - dot f.M.n (fun i => O.f k (Φ i)) fun j => f.ki j * b j) ≤ … + (f.ti * g.G.f k k + ∑ j ∈ range f.M.n, f.w j * O.f k (Φ j) * O.f k (Φ j))
    rw [f.ti_, z1] at *; /-> this : … ≤ … + 1 / (f.M.th - f.a) * ∑ j ∈ range f.M.n, O.f k (Φ j) ^ 2  ⊢ … ≤ … + (1 / (f.M.th - f.a) * g.G.f k k + …) -/ linear_combination p+this

end
end W
namespace W noncomputable section open MeasureTheory Finset Real set_option maxRecDepth 10000 set_option maxHeartbeats 400000 set_option genInjectivity false set_option genSizeOf false set_option autoImplicit false
open scoped SchwartzMap
open Function
def RS (X : Type*) [NormedAddCommGroup X] : Submodule ℝ (X → ℝ) where
  carrier := {f | RD f}
  add_mem' := RD.add
  zero_mem' := RD.zero
  smul_mem' c f (h : RD f) := (by rd : RD fun x => c*f x)
lemma RS.rd {X : Type*} [NormedAddCommGroup X] (f : RS X) : RD fun x => f.1 x := f.2
macro_rules | `(tactic| rd0) => `(tactic| first | ((with_reducible apply RS.rd) <;> rd))
def iw {X : Type*} [NormedAddCommGroup X] [MeasureSpace X] [Good X] (w : X → ℝ) (h : PB w := by rd) : SB (RS X) where
  f u v := ∫ x, w x*(u.1 x*v.1 x)
  symm u v := ic fun x => by ring
  add_l u v z := by
    --> ⊢ ∫ (x : X), w x * (↑(u + v) x * ↑z x) = (∫ (x : X), w x * (↑u x * ↑z x)) + ∫ (x : X), w x * (↑v x * ↑z x)
    simp only [Submodule.coe_add, Pi.add_apply]; iin; /-> ⊢ ∫ (x : X), w x * ((↑u x + ↑v x) * ↑z x) = ∫ (a : X), w a * (↑u a * ↑z a) + w a * (↑v a * ↑z a) -/ exact ic fun x => by ring
  smul_l c u v := by
    --> ⊢ ∫ (x : X), w x * (↑(c • u) x * ↑v x) = c * ∫ (x : X), w x * (↑u x * ↑v x)
    simp only [Submodule.coe_smul, Pi.smul_apply, smul_eq_mul]; iin; /-> ⊢ ∫ (x : X), w x * (c * ↑u x * ↑v x) = ∫ (a : X), c * (w a * (↑u a * ↑v a)) -/ exact ic fun x => by ring
lemma iw_ {X : Type*} [NormedAddCommGroup X] [MeasureSpace X] [Good X] (w : X → ℝ) (h : PB w) (u v : RS X) : iw w h u v = ∫ x, w x*(u.1 x*v.1 x) := rfl
def ip {X : Type*} [NormedAddCommGroup X] [MeasureSpace X] [Good X] : SB (RS X) := iw fun _ => 1
lemma ip_ {X : Type*} [NormedAddCommGroup X] [MeasureSpace X] [Good X] (u v : RS X) : ip u v = ∫ x, u.1 x*v.1 x := by simp only [ip, iw_, one_mul]
lemma ip0 {X : Type*} [NormedAddCommGroup X] [MeasureSpace X] [Good X] (u : RS X) : 0 ≤ ip u u := by
  rw [ip_]; /-> ⊢ 0 ≤ ∫ (x : X), ↑u x * ↑u x -/ exact integral_nonneg fun x => mul_self_nonneg _
lemma ex_g : ∃ g : V, O g g = 1 := by
  refine ⟨gv (π/2) (by positivity), ?_⟩
  --> ⊢ O.f (gv (π / 2) ⋯) (gv (π / 2) ⋯) = 1
  have := GaussianFourier.integral_rexp_neg_mul_sq_norm (V := Space) pi_pos
  --> this : ∫ (v : Space), rexp (-π * ‖v‖ ^ 2) = (π / π) ^ (↑(Module.finrank ℝ Space) / 2)
  rw [div_self pi_ne_zero, one_rpow] at this
  --> this : ∫ (v : Space), rexp (-π * ‖v‖ ^ 2) = 1
  rw [O_, ← this]; refine ic fun x => ?_
  --> x : Space  ⊢ (gv (π / 2) ⋯) x * (gv (π / 2) ⋯) x = rexp (-π * ‖x‖ ^ 2)
  simp only [gv_, ga, ← exp_add]; /-> ⊢ rexp (-(π / 2) * ‖x‖ ^ 2 + -(π / 2) * ‖x‖ ^ 2) = rexp (-π * ‖x‖ ^ 2) -/ ring_nf
lemma ex_sl {X Y : Type*} [NormedAddCommGroup X] [NormedSpace ℝ X] [NormedAddCommGroup Y] [NormedSpace ℝ Y] [FiniteDimensional ℝ X] (f : 𝓢(Y,ℝ)) (g : X → Y) (L : X →ₗ[ℝ] Y) (h : ∀ x, g x = L x+g 0) (hn : ∀ x, ‖x‖ ≤ ‖g x‖) :
    ∃ s : 𝓢(X,ℝ), (∀ x, s x = f (g x)) ∧ ∀ e x, Dv e s x = Dv (L e) f (g x) := by
  have hg : g.HasTemperateGrowth := by
    rw [funext h]; /-> ⊢ HasTemperateGrowth fun x => L x + g 0 -/ exact L.toContinuousLinearMap.hasTemperateGrowth.add (.const _)
  refine ⟨SchwartzMap.compCLM ℝ hg ⟨1, 1, fun x => by linarith [hn x]⟩ f, fun _ => rfl, fun e x => ?_⟩
  --> e x : X  ⊢ ((Dv e) ((SchwartzMap.compCLM ℝ hg ⋯) f)) x = ((Dv (L e)) f) (g x)
  simp only [Dv_, lineDeriv, SchwartzMap.compCLM_apply, Function.comp_apply]
  --> ⊢ deriv (fun t => f (g (x + t • e))) 0 = deriv (fun t => f (g x + t • L e)) 0
  congr 1; ext t; rw [h (x+t • e), h x]; /-> t : ℝ  ⊢ f (L (x + t • e) + g 0) = f (L x + g 0 + t • L e) -/ simp [add_right_comm]
abbrev Cf (N : ℕ) := Fin N → Space
abbrev Hs (N : ℕ) := RS (Cf N)
section
variable {N : ℕ} {F G : Cf N → ℝ} {i j l : Fin N}
lemma fub {F : Cf (N+1) → ℝ} (h : Integrable F) (i : Fin (N+1)) : (∫ x, F x = ∫ y, ∫ z, F (i.insertNth y z)) ∧ ∫ x, F x = ∫ z, ∫ y, F (i.insertNth y z) := by
  have m := (volume_preserving_piFinSuccAbove (fun _ => Space) i).symm
  --> m : MeasurePreserving (⇑(MeasurableEquiv.piFinSuccAbove (fun x => Space) i).symm) volume volume
  have := (m.integrable_comp_emb (MeasurableEquiv.measurableEmbedding _)).2 h
  --> this : Integrable (F ∘ ⇑(MeasurableEquiv.piFinSuccAbove (fun x => Space) i).symm) volume
  rw [← m.integral_comp']
  --> ⊢ ∫ (x : Space × (Fin N → Space)), F ((MeasurableEquiv.piFinSuccAbove (fun x => Space) i).symm x) ∂volume = … ∧ ∫ (x : Space × (Fin N → Space)), F ((MeasurableEquiv.piFinSuccAbove (fun x => Space) i).symm x) ∂volume = …
  exact ⟨integral_prod _ this, integral_prod_symm _ this⟩
lemma sleq (i : Fin N) (hF : RD F) (hG : RD G) (h : ∀ x, ∫ y, F (update x i y) = ∫ y, G (update x i y)) : ∫ x, F x = ∫ x, G x := by
  obtain _ | N := N
  --> F G : Cf 0 → ℝ;  i : Fin 0
  --> h : ∀ (x : Fin 0 → Space), ∫ (y : Space), F (update x i y) = ∫ (y : Space), G (update x i y)
  --> ⊢ ∫ (x : Cf 0), F x = ∫ (x : Cf 0), G x
  · exact i.elim0
  --> F G : Cf (N + 1) → ℝ;  i : Fin (N + 1)
  --> h : ∀ (x : Fin (N + 1) → Space), ∫ (y : Space), F (update x i y) = ∫ (y : Space), G (update x i y)
  --> ⊢ ∫ (x : Cf (N + 1)), F x = ∫ (x : Cf (N + 1)), G x
  rw [(fub hF.i i).2, (fub hG.i i).2]
  --> ⊢ ∫ (z : Fin N → Space) (y : Space), F (i.insertNth y z) = ∫ (z : Fin N → Space) (y : Space), G (i.insertNth y z)
  exact ic fun z => by simpa using h (i.insertNth 0 z)
lemma int_perm (F : Cf N → ℝ) (p : Equiv.Perm (Fin N)) : ∫ x : Cf N, F (x ∘ p) = ∫ x, F x :=
  (volume_preserving_arrowCongr' p.symm (MeasurableEquiv.refl Space) (.id _)).integral_comp' F
lemma PB.ap {u : Space → ℝ} (h : PB u) (i : Fin N) : PB fun x : Cf N => u (x i) := h.comp1 (continuous_apply i) fun x => norm_le_pi_norm x i
lemma PB.apv (u : V) (i : Fin N) : PB fun x : Cf N => u (x i) := (RD.sch u).pb.ap i
lemma le_up (x : Cf N) (i y) : ‖y‖ ≤ ‖update x i y‖ := by simpa using norm_le_pi_norm (update x i y) i
lemma RD.up (h : RD F) (x i) : RD fun y => F (update x i y) := h.comp1 (by fun_prop) (le_up x i)
lemma RS.up (f : Hs N) (x i) : RD fun y => f.1 (update x i y) := RD.up f.2 x i
lemma RD.up2 (h : RD F) (n : i ≠ j) (x) : RD fun p : Space × Space => F (update (update x i p.1) j p.2) :=
  h.comp1 (by fun_prop) fun p => max_le (by simpa [n] using norm_le_pi_norm (update (update x i p.1) j p.2) i) (le_up _ _ _)
lemma PB.v1 (u : V) : PB fun p : Space × Space => u p.1 := (RD.sch u).pb.comp1 continuous_fst norm_fst_le
lemma PB.v2 (u : V) : PB fun p : Space × Space => u p.2 := (RD.sch u).pb.comp1 continuous_snd norm_snd_le
macro_rules | `(tactic| rd0) => `(tactic| first | ((with_reducible apply PB.apv) <;> rd) | ((with_reducible apply RS.up) <;> rd) | ((with_reducible apply PB.v1) <;> rd) | ((with_reducible apply PB.v2) <;> rd))
lemma RD.I {u : Space → ℝ} (h : RD F) (hu : RD u) (i : Fin N) : RD fun x : Cf N => u (x i)*∫ y, F (update x i y) := by
  have := ((hu.prod h).comp1 (g := fun p : Cf N × Space => (p.1 i, update p.1 i p.2)) (by fun_prop) fun p => max_le ((pi_norm_le_iff_of_nonneg (norm_nonneg _)).2 fun j => by
    --> p : Cf N × Space;  j : Fin N  ⊢ ‖p.1 j‖ ≤ ‖(p.1 i, update p.1 i p.2)‖
    by_cases e : j = i
    --> e : j = i
    · rw [e]; /-> ⊢ ‖p.1 i‖ ≤ ‖(p.1 i, update p.1 i p.2)‖ -/ exact le_max_left _ _
    --> e : ¬j = i
    · exact le_max_of_le_right (by simpa [e] using norm_le_pi_norm (update p.1 i p.2) j)) (le_max_of_le_right (le_up _ _ _))).int
  --> this : RD fun x => ∫ (y : Space), u ((x, y).1 i, update (x, y).1 i (x, y).2).1 * F ((x, y).1 i, update (x, y).1 i (x, y).2).2
  simpa only [integral_const_mul] using this
lemma RD.pm (h : RD F) (p : Equiv.Perm (Fin N)) : RD fun x : Cf N => F (x ∘ p) :=
  h.comp1 (by fun_prop) fun x => (pi_norm_le_iff_of_nonneg (norm_nonneg _)).2 fun j => by simpa using norm_le_pi_norm (x ∘ p) (p.symm j)
lemma int_I {g : V} (hg : O g g = 1) (h : RD F) (i : Fin N) : ∫ x : Cf N, g (x i)*g (x i)*∫ y, F (update x i y) = ∫ x, F x :=
  sleq i (h.I (u := fun x => g x*g x) (by rd) i) h fun x => by simp [integral_mul_const, ← O_, hg]
def el (i : Fin N) (u v : V) : Hs N →ₗ[ℝ] Hs N where
  toFun f := ⟨fun x => u (x i)*∫ y, v y*f.1 (update x i y), by
    --> ⊢ (fun x => u (x i) * ∫ (y : Space), v y * ↑f (update x i y)) ∈ Hs N
    have := RD.I (F := fun x => v (x i)*f.1 x) (by rd) (RD.sch u) i
    --> this : RD fun x => u (x i) * ∫ (y : Space), v (update x i y i) * ↑f (update x i y)
    simp only [update_self] at this; /-> this : RD fun x => u (x i) * ∫ (y : Space), v y * ↑f (update x i y) -/ exact this⟩
  map_add' f g := by
    --> ⊢ ⟨fun x => u (x i) * ∫ (y : Space), v y * ↑(f + g) (update x i y), ⋯⟩ = ⟨fun x => u (x i) * ∫ (y : Space), v y * ↑f (update x i y), ⋯⟩ + ⟨fun x => u (x i) * ∫ (y : Space), v y * ↑g (update x i y), ⋯⟩
    ext x; simp only [Submodule.coe_add, Pi.add_apply, mul_add]; ilin; /-> x : Cf N  ⊢ u (x i) * ((∫ (a : Space), v a * ↑f (update x i a)) + ∫ (a : Space), v a * ↑g (update x i a)) = (u (x i) * ∫ (a : Space), v a * ↑f (update x i a)) + u (x i) * ∫ (a : Space), v a * ↑g (update x i a) -/ ring
  map_smul' c f := by
    --> ⊢ ⟨fun x => u (x i) * ∫ (y : Space), v y * ↑(c • f) (update x i y), ⋯⟩ = (RingHom.id ℝ) c • ⟨fun x => u (x i) * ∫ (y : Space), v y * ↑f (update x i y), ⋯⟩
    ext x; /-> x : Cf N  ⊢ ↑… x = ↑((RingHom.id ℝ) c • …) x -/ simp [mul_left_comm _ c, integral_const_mul]
def sg (i j : Fin N) : Hs N →ₗ[ℝ] Hs N where
  toFun f := ⟨fun x => f.1 (x ∘ Equiv.swap i j), RD.pm f.2 _⟩
  map_add' _ _ := rfl
  map_smul' _ _ := rfl
variable (u v a b : V) (f g : Hs N)
lemma el_ (x) : (el i u v f).1 x = u (x i)*∫ y, v y*f.1 (update x i y) := rfl
lemma sg_ (x) : (sg i j f).1 x = f.1 (x ∘ Equiv.swap i j) := rfl
lemma el_el : el i u v (el i a b f) = O v a • el i u b f := by
  ext x; /-> x : Cf N  ⊢ ↑((el i u v) ((el i a b) f)) x = ↑(O.f v a • (el i u b) f) x -/ simp [el_, ← mul_assoc, integral_mul_const, O_, mul_comm (u _)]
lemma el_adj : ip (el i u v f) g = ip f (el i v u g) := by
  rw [ip_, ip_]; refine sleq i (by rd) (by rd) fun x => ?_
  --> x : Fin N → Space
  --> ⊢ ∫ (y : Space), ↑((el i u v) f) (update x i y) * ↑g (update x i y) = ∫ (y : Space), ↑f (update x i y) * ↑((el i v u) g) (update x i y)
  simp only [el_, update_self, update_idem]
  --> ⊢ ∫ (y : Space), (u y * ∫ (y : Space), v y * ↑f (update x i y)) * ↑g (update x i y) = ∫ (y : Space), ↑f (update x i y) * (v y * ∫ (y : Space), u y * ↑g (update x i y))
  generalize hA : ∫ y, v y*f.1 (update x i y) = A
  --> A : ℝ;  hA : ∫ (y : Space), v y * ↑f (update x i y) = A
  --> ⊢ ∫ (y : Space), u y * A * ↑g (update x i y) = …
  generalize hB : ∫ y, u y*g.1 (update x i y) = B
  --> B : ℝ;  hB : ∫ (y : Space), u y * ↑g (update x i y) = B
  --> ⊢ ∫ (y : Space), u y * A * ↑g (update x i y) = ∫ (y : Space), ↑f (update x i y) * (v y * B)
  trans A*B
  --> ⊢ ∫ (y : Space), u y * A * ↑g (update x i y) = A * B
  · rw [← hB, ← integral_const_mul]; /-> ⊢ ∫ (y : Space), u y * A * ↑g (update x i y) = ∫ (a : Space), A * (u a * ↑g (update x i a)) -/ exact ic fun x => by ring
  --> ⊢ A * B = ∫ (y : Space), ↑f (update x i y) * (v y * B)
  · rw [← hA, ← integral_mul_const]; /-> ⊢ ∫ (a : Space), v a * ↑f (update x i a) * B = ∫ (y : Space), ↑f (update x i y) * (v y * B) -/ exact ic fun x => by ring
lemma el2_ (n : i ≠ j) (x) : (el i u v (el j a b f)).1 x = u (x i)*a (x j)*∫ p : Space × Space, v p.1*b p.2*f.1 (update (update x i p.1) j p.2) := by
  have := RD.up2 (RS.rd f) n x
  --> this : RD fun p => ↑f (update (update x i p.1) j p.2)
  have : Integrable fun p : Space × Space => v p.1*b p.2*f.1 (update (update x i p.1) j p.2) := by rd
  rw [Measure.volume_eq_prod, integral_prod _ this]
  --> ⊢ ↑((el i u v) ((el j a b) f)) x = u (x i) * a (x j) * ∫ (x_1 : Space) (y : Space), v (x_1, y).1 * b (x_1, y).2 * ↑f (update (update x i (x_1, y).1) j (x_1, y).2)
  simp only [el_, update_of_ne n.symm, ← integral_const_mul]
  --> ⊢ ∫ (a_1 : Space) (a_2 : Space), u (x i) * (v a_1 * (a (x j) * (b a_2 * ↑f (update (update x i a_1) j a_2)))) = ∫ (a_1 : Space) (a_2 : Space), u (x i) * a (x j) * (v a_1 * b a_2 * ↑f (update (update x i a_1) j a_2))
  exact ic fun x => ic fun y => by ring
lemma int_sw (F : Space × Space → ℝ) : ∫ p : Space × Space, F (p.2, p.1) = ∫ p, F p := integral_prod_swap F
lemma el_comm (n : i ≠ j) : el i u v (el j a b f) = el j a b (el i u v f) := by
  ext x; rw [el2_ _ _ _ _ _ n, el2_ _ _ _ _ _ n.symm, ← int_sw]
  --> x : Cf N
  --> ⊢ u (x i) * a (x j) * ∫ (p : Space × Space), v (p.2, p.1).1 * b (p.2, p.1).2 * ↑f (update (update x i (p.2, p.1).1) j (p.2, p.1).2) = a (x j) * u (x i) * ∫ (p : Space × Space), b p.1 * v p.2 * ↑f (update (update x j p.1) i p.2)
  simp only [update_comm n, mul_comm]
lemma sg_el : sg j l (el i u v f) = el (Equiv.swap j l i) u v (sg j l f) := by
  ext x; /-> x : Cf N  ⊢ ↑((sg j l) ((el i u v) f)) x = ↑((el ((Equiv.swap j l) i) u v) ((sg j l) f)) x -/ simp only [sg_, el_, update_comp_equiv, Equiv.symm_apply_apply, comp_apply]
lemma sg_el2 (n : i ≠ j) : sg i j (el i u v (el j a b f)) = el i a v (el j u b f) := by
  ext x
  --> x : Cf N  ⊢ ↑((sg i j) ((el i u v) ((el j a b) f))) x = ↑((el i a v) ((el j u b) f)) x
  have h (p q : Space) : update (update (x ∘ Equiv.swap i j) i p) j q = update (update x i p) j q := by
    ext1 k; simp only [update_apply, Function.comp_apply, Equiv.swap_apply_def]; /-> k : Fin N  ⊢ (if k = j then q else if k = i then p else x (if k = i then j else if k = j then i else k)) = if k = j then q else if k = i then p else x k -/ split_ifs <;> rfl
  simp [sg_, el2_ _ _ _ _ _ n, h, mul_comm]
lemma sg_sg : sg i j (sg i j f) = f := by ext x; /-> x : Cf N  ⊢ ↑((sg i j) ((sg i j) f)) x = ↑f x -/ simp [sg_, comp_def]
lemma sg_adj : ip (sg i j f) g = ip f (sg i j g) := by
  rw [ip_, ip_, ← int_perm _ (Equiv.swap i j)]; /-> ⊢ ∫ (x : Cf N), ↑((sg i j) f) (x ∘ ⇑(Equiv.swap i j)) * ↑g (x ∘ ⇑(Equiv.swap i j)) = ∫ (x : Cf N), ↑f x * ↑((sg i j) g) x -/ simp [sg_, comp_def]
lemma sg_3 (a : i ≠ j) (b : i ≠ l) (c : j ≠ l) : sg i j (sg i l f) = sg i l (sg j l f) := by
  ext x; simp only [sg_]; refine congrArg f.1 (funext fun k => congrArg x ?_); simp only [Function.comp_apply, Equiv.swap_apply_def]; /-> x : Cf N;  k : Fin N  ⊢ (if (if k = i then l else if k = l then i else k) = i then j else if (if k = i then l else if k = l then i else k) = j then i else if k = i then l else if k = l then i else k) = if (if k = j then l else if k = l then j else k) = i then l else if (if k = j then l else if k = l then j else k) = l then i else if k = j then l else if k = l then j else k -/ grind
lemma el_ex (n : i ≠ j) : ip (el i u v f) (sg i j (el i a b f)) = ip (el i b v f) (el j a u f) := by
  rw [sg_el, Equiv.swap_apply_left, ← el_adj, ← sg_adj, ← el_comm _ _ _ _ _ n, sg_el2 _ _ _ _ _ n, el_comm _ _ _ _ _ n, el_adj]
lemma el_g {z : V} (h : O z z = 1) : ip (el i z u f) (el i z v g) = ip f (el i u v g) := by rw [el_adj, el_el, h, one_smul]
lemma el_g2 {z : V} (h : O z z = 1) (n : i ≠ j) : ip (el i u v f) (el j a b f) = ip (el i z u (el j z b f)) (el i z v (el j z a f)) := by
  rw [el_g _ _ _ _ h, el_comm _ _ _ _ _ n, el_g _ _ _ _ h, ← el_adj, ip.symm]
lemma opp (t : Finset (Fin N)) (hi : i ∉ t) (h : ∀ j ∈ t, ∀ l ∈ t, j ≠ l → sg j l f = -f) : ∑ j ∈ t, ip f (sg i j f) ≤ ip f f := by
  have h1 : ∀ j ∈ t, ∀ l ∈ t, ip (sg i j f) (sg i l f) = (if j = l then ip f f+ip f (sg i l f) else 0)-ip f (sg i l f) := fun j a l b => by
    --> j : Fin N;  a : j ∈ t;  l : Fin N;  b : l ∈ t
    --> ⊢ ip.f ((sg i j) f) ((sg i l) f) = (if j = l then ip.f f f + ip.f f ((sg i l) f) else 0) - ip.f f ((sg i l) f)
    rw [sg_adj]; split_ifs with e
    --> e : j = l  ⊢ ip.f f ((sg i j) ((sg i l) f)) = ip.f f f + ip.f f ((sg i l) f) - ip.f f ((sg i l) f)
    · simp [e, sg_sg]
    --> e : ¬j = l  ⊢ ip.f f ((sg i j) ((sg i l) f)) = 0 - ip.f f ((sg i l) f)
    · rw [sg_3 _ (by grind) (by grind) e, h j a l b e]; /-> ⊢ ip.f f ((sg i l) (-f)) = 0 - ip.f f ((sg i l) f) -/ simp
  have h2 := sum_congr rfl fun j a => sum_congr rfl (h1 j a)
  --> h2 : ∑ j ∈ t, ∑ x ∈ t, ip.f ((sg i j) f) ((sg i x) f) = ∑ j ∈ t, ∑ x ∈ t, ((if j = x then ip.f f f + ip.f f ((sg i x) f) else 0) - ip.f f ((sg i x) f))
  have h3 := ip0 (f-∑ j ∈ t, sg i j f)
  --> h3 : 0 ≤ ip.f (f - ∑ j ∈ t, (sg i j) f) (f - ∑ j ∈ t, (sg i j) f)
  have h4 : ip (∑ j ∈ t, sg i j f) (∑ j ∈ t, sg i j f) = ∑ j ∈ t, ∑ l ∈ t, ip (sg i j f) (sg i l f) := by sb <;> exact sum_comm
  rw [ip.sub2, h4, h2] at h3
  --> h3 : 0 ≤ ip.f f f - 2 * ip.f f (∑ j ∈ t, (sg i j) f) + ∑ j ∈ t, ∑ x ∈ t, ((if j = x then ip.f f f + ip.f f ((sg i x) f) else 0) - ip.f f ((sg i x) f))
  simp [sum_add_distrib] at h3
  --> h3 : 0 ≤ ip.f f f - 2 * ∑ i_1 ∈ t, ip.f f ((sg i i_1) f) + (↑(#t) * ip.f f f + ∑ i_1 ∈ t, ip.f f ((sg i i_1) f) - ↑(#t) * ∑ i_1 ∈ t, ip.f f ((sg i i_1) f))
  nlinarith [Nat.cast_nonneg (α := ℝ) t.card]
def Anti (lb : Fin N → Bool) (f : Hs N) := ∀ i j, i ≠ j → lb i = lb j → sg i j f = -f
lemma pauli {lb} (h : Anti lb f) : ∑ i, ip f (el i u u f) ≤ 2*O u u*ip f f := by
  suffices ∀ c, ∑ i with lb i = c, ip f (el i u u f) ≤ O u u*ip f f by
    --> this : ∀ (c : Bool), ∑ i with lb i = c, ip.f f ((el i u u) f) ≤ O.f u u * ip.f f f
    rw [← sum_fiberwise _ lb, Fintype.sum_bool]; /-> ⊢ ∑ i with lb i = true, ip.f f ((el i u u) f) + ∑ i with lb i = false, ip.f f ((el i u u) f) ≤ 2 * O.f u u * ip.f f f -/ linarith [this true, this false]
  intro c
  --> c : Bool
  set t := univ.filter fun i => lb i = c
  --> ⊢ ∑ i ∈ t, ip.f f ((el i u u) f) ≤ O.f u u * ip.f f f
  obtain ⟨P, hP⟩ : ∃ P, P = ∑ i ∈ t, el i u u f := ⟨_, rfl⟩
  have h0 : ∑ i ∈ t, ip f (el i u u f) = ip f P := by simp [hP]
  have h1 : ip P P = O u u*ip f P := by
    nth_rw 1 [hP]; rw [← h0, mul_sum]; sb; refine sum_congr rfl fun i a => ?_
    --> i : Fin N;  a : i ∈ t  ⊢ ip.f ((el i u u) f) P = O.f u u * ip.f f ((el i u u) f)
    rw [hP]; sb; rw [sum_eq_single_of_mem i a, el_adj, el_el]; /-> ⊢ ip.f f (O.f u u • (el i u u) f) = O.f u u * ip.f f ((el i u u) f) -/ sb
    --> ⊢ ∀ b ∈ t, b ≠ i → ip.f ((el i u u) f) ((el b u u) f) = 0
    intro j b n
    --> j : Fin N;  b : j ∈ t;  n : j ≠ i  ⊢ ip.f ((el i u u) f) ((el j u u) f) = 0
    have := sg_adj (i := i) (j := j) f (el i u u (el j u u f))
    --> this : ip.f ((sg i j) f) ((el i u u) ((el j u u) f)) = ip.f f ((sg i j) ((el i u u) ((el j u u) f)))
    rw [sg_el2 _ _ _ _ _ n.symm, h i j n.symm (by simp_all [t])] at this
    --> this : ip.f (-f) ((el i u u) ((el j u u) f)) = ip.f f ((el i u u) ((el j u u) f))
    rw [el_adj]; sb at this; /-> this : -ip.f f ((el i u u) ((el j u u) f)) = ip.f f ((el i u u) ((el j u u) f))  ⊢ ip.f f ((el i u u) ((el j u u) f)) = 0 -/ linarith
  have h2 := discrim_le_zero (a := ip f f) (b := 2*ip f P) (c := ip P P) fun s => by
    --> s : ℝ  ⊢ 0 ≤ ip.f f f * (s * s) + 2 * ip.f f P * s + ip.f P P
    have := ip0 (s • f+P); rw [ip.add2] at this; sb at this; /-> this : 0 ≤ s * (s * ip.f f f) + 2 * (s * ip.f f P) + ip.f P P -/ linarith
  --> h2 : discrim (ip.f f f) (2 * ip.f f P) (ip.f P P) ≤ 0
  rw [h0]; rw [discrim, h1] at h2
  --> h2 : (2 * ip.f f P) ^ 2 - 4 * ip.f f f * (O.f u u * ip.f f P) ≤ 0  ⊢ ip.f f P ≤ O.f u u * ip.f f f
  by_contra! c
  --> c : O.f u u * ip.f f f < ip.f f P  ⊢ False
  have := mul_nonneg (O0 u) (ip0 f)
  --> this : 0 ≤ O.f u u * ip.f f f
  nlinarith
lemma spin {lb : Fin N → Bool} (p : Fin N → Hs N) (h : ∀ j l, j ≠ l → lb j = lb l → ∀ i, sg j l (p i) = -p (Equiv.swap j l i)) :
    0 ≤ ∑ i, (3*ip (p i) (p i)-∑ j ∈ univ.erase i, (ip (p i) (p j)+2*ip (p i) (sg i j (p i)))) := by
  obtain ⟨P, hP⟩ : ∃ P, P = ∑ i, (if lb i then (1:ℝ) else -1) • p i := ⟨_, rfl⟩
  refine (ip0 P).trans ?_
  --> ⊢ ip.f P P ≤ …
  nth_rw 1 [hP]; sb; refine sum_le_sum fun i _ => ?_
  --> i : Fin N;  x✝ : i ∈ univ
  --> ⊢ (if lb i = true then 1 else -1) * ip.f (p i) P ≤ 3 * ip.f (p i) (p i) - …
  have h1 := opp (i := i) (p i) ((univ.erase i).filter fun j => lb j ≠ lb i) (by simp) fun j a l b n => by
    --> j : Fin N;  a : j ∈ {j ∈ univ.erase i | lb j ≠ lb i};  l : Fin N
    --> b : l ∈ {j ∈ univ.erase i | lb j ≠ lb i};  n : j ≠ l  ⊢ (sg j l) (p i) = -p i
    simp only [mem_filter, mem_erase] at a b
    --> a : (j ≠ i ∧ j ∈ univ) ∧ lb j ≠ lb i;  b : (l ≠ i ∧ l ∈ univ) ∧ lb l ≠ lb i
    rw [h j l n (by have := a.2; have := b.2; generalize lb i = p, lb j = q, lb l = r at *; cases p <;> cases q <;> cases r <;> simp_all), Equiv.swap_apply_of_ne_of_ne a.1.1.symm b.1.1.symm]
  --> h1 : ∑ j ∈ univ.erase i with lb j ≠ lb i, ip.f (p i) ((sg i j) (p i)) ≤ ip.f (p i) (p i)
  have h2 : (if lb i then (1:ℝ) else -1)*ip (p i) P = ip (p i) (p i)+∑ j ∈ univ.erase i, (2*(if lb j ≠ lb i then ip (p i) (sg i j (p i)) else 0)-(ip (p i) (p j)+2*ip (p i) (sg i j (p i)))) := by
    rw [hP]; sb; rw [mul_sum, ← add_sum_erase _ _ (mem_univ i)]; congr 1
    --> ⊢ (if lb i = true then 1 else -1) * ((if lb i = true then 1 else -1) * ip.f (p i) (p i)) = ip.f (p i) (p i)
    · split_ifs <;> ring
    --> ⊢ ∑ x ∈ univ.erase i, (if lb i = true then 1 else -1) * ((if lb x = true then 1 else -1) * ip.f (p i) (p x)) = …
    refine sum_congr rfl fun j n => ?_
    --> j : Fin N;  n : j ∈ univ.erase i
    --> ⊢ (if lb i = true then 1 else -1) * ((if lb j = true then 1 else -1) * ip.f (p i) (p j)) = … - …
    have := fun e => h i j (ne_of_mem_erase n).symm e i
    --> this : lb i = lb j → (sg i j) (p i) = -p ((Equiv.swap i j) i)
    revert this; /-> ⊢ (lb i = lb j → (sg i j) (p i) = -p ((Equiv.swap i j) i)) → … -/ cases lb i <;> cases lb j <;> intro e <;> simp at e <;> simp [*] <;> ring
  rw [h2, sum_sub_distrib, ← mul_sum]; rw [sum_filter] at h1; /-> h1 : (∑ a ∈ univ.erase i, if lb a ≠ lb i then ip.f (p i) ((sg i a) (p i)) else 0) ≤ ip.f (p i) (p i)  ⊢ ip.f (p i) (p i) + ((2 * ∑ i_1 ∈ univ.erase i, if lb i_1 ≠ lb i then ip.f (p i) ((sg i i_1) (p i)) else 0) - ∑ x ∈ univ.erase i, (ip.f (p i) (p x) + 2 * ip.f (p i) ((sg i x) (p i)))) ≤ … -/ linarith
lemma bess (k : ℕ) (z : ℕ → V) (h : ∀ x, bf k k (fun a b => O (z a) (z b)) x x ≤ dot k x x) : ∑ c ∈ range k, ip f (el i (z c) (z c) f) ≤ ip f f := by
  obtain ⟨g, hg⟩ := ex_g
  --> g : V;  hg : O.f g g = 1
  have h1 := ip0 (f-∑ c ∈ range k, el i (z c) (z c) f)
  --> h1 : 0 ≤ ip.f (f - ∑ c ∈ range k, (el i (z c) (z c)) f) (f - ∑ c ∈ range k, (el i (z c) (z c)) f)
  have h2 : ∑ a ∈ range k, ∑ b ∈ range k, O (z a) (z b)*ip (el i g (z a) f) (el i g (z b) f) ≤ ∑ a ∈ range k, ip (el i g (z a) f) (el i g (z a) f) := by
    simp only [ip_]; iin; refine ile fun x => le_trans (le_of_eq ?_) (h fun a => (el i g (z a) f).1 x)
    --> x : Cf N
    --> ⊢ ∑ i_1 ∈ range k, ∑ i_2 ∈ range k, O.f (z i_1) (z i_2) * (↑((el i g (z i_1)) f) x * ↑((el i g (z i_2)) f) x) = bf k k (fun a b => O.f (z a) (z b)) (fun a => ↑((el i g (z a)) f) x) fun a => ↑((el i g (z a)) f) x
    unfold bf; /-> ⊢ … = ∑ i_1 ∈ range k, ∑ j ∈ range k, (fun a => ↑((el i g (z a)) f) x) i_1 * (fun a b => O.f (z a) (z b)) i_1 j * (fun a => ↑((el i g (z a)) f) x) j -/ sring
  simp only [el_g _ _ _ _ hg] at h2
  --> h2 : ∑ x ∈ range k, ∑ x_1 ∈ range k, O.f (z x) (z x_1) * ip.f f ((el i (z x) (z x_1)) f) ≤ ∑ x ∈ range k, ip.f f ((el i (z x) (z x)) f)
  rw [ip.sub2] at h1; sb at h1; simp only [el_adj, el_el] at h1; sb at h1
  --> h1 : 0 ≤ ip.f f f - 2 * ∑ i_1 ∈ range k, ip.f f ((el i (z i_1) (z i_1)) f) + ∑ x ∈ range k, ∑ x_1 ∈ range k, O.f (z x_1) (z x) * ip.f f ((el i (z x_1) (z x)) f)
  first | linarith | (rw [sum_comm] at h2; linarith)
lemma sum_off2 (F : Fin N → Fin N → ℝ) : ∑ i, ∑ j ∈ univ.erase i, F i j = ∑ i, ∑ j ∈ Iio i, (F i j+F j i) := by
  have : ∑ i, ∑ j ∈ Iio i, F j i = ∑ i, ∑ j ∈ Ioi i, F i j := sum_comm' (by simp)
  simp only [sum_add_distrib, this]; rw [← sum_add_distrib]; refine sum_congr rfl fun i _ => ?_
  rw [← sum_union (disjoint_Ioi_Iio i).symm]; congr 1; ext j; simp
end

end
end W
namespace W noncomputable section open MeasureTheory Finset Real set_option maxRecDepth 10000 set_option maxHeartbeats 400000 set_option genInjectivity false set_option genSizeOf false set_option autoImplicit false
open scoped SchwartzMap
open Function
structure Du where (n : ℕ) (mx : ℕ) (s0 : ℕ → ℕ) (r : ℕ → ℕ) (en : ℕ → ℕ → ℕ) (ps : ℕ → ℕ) (L : ℕ → ℕ → ℝ) (s : ℕ → ℕ) (s_ : ∀ («p» : ℕ), s «p» = (((s0 «p») % (4 : ℕ)))) (f0 : ℕ → ℕ → ℝ) (f0_ : ∀ («p» : ℕ) («q» : ℕ), f0 «p» «q» = ((∑ «l» ∈ Finset.range (r (s «p»)), ((L «p» «l») * (L «q» «l»))))) (t : ℕ → ℕ → ℝ) (t_ : ∀ («p» : ℕ) («j» : ℕ), t «p» «j» = ((if ((en (s «p») «j») ≤ «p») then (f0 «p» (en (s «p») «j»)) else (0.0 : ℝ)))) (h : ℕ → ℕ → ℝ) (h_ : ∀ («p» : ℕ) («q» : ℕ), h «p» «q» = ((if ((en (s «p») (ps «q»)) = «q») then (t «p» (ps «q»)) else (f0 «p» «q»)))) (f : ℕ → ℕ → ℝ) (f_ : ∀ («p» : ℕ) («q» : ℕ), f «p» «q» = ((if ((s «p») = (s «q»)) then (if («q» ≤ «p») then (h «p» «q») else (h «q» «p»)) else (0.0 : ℝ))))








lemma Du.e (y : Du) {n} {A : ℕ → ℕ → ℝ} (h : ∀ x, 0 ≤ bf n n A x x) : 0 ≤ ∑ p ∈ range n, ∑ q ∈ range n, y.f p q*A p q := by
  have h1 (p q : ℕ) (l : q ≤ p) : y.h p q = y.f0 p q := by
    rw [y.h_, y.t_]; /-> ⊢ (if y.en (y.s p) (y.ps q) = q then if y.en (y.s p) (y.ps q) ≤ p then y.f0 p (y.en (y.s p) (y.ps q)) else 0.0 else y.f0 p q) = y.f0 p q -/ split_ifs <;> simp_all
  let x (c l p : ℕ) := if y.s p = c then y.L p l else 0
  have h2 (p q : ℕ) : y.f p q = ∑ c ∈ range 4, ∑ l ∈ range (y.r c), x c l p*x c l q := by
    rw [sum_eq_single_of_mem (y.s p) (by rw [y.s_, mem_range]; omega) fun c _ n => by simp [x, n.symm], y.f_]
    --> ⊢ (if y.s p = y.s q then if q ≤ p then y.h p q else y.h q p else 0.0) = ∑ l ∈ range (y.r (y.s p)), x (y.s p) l p * x (y.s p) l q
    split_ifs with a b
    --> a : y.s p = y.s q;  b : q ≤ p  ⊢ y.h p q = ∑ l ∈ range (y.r (y.s p)), x (y.s p) l p * x (y.s p) l q
    · simp [h1 _ _ b, y.f0_, x, a]
    --> a : y.s p = y.s q;  b : ¬q ≤ p  ⊢ y.h q p = ∑ l ∈ range (y.r (y.s p)), x (y.s p) l p * x (y.s p) l q
    · simp [h1 q p (by omega), y.f0_, x, a, mul_comm]
    --> a : ¬y.s p = y.s q  ⊢ 0.0 = ∑ l ∈ range (y.r (y.s p)), x (y.s p) l p * x (y.s p) l q
    · simp [x, Ne.symm a]
  simp only [h2, sum_mul]; rw [sum_rot]; refine snn fun c _ => ?_
  --> c : ℕ;  x✝ : c < 4
  --> ⊢ 0 ≤ ∑ a ∈ range n, ∑ b ∈ range n, ∑ i ∈ range (y.r c), x c i a * x c i b * A a b
  rw [sum_rot]; refine snn fun l _ => (h (x c l)).trans_eq ?_
  --> l : ℕ;  x✝ : l < y.r c
  --> ⊢ bf n n A (x c l) (x c l) = ∑ a ∈ range n, ∑ b ∈ range n, x c l a * x c l b * A a b
  unfold bf; /-> ⊢ ∑ i ∈ range n, ∑ j ∈ range n, x c l i * A i j * x c l j = … -/ sring
lemma bf_fs {ι} (s : Finset ι) (n m) (C : ι → ℕ → ℕ → ℝ) (x y) : bf n m (fun i j => ∑ k ∈ s, C k i j) x y = ∑ k ∈ s, bf n m (C k) x y := by
  simp only [bf, mul_sum, sum_mul]; rw [sum_rot]
def s4 (k : ℕ) (F : ℕ → ℕ → ℕ → ℕ → ℝ) := ∑ a ∈ range k, ∑ b ∈ range k, ∑ c ∈ range k, ∑ d ∈ range k, F a b c d
lemma s4a (k F) : s4 k F = s4 k fun a b c d => F b a c d := sum_comm
lemma s4b (k F) : s4 k F = s4 k fun a b c d => F a c b d := sc fun _ _ => sum_comm
lemma s4c (k F) : s4 k F = s4 k fun a b c d => F a b d c := sc fun _ _ => sc fun _ _ => sum_comm
lemma fl2 (k) (F : ℕ → ℕ → ℕ → ℝ) : ∑ p ∈ range (k*k), F p (p/k) (p%k) = ∑ a ∈ range k, ∑ b ∈ range k, F (a*k+b) a b := by
  rw [sum_dm]; simp only [Nat.div_add_mod']
lemma fl4 (k) (Y : ℕ → ℕ → ℝ) (A : ℕ → ℕ → ℕ → ℕ → ℝ) : ∑ p ∈ range (k*k), ∑ q ∈ range (k*k), Y p q*A (p/k) (p%k) (q/k) (q%k) = s4 k fun a b c d => Y (a*k+b) (c*k+d)*A a b c d := by
  simp only [s4]; rw [sum_dm k k]; refine sc fun p _ => ?_
  rw [sum_dm k k]; simp only [Nat.div_add_mod']
structure Rd where (k : ℕ) (o : ℕ → ℕ → ℝ) (y0 : W.Du) (y0_ : y0.n = ((k * k) + (1 : ℕ))) (y1 : W.Du) (y1_ : y1.n = (k * k)) (yc : W.Du) (yc_ : yc.n = k) (Z : ℕ → ℕ → ℕ → ℕ → ℝ) (Z_ : ∀ («a» : ℕ) («b» : ℕ) («c» : ℕ) («d» : ℕ), Z «a» «b» «c» «d» = (((((y0.f ((«a» * k) + «b») ((«c» * k) + «d»)) - … (the rest restates the numerics in Lean)










section
variable {N : ℕ} (z : ℕ → V) (f : Hs N) {lb : Fin N → Bool}
def G2 (a b c d : ℕ) := ∑ i, ∑ j ∈ univ.erase i, ip (el i (z a) (z b) f) (el j (z c) (z d) f)
def g1 (a b : ℕ) := ∑ i, ip f (el i (z a) (z b) f)
lemma el_s (i : Fin N) (a b c d : V) : ip (el i a b f) (el i c d f) = O a c*ip f (el i b d f) := by
  rw [el_adj, el_el]; /-> ⊢ ip.f f (O.f a c • (el i b d) f) = O.f a c * ip.f f ((el i b d) f) -/ sb
lemma cG0 (y : Du) (k : ℕ) : 0 ≤ s4 k (fun a b c d => y.f (a*k+b) (c*k+d)*(O (z a) (z c)*g1 z f b d+G2 z f a b c d))+∑ a ∈ range k, ∑ b ∈ range k, (y.f (a*k+b) (k*k)+y.f (k*k) (a*k+b))*g1 z f a b+y.f (k*k) (k*k)*ip f f := by
  let v (p : ℕ) := if p < k*k then ∑ i, el i (z (p/k)) (z (p%k)) f else f
  refine (y.e (n := k*k+1) (A := fun p q => ip (v p) (v q)) fun x => by rw [← SB.lc2]; exact ip0 _).trans_eq ?_
  --> ⊢ ∑ p ∈ range (k * k + 1), ∑ q ∈ range (k * k + 1), y.f p q * ip.f (v p) (v q) = …
  rw [← fl4, ← fl2 k fun p a b => (y.f p (k*k)+y.f (k*k) p)*g1 z f a b]
  --> ⊢ … = ∑ p ∈ range (k * k), ∑ q ∈ range (k * k), y.f p q * (O.f (z (p / k)) (z (q / k)) * g1 z f (p % k) (q % k) + G2 z f (p / k) (p % k) (q / k) (q % k)) + ∑ p ∈ range (k * k), (y.f p (k * k) + y.f (k * k) p) * g1 z f (p / k) (p % k) + y.f (k * k) (k * k) * ip.f f f
  simp only [sum_range_succ]; rw [← add_assoc, ← sum_add_distrib, ← sum_add_distrib]
  refine congrArg₂ _ (sc fun p a => ?_) (by simp [v])
  --> p : ℕ;  a : p < k * k
  --> ⊢ ∑ q ∈ range (k * k), y.f p q * ip.f (v p) (v q) + y.f p (k * k) * ip.f (v p) (v (k * k)) + y.f (k * k) p * ip.f (v (k * k)) (v p) = … + …
  rw [add_assoc]; refine congrArg₂ _ (sc fun q b => ?_) ?_
  --> q : ℕ;  b : q < k * k  ⊢ y.f p q * ip.f (v p) (v q) = …
  · simp only [v, a, b, if_true, g1, G2]; congr 1
    --> ⊢ ip.f (∑ i, (el i (z (p / k)) (z (p % k))) f) (∑ i, (el i (z (q / k)) (z (q % k))) f) = O.f (z (p / k)) (z (q / k)) * ∑ i, ip.f f ((el i (z (p % k)) (z (q % k))) f) + ∑ i, ∑ j ∈ univ.erase i, ip.f ((el i (z (p / k)) (z (p % k))) f) ((el j (z (q / k)) (z (q % k))) f)
    rw [SB.sum_l, mul_sum, ← sum_add_distrib]; refine sum_congr rfl fun i _ => ?_
    --> i : Fin N;  x✝ : i ∈ univ
    --> ⊢ ip.f ((el i (z (p / k)) (z (p % k))) f) … = O.f (z (p / k)) (z (q / k)) * … + …
    sb; /-> ⊢ ∑ i_1, ip.f ((el i (z (p / k)) (z (p % k))) f) ((el i_1 (z (q / k)) (z (q % k))) f) = … -/ rw [← add_sum_erase _ _ (mem_univ i), el_s]
  --> ⊢ y.f p (k * k) * ip.f (v p) (v (k * k)) + y.f (k * k) p * ip.f (v (k * k)) (v p) = (y.f p (k * k) + y.f (k * k) p) * g1 z f (p / k) (p % k)
  · rw [ip.symm (v p)]; /-> ⊢ y.f p (k * k) * ip.f (v (k * k)) (v p) + … = … -/ simp [v, a, g1, add_mul]
lemma cG1 (y : Du) (k : ℕ) (h : Anti lb f) : 0 ≤ s4 k fun a b c d => y.f (a*k+b) (c*k+d)*(3*(O (z a) (z c)*g1 z f b d)-(G2 z f a b c d+2*G2 z f d b c a)) := by
  rw [← fl4]; refine y.e fun x => ?_
  --> x : ℕ → ℝ
  --> ⊢ 0 ≤ bf (k * k) (k * k) (fun p q => 3 * (O.f (z (p / k)) (z (q / k)) * g1 z f (p % k) (q % k)) - (G2 z f (p / k) (p % k) (q / k) (q % k) + 2 * G2 z f (q % k) (p % k) (q / k) (p / k))) x x
  refine (spin (lb := lb) (fun i => lc (k*k) x fun p => el i (z (p/k)) (z (p%k)) f) fun j l a b i => ?_).trans_eq ?_
  --> j l : Fin N;  a : j ≠ l;  b : lb j = lb l;  i : Fin N
  --> ⊢ (sg j l) (lc (k * k) x fun p => (el i (z (p / k)) (z (p % k))) f) = -lc (k * k) x fun p => (el ((Equiv.swap j l) i) (z (p / k)) (z (p % k))) f
  · simp [lc, sg_el, h j l a b]
  --> ⊢ ∑ i, (3 * ip.f (lc (k * k) x fun p => (el i (z (p / k)) (z (p % k))) f) (lc (k * k) x fun p => (el i (z (p / k)) (z (p % k))) f) - ∑ j ∈ univ.erase i, (ip.f (lc (k * k) x fun p => (el i (z (p / k)) (z (p % k))) f) (lc (k * k) x fun p => (el j (z (p / k)) (z (p % k))) f) + 2 * ip.f (lc (k * k) x fun p => (el i (z (p / k)) (z (p % k))) f) ((sg i j) (lc (k * k) x fun p => (el i (z (p / k)) (z (p % k))) f)))) = …
  have e (i j : Fin N) (v : ℕ → Hs N) : sg i j (lc (k*k) x v) = lc (k*k) x fun p => sg i j (v p) := by simp [lc]
  simp only [e, SB.lc2, el_s, g1, G2, mul_sum, ← sum_add_distrib, ← sum_sub_distrib]
  simp only [bf_fs, bf_sub, bf_mul, bf_add]
  refine sum_congr rfl fun i _ => congrArg _ (sum_congr rfl fun j n => ?_)
  --> i : Fin N;  x✝ : i ∈ univ;  j : Fin N;  n : j ∈ univ.erase i  ⊢ (long)
  simp only [el_ex _ _ _ _ _ (ne_of_mem_erase n).symm]
lemma cC (y : Du) (k : ℕ) (h : ∀ x, bf k k (fun a b => O (z a) (z b)) x x ≤ dot k x x) : 0 ≤ ∑ a ∈ range k, ∑ b ∈ range k, y.f a b*((N-1 : ℕ)*g1 z f a b-∑ c ∈ range k, G2 z f b a c c) := by
  obtain ⟨g, hg⟩ := ex_g
  --> g : V;  hg : O.f g g = 1
  refine y.e fun x => ?_
  --> x : ℕ → ℝ  ⊢ 0 ≤ bf k k (fun a b => ↑(N - 1) * g1 z f a b - ∑ c ∈ range k, G2 z f b a c c) x x
  have e (a b : ℕ) : (N-1 : ℕ)*g1 z f a b-∑ c ∈ range k, G2 z f b a c c = ∑ i, ∑ j ∈ univ.erase i, (ip (el i g (z a) f) (el i g (z b) f)-∑ c ∈ range k, ip (el i g (z a) f) (el j (z c) (z c) (el i g (z b) f))) := by
    simp only [g1, G2]; rw [sum_comm, mul_sum, ← sum_sub_distrib]; refine sum_congr rfl fun i _ => ?_
    --> i : Fin N;  x✝ : i ∈ univ
    --> ⊢ ↑(N - 1) * ip.f f ((el i (z a) (z b)) f) - ∑ x ∈ range k, ∑ j ∈ univ.erase i, ip.f ((el i (z b) (z a)) f) ((el j (z x) (z x)) f) = …
    rw [sum_sub_distrib, sum_comm]; refine congrArg₂ _ (by simp [el_g _ _ _ _ hg]) (sum_congr rfl fun j n => sc fun c _ => ?_)
    --> j : Fin N;  n : j ∈ univ.erase i;  c : ℕ;  x✝ : c < k
    --> ⊢ ip.f ((el i (z b) (z a)) f) ((el j (z c) (z c)) f) = …
    rw [el_comm _ _ _ _ _ (ne_of_mem_erase n), el_g _ _ _ _ hg, el_adj]
  simp only [e, bf_fs, bf_sub]
  --> ⊢ 0 ≤ ∑ x_1, ∑ x_2 ∈ univ.erase x_1, (bf k k (fun i j => ip.f ((el x_1 g (z i)) f) ((el x_1 g (z j)) f)) x x - ∑ k_1 ∈ range k, bf k k (fun i j => ip.f ((el x_1 g (z i)) f) ((el x_2 (z k_1) (z k_1)) ((el x_1 g (z j)) f))) x x)
  refine sum_nonneg fun i _ => sum_nonneg fun j _ => sub_nonneg.2 ?_
  --> i : Fin N;  x✝¹ : i ∈ univ;  j : Fin N;  x✝ : j ∈ univ.erase i
  --> ⊢ ∑ k_1 ∈ range k, bf k k (fun i_1 j_1 => ip.f ((el i g (z i_1)) f) ((el j (z k_1) (z k_1)) ((el i g (z j_1)) f))) x x ≤ bf k k (fun i_1 j => ip.f ((el i g (z i_1)) f) ((el i g (z j)) f)) x x
  have e (c : V) (v : ℕ → Hs N) : el j c c (lc k x v) = lc k x fun p => el j c c (v p) := by simp [lc]
  simpa only [e, SB.lc2] using bess (i := j) (lc k x fun a => el i g (z a) f) k z h
def tp (u v : V) : RS (Space × Space) := ⟨fun p => u p.1*v p.2, RD.prod (RD.sch u) (RD.sch v)⟩
def Bz (k : ℕ) (Z : ℕ → ℕ → ℕ → ℕ → ℝ) (S : GS) := ∀ (f : RS (Space × Space)) (m : ℕ → ℕ → ℝ), (∀ a b, ip (tp (z a) (z b)) f = m a b) →
  s4 k (fun a b c d => Z a b c d*(m a d*m b c+m d a*m c b)) ≤ ∫ p, S.w (p.1-p.2)*(f.1 p*f.1 p)
lemma Bz.e {k Z S} (h : Bz z k Z S) : s4 k (fun a b c d => Z a b c d*G2 z f a b c d) ≤ ∑ i, ∑ j ∈ Iio i, ∫ x, S.w (x i-x j)*(f.1 x*f.1 x) := by
  obtain ⟨g, hg⟩ := ex_g
  --> g : V;  hg : O.f g g = 1
  have e (s : Finset (Fin N)) (F : Fin N → ℕ → ℕ → ℕ → ℕ → ℝ) : s4 k (fun a b c d => ∑ i ∈ s, F i a b c d) = ∑ i ∈ s, s4 k (F i) := by
    simp only [s4, sum_comm (t := s)]
  simp only [G2, sum_off2, mul_sum, e]
  --> ⊢ (∑ x, ∑ i < x, s4 k fun a b c d => Z a b c d * (ip.f ((el x (z a) (z b)) f) ((el i (z c) (z d)) f) + ip.f ((el i (z a) (z b)) f) ((el x (z c) (z d)) f))) ≤ …
  refine sum_le_sum fun i _ => sum_le_sum fun j l => ?_
  --> i : Fin N;  x✝ : i ∈ univ;  j : Fin N;  l : j ∈ Iio i
  --> ⊢ (s4 k fun a b c d => Z a b c d * (ip.f ((el i (z a) (z b)) f) ((el j (z c) (z d)) f) + ip.f ((el j (z a) (z b)) f) ((el i (z c) (z d)) f))) ≤ …
  have n : i ≠ j := (mem_Iio.1 l).ne'
  have r0 : RD fun x : Cf N => S.w (x i-x j)*(f.1 x*f.1 x) := by rd
  have gg : RD fun y => g y*g y := by rd
  have r1 := r0.I gg j
  --> r1 : RD fun x => g (x j) * g (x j) * ∫ (y : Space), S.w (update x j y i - update x j y j) * (↑f (update x j y) * ↑f (update x j y))
  rw [← int_I hg r0 j, ← int_I hg r1 i]
  --> ⊢ … ≤ ∫ (x : Cf N), g (x i) * g (x i) * ∫ (y : Space), g (update x i y j) * g (update x i y j) * ∫ (y_1 : Space), S.w (update (update x i y) j y_1 i - update (update x i y) j y_1 j) * (↑f (update (update x i y) j y_1) * ↑f (update (update x i y) j y_1))
  obtain ⟨m, hm⟩ : ∃ m : ℕ → ℕ → Hs N, ∀ a b, el i g (z a) (el j g (z b) f) = m a b := ⟨_, fun _ _ => rfl⟩
  refine le_trans (le_of_eq ?_) (integral_mono (f := fun x => s4 k fun a b c d => Z a b c d*((m a d).1 x*(m b c).1 x+(m d a).1 x*(m c b).1 x)) (by unfold s4; rd) (r1.I gg i).i fun x => ?_)
  --> ⊢ … = ∫ (x : Cf N), s4 k fun a b c d => Z a b c d * (↑(m a d) x * ↑(m b c) x + ↑(m d a) x * ↑(m c b) x)
  · simp only [fun a b c d => ip.symm (el j a b f) (el i c d f), el_g2 _ _ _ _ _ hg n, hm, s4]
    --> ⊢ ∑ x ∈ range k, ∑ x_1 ∈ range k, ∑ x_2 ∈ range k, ∑ x_3 ∈ range k, Z x x_1 x_2 x_3 * (ip.f (m x x_3) (m x_1 x_2) + ip.f (m x_2 x_1) (m x_3 x)) = ∫ (x : Cf N), ∑ x_1 ∈ range k, ∑ x_2 ∈ range k, ∑ x_3 ∈ range k, ∑ x_4 ∈ range k, Z x_1 x_2 x_3 x_4 * (↑(m x_1 x_4) x * ↑(m x_2 x_3) x + ↑(m x_4 x_1) x * ↑(m x_3 x_2) x)
    iterate 4 rw [integral_finsetSum _ (by intros; rd)]; refine sc fun _ _ => ?_
    --> x✝⁶ : x✝⁷ < k;  x✝⁴ : x✝⁵ < k;  x✝² : x✝³ < k;  x✝ : x✝¹ < k
    --> ⊢ Z x✝⁷ x✝⁵ x✝³ x✝¹ * (ip.f (m x✝⁷ x✝¹) (m x✝⁵ x✝³) + ip.f (m x✝³ x✝⁵) (m x✝¹ x✝⁷)) = ∫ (a : Cf N), Z x✝⁷ x✝⁵ x✝³ x✝¹ * (↑(m x✝⁷ x✝¹) a * ↑(m x✝⁵ x✝³) a + ↑(m x✝¹ x✝⁷) a * ↑(m x✝³ x✝⁵) a)
    ilin; simp only [← ip_]; congr 2; /-> ⊢ ip.f (m x✝³ x✝⁵) (m x✝¹ x✝⁷) = ip.f (m x✝¹ x✝⁷) (m x✝³ x✝⁵) -/ apply ip.symm
  --> x : Cf N
  --> ⊢ (fun x => s4 k fun a b c d => Z a b c d * (↑(m a d) x * ↑(m b c) x + ↑(m d a) x * ↑(m c b) x)) x ≤ …
  have r := (RS.rd f).up2 n x
  --> r : RD fun p => ↑f (update (update x i p.1) j p.2)
  refine (h ⟨fun p => g (x i)*g (x j)*f.1 (update (update x i p.1) j p.2), show RD _ by rd⟩ (fun a b => (m a b).1 x) fun a b => ?_).trans_eq ?_
  --> a b : ℕ
  --> ⊢ ip.f (tp (z a) (z b)) ⟨fun p => g (x i) * g (x j) * ↑f (update (update x i p.1) j p.2), ⋯⟩ = ↑(m a b) x
  · rw [← hm, el2_ _ _ _ _ _ n, ip_, ← integral_const_mul]; congr 1; ext p; simp only [tp]; /-> p : Space × Space  ⊢ (z a) p.1 * (z b) p.2 * (g (x i) * g (x j) * ↑f (update (update x i p.1) j p.2)) = g (x i) * g (x j) * ((z a) p.1 * (z b) p.2 * ↑f (update (update x i p.1) j p.2)) -/ ring
  --> ⊢ ∫ (p : Space × Space), S.w (p.1 - p.2) * (↑⟨fun p => g (x i) * g (x j) * ↑f (update (update x i p.1) j p.2), ⋯⟩ p * ↑⟨fun p => g (x i) * g (x j) * ↑f (update (update x i p.1) j p.2), ⋯⟩ p) = …
  have := integral_prod _ (r0.up2 n x).i
  simp only [update_of_ne n.symm, update_of_ne n, update_self, integral_const_mul] at this ⊢
  --> this : ∫ (z : Space × Space), S.w (z.1 - z.2) * (↑f (update (update x i z.1) j z.2) * ↑f (update (update x i z.1) j z.2)) ∂volume.prod volume = ∫ (x_1 : Space) (y : Space), S.w (x_1 - y) * (↑f (update (update x i x_1) j y) * ↑f (update (update x i x_1) j y))
  --> ⊢ ∫ (p : Space × Space), S.w (p.1 - p.2) * (… * (g (x i) * g (x j) * ↑f (update (update x i p.1) j p.2))) = g (x i) * g (x i) * (g (x j) * g (x j) * ∫ (a : Space) (y : Space), S.w (a - y) * (↑f (update (update x i a) j y) * ↑f (update (update x i a) j y)))
  rw [← this, ← mul_assoc, ← integral_const_mul]; congr 1; ext p; /-> p : Space × Space  ⊢ … = g (x i) * g (x i) * (g (x j) * g (x j)) * (S.w (p.1 - p.2) * (↑f (update (update x i p.1) j p.2) * ↑f (update (update x i p.1) j p.2))) -/ ring
end
lemma Rd.e (r : Rd) (z : ℕ → V) (f : Hs 13) {lb S} (h : Anti lb f) (ho : ∀ a b, r.o a b = O (z a) (z b)) (hb : Bz z r.k r.Z S) :
    0 ≤ (∑ i, ∑ j ∈ Iio i, ∫ x, S.w (x i-x j)*(f.1 x*f.1 x))+∑ a ∈ range r.k, ∑ b ∈ range r.k, r.W a b*g1 z f a b+r.c0*ip f f := by
  have a := cG0 z f r.y0 r.k
  --> a : 0 ≤ (s4 r.k fun a b c d => r.y0.f (a * r.k + b) (c * r.k + d) * (O.f (z a) (z c) * g1 z f b d + G2 z f a b c d)) + ∑ a ∈ range r.k, ∑ b ∈ range r.k, (r.y0.f (a * r.k + b) (r.k * r.k) + r.y0.f (r.k * r.k) (a * r.k + b)) * g1 z f a b + r.y0.f (r.k * r.k) (r.k * r.k) * ip.f f f
  have b := cG1 z f r.y1 r.k h
  --> b : 0 ≤ s4 r.k fun a b c d => r.y1.f (a * r.k + b) (c * r.k + d) * (3 * (O.f (z a) (z c) * g1 z f b d) - (G2 z f a b c d + 2 * G2 z f d b c a))
  have c := cC z f r.yc r.k fun x => by
    --> x : ℕ → ℝ  ⊢ bf r.k r.k (fun a b => O.f (z a) (z b)) x x ≤ dot r.k x x
    have := psd_bf r.h x; bfs [ho, z0, z1] at this; /-> this : 0 ≤ ∑ i ∈ range r.k, 1 * (x i * x i) - bf r.k r.k (fun i j => O.f (z i) (z j)) x x -/ simpa [dot] using this
  --> c : 0 ≤ ∑ a ∈ range r.k, ∑ b ∈ range r.k, r.yc.f a b * (↑(13 - 1) * g1 z f a b - ∑ c ∈ range r.k, G2 z f b a c c)
  grw [← hb.e z f]
  --> ⊢ 0 ≤ (s4 r.k fun a b c d => r.Z a b c d * G2 z f a b c d) + … + r.c0 * ip.f f f
  have e1 : s4 r.k (fun a b c d => r.y1.f (a*r.k+b) (c*r.k+d)*G2 z f d b c a) = s4 r.k fun a b c d => r.y1.f (d*r.k+b) (c*r.k+a)*G2 z f a b c d := by
    rw [s4a, s4b, s4c, s4b, s4a]
  have e2 : s4 r.k (fun a b c d => O (z a) (z c)*(r.y0.f (a*r.k+b) (c*r.k+d)+3*r.y1.f (a*r.k+b) (c*r.k+d))*g1 z f b d) = ∑ b ∈ range r.k, ∑ d ∈ range r.k, (r.W b d-12*r.yc.f b d-r.y0.f (b*r.k+d) (r.k*r.k)-r.y0.f (r.k*r.k) (b*r.k+d))*g1 z f b d := by
    rw [s4a, s4c, s4b]; refine sc fun b _ => sc fun d _ => ?_
    --> b : ℕ;  x✝¹ : b < r.k;  d : ℕ;  x✝ : d < r.k
    --> ⊢ ∑ c ∈ range r.k, ∑ d_1 ∈ range r.k, (fun a b c d => O.f (z c) (z d) * (r.y0.f (c * r.k + a) (d * r.k + b) + 3 * r.y1.f (c * r.k + a) (d * r.k + b)) * g1 z f a b) b d c d_1 = …
    simp only [r.W_, ho, ← sum_mul]; ring
  have e3 : s4 r.k (fun a b c d => (if c = d then r.yc.f b a else 0)*G2 z f a b c d) = ∑ a ∈ range r.k, ∑ b ∈ range r.k, r.yc.f a b*∑ c ∈ range r.k, G2 z f b a c c := by
    rw [s4a]; refine sc fun b _ => sc fun d _ => ?_
    --> b : ℕ;  x✝¹ : b < r.k;  d : ℕ;  x✝ : d < r.k
    --> ⊢ ∑ c ∈ range r.k, ∑ d_1 ∈ range r.k, (fun a b c d => (if c = d then r.yc.f a b else 0) * G2 z f b a c d) b d c d_1 = r.yc.f b d * ∑ c ∈ range r.k, G2 z f d b c c
    rw [mul_sum]; /-> ⊢ … = ∑ i ∈ range r.k, r.yc.f b d * G2 z f d b i i -/ exact sc fun c h => by simp [h]
  have e4 : s4 r.k (fun a b c d => r.Z a b c d*G2 z f a b c d) = s4 r.k (fun a b c d => r.y0.f (a*r.k+b) (c*r.k+d)*(O (z a) (z c)*g1 z f b d+G2 z f a b c d))+s4 r.k (fun a b c d => r.y1.f (a*r.k+b) (c*r.k+d)*(3*(O (z a) (z c)*g1 z f b d)-(G2 z f a b c d+2*G2 z f d b c a)))+2*s4 r.k (fun a b c d => r.y1.f (a*r.k+b) (c*r.k+d)*G2 z f d b c a)-2*s4 r.k (fun a b c d => r.y1.f (d*r.k+b) (c*r.k+a)*G2 z f a b c d)-s4 r.k (fun a b c d => O (z a) (z c)*(r.y0.f (a*r.k+b) (c*r.k+d)+3*r.y1.f (a*r.k+b) (c*r.k+d))*g1 z f b d)-s4 r.k (fun a b c d => (if c = d then r.yc.f b a else 0)*G2 z f a b c d) := by
    simp only [s4, r.Z_, z0]; sal
  rw [e4, e1, e2, e3, r.c0_]
  have e5 := add_nonneg (add_nonneg a b) c
  refine e5.trans_eq ?_
  generalize s4 r.k = s
  --> s : (ℕ → ℕ → ℕ → ℕ → ℝ) → ℝ  ⊢ (long)
  simp only [sub_mul, mul_sub, add_mul _ _ (g1 z f _ _), sum_sub_distrib, sum_add_distrib, mul_left_comm (r.yc.f _ _) ((13-1 : ℕ) : ℝ), mul_assoc (12 : ℝ), ← mul_sum]; norm_num; ring
section
variable {N : ℕ} (f : 𝓢(Cf N,ℝ)) (i : Fin N) {p q : V → ℝ} {r s : ℝ}
def rs : Hs N := ⟨f, RD.sch f⟩
def Sl (x : Cf N) (u : V) := (∀ y, u y = f (update x i y)) ∧ ∀ k y, D k u y = Dv (Pi.single i (ee k)) f (update x i y)
def Av (q : V → ℝ) (r : ℝ) := ∃ F, RD F ∧ ∫ x, F x = r ∧ ∀ x u, Sl f i x u → q u = ∫ y, F (update x i y)
def kd (x : Cf N) := ∑ k, Dv (Pi.single i (ee k)) f x^2
lemma RD.kd : RD fun x => kd f i x := by unfold W.kd; /-> ⊢ RD fun x => ∑ k, ((Dv (Pi.single i (ee k))) f) x ^ 2 -/ rd
macro_rules | `(tactic| rd0) => `(tactic| first | ((with_reducible apply RD.kd) <;> rd))
lemma Av.O (a b : V) : Av f i (fun u => O a u*O b u) (ip (rs f) (el i a b (rs f))) := by
  refine ⟨_, ?_, (ip_ _ _).symm, fun x u h => ?_⟩
  --> ⊢ RD fun x => ↑(rs f) x * ↑((el i a b) (rs f)) x
  · rd
  --> x : Cf N;  u : V;  h : Sl f i x u
  --> ⊢ (fun u => W.O.f a u * W.O.f b u) u = ∫ (y : Space), ↑(rs f) (update x i y) * ↑((el i a b) (rs f)) (update x i y)
  simp only [el_, update_idem, update_self, O_, h.1, rs]
  --> ⊢ (∫ (x_1 : Space), a x_1 * f (update x i x_1)) * ∫ (x_1 : Space), b x_1 * f (update x i x_1) = ∫ (y : Space), f (update x i y) * (a y * ∫ (x_1 : Space), b x_1 * f (update x i x_1))
  rw [← integral_mul_const]; congr 1; ext y; /-> y : Space  ⊢ a y * f (update x i y) * … = … -/ ring
variable {f i}
lemma Av.add (h : Av f i p r) (k : Av f i q s) : Av f i (fun u => p u+q u) (r+s) := by
  obtain ⟨F, a, rfl, b⟩ := h; obtain ⟨G, c, rfl, d⟩ := k
  --> F : (Fin N → Space) → ℝ;  a : RD F
  --> b : ∀ (x : Cf N) (u : V), Sl f i x u → p u = ∫ (y : Space), F (update x i y);  G : (Fin N → Space) → ℝ
  --> c : RD G;  d : ∀ (x : Cf N) (u : V), Sl f i x u → q u = ∫ (y : Space), G (update x i y)
  --> ⊢ Av f i (fun u => p u + q u) ((∫ (x : Fin N → Space), F x) + ∫ (x : Fin N → Space), G x)
  exact ⟨_, a.add c, integral_add a.i c.i, fun x u h => by rw [integral_add (a.up x i).i (c.up x i).i, ← b x u h, ← d x u h]⟩
lemma Av.mul (h : Av f i p r) (c : ℝ) : Av f i (fun u => c*p u) (c*r) := by
  obtain ⟨F, a, rfl, b⟩ := h
  --> F : (Fin N → Space) → ℝ;  a : RD F
  --> b : ∀ (x : Cf N) (u : V), Sl f i x u → p u = ∫ (y : Space), F (update x i y)
  --> ⊢ Av f i (fun u => c * p u) (c * ∫ (x : Fin N → Space), F x)
  exact ⟨fun x => c*F x, by rd, integral_const_mul _ _, fun x u h => by rw [integral_const_mul, ← b x u h]⟩
lemma Av.sum {p : ℕ → V → ℝ} {r : ℕ → ℝ} (n) (h : ∀ a, Av f i (p a) (r a)) : Av f i (fun u => ∑ a ∈ range n, p a u) (∑ a ∈ range n, r a) := by
  induction n with
  --> ⊢ Av f i (fun u => ∑ a ∈ range 0, p a u) (∑ a ∈ range 0, r a)
  | zero => exact ⟨_, RD.zero, by simp, by simp⟩
  --> k : Av f i (fun u => ∑ a ∈ range n, p a u) (∑ a ∈ range n, r a)
  --> ⊢ Av f i (fun u => ∑ a ∈ range (n + 1), p a u) (∑ a ∈ range (n + 1), r a)
  | succ n k => simpa only [sum_range_succ] using k.add (h n)
lemma Av.nn (h : Av f i p r) (k : ∀ u, 0 ≤ p u) : 0 ≤ r := by
  obtain ⟨F, a, rfl, b⟩ := h; obtain ⟨g, hg⟩ := ex_g
  --> F : (Fin N → Space) → ℝ;  a : RD F
  --> b : ∀ (x : Cf N) (u : V), Sl f i x u → p u = ∫ (y : Space), F (update x i y);  g : V
  --> hg : W.O.f g g = 1  ⊢ 0 ≤ ∫ (x : Fin N → Space), F x
  rw [← int_I hg a i]; refine integral_nonneg fun x => mul_nonneg (mul_self_nonneg _) ?_
  --> x : Cf N  ⊢ 0 ≤ ∫ (y : Space), F (update x i y)
  obtain ⟨u, c, d⟩ := ex_sl f (update x i) (LinearMap.single ℝ (fun _ => Space) i) (fun y => by ext1 j; by_cases h : j = i <;> simp [h]) (le_up x i)
  --> u : 𝓢(Space, ℝ);  c : ∀ (x_1 : Space), u x_1 = f (update x i x_1)
  --> d : ∀ (e x_1 : Space), ((Dv e) u) x_1 = ((Dv ((LinearMap.single ℝ (fun x => Space) i) e)) f) (update x i x_1)
  rw [← b x u ⟨c, fun k y => by rw [D_, ← Dv_, d]; rfl⟩]; /-> ⊢ 0 ≤ p u -/ exact k u
lemma Tc.av {lb} (a : Anti lb (rs f)) (h : Tc p s) : ∃ r : Fin N → ℝ, (∀ i, Av f i p (r i)) ∧ ∑ i, r i ≤ 2*s*ip (rs f) (rs f) := by
  induction h with
  --> z : V
  --> ⊢ ∃ r, (∀ (i : Fin N), Av f i (fun u => O.f z u ^ 2) (r i)) ∧ ∑ i, r i ≤ 2 * O.f z z * ip.f (rs f) (rs f)
  | one z => exact ⟨_, fun i => by simpa only [sq] using Av.O f i z z, pauli z _ a⟩
  | add _ _ c d h k =>
    --> a✝¹ : Tc p✝ s✝;  a✝ : Tc q✝ t✝;  c : 0 ≤ a✝²;  d : 0 ≤ b✝
    --> h : ∃ r, (∀ (i : Fin N), Av f i p✝ (r i)) ∧ ∑ i, r i ≤ 2 * s✝ * ip.f (rs f) (rs f)
    --> k : ∃ r, (∀ (i : Fin N), Av f i q✝ (r i)) ∧ ∑ i, r i ≤ 2 * t✝ * ip.f (rs f) (rs f)
    --> ⊢ ∃ r, (∀ (i : Fin N), Av f i (fun u => a✝² * p✝ u + b✝ * q✝ u) (r i)) ∧ ∑ i, r i ≤ 2 * (a✝² * s✝ + b✝ * t✝) * ip.f (rs f) (rs f)
    obtain ⟨r, h, h'⟩ := h; obtain ⟨t, k, k'⟩ := k
    --> r : Fin N → ℝ;  h : ∀ (i : Fin N), Av f i p✝ (r i);  h' : ∑ i, r i ≤ 2 * s✝ * ip.f (rs f) (rs f)
    --> t : Fin N → ℝ;  k : ∀ (i : Fin N), Av f i q✝ (t i);  k' : ∑ i, t i ≤ 2 * t✝ * ip.f (rs f) (rs f)
    refine ⟨_, fun i => ((h i).mul _).add ((k i).mul _), ?_⟩
    --> ⊢ ∑ i, (a✝² * r i + b✝ * t i) ≤ 2 * (a✝² * s✝ + b✝ * t✝) * ip.f (rs f) (rs f)
    rw [sum_add_distrib, ← mul_sum, ← mul_sum]; grw [h', k']; apply le_of_eq; /-> ⊢ a✝² * (2 * s✝ * ip.f (rs f) (rs f)) + b✝ * (2 * t✝ * ip.f (rs f) (rs f)) = … -/ ring
end
lemma Rd.all (r : Rd) (z : ℕ → V) (f : 𝓢(Cf 13,ℝ)) {lb S} (h : Anti lb (rs f)) (ho : ∀ a b, r.o a b = O (z a) (z b)) (hb : Bz z r.k r.Z S) {c t : ℝ} {U : Space → ℝ} (hU : PB U)
    (l : LB (fun u => c*T u u+(∫ x, U x*(u x*u x))-bf r.k r.k r.W (fun a => O (z a) u) fun a => O (z a) u) t) :
    0 ≤ ∫ x, c*∑ i, kd f i x+(∑ i, (U (x i)+∑ j ∈ Iio i, S.w (x i-x j))+(2*t+r.c0))*f x^2 := by
  obtain ⟨p, a, b⟩ := l
  --> p : V → ℝ;  a : Tc p t
  --> b : ∀ (u : V), 0 ≤ (fun u => (c * T.f u u + ∫ (x : Space), U x * (u x * u x)) - bf r.k r.k r.W (fun a => O.f (z a) u) fun a => O.f (z a) u) u + p u
  obtain ⟨s, a, a'⟩ := a.av h
  --> s : Fin 13 → ℝ;  a : ∀ (i : Fin 13), Av f i p (s i);  a' : ∑ i, s i ≤ 2 * t * ip.f (rs f) (rs f)
  have u (i : Fin 13) := hU.ap i
  --> u : ∀ (i : Fin 13), PB fun x => U (x i)
  have h1 (i : Fin 13) : Av f i (fun u => c*T u u+∫ x, U x*(u x*u x)) (∫ x, c*kd f i x+U (x i)*(f x*f x)) := by
    have := u i
    --> this : PB fun x => U (x i)
    refine ⟨_, by rd, rfl, fun x u h => ?_⟩
    --> x : Cf 13;  u : V;  h : Sl f i x u
    --> ⊢ … u = ∫ (y : Space), c * kd f i (update x i y) + U (update x i y i) * (f (update x i y) * f (update x i y))
    simp only [kd, ← h.1, ← h.2, update_self, T_, O_, sq]; /-> ⊢ (c * ∑ k, ∫ (x : Space), ((D k) u) x * ((D k) u) x) + ∫ (x : Space), U x * (u x * u x) = ∫ (y : Space), c * ∑ x, ((D x) u) y * ((D x) u) y + U y * (u y * u y) -/ ilin
  have h2 := sum_nonneg fun i (_ : i ∈ univ) => (((h1 i).add ((Av.sum r.k fun a => Av.sum r.k fun b => (Av.O f i (z a) (z b)).mul (r.W a b)).mul (-1))).add (a i)).nn fun u => (b u).trans_eq (by
    --> i : Fin 13;  x✝ : i ∈ univ;  u : V
    --> ⊢ (fun u => (c * T.f u u + ∫ (x : Space), U x * (u x * u x)) - bf r.k r.k r.W (fun a => O.f (z a) u) fun a => O.f (z a) u) u + p u = (c * T.f u u + ∫ (x : Space), U x * (u x * u x)) + -1 * ∑ a ∈ range r.k, ∑ a_1 ∈ range r.k, r.W a a_1 * (O.f (z a) u * O.f (z a_1) u) + p u
    simp only [bf, neg_one_mul, ← sub_eq_add_neg]; congr 2; /-> ⊢ ∑ x ∈ range r.k, ∑ x_1 ∈ range r.k, O.f (z x) u * r.W x x_1 * O.f (z x_1) u = … -/ sring)
  --> h2 : 0 ≤ ∑ i, ((∫ (x : Cf 13), c * kd f i x + U (x i) * (f x * f x)) + -1 * ∑ a ∈ range r.k, ∑ a_1 ∈ range r.k, r.W a a_1 * ip.f (rs f) ((el i (z a) (z a_1)) (rs f)) + s i)
  have h3 := r.e z _ h ho hb
  --> h3 : 0 ≤ (∑ i, ∑ j < i, ∫ (x : Cf 13), S.w (x i - x j) * (↑(rs f) x * ↑(rs f) x)) + ∑ a ∈ range r.k, ∑ b ∈ range r.k, r.W a b * g1 z (rs f) a b + r.c0 * ip.f (rs f) (rs f)
  simp only [sum_add_distrib, ← mul_sum] at h2
  --> h2 : 0 ≤ (∑ x, ∫ (x_1 : Cf 13), c * kd f x x_1 + U (x_1 x) * (f x_1 * f x_1)) + -1 * ∑ i, … + ∑ x, s x
  rw [← sum_rot] at h2; simp only [← mul_sum] at h2
  --> h2 : 0 ≤ … + -1 * ∑ x ∈ range r.k, ∑ x_1 ∈ range r.k, r.W x x_1 * ∑ i, ip.f (rs f) ((el i (z x) (z x_1)) (rs f)) + ∑ x, s x
  have e : ∫ x, c*∑ i, kd f i x+(∑ i, (U (x i)+∑ j ∈ Iio i, S.w (x i-x j))+(2*t+r.c0))*f x^2 = ∫ x, ∑ i, (c*kd f i x+U (x i)*(f x*f x))+∑ i, ∑ j ∈ Iio i, S.w (x i-x j)*(f x*f x)+(2*t+r.c0)*(f x*f x) := by
    congr 1; ext x; simp only [sum_add_distrib, ← sum_mul, ← mul_sum]; /-> x : Cf 13  ⊢ c * ∑ i, kd f i x + (∑ x_1, U (x x_1) + ∑ x_1, ∑ j < x_1, S.w (x x_1 - x j) + (2 * t + r.c0)) * f x ^ 2 = c * ∑ i, kd f i x + (∑ x_1, U (x x_1)) * (f x * f x) + (∑ i, ∑ i_1 < i, S.w (x i - x i_1)) * (f x * f x) + (2 * t + r.c0) * (f x * f x) -/ ring
  have v (i : Fin 13) : RD fun x => c*kd f i x+U (x i)*(f x*f x) := by have := u i; /-> this : PB fun x => U (x i) -/ rd
  have w (i : Fin 13) : ∫ x, ∑ j ∈ Iio i, S.w (x i-x j)*(f x*f x) = ∑ j ∈ Iio i, ∫ x, S.w (x i-x j)*(f x*f x) := by ilin
  have v' : RD fun x => ∑ i, (c*kd f i x+U (x i)*(f x*f x)) := by rd
  rw [e, integral_add (by rd) (by rd), integral_add v'.i (by rd), integral_finsetSum _ fun i _ => (v i).i, integral_finsetSum _ (by intros; rd), integral_const_mul]
  --> ⊢ 0 ≤ ((∑ i, ∫ (a : Cf 13), c * kd f i a + U (a i) * (f a * f a)) + ∑ i, ∫ (a : Cf 13), ∑ j < i, S.w (a i - a j) * (f a * f a)) + (2 * t + r.c0) * ∫ (a : Cf 13), f a * f a
  have n : ip (rs f) (rs f) = ∫ x, f x*f x := ip_ _ _
  simp only [w, ← n]; simp only [g1, show (rs f).1 = f from rfl] at h3; /-> h3 : 0 ≤ (∑ x, ∑ x_1 < x, ∫ (x_2 : Cf 13), S.w (x_2 x - x_2 x_1) * (f x_2 * f x_2)) + ∑ a ∈ range r.k, ∑ b ∈ range r.k, r.W a b * ∑ i, ip.f (rs f) ((el i (z a) (z b)) (rs f)) + r.c0 * ip.f (rs f) (rs f)  ⊢ 0 ≤ (… + ∑ x, ∑ j < x, ∫ (x_1 : Cf 13), S.w (x_1 x - x_1 j) * (f x_1 * f x_1)) + (2 * t + r.c0) * ip.f (rs f) (rs f) -/ linarith

end
end W
namespace W noncomputable section open MeasureTheory Finset Real set_option maxRecDepth 10000 set_option maxHeartbeats 400000 set_option genInjectivity false set_option genSizeOf false set_option autoImplicit false
structure Sub where (A : W.FS) (o : ℕ) (n : ℕ) (nb : ℕ) (nx : ℕ) (nz : ℕ) (X : W.B1) (X_ : X.n = nx ∧ X.m = (fun («i» : ℕ) => ((A.b.X.m «i»))) ∧ X.w = (fun («i» : ℕ) => ((A.b.X.w «i»))) ∧ X.a0 = (fun («i» : ℕ) => ((A.b.X.a0 «i»))) ∧ X.cen = (fun («i» : ℕ) => ((A.b.X.cen «i»))) ∧ X.C = (fun («i» : … (the rest restates the numerics in Lean)







lemma Sub.e (s : Sub) (i : ℕ) : s.F.f i = s.A.f (s.o+i) := by
  simp only [FS.f, s.F_, B3.f, s.b_, B1.g, B1.a_, B1.c_, s.X_, s.Z_]

structure TrY where (A : W.FS) (B : W.FS) (ny : ℕ) (m : ℕ → ℕ → ℕ → ℝ) (h : ℕ → ℕ → ℕ → ℝ) (h_ : ∀ («y» : ℕ) («a» : ℕ) («j» : ℕ), h «y» «a» «j» = ((∑ «k» ∈ Finset.range (A.ln «a»), ((A.c «a» «k») * (m «y» (A.id «a» «k») «j»))))) (f : ℕ → ℕ → ℕ → ℝ) (f_ : ∀ («y» : ℕ) («a» : ℕ) («b» : ℕ), f «y» «a» «b» = ((∑ «k» ∈ Finset.range (B.ln «b»), ((B.c «b» «k») * (h «y» «a» (B.id «b» «k»))))))






lemma TrY.e (x : TrY) (y : ℕ) (Q : SB V) (L : V →L[ℝ] V) (h : ∀ i j, x.m y i j = Q (L (x.A.b.f i)) (x.B.b.f j)) (a b : ℕ) :
    x.f y a b = Q (L (x.A.f a)) (x.B.f b) := by
  have l (v : V) : ∑ k ∈ range (x.A.ln a), x.A.c a k * Q (L (x.A.b.f (x.A.id a k))) v = Q (L (x.A.f a)) v := by
    simp [FS.f, lc]
  simp only [x.f_, x.h_, h, l, FS.r]

structure Nd where (ny : ℕ) (nr : ℕ) (nz : ℕ) (ir : ℕ → ℕ) (iz : ℕ → ℕ) (h : ℝ) (zo : ℝ) (r : ℕ → ℝ) (r_ : ∀ («i» : ℕ), r «i» = ((((Nat.cast «i» : ℝ)) * h))) (z : ℕ → ℝ) (z_ : ∀ («j» : ℕ), z «j» = ((zo + (((Nat.cast «j» : ℝ)) * h))))





def Nd.y (d : Nd) (y : ℕ) : Space := p3 (d.r (d.ir y)) (d.z (d.iz y))

structure OvY where (A : W.FS) (B : W.FS) (d : W.Nd) (x : W.T1) (x_ : x.A = A.b.X ∧ x.B = B.b.X) (z : W.T1) (z_ : z.A = A.b.Z ∧ z.B = B.b.Z) (X : ℕ → ℕ → ℕ → ℝ) (X_ : ∀ («r» : ℕ) («i» : ℕ) («j» : ℕ), X «r» «i» «j» = ((x.o «i» «j» (d.r «r»)))) (Y : ℕ → ℕ → ℝ) (Y_ : ∀ («i» : ℕ) («j» : ℕ), Y «i» «j» = ((x.o «i» «j» (0.0 : ℝ)))) (Z : ℕ → ℕ → ℕ → ℝ) (Z_ : ∀ («r» : ℕ) («i» : ℕ) («j» : ℕ), Z «r» «i» «j» = ((z.o «i» «j» (d.z «r»)))) (t : W.TrY) (t_ : t.A = A ∧ t.B = B ∧ t.ny = d.ny ∧ t.m = (fun («y» : ℕ) («i» : ℕ) («j» : ℕ) => ((((X (d.ir «y») (A.b.ix «i») (B.b.ix «j»)) * (Y (A.b.iy «i») (B.b.iy «j»))) * (Z (d.iz «y») (A.b.iz «i») (B.b.iz «j»)))))) (f : ℕ → ℕ → ℕ → ℝ) (f_ : ∀ («y» : ℕ) («a» : ℕ) («b» : ℕ), f «y» «a» «b» = ((t.f «y» «a» «b»)))










lemma OvY.e (x : OvY) (y a b : ℕ) : x.f y a b = O (sh (x.d.y y) (x.A.f a)) (x.B.f b) := by
  rw [x.f_, x.t.e y O (sh (x.d.y y))] <;> simp only [x.t_, x.X_, x.Y_, x.Z_, T1.oe, x.x_, x.z_, z0, B3.f, sh_pr, O_pr, Nd.y, p3_]
  --> ⊢ ∀ (i j : ℕ), True
  simp

structure PtY where (A : W.FS) (g : W.GS) (d : W.Nd) (x : W.T1) (x_ : x.A = A.b.X ∧ x.B = A.b.X) (z : W.T1) (z_ : z.A = A.b.Z ∧ z.B = A.b.Z) (X : ℕ → ℕ → ℕ → ℕ → ℝ) (X_ : ∀ («r» : ℕ) («i» : ℕ) («j» : ℕ) («k» : ℕ), X «r» «i» «j» «k» = ((x.p «i» «j» (g.t «k») (d.r «r»)))) (Y : ℕ → ℕ → ℕ → ℝ) (Y_ : ∀ … (the rest restates the numerics in Lean)












lemma PtY.e (x : PtY) (y a b : ℕ) : x.f y a b = x.g.P (x.d.y y) (x.A.f a) (x.A.f b) := by
  rw [x.f_, x.t.e y (x.g.P (x.d.y y)) (.id ℝ V)] <;> simp only [x.t_, x.m_, x.X_, x.Y_, x.Z_, T1.pe, x.x_, x.z_, B3.f, GS.P_pr, Nd.y, p3_, ContinuousLinearMap.id_apply, z0]
  intros; sring

lemma Gh.G_sh (g : Gh) (y : Space) (u v : V) : g.G (sh y u) (sh y v) = g.G u v := by
  simp only [g.G_, O_sh, GS.C_, cv, sh_]
  --> ⊢ (∫ (x : Space), u (x - y) * ∫ (y_1 : Space), g.g.w (x - y_1) * v (y_1 - y)) + g.b0 * O.f u v = (∫ (x : Space), u x * ∫ (y : Space), g.g.w (x - y) * v y) + g.b0 * O.f u v
  congr 1
  --> ⊢ ∫ (x : Space), … = ∫ (x : Space), …
  rw [← integral_add_right_eq_self _ y]
  --> ⊢ ∫ (x : Space), u (x + y - y) * ∫ (y_1 : Space), g.g.w (x + y - y_1) * v (y_1 - y) ∂volume = …
  refine ic fun x => ?_
  --> x : Space
  --> ⊢ u (x + y - y) * ∫ (y_1 : Space), g.g.w (x + y - y_1) * v (y_1 - y) = u x * ∫ (y : Space), g.g.w (x - y) * v y
  rw [← integral_add_right_eq_self _ y]
  --> ⊢ u (x + y - y) * ∫ (x_1 : Space), g.g.w (x + y - (x_1 + y)) * v (x_1 + y - y) ∂volume = …
  simp

structure Pa where (gh : W.Gh) (S : W.GS) (F : W.FS) (gf : W.GF) (gf_ : gf.gh = gh ∧ gf.A = F) (a : W.At) (a_ : a.gf = gf ∧ a.S = S ∧ a.o = (0 : ℕ) ∧ a.n = F.n) (ov : W.OvF) (ov_ : ov.A = F ∧ ov.B = F) (h0 : ((a.z = (0.0 : ℝ)) ∧ (∀ «k» : ℕ, «k» < S.n → ((S.c «k») ≥ (0.0 : ℝ)))))








lemma p3_0 : p3 0 0 = 0 := by ext i; fin_cases i <;> simp [p3]

lemma Pa.e (p : Pa) (y : Space) : Sand (p.S.P y) p.gh.E p.a.al p.F.n (fun i => sh y (p.F.f i)) p.a.d := by
  have := p.a.e
  --> this : Sand (p.a.S.P (p3 0 p.a.z)) p.a.gf.gh.E p.a.al p.a.n (fun i => p.a.gf.A.f (p.a.o + i)) fun i => p.a.d (p.a.o + i)
  simp only [p.a_, p.gf_, p.h0.1, z0, p3_0, zero_add] at this
  --> this : Sand (p.S.P 0) p.gh.E p.a.al p.F.n (fun i => p.F.f i) fun i => p.a.d i
  exact this.sh y
lemma Pa.G (p : Pa) (y : Space) (i j : ℕ) : p.gh.G (sh y (p.F.f i)) (sh y (p.F.f j)) = p.gf.f i j := by
  simp only [Gh.G_sh, GF.e, p.gf_]
lemma Pa.Oe (p : Pa) (y : Space) (i j : ℕ) : O (sh y (p.F.f i)) (sh y (p.F.f j)) = p.ov.f i j := by
  simp only [O_sh, OvF.e, p.ov_]

def Fe.Ok (f : Fe) (g : Gh) (q : V → ℝ) (Ψ : ℕ → V) : Prop := ∀ u, ∃ (x : ℕ → ℝ) (v : V) (e : ℝ), (∀ i < f.M.m, x i = O (Ψ i) u) ∧
  u = lc f.M.nc (fun i => x (f.M.m+i)) (fun j => Ψ (f.M.m+j)) + v ∧
  f.a * g.E v v + bf (f.M.m+f.M.nc) (f.M.m+f.M.nc) f.H x x + e ≤ q u ∧
  Bes (Gw g.G f.ti f.M.n f.w fun j => Ψ (f.M.m+j)) (v - lc f.M.n (fun j => dot (f.M.m+f.M.nc) (fun i => f.Bk i j) x) fun j => Ψ (f.M.m+j)) e

structure Near where (f : W.Fe) (A : W.Pa) (P : W.FS) (d : W.Nd) (w : ℕ → ℕ → ℝ) (C : W.Sub) (C_ : C.A = P ∧ C.o = f.M.m ∧ C.n = f.M.nc) (X : W.Sub) (X_ : X.A = P ∧ X.o = (0 : ℕ) ∧ X.n = f.M.m) (ox : W.OvF) (ox_ : ox.A = X.F ∧ ox.B = X.F) (ov : W.OvY) (ov_ : ov.A = A.F ∧ ov.B = P ∧ ov.d = d) (pt : … (the rest restates the numerics in Lean)






… (15 more lines like those above)

lemma Near.e (c : Near) {q : V → ℝ} (h : c.f.Ok c.A.gh q c.P.f) {y : ℕ} (hy : y < c.d.ny) :
    LB (fun u => q u + bf c.f.M.m c.f.M.m c.w (fun i => O (c.P.f i) u) (fun i => O (c.P.f i) u) - c.A.S.P (c.d.y y) u u) (c.zt.tau y) := by
  have ov (a b : ℕ) : O (sh (c.d.y y) (c.A.F.f a)) (c.P.f b) = c.ov.f y a b := by simp only [OvY.e, c.ov_]
  obtain ⟨p, hp, hz⟩ := c.zt.e (y := y) (by simpa only [c.zt_] using hy) (fun a => if a < c.f.M.m then c.P.f a else sh (c.d.y y) (c.A.F.f (a-c.f.M.m))) (by
    intro a b; simp only [c.zt_]
    split_ifs
    · simp only [OvF.e, c.ox_, Sub.e, c.X_, zero_add]
    · rw [O.symm, ov]
    · rw [ov]
    · rw [c.A.Oe])
  refine ⟨p, hp, fun u => ?_⟩
  obtain ⟨x, v, e, h1, h2, h3, h4⟩ := h u
  have := fun s => c.st.e y (S := c.A.S.P (c.d.y y)) (E := c.A.gh.E) (α := c.A.a.al) (F := fun i => sh (c.d.y y) (c.A.F.f i))
    (u := lc c.f.M.nc (fun i => x (c.f.M.m+i)) (fun j => c.P.f (c.f.M.m+j))) x s h4
  simp only [c.st_] at this
  obtain ⟨z, k1, k2, k3⟩ := this (c.A.e _) (fun b _ => by rw [O.lc_r]; bfs [z0, ov, zero_add])
    (fun b _ => by rw [O.lc_r]; bfs [ov]; rfl) (fun a b => by simp only [Gw_, c.A.G, ov, c.ow_])
  rw [← h2] at k2 k3
  have k4 := hz u z (by
    simp only [c.zt_]; intro a ha
    split_ifs with g
    · rw [z0, z1, dot_single (by omega), k1 a (by omega), h1 a g, one_mul]
    · exact k2 _ (by omega))
  simp only [c.zt_, z0] at k4
  bfs [] at k4
  rw [bf_congr' (A := c.Q y) k1 k1, funext₂ (c.Q_ y)] at k4
  simp only [c.Hw_, z0] at k4
  bfs [PtY.e, c.pt_, Sub.e, c.C_, c.s1_, z1] at k4
  rw [bf_congr' (A := c.w) h1 h1] at k4
  rw [SB.lc2] at k3
  have h0 := mul_le_mul_of_nonneg_right c.h0 (c.A.gh.E0 v)
  simp only [z1] at h0
  linarith

structure Env where (g : W.GS) (n : ℕ) (m : ℕ) (R0 : ℝ) (ep : ℝ) (A : ℝ) (be : ℝ) (p : W.GS) (p_ : p.n = (n + (1 : ℕ)) ∧ p.c0 = (fun («k» : ℕ) => (((A * ((Nat.cast (Nat.choose n «k») : ℝ))) * ((-(1.0 : ℝ)) ^ «k»)))) ∧ p.t0 = (fun («k» : ℕ) => ((be * ((Nat.cast «k» : ℝ)))))) (s : W.GCon) (s_ : s.a = p ∧ s.r = ep) (r : ℕ → ℝ) (r_ : ∀ («i» : ℕ), r «i» = (((((Nat.cast «i» : ℝ)) * R0) / ((Nat.cast m : ℝ))))) (h0 : ((m > (0 : ℕ)) ∧ ((R0 > (0.0 : ℝ)) ∧ ((A ≥ (0.0 : ℝ)) ∧ ((be ≥ (0.0 : ℝ)) ∧ ((∀ «k» : ℕ, «k» < g.n → ((g.c «k») ≥ (0.0 : ℝ))) ∧ (∀ «i» : ℕ, «i» < m → ((g.ev ((R0 - (r («i» + (1 : ℕ)))) ^ (2 : ℕ))) ≤ ((A * (((1.0 : ℝ) - (Real.exp ((-be) * ((r «i») ^ (2 : ℕ))))) ^ n)) + ep)))))))))








lemma fl {x : ℝ} {n : ℕ} (h : 0 ≤ x) (g : x ≤ n) (hn : 0 < n) : ∃ i < n, (i:ℝ) ≤ x ∧ x ≤ i+1 := by
  rcases g.lt_or_eq with g | g
  --> g : x < ↑n
  · exact ⟨⌊x⌋₊, (Nat.floor_lt h).2 g, Nat.floor_le h, (Nat.lt_floor_add_one x).le⟩
  --> g : x = ↑n
  · obtain ⟨m, rfl⟩ := Nat.exists_eq_succ_of_ne_zero hn.ne'
    --> m : ℕ;  g✝ : x ≤ ↑m.succ;  hn : 0 < m.succ;  g : x = ↑m.succ  ⊢ ∃ i < m.succ, ↑i ≤ x ∧ x ≤ ↑i + 1
    exact ⟨m, by omega, by simp [g], by simp [g]⟩

lemma GS.anti (g : GS) (h : ∀ k < g.n, 0 ≤ g.c k) {a b : ℝ} (hab : a ≤ b) : g.ev b ≤ g.ev a := by
  simp only [g.ev_]
  --> ⊢ ∑ k ∈ range g.n, g.c k * rexp (-g.t k * b) ≤ ∑ k ∈ range g.n, g.c k * rexp (-g.t k * a)
  refine sle fun k hk => mul_le_mul_of_nonneg_left (exp_le_exp.2 ?_) (h k hk)
  --> k : ℕ;  hk : k < g.n  ⊢ -g.t k * b ≤ -g.t k * a
  nlinarith [g.h k]

lemma Env.e (c : Env) {y y0 : Space} (h : c.R0 ≤ ‖y-y0‖) (u : V) : c.g.P y u u ≤ c.s.s.P y0 u u := by
  have h0 := c.h0
  --> h0 : c.m > 0 ∧ c.R0 > 0.0 ∧ c.A ≥ 0.0 ∧ c.be ≥ 0.0 ∧ (∀ k < c.g.n, c.g.c k ≥ 0.0) ∧ ∀ i < c.m, c.g.ev ((c.R0 - c.r (i + 1)) ^ 2) ≤ c.A * (1.0 - rexp (-c.be * c.r i ^ 2)) ^ c.n + c.ep
  simp only [z0, z1] at h0
  --> h0 : c.m > 0 ∧ c.R0 > 0 ∧ c.A ≥ 0 ∧ c.be ≥ 0 ∧ (∀ k < c.g.n, c.g.c k ≥ 0) ∧ ∀ i < c.m, c.g.ev ((c.R0 - c.r (i + 1)) ^ 2) ≤ c.A * (1 - rexp (-c.be * c.r i ^ 2)) ^ c.n + c.ep
  obtain ⟨hm, hR, hA, hb, hc, hs⟩ := h0
  --> hm : c.m > 0;  hR : c.R0 > 0;  hA : c.A ≥ 0;  hb : c.be ≥ 0;  hc : ∀ k < c.g.n, c.g.c k ≥ 0
  --> hs : ∀ i < c.m, c.g.ev ((c.R0 - c.r (i + 1)) ^ 2) ≤ c.A * (1 - rexp (-c.be * c.r i ^ 2)) ^ c.n + c.ep
  have ev (z : ℝ) : c.s.s.ev z = c.A*(1-exp (-c.be*z))^c.n+c.ep := by
    rw [c.s.e]; simp only [c.s_]; rw [c.p.e0, sub_eq_neg_add, add_pow, mul_sum]; simp only [c.p_, z1]
    --> ⊢ ∑ x ∈ range (c.n + 1), c.A * ↑(c.n.choose x) * (-1) ^ x * rexp (-|c.be * ↑x| * z) + c.ep = ∑ i ∈ range (c.n + 1), c.A * ((-rexp (-c.be * z)) ^ i * 1 ^ (c.n - i) * ↑(c.n.choose i)) + c.ep
    congr 1; refine sc fun k _ => ?_
    --> k : ℕ;  x✝ : k < c.n + 1
    --> ⊢ c.A * ↑(c.n.choose k) * (-1) ^ k * rexp (-|c.be * ↑k| * z) = c.A * ((-rexp (-c.be * z)) ^ k * 1 ^ (c.n - k) * ↑(c.n.choose k))
    rw [abs_of_nonneg (by positivity), neg_pow (exp _), ← exp_nat_mul]; /-> ⊢ c.A * ↑(c.n.choose k) * (-1) ^ k * rexp (-(c.be * ↑k) * z) = c.A * ((-1) ^ k * rexp (↑k * (-c.be * z)) * 1 ^ (c.n - k) * ↑(c.n.choose k)) -/ ring_nf
  simp only [GS.P_]; refine ile fun x => mul_le_mul_of_nonneg_right ?_ (mul_self_nonneg _)
  --> x : Space  ⊢ c.g.w (x - y) ≤ c.s.s.w (x - y0)
  have m0 : (0:ℝ) < c.m := by exact_mod_cast hm
  obtain ⟨i, hi, a, b⟩ := fl (x := min ‖x-y0‖ c.R0*c.m/c.R0) (n := c.m) (by positivity)
    (by rw [div_le_iff₀ hR]; nlinarith [min_le_right ‖x-y0‖ c.R0]) hm
  --> i : ℕ;  hi : i < c.m;  a : ↑i ≤ min ‖x - y0‖ c.R0 * ↑c.m / c.R0
  --> b : min ‖x - y0‖ c.R0 * ↑c.m / c.R0 ≤ ↑i + 1
  have a' : c.r i ≤ min ‖x-y0‖ c.R0 := by rw [c.r_, div_le_iff₀ m0]; /-> ⊢ ↑i * c.R0 ≤ min ‖x - y0‖ c.R0 * ↑c.m -/ rwa [le_div_iff₀ hR] at a
  have b' : min ‖x-y0‖ c.R0 ≤ c.r (i+1) := by rw [c.r_, le_div_iff₀ m0]; push_cast; /-> ⊢ min ‖x - y0‖ c.R0 * ↑c.m ≤ (↑i + 1) * c.R0 -/ rwa [div_le_iff₀ hR] at b
  have r0 : 0 ≤ c.r i := by rw [c.r_]; /-> ⊢ 0 ≤ ↑i * c.R0 / ↑c.m -/ positivity
  have r1 : c.r (i+1) ≤ c.R0 := by
    rw [c.r_, div_le_iff₀ m0, mul_comm]; gcongr; /-> ⊢ i + 1 ≤ c.m -/ omega
  have tr : ‖y-y0‖ ≤ ‖x-y‖+‖x-y0‖ := by rw [norm_sub_rev x y]; /-> ⊢ ‖y - y0‖ ≤ ‖y - x‖ + ‖x - y0‖ -/ exact norm_sub_le_norm_sub_add_norm_sub _ _ _
  simp only [GS.w, ev]
  --> ⊢ c.g.ev (‖x - y‖ ^ 2) ≤ c.A * (1 - rexp (-c.be * ‖x - y0‖ ^ 2)) ^ c.n + c.ep
  refine (c.g.anti hc (a := (c.R0-c.r (i+1))^2) (pow_le_pow_left₀ (by linarith) ?_ 2)).trans ((hs i hi).trans ?_)
  --> ⊢ c.R0 - c.r (i + 1) ≤ ‖x - y‖
  · rcases min_le_iff.1 b' with b | b <;> linarith [norm_nonneg (x-y)]
  --> ⊢ c.A * (1 - rexp (-c.be * c.r i ^ 2)) ^ c.n + c.ep ≤ c.A * (1 - rexp (-c.be * ‖x - y0‖ ^ 2)) ^ c.n + c.ep
  · have := a'.trans (min_le_left _ _)
    --> this : c.r i ≤ ‖x - y0‖
    simp only [neg_mul]
    --> ⊢ c.A * (1 - rexp (-(c.be * c.r i ^ 2))) ^ c.n + c.ep ≤ c.A * (1 - rexp (-(c.be * ‖x - y0‖ ^ 2))) ^ c.n + c.ep
    gcongr
    --> ⊢ 0 ≤ 1 - rexp (-(c.be * c.r i ^ 2))
    simp only [sub_nonneg, exp_le_one_iff, neg_nonpos]; /-> ⊢ 0 ≤ c.be * c.r i ^ 2 -/ positivity

structure Far where (f : W.Fe) (A : W.Pa) (P : W.FS) (w : ℕ → ℕ → ℝ) (y0 : ℝ) (be : ℝ) (C : ℝ) (en : W.Env) (en_ : en.g = A.S) (H : W.Sub) (H_ : H.A = P ∧ H.o = f.M.m ∧ H.n = f.M.nc) (X : W.Sub) (X_ : X.A = P ∧ X.o = (0 : ℕ) ∧ X.n = f.M.m) (ox : W.OvF) (ox_ : ox.A = X.F ∧ ox.B = X.F) (pt : W.PtF) … (the rest restates the numerics in Lean)


















lemma Far.e (c : Far) {q : V → ℝ} (h : c.f.Ok c.A.gh q c.P.f) {y : Space} (hy : c.en.R0 ≤ ‖y-p3 0 c.y0‖) :
    LB (fun u => q u + bf c.f.M.m c.f.M.m c.w (fun i => O (c.P.f i) u) (fun i => O (c.P.f i) u) - c.A.S.P y u u) c.tau := by
  have h0 := c.h0
  --> h0 : (1.0 + 1.0 / c.st.s) * c.A.a.al + c.be ≤ c.f.a ∧ c.be > 0.0 ∧ c.C ≥ 0.0
  simp only [z0, z1] at h0
  --> h0 : (1 + 1 / c.st.s) * c.A.a.al + c.be ≤ c.f.a ∧ c.be > 0 ∧ c.C ≥ 0
  obtain ⟨h0, hb, hC⟩ := h0
  --> h0 : (1 + 1 / c.st.s) * c.A.a.al + c.be ≤ c.f.a;  hb : c.be > 0;  hC : c.C ≥ 0
  obtain ⟨p, hp, hz⟩ := c.za.e (y := 0) (by simp [c.za_]) c.P.f (by simp only [c.za_, OvF.e, c.ox_, Sub.e, c.X_, zero_add, implies_true])
  --> p : V → ℝ;  hp : Tc p (c.za.tau 0)
  --> hz : ∀ (u : V) (z : ℕ → ℝ), (∀ a < c.za.nm, O.f (c.P.f a) u = dot c.za.nz (fun i => c.za.Rr 0 i a) z) → 0 ≤ bf c.za.nz c.za.nz (c.za.Q 0) z z + p u
  obtain ⟨p', hp', hz'⟩ := c.zb.e (y := 0) (by simp [c.zb_]) (fun a => sh y (c.A.F.f a)) (by simp only [c.zb_, c.A.Oe, implies_true])
  --> p' : V → ℝ;  hp' : Tc p' (c.zb.tau 0)
  --> hz' : ∀ (u : V) (z : ℕ → ℝ), (∀ a < c.zb.nm, O.f ((sh y) (c.A.F.f a)) u = dot c.zb.nz (fun i => c.zb.Rr 0 i a) z) → 0 ≤ bf c.zb.nz c.zb.nz (c.zb.Q 0) z z + p' u
  rw [c.tau_]
  --> ⊢ LB … (c.za.tau 0 + c.zb.tau 0)
  refine ⟨_, hp.add1 hp', fun u => ?_⟩
  --> u : V  ⊢ 0 ≤ … u + (p u + p' u)
  obtain ⟨x, v, e, h1, h2, h3, h4⟩ := h u
  --> x : ℕ → ℝ;  v : V;  e : ℝ;  h1 : ∀ i < c.f.M.m, x i = O.f (c.P.f i) u
  --> h2 : u = (lc c.f.M.nc (fun i => x (c.f.M.m + i)) fun j => c.P.f (c.f.M.m + j)) + v
  --> h3 : c.f.a * c.A.gh.E.f v v + bf (c.f.M.m + c.f.M.nc) (c.f.M.m + c.f.M.nc) c.f.H x x + e ≤ q u
  --> h4 : Bes (Gw c.A.gh.G c.f.ti c.f.M.n c.f.w fun j => c.P.f (c.f.M.m + j)) (v - lc c.f.M.n (fun j => dot (c.f.M.m + c.f.M.nc) (fun i => c.f.Bk i j) x) fun j => c.P.f (c.f.M.m + j)) e
  set φ := lc c.f.M.nc (fun i => x (c.f.M.m+i)) (fun j => c.P.f (c.f.M.m+j)) with hφ
  have B : Bes (SB.comb (1/c.be) c.A.gh.G 0 O) (v-0) (c.be*c.A.gh.E v v) := fun f => by
    --> f : V  ⊢ 2 * O.f f (v - 0) ≤ c.be * c.A.gh.E.f v v + (SB.comb (1 / c.be) c.A.gh.G 0 O).f f f
    have := c.A.gh.e f (c.be • v)
    --> this : 2 * O.f f (c.be • v) ≤ c.A.gh.E.f (c.be • v) (c.be • v) + c.A.gh.G.f f f
    simp only [SB.comb_, sub_zero]; sb at this
    --> this : 2 * (c.be * O.f f v) ≤ c.be * (c.be * c.A.gh.E.f v v) + c.A.gh.G.f f f
    --> ⊢ 2 * O.f f v ≤ c.be * c.A.gh.E.f v v + (1 / c.be * c.A.gh.G.f f f + 0 * O.f f f)
    refine le_of_mul_le_mul_left ?_ hb
    --> ⊢ c.be * (2 * O.f f v) ≤ c.be * (c.be * c.A.gh.E.f v v + (1 / c.be * c.A.gh.G.f f f + 0 * O.f f f))
    field_simp; /-> ⊢ c.be * 2 * O.f f v ≤ c.be ^ 2 * c.A.gh.E.f v v + (c.A.gh.G.f f f + c.be * 0 * O.f f f) -/ linarith
  have := fun s => c.st.e 0 (S := c.A.S.P y) (E := c.A.gh.E) (α := c.A.a.al) (F := fun i => sh y (c.A.F.f i))
    (u := φ) (fun i => O (sh y (c.A.F.f i)) φ) s B
  simp only [c.st_, z0, z1] at this
  obtain ⟨z, k1, k2, k3⟩ := this (c.A.e _) (fun b hb => by rw [dot_single hb, one_mul])
    (fun b _ => by simp [dot]) (fun a b => by simp only [SB.comb_, c.A.G]; /-> a b : ℕ  ⊢ c.A.gf.f a b / c.be = 1 / c.be * c.A.gf.f a b + 0 * O.f ((sh y) (c.A.F.f a)) ((sh y) (c.A.F.f b)) -/ ring)
  --> z : ℕ → ℝ;  k1 : ∀ i < c.A.F.n, z i = O.f ((sh y) (c.A.F.f i)) φ
  --> k2 : ∀ b < c.A.F.n, O.f ((sh y) (c.A.F.f b)) (φ + v) = dot (c.A.F.n + c.A.F.n) (fun i => c.st.o 0 i b) z
  --> k3 : (c.A.S.P y).f (φ + v) (φ + v) + bf (c.A.F.n + c.A.F.n) (c.A.F.n + c.A.F.n) (c.st.Q 0) z z ≤ (1 + c.st.s) * (c.A.S.P y).f φ φ + (1 + 1 / c.st.s) * c.A.a.al * c.A.gh.E.f v v + c.be * c.A.gh.E.f v v
  rw [← h2] at k2 k3
  --> k2 : ∀ b < c.A.F.n, O.f ((sh y) (c.A.F.f b)) u = dot (c.A.F.n + c.A.F.n) (fun i => c.st.o 0 i b) z
  --> k3 : (c.A.S.P y).f u u + … ≤ …
  have k4 := hz u x (by simp only [c.za_]; intro a g; /-> a : ℕ;  g : a < c.f.M.m  ⊢ O.f (c.P.f a) u = dot (c.f.M.m + c.f.M.nc) (fun i => if a = i then 1.0 else 0.0) x -/ rw [z0, z1, dot_single (by omega), h1 a g, one_mul])
  --> k4 : 0 ≤ bf c.za.nz c.za.nz (c.za.Q 0) x x + p u
  have k5 := hz' u z (by simpa only [c.zb_] using k2)
  --> k5 : 0 ≤ bf c.zb.nz c.zb.nz (c.zb.Q 0) z z + p' u
  simp only [c.za_, c.zb_, z0, z1] at k4 k5
  --> k4 : 0 ≤ bf (c.f.M.m + c.f.M.nc) (c.f.M.m + c.f.M.nc) (fun i j => (c.f.H i j + if i < c.f.M.m then if j < c.f.M.m then c.w i j else 0 else 0) - if i < c.f.M.m then 0 else if j < c.f.M.m then 0 else (1 + c.st.s + c.C) * c.pt.f (i - c.f.M.m) (j - c.f.M.m)) x x + p u
  --> k5 : 0 ≤ bf (c.A.F.n + c.A.F.n) (c.A.F.n + c.A.F.n) (fun i j => c.st.Q 0 i j + if i < c.A.F.n then if j < c.A.F.n then if i = j then c.C else 0 else 0 else 0) z z + p' u
  bfs [PtF.e, c.pt_, Sub.e, c.H_] at k4
  --> k4 : 0 ≤ bf (c.f.M.m + c.f.M.nc) (c.f.M.m + c.f.M.nc) c.f.H x x + (bf c.f.M.m c.f.M.m c.w x x + 0 + 0) - (0 + (0 + (1 + c.st.s + c.C) * bf c.f.M.nc c.f.M.nc (fun i j => (c.en.s.s.P (p3 0 c.y0)).f (c.P.f (c.f.M.m + i)) (c.P.f (c.f.M.m + j))) (fun i => x (c.f.M.m + i)) fun i => x (c.f.M.m + i))) + p u
  bfs [] at k5
  --> k5 : 0 ≤ bf (c.A.F.n + c.A.F.n) (c.A.F.n + c.A.F.n) (c.st.Q 0) z z + (∑ i ∈ range c.A.F.n, c.C * (z i * z i) + 0 + 0) + p' u
  rw [bf_congr' (A := c.w) h1 h1, ← SB.lc2] at k4
  --> k4 : 0 ≤ … + ((bf c.f.M.m c.f.M.m c.w (fun i => O.f (c.P.f i) u) fun i => O.f (c.P.f i) u) + 0 + 0) - (0 + (0 + (1 + c.st.s + c.C) * (c.en.s.s.P (p3 0 c.y0)).f (lc c.f.M.nc (fun i => x (c.f.M.m + i)) fun i => c.P.f (c.f.M.m + i)) (lc c.f.M.nc (fun i => x (c.f.M.m + i)) fun j => c.P.f (c.f.M.m + j)))) + p u
  have l1 := c.en.e hy φ
  --> l1 : (c.en.g.P y).f φ φ ≤ (c.en.s.s.P (p3 0 c.y0)).f φ φ
  simp only [c.en_] at l1
  --> l1 : (c.A.S.P y).f φ φ ≤ (c.en.s.s.P (p3 0 c.y0)).f φ φ
  have l2 : ∑ i ∈ range c.A.F.n, c.C*(z i*z i) ≤ c.C*c.A.S.P y φ φ := by
    rw [← mul_sum]; refine mul_le_mul_of_nonneg_left (le_trans (sle fun i hi => ?_) ((c.A.e y).lo φ)) hC
    --> i : ℕ;  hi : i < c.A.F.n  ⊢ z i * z i ≤ O.f ((sh y) (c.A.F.f i)) φ ^ 2
    rw [k1 i hi, sq]
  have s0 := c.st.h0.1
  --> s0 : c.st.s > 0.0
  rw [z0] at s0
  --> s0 : c.st.s > 0
  have l3 := mul_le_mul_of_nonneg_left l1 (show 0 ≤ 1+c.st.s+c.C by linarith)
  --> l3 : (1 + c.st.s + c.C) * (c.A.S.P y).f φ φ ≤ (1 + c.st.s + c.C) * (c.en.s.s.P (p3 0 c.y0)).f φ φ
  have l4 := mul_le_mul_of_nonneg_right h0 (c.A.gh.E0 v)
  --> l4 : ((1 + 1 / c.st.s) * c.A.a.al + c.be) * c.A.gh.E.f v v ≤ c.f.a * c.A.gh.E.f v v
  have := h4.nn
  --> this : 0 ≤ e
  linarith

end
end W
namespace W noncomputable section open MeasureTheory Finset Real set_option maxRecDepth 10000 set_option maxHeartbeats 400000 set_option genInjectivity false set_option genSizeOf false set_option autoImplicit false
structure Grid where (d : W.Nd) (nd : ℕ → ℕ → ℕ) (sn : ℕ → ℕ → ℕ) (y0 : ℝ) (R0 : ℝ) (L : ℝ) (tau : ℕ → ℝ) (V : ℝ → ℝ → ℝ → ℝ) (ok : ℕ → ℕ → ℕ) (ok_ : ∀ («i» : ℕ) («j» : ℕ), ok «i» «j» = ((if (((nd «i» «j») < d.ny) ∧ (((d.ir (nd «i» «j»)) = «i») ∧ ((d.iz (nd «i» «j»)) = «j»))) then (1 : ℕ) else (0 : … (the rest restates the numerics in Lean)










lemma p3_n (r z a b : ℝ) : ‖p3 r z - p3 a b‖^2 = (r-a)^2+(z-b)^2 := by
  rw [nsq]; simp [p3_]

lemma fl' {x : ℝ} {n : ℕ} (h : 0 ≤ x) (g : x ≤ 1) (hn : 0 < n) : ∃ i < n, (i:ℝ)/n ≤ x ∧ x ≤ ((i+1 : ℕ):ℝ)/n := by
  have m0 : (0:ℝ) < n := by exact_mod_cast hn
  obtain ⟨i, hi, a, b⟩ := fl (x := x*n) (n := n) (by positivity) (by nlinarith) hn
  --> i : ℕ;  hi : i < n;  a : ↑i ≤ x * ↑n;  b : x * ↑n ≤ ↑i + 1
  exact ⟨i, hi, by rwa [div_le_iff₀ m0], by rw [le_div_iff₀ m0]; push_cast; /-> ⊢ x * ↑n ≤ ↑i + 1 -/ exact b⟩

lemma aff {a b l p q c : ℝ} (ha : a ≤ l) (hb : l ≤ b) (h : (1-a)*p+a*q ≤ c) (g : (1-b)*p+b*q ≤ c) : (1-l)*p+l*q ≤ c := by
  rcases le_total p q with k | k <;> nlinarith

def Grid.At (g : Grid) (r z t : ℝ) : Prop := ∃ y < g.d.ny, g.d.y y = p3 r z ∧ g.tau y = t

lemma Grid.e (g : Grid) {r z : ℝ} (hr : 0 ≤ r) (h : ‖p3 r z - p3 0 g.y0‖ < g.R0) :
    ∃ r0 z0 l m t0 t1 t2 t3 r' a b, (0 ≤ l ∧ l ≤ 1) ∧ (0 ≤ m ∧ m ≤ 1) ∧ r = r0+l*g.d.h ∧ z = z0+m*g.d.h ∧
      g.At r0 z0 t0 ∧ g.At r0 (z0+g.d.h) t1 ∧ g.At (r0+g.d.h) z0 t2 ∧ g.At (r0+g.d.h) (z0+g.d.h) t3 ∧
      r ≤ r' ∧ a ≤ z ∧ z ≤ b ∧ g.L+2*((1-l)*((1-m)*t0+m*t1)+l*((1-m)*t2+m*t3)) ≤ g.V r' a b := by
  have h0 := g.h0
  --> h0 : g.d.h > 0.0 ∧ g.R0 > 0.0 ∧ g.d.nr > 0 ∧ g.d.nz > 0 ∧ g.R0 ≤ g.d.r g.d.nr ∧ g.d.zo ≤ g.y0 - g.R0 ∧ g.y0 + g.R0 ≤ g.d.z g.d.nz
  have h1 := g.h1
  simp only [z0, z2] at h0 h1
  --> h0 : g.d.h > 0 ∧ g.R0 > 0 ∧ …
  obtain ⟨hh, hR, n1, n2, c1, c2, c3⟩ := h0
  --> hh : g.d.h > 0;  hR : g.R0 > 0;  n1 : g.d.nr > 0;  n2 : g.d.nz > 0;  c1 : g.R0 ≤ g.d.r g.d.nr
  --> c2 : g.d.zo ≤ g.y0 - g.R0;  c3 : g.y0 + g.R0 ≤ g.d.z g.d.nz
  have q : r^2+(z-g.y0)^2 < g.R0^2 := by
    have := pow_lt_pow_left₀ h (norm_nonneg _) two_ne_zero
    --> this : ‖p3 r z - p3 0 g.y0‖ ^ 2 < g.R0 ^ 2
    rwa [p3_n, sub_zero] at this
  have q1 : r ≤ g.R0 := by nlinarith [sq_nonneg (z-g.y0)]
  have q2 := abs_le_of_sq_le_sq' (show (z-g.y0)^2 ≤ g.R0^2 by nlinarith) hR.le
  --> q2 : -g.R0 ≤ z - g.y0 ∧ z - g.y0 ≤ g.R0
  rw [g.d.r_] at c1; rw [g.d.z_] at c3
  --> c1 : g.R0 ≤ ↑g.d.nr * g.d.h;  c3 : g.y0 + g.R0 ≤ g.d.zo + ↑g.d.nz * g.d.h
  obtain ⟨i, hi, a1, a2⟩ := fl (x := r/g.d.h) (n := g.d.nr) (by positivity) (by rw [div_le_iff₀ hh]; linarith) n1
  --> i : ℕ;  hi : i < g.d.nr;  a1 : ↑i ≤ r / g.d.h;  a2 : r / g.d.h ≤ ↑i + 1
  obtain ⟨j, hj, b1, b2⟩ := fl (x := (z-g.d.zo)/g.d.h) (n := g.d.nz) (div_nonneg (by linarith) hh.le) (by rw [div_le_iff₀ hh]; linarith) n2
  --> j : ℕ;  hj : j < g.d.nz;  b1 : ↑j ≤ (z - g.d.zo) / g.d.h;  b2 : (z - g.d.zo) / g.d.h ≤ ↑j + 1
  obtain ⟨l, l0, l1, er⟩ : ∃ l, 0 ≤ l ∧ l ≤ 1 ∧ r = g.d.r i+l*g.d.h :=
    ⟨r/g.d.h-i, by linarith, by linarith, by rw [g.d.r_]; field_simp; /-> ⊢ r = ↑i * g.d.h + (r - ↑i * g.d.h) -/ ring⟩
  obtain ⟨m, m0, m1, ez⟩ : ∃ l, 0 ≤ l ∧ l ≤ 1 ∧ z = g.d.z j+l*g.d.h :=
    ⟨(z-g.d.zo)/g.d.h-j, by linarith, by linarith, by rw [g.d.z_]; field_simp; /-> ⊢ z = g.d.zo + ↑j * g.d.h + (z - g.d.zo - ↑j * g.d.h) -/ ring⟩
  have s1 : g.d.r (i+1) = g.d.r i+g.d.h := by simp only [g.d.r_]; push_cast; /-> ⊢ (↑i + 1) * g.d.h = ↑i * g.d.h + g.d.h -/ ring
  have s2 : g.d.z (j+1) = g.d.z j+g.d.h := by simp only [g.d.z_]; push_cast; /-> ⊢ g.d.zo + (↑j + 1) * g.d.h = g.d.zo + ↑j * g.d.h + g.d.h -/ ring
  rcases h1 i hi j hj with k | ⟨o0, o1, o2, o3, hs, k⟩
  --> k : g.R0 ^ 2 ≤ g.d.r i ^ 2 + max 0 (max (g.d.z j - g.y0) (g.y0 - g.d.z (j + 1))) ^ 2
  · have u : g.d.r i^2 ≤ r^2 := pow_le_pow_left₀ (by rw [g.d.r_]; positivity) (by nlinarith) 2
    have v : max 0 (max (g.d.z j-g.y0) (g.y0-g.d.z (j+1)))^2 ≤ |z-g.y0|^2 :=
      pow_le_pow_left₀ (le_max_left _ _) (max_le (abs_nonneg _) (max_le (le_abs.2 (.inl (by nlinarith))) (le_abs.2 (.inr (by nlinarith))))) 2
    rw [sq_abs] at v; /-> v : max 0 (max (g.d.z j - g.y0) (g.y0 - g.d.z (j + 1))) ^ 2 ≤ (z - g.y0) ^ 2 -/ linarith
  --> o0 : g.ok i j = 1;  o1 : g.ok i (j + 1) = 1;  o2 : g.ok (i + 1) j = 1;  o3 : g.ok (i + 1) (j + 1) = 1
  --> hs : g.sn i j > 0
  --> k : ∀ a < g.sn i j, ∀ b < g.sn i j, ∀ s < 2, ∀ t < 2, g.L + 2 * g.bil i j (g.fr i j (a + s)) (g.fr i j (b + t)) ≤ g.V (g.d.r i + g.fr i j (a + 1) * g.d.h) (g.d.z j + g.fr i j b * g.d.h) (g.d.z j + g.fr i j (b + 1) * g.d.h)
  have ok {i j : ℕ} (h : g.ok i j = 1) : g.At (g.d.r i) (g.d.z j) (g.tau (g.nd i j)) := by
    rw [g.ok_] at h; split_ifs at h with k
    --> k : g.nd i j < g.d.ny ∧ g.d.ir (g.nd i j) = i ∧ g.d.iz (g.nd i j) = j;  h : 1 = 1
    · exact ⟨_, k.1, by rw [Nd.y, k.2.1, k.2.2], rfl⟩
  obtain ⟨a, ha, x0, x1⟩ := fl' l0 l1 hs
  --> a : ℕ;  ha : a < g.sn i j;  x0 : ↑a / ↑(g.sn i j) ≤ l;  x1 : l ≤ ↑(a + 1) / ↑(g.sn i j)
  obtain ⟨b, hb, y0, y1⟩ := fl' m0 m1 hs
  --> b : ℕ;  hb : b < g.sn i j;  y0 : ↑b / ↑(g.sn i j) ≤ m;  y1 : m ≤ ↑(b + 1) / ↑(g.sn i j)
  rw [← g.fr_] at x0 x1 y0 y1
  --> x0 : g.fr i j a ≤ l;  x1 : l ≤ g.fr i j (a + 1);  y0 : g.fr i j b ≤ m;  y1 : m ≤ g.fr i j (b + 1)
  refine ⟨_, _, l, m, _, _, _, _, g.d.r i+g.fr i j (a+1)*g.d.h, g.d.z j+g.fr i j b*g.d.h, g.d.z j+g.fr i j (b+1)*g.d.h, ⟨l0, l1⟩, ⟨m0, m1⟩, er, ez,
    ok o0, s2 ▸ ok o1, s1 ▸ ok o2, s1 ▸ s2 ▸ ok o3, by rw [er]; gcongr, by rw [ez]; gcongr, by rw [ez]; gcongr, ?_⟩
  --> ⊢ g.L + 2 * ((1 - l) * ((1 - m) * g.tau (g.nd i j) + m * g.tau (g.nd i (j + 1))) + l * ((1 - m) * g.tau (g.nd (i + 1) j) + m * g.tau (g.nd (i + 1) (j + 1)))) ≤ g.V (g.d.r i + g.fr i j (a + 1) * g.d.h) (g.d.z j + g.fr i j b * g.d.h) (g.d.z j + g.fr i j (b + 1) * g.d.h)
  have k := k a ha b hb
  --> k : ∀ s < 2, ∀ t < 2, g.L + 2 * g.bil i j (g.fr i j (a + s)) (g.fr i j (b + t)) ≤ g.V (g.d.r i + g.fr i j (a + 1) * g.d.h) (g.d.z j + g.fr i j b * g.d.h) (g.d.z j + g.fr i j (b + 1) * g.d.h)
  simp only [g.bil_, z1] at k
  --> k : ∀ s < 2, ∀ t < 2, g.L + 2 * ((1 - g.fr i j (a + s)) * ((1 - g.fr i j (b + t)) * g.tau (g.nd i j) + g.fr i j (b + t) * g.tau (g.nd i (j + 1))) + g.fr i j (a + s) * ((1 - g.fr i j (b + t)) * g.tau (g.nd (i + 1) j) + g.fr i j (b + t) * g.tau (g.nd (i + 1) (j + 1)))) ≤ …
  generalize g.V _ _ _ = v at k ⊢
  --> v : ℝ;  k : ∀ s < 2, ∀ t < 2, … ≤ v
  --> ⊢ g.L + 2 * ((1 - l) * ((1 - m) * g.tau (g.nd i j) + m * g.tau (g.nd i (j + 1))) + l * ((1 - m) * g.tau (g.nd (i + 1) j) + m * g.tau (g.nd (i + 1) (j + 1)))) ≤ v
  have k0 := k 0 (by simp) 0 (by simp)
  --> k0 : g.L + 2 * ((1 - g.fr i j (a + 0)) * ((1 - g.fr i j (b + 0)) * g.tau (g.nd i j) + g.fr i j (b + 0) * g.tau (g.nd i (j + 1))) + g.fr i j (a + 0) * ((1 - g.fr i j (b + 0)) * g.tau (g.nd (i + 1) j) + g.fr i j (b + 0) * g.tau (g.nd (i + 1) (j + 1)))) ≤ v
  have k1 := k 0 (by simp) 1 (by simp)
  --> k1 : g.L + 2 * ((1 - g.fr i j (a + 0)) * ((1 - g.fr i j (b + 1)) * g.tau (g.nd i j) + g.fr i j (b + 1) * g.tau (g.nd i (j + 1))) + g.fr i j (a + 0) * ((1 - g.fr i j (b + 1)) * g.tau (g.nd (i + 1) j) + g.fr i j (b + 1) * g.tau (g.nd (i + 1) (j + 1)))) ≤ v
  have k2 := k 1 (by simp) 0 (by simp)
  --> k2 : g.L + 2 * ((1 - g.fr i j (a + 1)) * ((1 - g.fr i j (b + 0)) * g.tau (g.nd i j) + g.fr i j (b + 0) * g.tau (g.nd i (j + 1))) + g.fr i j (a + 1) * ((1 - g.fr i j (b + 0)) * g.tau (g.nd (i + 1) j) + g.fr i j (b + 0) * g.tau (g.nd (i + 1) (j + 1)))) ≤ v
  have k3 := k 1 (by simp) 1 (by simp)
  --> k3 : g.L + 2 * ((1 - g.fr i j (a + 1)) * ((1 - g.fr i j (b + 1)) * g.tau (g.nd i j) + g.fr i j (b + 1) * g.tau (g.nd i (j + 1))) + g.fr i j (a + 1) * ((1 - g.fr i j (b + 1)) * g.tau (g.nd (i + 1) j) + g.fr i j (b + 1) * g.tau (g.nd (i + 1) (j + 1)))) ≤ v
  simp only [add_zero] at k0 k1 k2
  --> k0 : g.L + 2 * ((1 - g.fr i j a) * ((1 - g.fr i j b) * g.tau (g.nd i j) + g.fr i j b * g.tau (g.nd i (j + 1))) + g.fr i j a * ((1 - g.fr i j b) * g.tau (g.nd (i + 1) j) + g.fr i j b * g.tau (g.nd (i + 1) (j + 1)))) ≤ v
  --> k1 : g.L + 2 * ((1 - g.fr i j a) * … + g.fr i j a * …) ≤ v
  --> k2 : g.L + 2 * ((1 - g.fr i j (a + 1)) * ((1 - g.fr i j b) * g.tau (g.nd i j) + g.fr i j b * g.tau (g.nd i (j + 1))) + g.fr i j (a + 1) * ((1 - g.fr i j b) * g.tau (g.nd (i + 1) j) + g.fr i j b * g.tau (g.nd (i + 1) (j + 1)))) ≤ v
  generalize g.tau (g.nd i j) = t0, g.tau (g.nd i (j+1)) = t1, g.tau (g.nd (i+1) j) = t2, g.tau (g.nd (i+1) (j+1)) = t3 at k0 k1 k2 k3 ⊢
  --> t0 t1 t2 t3 : ℝ
  --> k0 : g.L + 2 * ((1 - g.fr i j a) * ((1 - g.fr i j b) * t0 + g.fr i j b * t1) + g.fr i j a * ((1 - g.fr i j b) * t2 + g.fr i j b * t3)) ≤ v
  --> k1 : g.L + 2 * ((1 - g.fr i j a) * ((1 - g.fr i j (b + 1)) * t0 + g.fr i j (b + 1) * t1) + g.fr i j a * ((1 - g.fr i j (b + 1)) * t2 + g.fr i j (b + 1) * t3)) ≤ v
  --> k2 : g.L + 2 * ((1 - g.fr i j (a + 1)) * ((1 - g.fr i j b) * t0 + g.fr i j b * t1) + g.fr i j (a + 1) * ((1 - g.fr i j b) * t2 + g.fr i j b * t3)) ≤ v
  --> k3 : g.L + 2 * ((1 - g.fr i j (a + 1)) * ((1 - g.fr i j (b + 1)) * t0 + g.fr i j (b + 1) * t1) + g.fr i j (a + 1) * ((1 - g.fr i j (b + 1)) * t2 + g.fr i j (b + 1) * t3)) ≤ v
  --> ⊢ g.L + 2 * ((1 - l) * ((1 - m) * t0 + m * t1) + l * ((1 - m) * t2 + m * t3)) ≤ v
  have u0 := aff (c := (v-g.L)/2) x0 x1 (p := (1-g.fr i j b)*t0+g.fr i j b*t1) (q := (1-g.fr i j b)*t2+g.fr i j b*t3) (by linarith only [k0]) (by linarith only [k2])
  --> u0 : (1 - l) * ((1 - g.fr i j b) * t0 + g.fr i j b * t1) + l * ((1 - g.fr i j b) * t2 + g.fr i j b * t3) ≤ (v - g.L) / 2
  have u1 := aff (c := (v-g.L)/2) x0 x1 (p := (1-g.fr i j (b+1))*t0+g.fr i j (b+1)*t1) (q := (1-g.fr i j (b+1))*t2+g.fr i j (b+1)*t3) (by linarith only [k1]) (by linarith only [k3])
  --> u1 : (1 - l) * ((1 - g.fr i j (b + 1)) * t0 + g.fr i j (b + 1) * t1) + l * ((1 - g.fr i j (b + 1)) * t2 + g.fr i j (b + 1) * t3) ≤ (v - g.L) / 2
  have u2 := aff (c := (v-g.L)/2) y0 y1 (p := (1-l)*t0+l*t2) (q := (1-l)*t1+l*t3) (by linarith only [u0]) (by linarith only [u1])
  --> u2 : (1 - m) * ((1 - l) * t0 + l * t2) + m * ((1 - l) * t1 + l * t3) ≤ (v - g.L) / 2
  linarith only [u2]

lemma GS.jen (g : GS) (h : ∀ k < g.n, 0 ≤ g.c k) {l a b z : ℝ} (hl : 0 ≤ l ∧ l ≤ 1) (hz : (1-l)*a+l*b ≤ z) :
    g.ev z ≤ (1-l)*g.ev a+l*g.ev b := by
  refine (g.anti h hz).trans ?_
  --> ⊢ g.ev ((1 - l) * a + l * b) ≤ (1 - l) * g.ev a + l * g.ev b
  simp only [g.ev_, mul_sum, ← sum_add_distrib]
  --> ⊢ ∑ k ∈ range g.n, g.c k * rexp (-g.t k * ((1 - l) * a + l * b)) ≤ ∑ x ∈ range g.n, ((1 - l) * (g.c x * rexp (-g.t x * a)) + l * (g.c x * rexp (-g.t x * b)))
  refine sle fun k hk => ?_
  --> k : ℕ;  hk : k < g.n  ⊢ … ≤ (1 - l) * (g.c k * rexp (-g.t k * a)) + l * (g.c k * rexp (-g.t k * b))
  have := mul_le_mul_of_nonneg_left (convexOn_exp.2 (Set.mem_univ (-g.t k*a)) (Set.mem_univ (-g.t k*b)) (sub_nonneg.2 hl.2) hl.1 (by ring)) (h k hk)
  --> this : g.c k * rexp ((1 - l) • (-g.t k * a) + l • (-g.t k * b)) ≤ g.c k * ((1 - l) • rexp (-g.t k * a) + l • rexp (-g.t k * b))
  simp only [smul_eq_mul] at this
  --> this : g.c k * rexp ((1 - l) * (-g.t k * a) + l * (-g.t k * b)) ≤ g.c k * ((1 - l) * rexp (-g.t k * a) + l * rexp (-g.t k * b))
  ring_nf at this ⊢; /-> this : g.c k * rexp (l * g.t k * a - l * g.t k * b - g.t k * a) ≤ -(g.c k * l * rexp (-(g.t k * a))) + g.c k * l * rexp (-(g.t k * b)) + g.c k * rexp (-(g.t k * a))  ⊢ g.c k * rexp (l * g.t k * a - l * g.t k * b - g.t k * a) ≤ -(g.c k * l * rexp (-(g.t k * a))) + g.c k * l * rexp (-(g.t k * b)) + g.c k * rexp (-(g.t k * a)) -/ exact this

structure Inf where (g : W.GS) (h : ℝ) (s : W.GS) (s_ : s.n = g.n ∧ s.c0 = (fun («k» : ℕ) => (((g.c «k») * (Real.exp (((g.t «k») * (h ^ (2 : ℕ))) / (2.0 : ℝ)))))) ∧ s.t0 = (fun («k» : ℕ) => ((g.t «k»))))




lemma Inf.e (c : Inf) (h : ∀ k < c.s.n, 0 ≤ c.s.c k) {l m : ℝ} (r z : ℝ) (hl : 0 ≤ l ∧ l ≤ 1) (hm : 0 ≤ m ∧ m ≤ 1) (u : V) :
    c.g.P (p3 (r+l*c.h) (z+m*c.h)) u u ≤ (1-l)*((1-m)*c.s.P (p3 r z) u u+m*c.s.P (p3 r (z+c.h)) u u)+
      l*((1-m)*c.s.P (p3 (r+c.h) z) u u+m*c.s.P (p3 (r+c.h) (z+c.h)) u u) := by
  have ev (z : ℝ) : c.g.ev z = c.s.ev (z+c.h^2/2) := by
    rw [c.s.e0, c.g.ev_]; simp only [c.s_, GS.abs, z2, mul_assoc, ← exp_add]
    --> ⊢ ∑ k ∈ range c.g.n, c.g.c k * rexp (-c.g.t k * z) = ∑ x ∈ range c.g.n, c.g.c x * rexp (c.g.t x * c.h ^ 2 / 2 + -c.g.t x * (z + c.h ^ 2 / 2))
    refine sc fun k _ => ?_; /-> k : ℕ;  x✝ : k < c.g.n  ⊢ c.g.c k * rexp (-c.g.t k * z) = c.g.c k * rexp (c.g.t k * c.h ^ 2 / 2 + -c.g.t k * (z + c.h ^ 2 / 2)) -/ ring_nf
  simp only [GS.P_]; iin; refine ile fun x => ?_
  --> x : Space
  --> ⊢ c.g.w (x - p3 (r + l * c.h) (z + m * c.h)) * (u x * u x) ≤ (1 - l) * ((1 - m) * (c.s.w (x - p3 r z) * (u x * u x)) + m * (c.s.w (x - p3 r (z + c.h)) * (u x * u x))) + l * ((1 - m) * (c.s.w (x - p3 (r + c.h) z) * (u x * u x)) + m * (c.s.w (x - p3 (r + c.h) (z + c.h)) * (u x * u x)))
  have j (r : ℝ) : c.s.ev (‖x-p3 r (z+m*c.h)‖^2+c.h^2/4) ≤ (1-m)*c.s.w (x-p3 r z)+m*c.s.w (x-p3 r (z+c.h)) :=
    c.s.jen h hm (by simp only [nsq, PiLp.sub_apply, p3_]; /-> ⊢ (1 - m) * ((x.ofLp 0 - r) ^ 2 + (x.ofLp 1 - 0) ^ 2 + (x.ofLp 2 - z) ^ 2) + m * ((x.ofLp 0 - r) ^ 2 + (x.ofLp 1 - 0) ^ 2 + (x.ofLp 2 - (z + c.h)) ^ 2) ≤ (x.ofLp 0 - r) ^ 2 + (x.ofLp 1 - 0) ^ 2 + (x.ofLp 2 - (z + m * c.h)) ^ 2 + c.h ^ 2 / 4 -/ nlinarith only [sq_nonneg ((m-1/2)*c.h)])
  have k : c.g.w (x-p3 (r+l*c.h) (z+m*c.h)) ≤ (1-l)*c.s.ev (‖x-p3 r (z+m*c.h)‖^2+c.h^2/4)+l*c.s.ev (‖x-p3 (r+c.h) (z+m*c.h)‖^2+c.h^2/4) := by
    rw [GS.w, ev]; /-> ⊢ c.s.ev (‖x - p3 (r + l * c.h) (z + m * c.h)‖ ^ 2 + c.h ^ 2 / 2) ≤ … -/ exact c.s.jen h hl (by simp only [nsq, PiLp.sub_apply, p3_]; /-> ⊢ (1 - l) * ((x.ofLp 0 - r) ^ 2 + (x.ofLp 1 - 0) ^ 2 + (x.ofLp 2 - (z + m * c.h)) ^ 2 + c.h ^ 2 / 4) + l * ((x.ofLp 0 - (r + c.h)) ^ 2 + (x.ofLp 1 - 0) ^ 2 + (x.ofLp 2 - (z + m * c.h)) ^ 2 + c.h ^ 2 / 4) ≤ (x.ofLp 0 - (r + l * c.h)) ^ 2 + (x.ofLp 1 - 0) ^ 2 + (x.ofLp 2 - (z + m * c.h)) ^ 2 + c.h ^ 2 / 2 -/ nlinarith only [sq_nonneg ((l-1/2)*c.h)])
  have := mul_le_mul_of_nonneg_right (k.trans (add_le_add (mul_le_mul_of_nonneg_left (j r) (sub_nonneg.2 hl.2)) (mul_le_mul_of_nonneg_left (j (r+c.h)) hl.1))) (mul_self_nonneg (u x))
  --> this : c.g.w (x - p3 (r + l * c.h) (z + m * c.h)) * (u x * u x) ≤ ((1 - l) * ((1 - m) * c.s.w (x - p3 r z) + m * c.s.w (x - p3 r (z + c.h))) + l * ((1 - m) * c.s.w (x - p3 (r + c.h) z) + m * c.s.w (x - p3 (r + c.h) (z + c.h)))) * (u x * u x)
  linarith only [this]

structure One where (gh : W.Gh) (S0 : W.GS) (S1 : W.GS) (S2 : W.GS) (S3 : W.GS) (W0 : W.GS) (V0 : W.GS) (V1 : W.GS) (V2 : W.GS) (V3 : W.GS) (A : W.FS) (d : W.Nd) (m : ℕ) (n : ℕ) (w : ℕ → ℕ → ℝ) (L : ℝ) (y0 : ℝ) (gf : W.GF) (gf_ : gf.gh = gh ∧ gf.A = A) (a0 : W.At) (a0_ : a0.gf = gf ∧ a0.S = S0 ∧ … (the rest restates the numerics in Lean)






… (27 more lines like those above)

def One.R (o : One) (i : ℕ) : Space := p3 0 (o.A.b.Z.cen i)
def One.S (o : One) : SB V := SB.comb 1 (SB.comb 1 (SB.comb 1 (o.S0.P (o.R 0)) 1 (o.S1.P (o.R 1))) 1 (o.S2.P (o.R 2))) 1 (o.S3.P (o.R 3))

lemma One.ok (o : One) (f : Fe) (h : f.M = o.M) : f.Ok o.gh (fun u => o.gh.E u u-o.S u u) o.P.F.f := by
  have s0 := o.a0.e
  --> s0 : Sand (o.a0.S.P (p3 0 o.a0.z)) o.a0.gf.gh.E o.a0.al o.a0.n (fun i => o.a0.gf.A.f (o.a0.o + i)) fun i => o.a0.d (o.a0.o + i)
  have s1 := o.a1.e
  --> s1 : Sand (o.a1.S.P (p3 0 o.a1.z)) o.a1.gf.gh.E o.a1.al o.a1.n (fun i => o.a1.gf.A.f (o.a1.o + i)) fun i => o.a1.d (o.a1.o + i)
  have s2 := o.a2.e
  --> s2 : Sand (o.a2.S.P (p3 0 o.a2.z)) o.a2.gf.gh.E o.a2.al o.a2.n (fun i => o.a2.gf.A.f (o.a2.o + i)) fun i => o.a2.d (o.a2.o + i)
  have s3 := o.a3.e
  --> s3 : Sand (o.a3.S.P (p3 0 o.a3.z)) o.a3.gf.gh.E o.a3.al o.a3.n (fun i => o.a3.gf.A.f (o.a3.o + i)) fun i => o.a3.d (o.a3.o + i)
  simp only [At.z_, o.a0_, o.a1_, o.a2_, o.a3_, o.gf_, zero_add] at s0 s1 s2 s3
  --> s0 : Sand (o.S0.P (p3 0 (o.A.b.Z.cen 0))) o.gh.E o.a0.al o.a0.n (fun i => o.A.f i) fun i => o.a0.d i
  --> s1 : Sand (o.S1.P (p3 0 (o.A.b.Z.cen 1))) o.gh.E o.a1.al o.a1.n (fun i => o.A.f (o.a0.n + i)) fun i => o.a0.d (o.a0.n + i)
  --> s2 : Sand (o.S2.P (p3 0 (o.A.b.Z.cen 2))) o.gh.E o.a2.al o.a2.n (fun i => o.A.f (o.a0.n + o.a1.n + i)) fun i => o.a0.d (o.a0.n + o.a1.n + i)
  --> s3 : Sand (o.S3.P (p3 0 (o.A.b.Z.cen 3))) o.gh.E o.a3.al o.a3.n (fun i => o.A.f (o.a0.n + o.a1.n + o.a2.n + i)) fun i => o.a0.d (o.a0.n + o.a1.n + o.a2.n + i)
  have k : o.M.Ok o.gh o.S o.A.f (fun j => o.P.F.f (o.M.m+j)) := by
    constructor <;> simp only [o.M_]
    --> ⊢ Sand o.S o.gh.E (o.a0.al + o.a1.al + o.a2.al + o.a3.al) o.ns o.A.f fun b => o.a0.d b
    · rw [o.ns_]; /-> ⊢ Sand o.S o.gh.E … (o.a0.n + o.a1.n + o.a2.n + o.a3.n) o.A.f fun b => o.a0.d b -/ exact ((s0.add s1).add s2).add s3
    --> ⊢ ∀ (i j : ℕ), o.gh.kc * o.kk.f i j + o.gh.de * o.ov.f i j = o.gh.E.f (o.P.F.f (o.m + i)) (o.P.F.f (o.m + j))
    · simp only [Gh.E_, KnF.e, OvF.e, o.kk_, o.ov_, o.H.e, o.H_, implies_true]
    --> ⊢ ∀ (i j : ℕ), o.p0.f i j + o.p1.f i j + o.p2.f i j + o.p4.f i j = o.S.f (o.P.F.f (o.m + i)) (o.P.F.f (o.m + j))
    · simp only [One.S, One.R, SB.comb_, one_mul, PtF.e, o.p0_, o.p1_, o.p2_, o.p4_, o.H.e, o.H_, At.z_, o.a0_, o.a1_, o.a2_, o.a3_, o.gf_, implies_true]
    --> ⊢ ∀ (i j : ℕ), o.gf.f i j = o.gh.G.f (o.A.f i) (o.A.f j)
    · simp only [GF.e, o.gf_, implies_true]
    --> ⊢ ∀ (i j : ℕ), o.oo.f i j = O.f (o.A.f i) (o.P.F.f (o.m + j))
    · simp only [OvF.e, o.oo_, o.H.e, o.H_, implies_true]
  rw [← h] at k
  --> k : f.M.Ok o.gh o.S o.A.f fun j => o.P.F.f (f.M.m + j)
  intro u
  --> u : V
  --> ⊢ ∃ x v e, (∀ i < f.M.m, x i = O.f (o.P.F.f i) u) ∧ u = (lc f.M.nc (fun i => x (f.M.m + i)) fun j => o.P.F.f (f.M.m + j)) + v ∧ f.a * o.gh.E.f v v + bf (f.M.m + f.M.nc) (f.M.m + f.M.nc) f.H x x + e ≤ (fun u => o.gh.E.f u u - o.S.f u u) u ∧ Bes (Gw o.gh.G f.ti f.M.n f.w fun j => o.P.F.f (f.M.m + j)) (v - lc f.M.n (fun j => dot (f.M.m + f.M.nc) (fun i => f.Bk i j) x) fun j => o.P.F.f (f.M.m + j)) e
  obtain ⟨x, v, e, a, b⟩ := f.e k u
  --> x : ℕ → ℝ;  v : V;  e : ℝ;  a : ∀ i < f.M.m, x i = O.f (o.A.f (f.M.ns + i)) u
  --> b : u = (lc f.M.nc (fun i => x (f.M.m + i)) fun j => o.P.F.f (f.M.m + j)) + v ∧ f.a * o.gh.E.f v v + bf (f.M.m + f.M.nc) (f.M.m + f.M.nc) f.H x x + e ≤ o.gh.E.f u u - o.S.f u u ∧ Bes (Gw o.gh.G f.ti f.M.n f.w fun j => o.P.F.f (f.M.m + j)) (v - lc f.M.n (fun j => dot (f.M.m + f.M.nc) (fun i => f.Bk i j) x) fun j => o.P.F.f (f.M.m + j)) e
  exact ⟨x, v, e, fun i hi => by simp only [a i hi, o.P.e, o.P_, h, o.M_], b⟩

lemma One.e (o : One) {r : ℝ} (hr : 0 ≤ r) (z : ℝ) : ∃ τ,
    LB (fun u => o.gh.E u u-o.S u u+bf o.m o.m o.w (fun i => O (o.P.F.f i) u) (fun i => O (o.P.F.f i) u)-o.W0.P (p3 r z) u u) τ ∧
    o.L+2*τ ≤ o.V0.w (p3 r z-o.R 0)+o.V1.w (p3 r z-o.R 1)+o.V2.w (p3 r z-o.R 2)+o.V3.w (p3 r z-o.R 3) := by
  have h0 := o.h0
  --> h0 : o.L + 2.0 * o.fa.tau ≤ 0.0 ∧ (∀ k < o.V0.n, o.V0.c k ≥ 0.0) ∧ (∀ k < o.V1.n, o.V1.c k ≥ 0.0) ∧ (∀ k < o.V2.n, o.V2.c k ≥ 0.0) ∧ ∀ k < o.V3.n, o.V3.c k ≥ 0.0
  simp only [z0, z2] at h0
  --> h0 : o.L + 2 * o.fa.tau ≤ 0 ∧ (∀ k < o.V0.n, o.V0.c k ≥ 0) ∧ (∀ k < o.V1.n, o.V1.c k ≥ 0) ∧ (∀ k < o.V2.n, o.V2.c k ≥ 0) ∧ ∀ k < o.V3.n, o.V3.c k ≥ 0
  obtain ⟨hf, v0, v1, v2, v3⟩ := h0
  --> hf : o.L + 2 * o.fa.tau ≤ 0;  v0 : ∀ k < o.V0.n, o.V0.c k ≥ 0;  v1 : ∀ k < o.V1.n, o.V1.c k ≥ 0
  --> v2 : ∀ k < o.V2.n, o.V2.c k ≥ 0;  v3 : ∀ k < o.V3.n, o.V3.c k ≥ 0
  rcases le_or_gt o.fa.en.R0 ‖p3 r z-p3 0 o.y0‖ with h | h
  --> h : o.fa.en.R0 ≤ ‖p3 r z - p3 0 o.y0‖
  · have := @Far.e o.fa
    --> this : ∀ {q : V → ℝ}, o.fa.f.Ok o.fa.A.gh q o.fa.P.f → ∀ {y : Space}, o.fa.en.R0 ≤ ‖y - p3 0 o.fa.y0‖ → LB (fun u => (q u + bf o.fa.f.M.m o.fa.f.M.m o.fa.w (fun i => O.f (o.fa.P.f i) u) fun i => O.f (o.fa.P.f i) u) - (o.fa.A.S.P y).f u u) o.fa.tau
    simp only [o.fa_, o.A2_, o.f2_, o.M_] at this
    --> this : ∀ {q : V → ℝ}, o.f2.Ok o.gh q o.P.F.f → ∀ {y : Space}, o.fa.en.R0 ≤ ‖y - p3 0 o.y0‖ → LB (fun u => (q u + bf o.m o.m (fun i j => o.w i j) (fun i => O.f (o.P.F.f i) u) fun i => O.f (o.P.F.f i) u) - (o.W0.P y).f u u) o.fa.tau
    refine ⟨_, this (o.ok _ o.f2_) h, hf.trans ?_⟩
    --> ⊢ 0 ≤ o.V0.w (p3 r z - o.R 0) + o.V1.w (p3 r z - o.R 1) + o.V2.w (p3 r z - o.R 2) + o.V3.w (p3 r z - o.R 3)
    exact add_nonneg (add_nonneg (add_nonneg (GS.nn _ v0 _) (GS.nn _ v1 _)) (GS.nn _ v2 _)) (GS.nn _ v3 _)
  --> h : ‖p3 r z - p3 0 o.y0‖ < o.fa.en.R0
  have N := @Near.e o.ne
  --> N : ∀ {q : V → ℝ}, o.ne.f.Ok o.ne.A.gh q o.ne.P.f → ∀ {y : ℕ}, y < o.ne.d.ny → LB (fun u => (q u + bf o.ne.f.M.m o.ne.f.M.m o.ne.w (fun i => O.f (o.ne.P.f i) u) fun i => O.f (o.ne.P.f i) u) - (o.ne.A.S.P (o.ne.d.y y)).f u u) (o.ne.zt.tau y)
  simp only [o.ne_, o.A1_, o.f1_, o.M_] at N
  --> N : ∀ {q : V → ℝ}, o.f1.Ok o.gh q o.P.F.f → ∀ {y : ℕ}, y < o.d.ny → LB (fun u => (q u + bf o.m o.m (fun i j => o.w i j) (fun i => O.f (o.P.F.f i) u) fun i => O.f (o.P.F.f i) u) - (o.Wg.s.P (o.d.y y)).f u u) (o.ne.zt.tau y)
  have N' {r z t : ℝ} (h : o.gr.At r z t) :
      LB (fun u => o.gh.E u u-o.S u u+bf o.m o.m o.w (fun i => O (o.P.F.f i) u) (fun i => O (o.P.F.f i) u)-o.Wg.s.P (p3 r z) u u) t := by
    simp only [Grid.At, o.gr_] at h
    --> h : ∃ y < o.d.ny, o.d.y y = p3 r z ∧ o.ne.zt.tau y = t
    obtain ⟨y, hy, a, rfl⟩ := h
    --> h : ‖p3 r✝ z✝ - p3 0 o.y0‖ < o.fa.en.R0;  y : ℕ;  hy : y < o.d.ny;  a : o.d.y y = p3 r z
    --> ⊢ LB … (o.ne.zt.tau y)
    rw [← a]; /-> ⊢ LB (fun u => … - (o.Wg.s.P (o.d.y y)).f u u) (o.ne.zt.tau y) -/ exact N (o.ok _ o.f1_) hy
  obtain ⟨r0, z0', l, m, t0, t1, t2, t3, r', a, b, hl, hm, er, ez, k0, k1, k2, k3, c1, c2, c3, hv⟩ := o.gr.e (z := z) hr (by simpa only [o.gr_] using h)
  --> r0 z0' l m t0 t1 t2 t3 r' a b : ℝ;  hl : 0 ≤ l ∧ l ≤ 1;  hm : 0 ≤ m ∧ m ≤ 1
  --> er : r = r0 + l * o.gr.d.h;  ez : z = z0' + m * o.gr.d.h;  k0 : o.gr.At r0 z0' t0
  --> k1 : o.gr.At r0 (z0' + o.gr.d.h) t1;  k2 : o.gr.At (r0 + o.gr.d.h) z0' t2
  --> k3 : o.gr.At (r0 + o.gr.d.h) (z0' + o.gr.d.h) t3;  c1 : r ≤ r';  c2 : a ≤ z;  c3 : z ≤ b
  --> hv : o.gr.L + 2 * ((1 - l) * ((1 - m) * t0 + m * t1) + l * ((1 - m) * t2 + m * t3)) ≤ o.gr.V r' a b
  simp only [o.gr_] at er ez k0 k1 k2 k3 hv
  --> er : r = r0 + l * o.d.h;  ez : z = z0' + m * o.d.h;  k1 : o.gr.At r0 (z0' + o.d.h) t1
  --> k2 : o.gr.At (r0 + o.d.h) z0' t2;  k3 : o.gr.At (r0 + o.d.h) (z0' + o.d.h) t3
  --> hv : o.L + … ≤ o.V0.ev (o.ds r' a b o.a0.z) + o.V1.ev (o.ds r' a b o.a1.z) + o.V2.ev (o.ds r' a b o.a2.z) + o.V3.ev (o.ds r' a b o.a3.z)
  have l' := sub_nonneg.2 hl.2
  --> l' : 0 ≤ 1 - l
  have m' := sub_nonneg.2 hm.2
  --> m' : 0 ≤ 1 - m
  refine ⟨_, ((((N' k0).add (N' k1) m' hm.1).add ((N' k2).add (N' k3) m' hm.1) l' hl.1)).mono fun u => ?_, hv.trans ?_⟩
  --> u : V  ⊢ (long)
  · have := o.Wg.e (by simpa only [o.A1_, z0] using o.A1.h0.2) r0 z0' hl hm u
    --> this : (o.Wg.g.P (p3 (r0 + l * o.Wg.h) (z0' + m * o.Wg.h))).f u u ≤ (1 - l) * ((1 - m) * (o.Wg.s.P (p3 r0 z0')).f u u + m * (o.Wg.s.P (p3 r0 (z0' + o.Wg.h))).f u u) + l * ((1 - m) * (o.Wg.s.P (p3 (r0 + o.Wg.h) z0')).f u u + m * (o.Wg.s.P (p3 (r0 + o.Wg.h) (z0' + o.Wg.h))).f u u)
    --> ⊢ (long)
    simp only [o.Wg_, ← er, ← ez] at this
    --> this : (o.W0.P (p3 r z)).f u u ≤ (1 - l) * (… + m * (o.Wg.s.P (p3 r0 (z0' + o.d.h))).f u u) + l * ((1 - m) * (o.Wg.s.P (p3 (r0 + o.d.h) z0')).f u u + m * (o.Wg.s.P (p3 (r0 + o.d.h) (z0' + o.d.h))).f u u)
    --> ⊢ (long)
    linarith only [this]
  --> ⊢ o.V0.ev (o.ds r' a b o.a0.z) + o.V1.ev (o.ds r' a b o.a1.z) + o.V2.ev (o.ds r' a b o.a2.z) + o.V3.ev (o.ds r' a b o.a3.z) ≤ …
  · have d (Z : ℝ) : ‖p3 r z-p3 0 Z‖^2 ≤ o.ds r' a b Z := by
      rw [p3_n, o.ds_, sub_zero]; refine add_le_add (by gcongr) (le_max_iff.2 ?_)
      --> ⊢ (z - Z) ^ 2 ≤ (a - Z) ^ 2 ∨ (z - Z) ^ 2 ≤ (b - Z) ^ 2
      rcases le_total z Z with h | h
      --> h : z ≤ Z
      · left; /-> ⊢ (z - Z) ^ 2 ≤ (a - Z) ^ 2 -/ nlinarith only [h, c2]
      --> h : Z ≤ z
      · right; /-> ⊢ (z - Z) ^ 2 ≤ (b - Z) ^ 2 -/ nlinarith only [h, c3]
    simp only [At.z_, o.a0_, o.a1_, o.a2_, o.a3_, o.gf_]
    --> ⊢ o.V0.ev (o.ds r' a b (o.A.b.Z.cen 0)) + o.V1.ev (o.ds r' a b (o.A.b.Z.cen 1)) + o.V2.ev (o.ds r' a b (o.A.b.Z.cen 2)) + o.V3.ev (o.ds r' a b (o.A.b.Z.cen 3)) ≤ …
    exact add_le_add (add_le_add (add_le_add (GS.anti _ v0 (d _)) (GS.anti _ v1 (d _))) (GS.anti _ v2 (d _))) (GS.anti _ v3 (d _))

end
end W
namespace W noncomputable section open MeasureTheory Finset Real set_option maxRecDepth 10000 set_option maxHeartbeats 400000 set_option genInjectivity false set_option genSizeOf false set_option autoImplicit false
def nG (v : ℝ) (x : Space) := exp (-‖x‖^2/v)/√v^3
lemma nG_rd {v} (h : 0 < v) (a : Space) : RD fun x => nG v (x-a) := by
  have := ((RD.gauss (X := Space) (inv_pos.2 h)).shift a)
  --> this : RD fun x => rexp (-v⁻¹ * ‖x - a‖ ^ 2)
  have e : ∀ x, nG v x = exp (-v⁻¹*‖x‖^2)/√v^3 := fun x => by unfold nG; congr 2; /-> x : Space  ⊢ -‖x‖ ^ 2 / v = -v⁻¹ * ‖x‖ ^ 2 -/ ring
  simp only [e]; /-> ⊢ RD fun x => rexp (-v⁻¹ * ‖x - a‖ ^ 2) / √v ^ 3 -/ rd
lemma nG_int {u v} (hu : 0 < u) (hv : 0 < v) (a b : Space) : ∫ x, nG u (x-a)*nG v (x-b) = √π^3*nG (u+v) (a-b) := by
  have e (x : Space) : nG u (x-a)*nG v (x-b) = exp (-‖a-b‖^2/(u+v))/(√u^3*√v^3)*exp (-((u+v)/(u*v))*‖x-(u+v)⁻¹ • (v • a+u • b)‖^2) := by
    unfold nG; rw [div_mul_div_comm, div_mul_eq_mul_div, ← exp_add, ← exp_add]; congr 2
    --> ⊢ -‖x - a‖ ^ 2 / u + -‖x - b‖ ^ 2 / v = -‖a - b‖ ^ 2 / (u + v) + -((u + v) / (u * v)) * …
    simp [nsq]; field_simp; ring
  simp only [e]
  --> ⊢ ∫ (x : Space), rexp (-‖a - b‖ ^ 2 / (u + v)) / (√u ^ 3 * √v ^ 3) * rexp (-((u + v) / (u * v)) * ‖x - (u + v)⁻¹ • (v • a + u • b)‖ ^ 2) = √π ^ 3 * nG (u + v) (a - b)
  rw [integral_const_mul, integral_sub_right_eq_self (fun x : Space => exp (-((u+v)/(u*v))*‖x‖^2)), GaussianFourier.integral_rexp_neg_mul_sq_norm (by positivity), rpow_div_two_eq_sqrt _ (by positivity), rpow_natCast, finrank_euclideanSpace_fin, sqrt_div pi_pos.le, sqrt_div (by positivity), sqrt_mul hu.le, nG]
  --> ⊢ … * (√π / (√(u + v) / (√u * √v))) ^ 3 = √π ^ 3 * (rexp (-‖a - b‖ ^ 2 / (u + v)) / √(u + v) ^ 3)
  field_simp
lemma ons {u} (hu : 0 < u) : ∃ (B : SB (RS Space)) (g : ℝ → Space → RS Space), (∀ x, 0 ≤ B x x) ∧ ∀ s t a b, B (g s a) (g t b) = nG (u+|s|+|t|) (a-b) := by
  have p (s : ℝ) : 0 < u/2+|s| := by positivity
  refine ⟨SB.comb (1/√π^3) ip 0 ip, fun s a => ⟨_, nG_rd (p s) a⟩, fun x => ?_, fun s t a b => ?_⟩
  --> x : ↥(RS Space)  ⊢ 0 ≤ (SB.comb (1 / √π ^ 3) ip 0 ip).f x x
  · have := ip0 x; rw [SB.comb_]; /-> this : 0 ≤ ip.f x x  ⊢ 0 ≤ 1 / √π ^ 3 * ip.f x x + 0 * ip.f x x -/ positivity
  --> s t : ℝ;  a b : Space
  --> ⊢ (SB.comb (1 / √π ^ 3) ip 0 ip).f ((fun s a => ⟨fun x => nG (u / 2 + |s|) (x - a), ⋯⟩) s a) ((fun s a => ⟨fun x => nG (u / 2 + |s|) (x - a), ⋯⟩) t b) = nG (u + |s| + |t|) (a - b)
  · simp only [SB.comb_, ip_, nG_int (p s) (p t)]
    --> ⊢ 1 / √π ^ 3 * (√π ^ 3 * nG (u / 2 + |s| + (u / 2 + |t|)) (a - b)) + 0 * (√π ^ 3 * nG (u / 2 + |s| + (u / 2 + |t|)) (a - b)) = nG (u + |s| + |t|) (a - b)
    rw [show u/2+|s|+(u/2+|t|) = u+|s|+|t| by ring]; field_simp; /-> ⊢ nG (u + |s| + |t|) (a - b) * (1 + √π ^ 3 * 0) = nG (u + |s| + |t|) (a - b) -/ ring
lemma sum_tri {N} (F : Fin N → Fin N → ℝ) (h : ∀ i j, F i j = F j i) : ∑ i, ∑ j, F i j = ∑ i, (F i i+2*∑ j ∈ Iio i, F i j) := by
  rw [sum_congr rfl fun i _ => (add_sum_erase univ (F i) (mem_univ i)).symm, sum_add_distrib, sum_off2, ← sum_add_distrib]
  refine sum_congr rfl fun i _ => ?_
  simp only [← h i, ← two_mul, mul_sum]
def RZ (A : ℕ) : ℝ := if A = 0 then 1.261 else if A = 1 then -1.659 else if A = 2 then 3.326 else -4.256
def ZZ (A : ℕ) : ℝ := if A = 0 then 6 else if A = 1 then 4 else 1
def RR (A : ℕ) := p3 0 (RZ A)

structure Kk where (n : ℕ) (m : ℕ) (c0 : ℕ → ℝ) (u0 : ℕ → ℝ) (q : ℕ → ℕ → ℝ) (s0 : ℕ → ℕ → ℝ) (cen : ℕ → ℝ) (cen_ : ∀ («A» : ℕ), cen «A» = ((if («A» = (0 : ℕ)) then (1.261 : ℝ) else (if («A» = (1 : ℕ)) then (-(1.659 : ℝ)) else (if («A» = (2 : ℕ)) then (3.326 : ℝ) else (-(4.256 : ℝ))))))) (u : ℕ → … (the rest restates the numerics in Lean)








structure Sm where (K : W.Kk) (A : ℕ) (v : ℕ → ℝ) (v_ : ∀ («k» : ℕ), v «k» = (((K.u («k» / K.m)) + (|(K.s0 A («k» % K.m))|)))) (g : W.GS) (g_ : g.n = (K.n * K.m) ∧ g.c0 = (fun («k» : ℕ) => ((((|(K.c0 («k» / K.m))|) * (K.q A («k» % K.m))) / ((Real.sqrt (v «k»)) ^ (3 : ℕ))))) ∧ g.t0 = (fun («k» : ℕ) => (((1 : ℝ) / (v «k»)))))





lemma Kk.p (K : Kk) (k) : 0 < K.u k := by rw [K.u_]; split_ifs with h; /-> h : K.u0 k > 0  ⊢ 0 < K.u0 k -/ exacts [by simpa using h, by norm_num]
def Kk.w (K : Kk) (A : ℕ) (x : Space) := ∑ k ∈ range K.n, |K.c0 k| * ∑ j ∈ range K.m, K.q A j*nG (K.u k+|K.s0 A j|) x
lemma Kk.g1 (K : Kk) (x) : K.g.w x = ∑ k ∈ range K.n, |K.c0 k| * nG (K.u k) x := by
  rw [GS.w, K.g.e0]; simp only [K.g_]; refine sc fun k _ => ?_
  --> k : ℕ;  x✝ : k < K.n
  --> ⊢ |K.c0 k| / √(K.u k) ^ 3 * rexp (-|1 / K.u k| * ‖x‖ ^ 2) = |K.c0 k| * nG (K.u k) x
  have := K.p k
  --> this : 0 < K.u k
  rw [abs_of_pos (one_div_pos.2 this), nG]; /-> ⊢ |K.c0 k| / √(K.u k) ^ 3 * rexp (-(1 / K.u k) * ‖x‖ ^ 2) = |K.c0 k| * (rexp (-‖x‖ ^ 2 / K.u k) / √(K.u k) ^ 3) -/ ring_nf
lemma Sm.e (s : Sm) (x) : s.g.w x = s.K.w s.A x := by
  rw [GS.w, s.g.e0]; simp only [s.g_, Kk.w, mul_sum]; rw [sum_dm s.K.n s.K.m]; refine sc fun k _ => ?_
  --> k : ℕ;  x✝ : k < s.K.n * s.K.m
  --> ⊢ |s.K.c0 (k / s.K.m)| * s.K.q s.A (k % s.K.m) / √(s.v k) ^ 3 * rexp (-|1 / s.v k| * ‖x‖ ^ 2) = |s.K.c0 (k / s.K.m)| * (s.K.q s.A (k % s.K.m) * nG (s.K.u (k / s.K.m) + |s.K.s0 s.A (k % s.K.m)|) x)
  have := s.K.p (k/s.K.m)
  --> this : 0 < s.K.u (k / s.K.m)
  rw [← s.v_, abs_of_pos (a := 1/s.v k) (by rw [s.v_]; positivity), nG]; /-> ⊢ … * rexp (-(1 / s.v k) * ‖x‖ ^ 2) = |s.K.c0 (k / s.K.m)| * (s.K.q s.A (k % s.K.m) * (rexp (-‖x‖ ^ 2 / s.v k) / √(s.v k) ^ 3)) -/ ring_nf
lemma Kk.e (K : Kk) {N} (c : Fin N → ℝ) (h : ∀ i, c i*c i = 1) (x : Cf N) :
    0 ≤ ∑ i, (∑ j ∈ Iio i, c i*c j*K.g.w (x i-x j)+(c i*∑ A ∈ range 4, K.w A (x i-RR A)+K.g.w 0/2))+K.KK/2 := by
  have z (A B : ℕ) (v : ℝ) : K.nz v ((K.cen A-K.cen B)^2) = nG v (RR A-RR B) := by simp [K.nz_, nG, RR, p3_n, K.cen_, RZ]
  have H (k : ℕ) : 0 ≤ ∑ i, (∑ j ∈ Iio i, c i*c j*nG (K.u k) (x i-x j)+(c i*∑ A ∈ range 4, ∑ j ∈ range K.m, K.q A j*nG (K.u k+|K.s0 A j|) (x i-RR A)+nG (K.u k) 0/2))+(∑ A ∈ range 4, ∑ i ∈ range K.m, ∑ B ∈ range 4, ∑ j ∈ range K.m, K.q A i*K.q B j*nG (K.u k+|K.s0 A i|+|K.s0 B j|) (RR A-RR B))/2 := by
    obtain ⟨B, g, p, e⟩ := ons (K.p k)
    --> B : SB ↥(RS Space);  g : ℝ → Space → ↥(RS Space);  p : ∀ (x : ↥(RS Space)), 0 ≤ B.f x x
    --> e : ∀ (s t : ℝ) (a b : Space), B.f (g s a) (g t b) = nG (K.u k + |s| + |t|) (a - b)
    let a := ∑ i, c i • g 0 (x i)
    let b := ∑ A ∈ range 4, ∑ j ∈ range K.m, K.q A j • g (K.s0 A j) (RR A)
    have : 0 ≤ B a a/2+B a b+B b b/2 := by have := p (a+b); rw [B.add2] at this; /-> this : 0 ≤ B.f a a + 2 * B.f a b + B.f b b -/ linarith
    refine this.trans_eq ?_; congr 1
    --> ⊢ B.f a a / 2 + B.f a b = …
    · have : B a a = ∑ i, ∑ j, B (c i • g 0 (x i)) (c j • g 0 (x j)) := by
        rw [B.sum_l]; /-> ⊢ ∑ i, B.f (c i • g 0 (x i)) a = ∑ i, ∑ j, B.f (c i • g 0 (x i)) (c j • g 0 (x j)) -/ exact sum_congr rfl fun i _ => by rw [B.symm, B.sum_l]; /-> i : Fin N;  x✝ : i ∈ univ  ⊢ ∑ i_1, B.f (c i_1 • g 0 (x i_1)) (c i • g 0 (x i)) = ∑ j, B.f (c i • g 0 (x i)) (c j • g 0 (x j)) -/ simp only [B.symm _ (c i • _)]
      rw [this, sum_tri _ fun _ _ => B.symm _ _, B.sum_l, sum_div, ← sum_add_distrib]
      --> ⊢ ∑ x_1, ((B.f (c x_1 • g 0 (x x_1)) (c x_1 • g 0 (x x_1)) + 2 * ∑ j < x_1, B.f (c x_1 • g 0 (x x_1)) (c j • g 0 (x j))) / 2 + B.f (c x_1 • g 0 (x x_1)) b) = …
      refine sum_congr rfl fun i _ => ?_
      --> i : Fin N;  x✝ : i ∈ univ
      --> ⊢ (B.f (c i • g 0 (x i)) (c i • g 0 (x i)) + 2 * ∑ j < i, B.f (c i • g 0 (x i)) (c j • g 0 (x j))) / 2 + B.f (c i • g 0 (x i)) b = … + …
      simp only [b]; sb; simp only [e, abs_zero, add_zero, sub_self, ← mul_assoc, h, mul_comm _ (c i)]
      --> ⊢ (1 * nG (K.u k) 0 + 2 * ∑ x_1 < i, c i * c x_1 * nG (K.u k) (x i - x x_1)) / 2 + ∑ x_1 ∈ range 4, ∑ x_2 ∈ range K.m, c i * K.q x_1 x_2 * nG (K.u k + |K.s0 x_1 x_2|) (x i - RR x_1) = …
      simp only [mul_assoc, ← mul_sum]; /-> ⊢ (1 * nG (K.u k) 0 + 2 * (c i * ∑ i_1 < i, c i_1 * nG (K.u k) (x i - x i_1))) / 2 + c i * ∑ i_1 ∈ range 4, ∑ i_2 ∈ range K.m, K.q i_1 i_2 * nG (K.u k + |K.s0 i_1 i_2|) (x i - RR i_1) = c i * ∑ i_1 < i, c i_1 * nG (K.u k) (x i - x i_1) + … -/ ring
    --> ⊢ B.f b b / 2 = …
    · congr 1; rw [B.sum_l]; refine sc fun A _ => ?_; rw [B.sum_l]; refine sc fun i _ => ?_
      --> A : ℕ;  x✝¹ : A < 4;  i : ℕ;  x✝ : i < K.m  ⊢ B.f (K.q A i • g (K.s0 A i) (RR A)) b = …
      simp only [b]; sb; simp only [e]; /-> ⊢ ∑ x ∈ range 4, ∑ x_1 ∈ range K.m, K.q x x_1 * (K.q A i * nG (K.u k + |K.s0 A i| + |K.s0 x x_1|) (RR A - RR x)) = … -/ sring
  refine (snn (n := K.n) fun k _ => mul_nonneg (abs_nonneg (K.c0 k)) (H k)).trans_eq ?_
  --> ⊢ ∑ i ∈ range K.n, |K.c0 i| * (∑ i_1, (∑ j < i_1, c i_1 * c j * nG (K.u i) (x i_1 - x j) + (c i_1 * ∑ A ∈ range 4, ∑ j ∈ range K.m, K.q A j * nG (K.u i + |K.s0 A j|) (x i_1 - RR A) + nG (K.u i) 0 / 2)) + (∑ A ∈ range 4, ∑ i_1 ∈ range K.m, ∑ B ∈ range 4, ∑ j ∈ range K.m, K.q A i_1 * K.q B j * nG (K.u i + |K.s0 A i_1| + |K.s0 B j|) (RR A - RR B)) / 2) = …
  simp only [mul_add |K.c0 _| (∑ i : Fin N, _)]; rw [sum_add_distrib]; congr 1
  --> ⊢ ∑ x_1 ∈ range K.n, |K.c0 x_1| * ∑ i, (∑ j < i, c i * c j * nG (K.u x_1) (x i - x j) + (c i * ∑ A ∈ range 4, ∑ j ∈ range K.m, K.q A j * nG (K.u x_1 + |K.s0 A j|) (x i - RR A) + nG (K.u x_1) 0 / 2)) = …
  · simp only [mul_sum univ]; rw [sum_comm]; refine sum_congr rfl fun i _ => ?_
    --> i : Fin N;  x✝ : i ∈ univ  ⊢ ∑ x_1 ∈ range K.n, |K.c0 x_1| * … = … + …
    simp only [mul_add, sum_add_distrib, K.g1, Kk.w]; congr 1; swap; congr 1
    --> ⊢ ∑ x_1 ∈ range K.n, |K.c0 x_1| * (c i * …) = c i * ∑ A ∈ range 4, ∑ k ∈ range K.n, |K.c0 k| * ∑ j ∈ range K.m, K.q A j * nG (K.u k + |K.s0 A j|) (x i - RR A)
    · sin; rw [sum_comm]; /-> ⊢ ∑ y ∈ range 4, ∑ x_1 ∈ range K.n, ∑ i_1 ∈ range K.m, |K.c0 x_1| * (c i * (K.q y i_1 * nG (K.u x_1 + |K.s0 y i_1|) (x i - RR y))) = ∑ x_1 ∈ range 4, ∑ x_2 ∈ range K.n, ∑ i_1 ∈ range K.m, c i * (|K.c0 x_2| * (K.q x_1 i_1 * nG (K.u x_2 + |K.s0 x_1 i_1|) (x i - RR x_1))) -/ sring
    --> ⊢ ∑ x ∈ range K.n, |K.c0 x| * (nG (K.u x) 0 / 2) = (∑ k ∈ range K.n, |K.c0 k| * nG (K.u k) 0) / 2
    · sal
    --> ⊢ ∑ x_1 ∈ range K.n, |K.c0 x_1| * … = ∑ x_1 < i, c i * c x_1 * ∑ k ∈ range K.n, |K.c0 k| * nG (K.u k) (x i - x x_1)
    · sin; rw [sum_comm]; /-> ⊢ ∑ y < i, ∑ x_1 ∈ range K.n, |K.c0 x_1| * (c i * c y * nG (K.u x_1) (x i - x y)) = ∑ x_1 < i, ∑ i_1 ∈ range K.n, c i * c x_1 * (|K.c0 i_1| * nG (K.u i_1) (x i - x x_1)) -/ sring
  --> ⊢ ∑ x ∈ range K.n, |K.c0 x| * ((∑ A ∈ range 4, ∑ i ∈ range K.m, ∑ B ∈ range 4, ∑ j ∈ range K.m, K.q A i * K.q B j * nG (K.u x + |K.s0 A i| + |K.s0 B j|) (RR A - RR B)) / 2) = K.KK / 2
  · simp only [K.KK_, z]; /-> ⊢ … = (∑ x ∈ range K.n, |K.c0 x| * ∑ x_1 ∈ range 4, ∑ x_2 ∈ range K.m, ∑ x_3 ∈ range 4, ∑ x_4 ∈ range K.m, K.q x_1 x_2 * K.q x_3 x_4 * nG (K.u x + |K.s0 x_1 x_2| + |K.s0 x_3 x_4|) (RR x_1 - RR x_3)) / 2 -/ sal

structure Nu where (co : W.Cou) (K : W.Kk) (A : ℕ) (Z : ℝ) (kap : ℝ) (kv : ℝ) (V : W.GS) (k : W.Sm) (k_ : k.K = K ∧ k.A = A) (a : W.GAdd) (a_ : a.a = co.gp ∧ a.b = k.g ∧ a.p = Z ∧ a.q = (-(1.0 : ℝ))) (S : W.GCon) (S_ : S.a = a.s ∧ S.r = kap) (b : W.GAdd) (b_ : b.a = co.gm ∧ b.b = k.g ∧ b.p = Z ∧ b.q = (-(1.0 : ℝ))) (c : W.GAdd) (c_ : c.a = b.s ∧ c.b = V ∧ c.p = (1.0 : ℝ) ∧ c.q = (-(1.0 : ℝ))) (p : W.Pos) (p_ : p.a = c.s ∧ p.b = V ∧ p.p = (1.0 : ℝ) ∧ p.q = (0.0 : ℝ) ∧ p.r = kv ∧ p.z0 = (0.0 : ℝ))












lemma Nu.s (n : Nu) (x) : n.S.s.w x = n.Z*n.co.gp.w x-n.K.w n.A x+n.kap := by
  have := n.k.e x; simp only [n.k_] at this
  --> this : n.k.g.w x = n.K.w n.A x
  simp only [← this, GS.w, GCon.e, GAdd.e, n.S_, n.a_, z1]; /-> ⊢ n.Z * n.co.gp.ev (‖x‖ ^ 2) + -1 * n.k.g.ev (‖x‖ ^ 2) + n.kap = n.Z * n.co.gp.ev (‖x‖ ^ 2) - n.k.g.ev (‖x‖ ^ 2) + n.kap -/ ring
lemma Nu.v (n : Nu) (x) : n.V.w x ≤ n.Z*n.co.gm.w x-n.K.w n.A x+n.kv := by
  have := n.k.e x; simp only [n.k_] at this
  --> this : n.k.g.w x = n.K.w n.A x
  have h := n.p.e (sq_nonneg ‖x‖) (by simp [n.p_])
  --> h : 0 ≤ n.p.r + n.p.p * n.p.a.ev (‖x‖ ^ 2) + n.p.q * ‖x‖ ^ 2 * n.p.b.ev (‖x‖ ^ 2)
  simp only [← this, GS.w, GAdd.e, n.p_, n.b_, n.c_, z1, z0] at h ⊢; /-> h : 0 ≤ n.kv + 1 * (1 * (n.Z * n.co.gm.ev (‖x‖ ^ 2) + -1 * n.k.g.ev (‖x‖ ^ 2)) + -1 * n.V.ev (‖x‖ ^ 2)) + 0 * ‖x‖ ^ 2 * n.V.ev (‖x‖ ^ 2)  ⊢ n.V.ev (‖x‖ ^ 2) ≤ n.Z * n.co.gm.ev (‖x‖ ^ 2) - n.k.g.ev (‖x‖ ^ 2) + n.kv -/ linarith

structure Nb where (kp : ℝ) (kap : ℝ) (co : W.Cou) (K : W.Kk) (n0 : W.Nu) (n0_ : n0.co = co ∧ n0.K = K ∧ n0.A = (0 : ℕ) ∧ n0.Z = (6.0 : ℝ)) (n1 : W.Nu) (n1_ : n1.co = co ∧ n1.K = K ∧ n1.A = (1 : ℕ) ∧ n1.Z = (4.0 : ℝ)) (n2 : W.Nu) (n2_ : n2.co = co ∧ n2.K = K ∧ n2.A = (2 : ℕ) ∧ n2.Z = (1.0 : ℝ)) (n3 : W.Nu) (n3_ : n3.co = co ∧ n3.K = K ∧ n3.A = (3 : ℕ) ∧ n3.Z = (1.0 : ℝ)) (W0 : W.GS) (kc : ℝ) (kc_ : kc  = ((0.5 : ℝ) - ((104 : ℝ) * co.r))) (g1 : W.GAdd) (g1_ : g1.a = co.gp ∧ g1.b = K.g ∧ g1.p = (1.0 : ℝ) ∧ g1.q = (-(1.0 : ℝ))) (g2 : W.GAdd) (g2_ : g2.a = g1.s ∧ g2.b = W0 ∧ g2.p = (1.0 : ℝ) ∧ g2.q = (-(1.0 : ℝ))) (g3 : W.GCon) (g3_ : g3.a = g2.s ∧ g3.r = kp) (fl : W.Flx) (fl_ : fl.g = g3.s ∧ fl.a = (kc / (13 : ℝ))) (s1 : W.GAdd) (s1_ : s1.a = co.gm ∧ s1.b = K.g ∧ s1.p = (1.0 : ℝ) ∧ s1.q = (-(1.0 : ℝ))) (S : W.GCon) (S_ : S.a = s1.s ∧ S.r = kap) (c0 : ℝ) (c0_ : c0  = ((((((13 : ℝ) * ((((n0.kap + n1.kap) + n2.kap) + n3.kap) + kp)) - (((n0.kv + n1.kv) + n2.kv) + n3.kv)) - ((78 : ℝ) * kap)) - ((7 : ℝ) * (K.g.ev (0.0 : ℝ)))) - (K.KK / (2 : ℝ))))


















end
end W
namespace W noncomputable section open MeasureTheory Finset Real set_option maxRecDepth 10000 set_option maxHeartbeats 400000 set_option genInjectivity false set_option genSizeOf false set_option autoImplicit false
open scoped SchwartzMap
open Function
lemma GS.sw (g : GS) (x y : Space) : g.w (x-y) = g.w (y-x) := by rw [GS.w, norm_sub_rev]; rfl
def rg (c : Cou) (q : ℝ) (x : Space) := q*(if 0 ≤ q then c.gm else c.gp).w x
def Vv {N} (φ : ℝ → Space → ℝ) (c : Fin N → ℝ) (x : Cf N) := ∑ i, (∑ j ∈ Iio i, φ (c i*c j) (x i-x j)+∑ A ∈ range 4, φ (c i*ZZ A) (x i-RR A))
section
variable {N : ℕ} {f : 𝓢(Cf N,ℝ)} {U W : Cf N → ℝ} {s t : ℝ}
def Lo (f : 𝓢(Cf N,ℝ)) (U : Cf N → ℝ) (t : ℝ) := Integrable (fun x => U x*f x^2) ∧ 0 ≤ (∫ x, U x*f x^2)+t
lemma Lo.add (h : Lo f U s) (k : Lo f W t) : Lo f (fun x => U x+W x) (s+t) := by
  simp only [Lo, add_mul]; refine ⟨h.1.add k.1, ?_⟩; rw [integral_add h.1 k.1]; /-> ⊢ 0 ≤ ((∫ (a : Cf N), U a * f a ^ 2) + ∫ (a : Cf N), W a * f a ^ 2) + (s + t) -/ linarith [h.2, k.2]
lemma Lo.sum {ι} (S : Finset ι) {U : ι → Cf N → ℝ} {t : ι → ℝ} (h : ∀ i ∈ S, Lo f (U i) (t i)) : Lo f (fun x => ∑ i ∈ S, U i x) (∑ i ∈ S, t i) := by
  simp only [Lo, sum_mul]; refine ⟨integrable_finsetSum _ fun i k => (h i k).1, ?_⟩
  --> ⊢ 0 ≤ (∫ (x : Cf N), ∑ i ∈ S, U i x * f x ^ 2) + ∑ i ∈ S, t i
  rw [integral_finsetSum _ fun i k => (h i k).1, ← sum_add_distrib]; /-> ⊢ 0 ≤ ∑ x ∈ S, ((∫ (a : Cf N), U x a * f a ^ 2) + t x) -/ exact sum_nonneg fun i k => (h i k).2
lemma Lo.le (h : Lo f U s) (k : ∀ x, U x = W x) (l : s ≤ t) : Lo f W t := funext k ▸ ⟨h.1, by linarith [h.2]⟩
lemma Lo.pt (h : PB U) (k : ∀ x, 0 ≤ U x) : Lo f U 0 := ⟨by rd, by rw [add_zero]; /-> ⊢ 0 ≤ ∫ (x : Cf N), U x * f x ^ 2 -/ exact integral_nonneg fun x => mul_nonneg (k x) (sq_nonneg _)⟩
def Ti (f : 𝓢(Cf N,ℝ)) (i : Fin N) : ℝ := ∑ k, ∫ x, Dv (Pi.single i (ee k)) f x^2
lemma Ti0 (f : 𝓢(Cf N,ℝ)) (i) : 0 ≤ Ti f i := by unfold Ti; /-> ⊢ 0 ≤ ∑ k, ∫ (x : Fin N → Space), ((Dv (Pi.single i (ee k))) f) x ^ 2 -/ positivity
lemma Ti_ (f : 𝓢(Cf N,ℝ)) (i) : ∫ x, kd f i x = Ti f i := by unfold Ti kd; /-> ⊢ ∫ (x : Cf N), ∑ k, ((Dv (Pi.single i (ee k))) f) x ^ 2 = ∑ k, ∫ (x : Fin N → Space), ((Dv (Pi.single i (ee k))) f) x ^ 2 -/ ilin
def Fa (i : Fin N) (y : Space) : Fr (Cf N) := ⟨.proj i, y, fun k => Pi.single i (ee k), by simp⟩
def Fb {i j : Fin N} (h : j ≠ i) : Fr (Cf N) := ⟨(.proj i : Cf N →L[ℝ] Space)-.proj j, 0, fun k => Pi.single i (ee k), by simp [h]⟩
lemma Fb_ {i j : Fin N} (h : j ≠ i) (x) : (Fb h).L x = x i-x j := by simp [Fb, Fr.L]
lemma Lo.rg (c : Cou) (F : Fr (Cf N)) (q : ℝ) : Lo f (fun x => q/‖F.L x‖-rg c q (F.L x)) (|q| * (4*c.r*F.T f)) := by
  obtain ⟨a, b⟩ := c.up F f
  --> a : Integrable (fun x => ‖F.L x‖⁻¹ * f x ^ 2) volume;  b : F.C f ≤ F.P f c.gp + 4 * c.r * F.T f
  have d := c.lo F f
  --> d : F.P f c.gm ≤ F.C f + 4 * c.r * F.T f
  have e (g : GS) (x : Cf N) : (q/‖F.L x‖-q*g.w (F.L x))*f x^2 = q*(‖F.L x‖⁻¹*f x^2-g.w (F.L x)*f x^2) := by ring
  have l : Continuous F.L := by unfold Fr.L; /-> ⊢ Continuous fun x => F.M x - F.y -/ fun_prop
  have i (g : GS) : Integrable fun x => g.w (F.L x)*f x^2 := by have := PB.gs (g := g) l; /-> this : PB fun x => g.w (F.L x) -/ rd
  simp only [Lo, _root_.W.rg, e]; refine ⟨(a.sub (i _)).const_mul _, ?_⟩
  --> ⊢ 0 ≤ (∫ (x : Cf N), q * (‖F.L x‖⁻¹ * f x ^ 2 - (if 0 ≤ q then c.gm else c.gp).w (F.L x) * f x ^ 2)) + |q| * (4 * c.r * F.T f)
  rw [integral_const_mul, integral_sub a (i _)]; unfold Fr.C Fr.P at *
  --> b : ∫ (x : Cf N), ‖F.L x‖⁻¹ * f x ^ 2 ≤ (∫ (x : Cf N), c.gp.w (F.L x) * f x ^ 2) + 4 * c.r * F.T f
  --> d : ∫ (x : Cf N), c.gm.w (F.L x) * f x ^ 2 ≤ (∫ (x : Cf N), ‖F.L x‖⁻¹ * f x ^ 2) + 4 * c.r * F.T f
  --> ⊢ 0 ≤ q * ((∫ (a : Cf N), ‖F.L a‖⁻¹ * f a ^ 2) - ∫ (a : Cf N), (if 0 ≤ q then c.gm else c.gp).w (F.L a) * f a ^ 2) + |q| * (4 * c.r * F.T f)
  split_ifs with h
  --> h : 0 ≤ q
  --> ⊢ 0 ≤ q * ((∫ (a : Cf N), ‖F.L a‖⁻¹ * f a ^ 2) - ∫ (a : Cf N), c.gm.w (F.L a) * f a ^ 2) + |q| * (4 * c.r * F.T f)
  · rw [abs_of_nonneg h]; /-> ⊢ 0 ≤ q * ((∫ (a : Cf N), ‖F.L a‖⁻¹ * f a ^ 2) - ∫ (a : Cf N), c.gm.w (F.L a) * f a ^ 2) + q * (4 * c.r * F.T f) -/ nlinarith
  --> h : ¬0 ≤ q
  --> ⊢ 0 ≤ q * ((∫ (a : Cf N), ‖F.L a‖⁻¹ * f a ^ 2) - ∫ (a : Cf N), c.gp.w (F.L a) * f a ^ 2) + |q| * (4 * c.r * F.T f)
  · rw [abs_of_neg (not_le.1 h)]; /-> ⊢ 0 ≤ … + -q * (4 * c.r * F.T f) -/ nlinarith
lemma Lo.vv {φ : ℝ → Space → ℝ} {c : Fin N → ℝ} (hc : ∀ i, |c i| = 1) (h0 : 0 ≤ s) (h : ∀ (F : Fr (Cf N)) q, Lo f (fun x => φ q (F.L x)) (|q| * (s*F.T f))) : Lo f (Vv φ c) ((N+12)*s*∑ i, Ti f i) := by
  rw [mul_sum]; refine Lo.sum _ fun i _ => ?_
  --> i : Fin N;  x✝ : i ∈ univ
  --> ⊢ Lo f (fun x => ∑ j < i, φ (c i * c j) (x i - x j) + ∑ A ∈ range 4, φ (c i * ZZ A) (x i - RR A)) ((↑N + 12) * s * Ti f i)
  have a := Lo.sum (f := f) (Iio i) (U := fun j x => φ (c i*c j) (x i-x j)) (t := fun _ => s*Ti f i) fun j k =>
    (h (Fb (mem_Iio.1 k).ne) (c i*c j)).le (by simp [Fb_]) (by simp [hc]; /-> j : Fin N;  k : j ∈ Iio i  ⊢ s * (Fb ⋯).T f ≤ s * Ti f i -/ rfl)
  --> a : Lo f (fun x => ∑ i_1 < i, φ (c i * c i_1) (x i - x i_1)) (∑ i_1 < i, s * Ti f i)
  have b := Lo.sum (f := f) (range 4) (U := fun A x => φ (c i*ZZ A) (x i-RR A)) (t := fun A => |c i*ZZ A| * (s*Ti f i)) fun A _ => h (Fa i (RR A)) _
  --> b : Lo f (fun x => ∑ i_1 ∈ range 4, φ (c i * ZZ i_1) (x i - RR i_1)) (∑ i_1 ∈ range 4, |c i * ZZ i_1| * (s * Ti f i))
  refine (a.add b).le (fun _ => rfl) ?_
  --> ⊢ ∑ i_1 < i, s * Ti f i + ∑ i_1 ∈ range 4, |c i * ZZ i_1| * (s * Ti f i) ≤ (↑N + 12) * s * Ti f i
  have : (i:ℝ) ≤ N := by exact_mod_cast i.2.le
  simp [sum_range_succ, ZZ, hc]; /-> ⊢ ↑↑i * (s * Ti f i) + (6 * (s * Ti f i) + 4 * (s * Ti f i) + s * Ti f i + s * Ti f i) ≤ (↑N + 12) * s * Ti f i -/ nlinarith [mul_nonneg h0 (Ti0 f i)]
lemma en_ (h : Integrable fun x => U x*f x^2) : ∫ x, s*∑ i, kd f i x+U x*f x^2 = s*∑ i, Ti f i+∫ x, U x*f x^2 := by
  rw [integral_add (by rd) h]; congr 1; simp only [← Ti_]; /-> ⊢ ∫ (a : Cf N), s * ∑ i, kd f i a = s * ∑ x, ∫ (x_1 : Cf N), kd f x x_1 -/ ilin
lemma Dv_f (e : Cf N) (x) : Dv e f x = fderiv ℝ f x e := by rw [Dv_, f.differentiableAt.lineDeriv_eq_fderiv]
lemma sum_sn (F : Fin (N+1) → Fin (N+1) → ℝ) (G : Fin (N+1) → ℝ) : ∑ i, (∑ j ∈ Iio i, F i j+G i) =
    ∑ i : Fin N, (∑ j ∈ Iio i, F i.castSucc j.castSucc+F (.last N) i.castSucc+G i.castSucc)+G (.last N) := by
  rw [Fin.sum_univ_castSucc]; simp only [Fin.sum_Iio_castSucc, Fin.Iio_last_eq_map, sum_map, sum_add_distrib, Fin.coe_castSuccEmb]; /-> ⊢ ∑ x, ∑ i < x, F x.castSucc i.castSucc + ∑ x, G x.castSucc + (∑ x, F (Fin.last N) x.castSucc + G (Fin.last N)) = ∑ x, ∑ i < x, F x.castSucc i.castSucc + ∑ x, F (Fin.last N) x.castSucc + ∑ x, G x.castSucc + G (Fin.last N) -/ ring
end
def ch : Fin 14 → ℝ := ![-1, -1, -1, -1, -1, -1, -1, -1, -1, -1, -1, -1, -1, 1]
lemma ch0 (i : Fin 13) : ch i.castSucc = -1 := by fin_cases i <;> rfl
lemma ch1 : ch (.last 13) = 1 := rfl
lemma ch2 (i) : |ch i| = 1 := by induction i using Fin.lastCases <;> simp only [ch0, ch1, abs_neg, abs_one]
def En := nuclearRepulsion nuclei
lemma pot_ (x) : particles.potential x = Vv (fun q x => q/‖x‖) ch x+En := by
  show ∑ i, (_+(nuclei.map fun n => ch i*n.1/‖x i-n.2‖).sum)+En = _
  --> ⊢ ∑ i, (∑ j < i, ![-1, -1, -1, -1, -1, -1, -1, -1, -1, -1, -1, -1, -1, 1] i * ![-1, -1, -1, -1, -1, -1, -1, -1, -1, -1, -1, -1, -1, 1] j / ‖x i - x j‖ + (List.map (fun n => ch i * n.1 / ‖x i - n.2‖) nuclei).sum) + En = Vv (fun q x => q / ‖x‖) ch x + En
  congr 1
lemma kin_ (f : 𝓢(Cf 14,ℝ)) (x) : kinetic particles.mass f x = 1/2*∑ i, kd f i x := by
  have (i : Fin 14) : particles.mass i = 1 := by fin_cases i <;> rfl
  simp only [kinetic, kd, Dv_f, this, ee]; /-> ⊢ ∑ x_1, ∑ x_2, (fderiv ℝ (⇑f) x) (Pi.single x_1 (EuclideanSpace.single x_2 1)) ^ 2 / (2 * 1) = 1 / 2 * ∑ i, ∑ x_1, (fderiv ℝ (⇑f) x) (Pi.single i (EuclideanSpace.single x_1 1)) ^ 2 -/ sal
lemma ex_rot (y : Space) : ∃ (r z : ℝ) (Q : Space ≃ₗᵢ[ℝ] Space), 0 ≤ r ∧ Q (p3 r z) = y ∧ ∀ z, Q (p3 0 z) = p3 0 z := by
  refine ⟨√(y 0^2+y 1^2), y 2, _, sqrt_nonneg _, Submodule.reflection_sub ?_, fun z => Submodule.reflection_mem_subspace_eq_self ?_⟩
  --> ⊢ ‖p3 (√(y.ofLp 0 ^ 2 + y.ofLp 1 ^ 2)) (y.ofLp 2)‖ = ‖y‖
  · rw [← sq_eq_sq₀ (norm_nonneg _) (norm_nonneg _), nsq, nsq]; /-> ⊢ (p3 (√(y.ofLp 0 ^ 2 + y.ofLp 1 ^ 2)) (y.ofLp 2)).ofLp 0 ^ 2 + (p3 (√(y.ofLp 0 ^ 2 + y.ofLp 1 ^ 2)) (y.ofLp 2)).ofLp 1 ^ 2 + (p3 (√(y.ofLp 0 ^ 2 + y.ofLp 1 ^ 2)) (y.ofLp 2)).ofLp 2 ^ 2 = y.ofLp 0 ^ 2 + y.ofLp 1 ^ 2 + y.ofLp 2 ^ 2 -/ simp [sq_sqrt (add_nonneg (sq_nonneg _) (sq_nonneg _))]
  --> z : ℝ  ⊢ p3 0 z ∈ (ℝ ∙ (p3 (√(y.ofLp 0 ^ 2 + y.ofLp 1 ^ 2)) (y.ofLp 2) - y))ᗮ
  · rw [Submodule.mem_orthogonal_singleton_iff_inner_right]; /-> ⊢ inner ℝ (p3 (√(y.ofLp 0 ^ 2 + y.ofLp 1 ^ 2)) (y.ofLp 2) - y) (p3 0 z) = 0 -/ simp [PiLp.inner_apply, Fin.sum_univ_three]
lemma rot_sq (Q : Space ≃ₗᵢ[ℝ] Space) (L : Space →L[ℝ] ℝ) : ∑ k, L (Q (ee k))^2 = ∑ k, L (ee k)^2 := by
  have a := (EuclideanSpace.basisFun (Fin 3) ℝ).norm_dual L
  have b := ((EuclideanSpace.basisFun (Fin 3) ℝ).map Q).norm_dual L
  simpa [ee] using b.symm.trans a
def lb (i : Fin 13) : Bool := i.1 < 7
def Sy (c : ℝ) (U : Cf 13 → Space → ℝ) := ∀ r z, 0 ≤ r → ∀ f : 𝓢(Cf 13,ℝ), Anti lb (rs f) → 0 ≤ ∫ x, c*∑ i, kd f i x+U x (p3 r z)*f x^2
lemma Sy.e {c U} (h : Sy c U) (hU : PB fun x : Cf 14 => U (fun i => x i.castSucc) (x (.last 13)))
    (hQ : ∀ Q : Space ≃ₗᵢ[ℝ] Space, (∀ z, Q (p3 0 z) = p3 0 z) → ∀ x y, U (fun i => Q (x i)) (Q y) = U x y) (f : 𝓢(Cf 14,ℝ)) (ha : particles.Allowed f) :
    Lo f (fun x => U (fun i => x i.castSucc) (x (.last 13))) (c*∑ i : Fin 13, Ti f i.castSucc) := by
  refine ⟨by rd, ?_⟩
  --> ⊢ 0 ≤ (∫ (x : Cf 14), … x * f x ^ 2) + c * ∑ i, Ti f i.castSucc
  let F (x : Cf 14) := U (fun i => x i.castSucc) (x (.last 13))*f x^2+c*∑ i : Fin 13, kd f i.castSucc x
  suffices 0 ≤ ∫ x, F x by simp only [F] at this; simp only [← Ti_]; ilin at this; /-> this : 0 ≤ (∫ (a : Cf 14), U (fun i => a i.castSucc) (a (Fin.last 13)) * f a ^ 2) + c * ∑ i, ∫ (a : Cf 14), kd f i.castSucc a  ⊢ 0 ≤ (∫ (x : Cf 14), … * f x ^ 2) + c * ∑ x, ∫ (x_1 : Cf 14), kd f x.castSucc x_1 -/ exact this
  rw [(fub (by simp only [F]; rd) (.last 13)).1]; refine integral_nonneg fun y => ?_
  --> y : Space  ⊢ 0 y ≤ ∫ (z : Fin 13 → Space), F ((Fin.last 13).insertNth y z)
  obtain ⟨r, z, Q, hr, rfl, q⟩ := ex_rot y
  --> r z : ℝ;  Q : Space ≃ₗᵢ[ℝ] Space;  hr : 0 ≤ r;  q : ∀ (z : ℝ), Q (p3 0 z) = p3 0 z
  --> ⊢ 0 (Q (p3 r z)) ≤ ∫ (z_1 : Fin 13 → Space), F ((Fin.last 13).insertNth (Q (p3 r z)) z_1)
  simp only [Fin.insertNth_last']
  --> ⊢ 0 (Q (p3 r z)) ≤ ∫ (z_1 : Fin 13 → Space), F (Fin.snoc z_1 (Q (p3 r z)))
  let L : Cf 13 →ₗ[ℝ] Cf 14 := ⟨⟨fun x => Fin.snoc (α := fun _ => Space) (fun i => Q (x i)) 0, fun x y => by funext i; /-> x y : Cf 13;  i : Fin (13 + 1)  ⊢ Fin.snoc (fun i => Q ((x + y) i)) 0 i = (Fin.snoc (fun i => Q (x i)) 0 + Fin.snoc (fun i => Q (y i)) 0) i -/ induction i using Fin.lastCases <;> simp only [Pi.add_apply, Fin.snoc_last, Fin.snoc_castSucc, map_add, add_zero]⟩,
    fun a x => by funext i; /-> a : ℝ;  x : Cf 13;  i : Fin 14  ⊢ { toFun := fun x => Fin.snoc (fun i => Q (x i)) 0, map_add' := ⋯ }.toFun (a • x) i = ((RingHom.id ℝ) a • { toFun := fun x => Fin.snoc (fun i => Q (x i)) 0, map_add' := ⋯ }.toFun x) i -/ induction i using Fin.lastCases <;> simp only [Pi.smul_apply, Fin.snoc_last, Fin.snoc_castSucc, map_smul, smul_zero, RingHom.id_apply]⟩
  have l (x : Cf 13) : L x = Fin.snoc (α := fun _ => Space) (fun i => Q (x i)) 0 := rfl
  obtain ⟨s, s0, s1⟩ := ex_sl f (fun x : Cf 13 => Fin.snoc (α := fun _ => Space) (fun i => Q (x i)) (Q (p3 r z))) L
    (fun x => by funext i; /-> x : Cf 13;  i : Fin (13 + 1)  ⊢ Fin.snoc (fun i => Q (x i)) (Q (p3 r z)) i = (L x + Fin.snoc (fun i => Q (0 i)) (Q (p3 r z))) i -/ induction i using Fin.lastCases <;> simp only [l, Pi.add_apply, Fin.snoc_last, Fin.snoc_castSucc, Pi.zero_apply, map_zero, add_zero, zero_add])
    (fun x => (pi_norm_le_iff_of_nonneg (norm_nonneg _)).2 fun i => le_trans (by simp) (norm_le_pi_norm _ i.castSucc))
  --> s : 𝓢(Cf 13, ℝ);  s0 : ∀ (x : Cf 13), s x = f (Fin.snoc (fun i => Q (x i)) (Q (p3 r z)))
  --> s1 : ∀ (e x : Cf 13), ((Dv e) s) x = ((Dv (L e)) f) (Fin.snoc (fun i => Q (x i)) (Q (p3 r z)))
  refine (h r z hr s fun i j n k => ?_).trans_eq ?_
  --> i j : Fin 13;  n : i ≠ j;  k : lb i = lb j  ⊢ (sg i j) (rs s) = -rs s
  · ext x; rw [sg_]; show s _ = -s x; rw [s0, s0]
    --> x : Cf 13
    --> ⊢ f (Fin.snoc (fun i_1 => Q ((x ∘ ⇑(Equiv.swap i j)) i_1)) (Q (p3 r z))) = -f (Fin.snoc (fun i => Q (x i)) (Q (p3 r z)))
    have := ha i.castSucc j.castSucc (by simpa) (by revert i j; decide) (Fin.snoc (α := fun _ => Space) (fun i => Q (x i)) (Q (p3 r z)))
    --> this : f (Fin.snoc (fun i => Q (x i)) (Q (p3 r z)) ∘ ⇑(Equiv.swap i.castSucc j.castSucc)) = if ![0, 0, 0, 0, 0, 0, 0, 1, 1, 1, 1, 1, 1, 2] i.castSucc ∈ [] then f (Fin.snoc (fun i => Q (x i)) (Q (p3 r z))) else -f (Fin.snoc (fun i => Q (x i)) (Q (p3 r z)))
    rw [if_neg List.not_mem_nil] at this; rw [← this]; congr 1; funext a
    --> this : f (Fin.snoc (fun i => Q (x i)) (Q (p3 r z)) ∘ ⇑(Equiv.swap i.castSucc j.castSucc)) = -f (Fin.snoc (fun i => Q (x i)) (Q (p3 r z)))
    --> a : Fin (13 + 1)
    --> ⊢ Fin.snoc … (Q (p3 r z)) a = (Fin.snoc (fun i => Q (x i)) (Q (p3 r z)) ∘ ⇑(Equiv.swap i.castSucc j.castSucc)) a
    induction a using Fin.lastCases with
    --> ⊢ Fin.snoc … (Q (p3 r z)) (Fin.last 13) = … (Fin.last 13)
    | last => simp only [comp_apply, Equiv.swap_apply_of_ne_of_ne (Fin.castSucc_ne_last i).symm (Fin.castSucc_ne_last j).symm, Fin.snoc_last]
    --> a : Fin 13  ⊢ Fin.snoc … (Q (p3 r z)) a.castSucc = … a.castSucc
    | cast a => simp only [comp_apply, (Fin.castSucc_injective _).swap_apply, Fin.snoc_castSucc]
  --> ⊢ ∫ (x : Cf 13), c * ∑ i, kd s i x + U x (p3 r z) * s x ^ 2 = …
  have m : MeasurePreserving (MeasurableEquiv.piCongrRight fun _ : Fin 13 => Q.toMeasurableEquiv) := volume_preserving_pi fun _ => Q.measurePreserving
  --> m : MeasurePreserving (⇑(MeasurableEquiv.piCongrRight fun x => Q.toMeasurableEquiv)) volume volume
  refine Eq.trans (ic fun x => ?_) (m.integral_comp' _)
  --> x : Cf 13
  --> ⊢ … = F (Fin.snoc ((MeasurableEquiv.piCongrRight fun x => Q.toMeasurableEquiv) x) (Q (p3 r z)))
  show _ = F (Fin.snoc (α := fun _ => Space) (fun i => Q (x i)) _)
  --> ⊢ c * ∑ i, kd s i x + U x (p3 r z) * s x ^ 2 = F (Fin.snoc (fun i => Q (x i)) (Q (p3 r z)))
  simp only [F, Fin.snoc_last, Fin.snoc_castSucc, hQ Q q, s0]; rw [add_comm]; congr 2; refine sum_congr rfl fun i _ => ?_
  --> i : Fin 13;  x✝ : i ∈ univ  ⊢ kd s i x = kd f i.castSucc (Fin.snoc (fun i => Q (x i)) (Q (p3 r z)))
  have (v : Space) : L (Pi.single i v) = Pi.single i.castSucc (Q v) := by
    funext a; /-> a : Fin 14  ⊢ L (Pi.single i v) a = Pi.single i.castSucc (Q v) a -/ induction a using Fin.lastCases <;> simp only [l, Fin.snoc_last, Fin.snoc_castSucc, Pi.single_apply, (Fin.castSucc_ne_last i).symm, if_false, Fin.castSucc_inj, apply_ite Q, map_zero]
  simp only [kd, s1, this]; simp only [Dv_f]
  --> ⊢ ∑ x_1, (fderiv ℝ (⇑f) …) (Pi.single i.castSucc (Q (ee x_1))) ^ 2 = ∑ x_1, (fderiv ℝ (⇑f) (Fin.snoc (fun i => Q (x i)) (Q (p3 r z)))) (Pi.single i.castSucc (ee x_1)) ^ 2
  exact rot_sq Q ((fderiv ℝ f _).comp (.single ℝ (fun _ => Space) i.castSucc))
def Nb.U (b : Nb) (y x : Space) := -(b.n0.S.s.w (x-RR 0)+b.n1.S.s.w (x-RR 1)+b.n2.S.s.w (x-RR 2)+b.n3.S.s.w (x-RR 3))-b.W0.w (x-y)
def Nb.V (b : Nb) (y : Space) := b.n0.V.w (y-RR 0)+b.n1.V.w (y-RR 1)+b.n2.V.w (y-RR 2)+b.n3.V.w (y-RR 3)
def Nb.H (b : Nb) (x : Cf 13) (y : Space) := ∑ i, (b.U y (x i)+∑ j ∈ Iio i, b.S.s.w (x i-x j))+b.V y
lemma Nb.pt (b : Nb) (x : Cf 14) : 0 ≤ Vv (rg b.co) ch x-b.H (fun i => x i.castSucc) (x (.last 13))+∑ i : Fin 13, b.g3.s.w (x (.last 13)-x i.castSucc)-b.c0 := by
  have o := b.K.e ch (fun i => by rw [← abs_mul_abs_self, ch2, one_mul]) x
  --> o : 0 ≤ ∑ i, (∑ j < i, ch i * ch j * b.K.g.w (x i - x j) + (ch i * ∑ A ∈ range 4, b.K.w A (x i - RR A) + b.K.g.w 0 / 2)) + b.K.KK / 2
  have g (x : Space) : b.g3.s.w x = b.co.gp.w x-b.K.g.w x-b.W0.w x+b.kp := by simp only [GS.w, GCon.e, GAdd.e, b.g3_, b.g2_, b.g1_, z1]; /-> ⊢ 1 * (1 * b.co.gp.ev (‖x‖ ^ 2) + -1 * b.K.g.ev (‖x‖ ^ 2)) + -1 * b.W0.ev (‖x‖ ^ 2) + b.kp = b.co.gp.ev (‖x‖ ^ 2) - b.K.g.ev (‖x‖ ^ 2) - b.W0.ev (‖x‖ ^ 2) + b.kp -/ ring
  have s (x : Space) : b.S.s.w x = b.co.gm.w x-b.K.g.w x+b.kap := by simp only [GS.w, GCon.e, GAdd.e, b.S_, b.s1_, z1]; /-> ⊢ 1 * b.co.gm.ev (‖x‖ ^ 2) + -1 * b.K.g.ev (‖x‖ ^ 2) + b.kap = b.co.gm.ev (‖x‖ ^ 2) - b.K.g.ev (‖x‖ ^ 2) + b.kap -/ ring
  have k : b.K.g.ev 0 = b.K.g.w 0 := by simp [GS.w]
  rw [Vv]; rw [sum_sn] at o ⊢; simp only [ch0, ch1] at o ⊢
  --> o : 0 ≤ ∑ x_1, (∑ x_2 < x_1, -1 * -1 * b.K.g.w (x x_1.castSucc - x x_2.castSucc) + 1 * -1 * b.K.g.w (x (Fin.last 13) - x x_1.castSucc) + (-1 * ∑ A ∈ range 4, b.K.w A (x x_1.castSucc - RR A) + b.K.g.w 0 / 2)) + (1 * ∑ A ∈ range 4, b.K.w A (x (Fin.last 13) - RR A) + b.K.g.w 0 / 2) + b.K.KK / 2
  --> ⊢ 0 ≤ ∑ x_1, (∑ x_2 < x_1, rg b.co (-1 * -1) (x x_1.castSucc - x x_2.castSucc) + rg b.co (1 * -1) (x (Fin.last 13) - x x_1.castSucc) + ∑ x_2 ∈ range 4, rg b.co (-1 * ZZ x_2) (x x_1.castSucc - RR x_2)) + ∑ A ∈ range 4, rg b.co (1 * ZZ A) (x (Fin.last 13) - RR A) - … + … - b.c0
  generalize x (.last 13) = y at *
  --> y : Space
  --> o : 0 ≤ ∑ x_1, (… + 1 * -1 * b.K.g.w (y - x x_1.castSucc) + …) + (1 * ∑ A ∈ range 4, b.K.w A (y - RR A) + b.K.g.w 0 / 2) + b.K.KK / 2
  --> ⊢ 0 ≤ ∑ x_1, (… + rg b.co (1 * -1) (y - x x_1.castSucc) + …) + ∑ A ∈ range 4, rg b.co (1 * ZZ A) (y - RR A) - b.H (fun i => x i.castSucc) y + ∑ i, b.g3.s.w (y - x i.castSucc) - b.c0
  have v0 := b.n0.v (y-RR 0); have v1 := b.n1.v (y-RR 1); have v2 := b.n2.v (y-RR 2); have v3 := b.n3.v (y-RR 3)
  --> v0 : b.n0.V.w (y - RR 0) ≤ b.n0.Z * b.n0.co.gm.w (y - RR 0) - b.n0.K.w b.n0.A (y - RR 0) + b.n0.kv
  --> v1 : b.n1.V.w (y - RR 1) ≤ b.n1.Z * b.n1.co.gm.w (y - RR 1) - b.n1.K.w b.n1.A (y - RR 1) + b.n1.kv
  --> v2 : b.n2.V.w (y - RR 2) ≤ b.n2.Z * b.n2.co.gm.w (y - RR 2) - b.n2.K.w b.n2.A (y - RR 2) + b.n2.kv
  --> v3 : b.n3.V.w (y - RR 3) ≤ b.n3.Z * b.n3.co.gm.w (y - RR 3) - b.n3.K.w b.n3.A (y - RR 3) + b.n3.kv
  have n : ∑ i : Fin 13, (i.1:ℝ) = 78 := by norm_num [Fin.sum_univ_succ]
  simp only [Nb.H, Nb.U, Nb.V, Nu.s, b.n0_, b.n1_, b.n2_, b.n3_, g, s, b.c0_, z0, k, b.W0.sw _ y, sum_range_succ, sum_range_zero] at v0 v1 v2 v3 o ⊢
  --> v0 : b.n0.V.w (y - RR 0) ≤ 6.0 * b.co.gm.w (y - RR 0) - b.K.w 0 (y - RR 0) + b.n0.kv
  --> v1 : b.n1.V.w (y - RR 1) ≤ 4.0 * b.co.gm.w (y - RR 1) - b.K.w 1 (y - RR 1) + b.n1.kv
  --> v2 : b.n2.V.w (y - RR 2) ≤ 1.0 * b.co.gm.w (y - RR 2) - b.K.w 2 (y - RR 2) + b.n2.kv
  --> v3 : b.n3.V.w (y - RR 3) ≤ 1.0 * b.co.gm.w (y - RR 3) - b.K.w 3 (y - RR 3) + b.n3.kv
  --> o : 0 ≤ ∑ x_1, (… + (-1 * (0 + b.K.w 0 (x x_1.castSucc - RR 0) + b.K.w 1 (x x_1.castSucc - RR 1) + b.K.w 2 (x x_1.castSucc - RR 2) + b.K.w 3 (x x_1.castSucc - RR 3)) + b.K.g.w 0 / 2)) + (1 * (0 + b.K.w 0 (y - RR 0) + b.K.w 1 (y - RR 1) + b.K.w 2 (y - RR 2) + b.K.w 3 (y - RR 3)) + b.K.g.w 0 / 2) + b.K.KK / 2
  --> ⊢ (long)
  norm_num [ZZ, rg, sum_add_distrib, ← mul_sum, ← sum_mul, n] at v0 v1 v2 v3 o ⊢
  --> v0 : b.n0.V.w (y - RR 0) ≤ 6 * b.co.gm.w (y - RR 0) - b.K.w 0 (y - RR 0) + b.n0.kv
  --> v1 : b.n1.V.w (y - RR 1) ≤ 4 * b.co.gm.w (y - RR 1) - b.K.w 1 (y - RR 1) + b.n1.kv
  --> v2 : b.n2.V.w (y - RR 2) ≤ b.co.gm.w (y - RR 2) - b.K.w 2 (y - RR 2) + b.n2.kv
  --> v3 : b.n3.V.w (y - RR 3) ≤ b.co.gm.w (y - RR 3) - b.K.w 3 (y - RR 3) + b.n3.kv
  --> o : 0 ≤ ∑ x_1, ∑ x_2 < x_1, … + -∑ x_1, b.K.g.w (y - x x_1.castSucc) + (-∑ x_1, b.K.w 3 (x x_1.castSucc - RR 3) + (-∑ x_1, b.K.w 2 (x x_1.castSucc - RR 2) + (-∑ x_1, b.K.w 1 (x x_1.castSucc - RR 1) + -∑ x_1, b.K.w 0 (x x_1.castSucc - RR 0))) + 13 * (b.K.g.w 0 / 2)) + (b.K.w 0 (y - RR 0) + b.K.w 1 (y - RR 1) + b.K.w 2 (y - RR 2) + b.K.w 3 (y - RR 3) + b.K.g.w 0 / 2) + b.K.KK / 2
  --> ⊢ (long)
  linarith
lemma Nb.e (b : Nb) {L : ℝ} (h : Sy b.kc fun x y => b.H x y-L) {ψ} (s : particles.IsState ψ) : L+b.c0+En ≤ particles.energy ψ := by
  obtain ⟨f, rfl⟩ : ∃ f : 𝓢(Cf 14,ℝ), ⇑f = ψ := ⟨s.2.1.toSchwartzMap s.1, rfl⟩
  --> ⊢ L + b.c0 + En ≤ particles.energy ⇑f
  have p : PB fun x : Cf 14 => b.H (fun i => x i.castSucc) (x (.last 13)) := by simp only [Nb.H, Nb.U, Nb.V]; /-> ⊢ PB fun x => ∑ i, (-(b.n0.S.s.w (x i.castSucc - RR 0) + b.n1.S.s.w (x i.castSucc - RR 1) + b.n2.S.s.w (x i.castSucc - RR 2) + b.n3.S.s.w (x i.castSucc - RR 3)) - b.W0.w (x i.castSucc - x (Fin.last 13)) + ∑ x_1 < i, b.S.s.w (x i.castSucc - x x_1.castSucc)) + (b.n0.V.w (x (Fin.last 13) - RR 0) + b.n1.V.w (x (Fin.last 13) - RR 1) + b.n2.V.w (x (Fin.last 13) - RR 2) + b.n3.V.w (x (Fin.last 13) - RR 3)) -/ rd
  have A := h.e (by rd) (fun Q q x y => by
    --> Q : Space ≃ₗᵢ[ℝ] Space;  q : ∀ (z : ℝ), Q (p3 0 z) = p3 0 z;  x : Cf 13;  y : Space
    --> ⊢ b.H (fun i => Q (x i)) (Q y) - L = b.H x y - L
    have a (g : GS) (x y : Space) : g.w (Q x-Q y) = g.w (x-y) := by simp only [GS.w, ← map_sub, Q.norm_map]
    have c (g : GS) (x : Space) (A : ℕ) : g.w (Q x-RR A) = g.w (x-RR A) := by rw [← a g x, RR, q]
    simp only [Nb.H, Nb.U, Nb.V, a, c]) f s.2.2.1
  --> A : Lo f (fun x => b.H (fun i => x i.castSucc) (x (Fin.last 13)) - L) (b.kc * ∑ i, Ti f i.castSucc)
  have B := Lo.vv (f := f) (φ := fun q x => q/‖x‖-rg b.co q x) ch2 (by have : 0 < b.co.r := (by simpa using b.co.h0.1); positivity) (Lo.rg b.co)
  --> B : Lo f (Vv (fun q x => q / ‖x‖ - rg b.co q x) ch) ((↑14 + 12) * (4 * b.co.r) * ∑ i, Ti f i)
  have C := Lo.sum (f := f) univ (U := fun (i : Fin 13) x => -b.g3.s.w (x (.last 13)-x i.castSucc)) (t := fun _ => b.kc/13*Ti f (.last 13)) fun i _ => ⟨by rd, by
    --> i : Fin 13;  x✝ : i ∈ univ
    --> ⊢ 0 ≤ (∫ (x : Cf 14), (fun x => -b.g3.s.w (x (Fin.last 13) - x i.castSucc)) x * f x ^ 2) + b.kc / 13 * Ti f (Fin.last 13)
    have := b.fl.e (Fb (Fin.castSucc_ne_last i)) f
    --> this : (Fb ⋯).P f b.fl.g ≤ b.fl.a * (Fb ⋯).T f
    simp only [Fr.P, Fb_, b.fl_] at this
    --> this : ∫ (x : Cf (13 + 1)), b.g3.s.w (x (Fin.last 13) - x i.castSucc) * f x ^ 2 ≤ b.kc / 13 * (Fb ⋯).T f
    simp only [neg_mul, integral_neg, neg_add_eq_sub]; /-> ⊢ 0 ≤ b.kc / 13 * Ti f (Fin.last 13) - ∫ (a : Cf 14), b.g3.s.w (a (Fin.last 13) - a i.castSucc) * f a ^ 2 -/ exact sub_nonneg.2 this⟩
  --> C : Lo f (fun x => ∑ i, -b.g3.s.w (x (Fin.last 13) - x i.castSucc)) (∑ i, b.kc / 13 * Ti f (Fin.last 13))
  have D := Lo.pt (f := f) (by simp only [Vv, rg]; rd) b.pt
  --> D : Lo f (fun x => Vv (rg b.co) ch x - b.H (fun i => x i.castSucc) (x (Fin.last 13)) + ∑ i, b.g3.s.w (x (Fin.last 13) - x i.castSucc) - b.c0) 0
  have E : Lo f (fun _ => L+b.c0+En) (-(L+b.c0+En)) := ⟨by rd, by rw [integral_const_mul, s.2.2.2]; /-> ⊢ 0 ≤ (L + b.c0 + En) * 1 + -(L + b.c0 + En) -/ linarith⟩
  --> E : Lo f (fun x => L + b.c0 + En) (-(L + b.c0 + En))
  have F : Lo f particles.potential (1/2*∑ i, Ti f i-(L+b.c0+En)) := ((((A.add B).add C).add D).add E).le
    (fun x => by simp only [pot_, Vv, sum_add_distrib, sum_sub_distrib, sum_neg_distrib]; /-> x : Cf 14  ⊢ (long) -/ ring)
    (by rw [Fin.sum_univ_castSucc (n := 13), sum_const, card_univ, Fintype.card_fin, nsmul_eq_mul, b.kc_]; norm_num; /-> ⊢ (1 / 2 - 104 * b.co.r) * ∑ i, Ti f i.castSucc + 26 * (4 * b.co.r) * (∑ i, Ti f i.castSucc + Ti f (Fin.last 13)) + 13 * ((1 / 2 - 104 * b.co.r) / 13 * Ti f (Fin.last 13)) + (-En + (-b.c0 + -L)) ≤ 1 / 2 * (∑ i, Ti f i.castSucc + Ti f (Fin.last 13)) - (L + b.c0 + En) -/ linarith)
  simp only [Particles.energy, kin_]; rw [en_ F.1]; /-> ⊢ L + b.c0 + En ≤ 1 / 2 * ∑ i, Ti f i + ∫ (x : Cf 14), particles.potential x * f x ^ 2 -/ linarith [F.2]

end
end W
namespace W noncomputable section open MeasureTheory Finset Real set_option maxRecDepth 10000 set_option maxHeartbeats 400000 set_option genInjectivity false set_option genSizeOf false set_option autoImplicit false
structure Ct where (n : ℕ) (mx : ℕ) (cl : ℕ → ℕ) (en : ℕ → ℕ → ℕ) (ps : ℕ → ℕ) (m : ℕ → ℕ → ℝ) (t : ℕ → ℕ → ℝ) (t_ : ∀ («x» : ℕ) («j» : ℕ), t «x» «j» = ((if ((en (cl «x») «j») = (0 : ℕ)) then (0.0 : ℝ) else (m «x» ((en (cl «x») «j») - (1 : ℕ)))))) (f : ℕ → ℕ → ℝ) (f_ : ∀ («x» : ℕ) («y» : ℕ), f «x» «y» = (let «j» : ℕ := (ps «y»); (if ((en (cl «x») «j») = («y» + (1 : ℕ))) then (t «x» «j») else (m «x» «y»))))





lemma Ct.e (c : Ct) (x y) : c.f x y = c.m x y := by
  simp only [c.f_, c.t_]; split_ifs with h g
  --> h : c.en (c.cl x) (c.ps y) = y + 1;  g : c.en (c.cl x) (c.ps y) = 0  ⊢ 0.0 = c.m x y
  · omega
  --> h : c.en (c.cl x) (c.ps y) = y + 1;  g : ¬c.en (c.cl x) (c.ps y) = 0
  --> ⊢ c.m x (c.en (c.cl x) (c.ps y) - 1) = c.m x y
  · rw [h]; /-> ⊢ c.m x (y + 1 - 1) = c.m x y -/ rfl
  --> h : ¬c.en (c.cl x) (c.ps y) = y + 1  ⊢ c.m x y = c.m x y
  · rfl
lemma Mo_C0 (n x) : Mo n x 0 = x^n := by
  induction n with
  --> ⊢ Mo 0 x 0 = x ^ 0
  | zero => simp [Mo_zero]
  --> ih : Mo n x 0 = x ^ n  ⊢ Mo (n + 1) x 0 = x ^ (n + 1)
  | succ n ih => rw [Mo_succ, ih]; /-> ⊢ x * x ^ n + ↑n * 0 * Mo (n - 1) x 0 = x ^ (n + 1) -/ ring
lemma G1.mul (p q : G1) (P : ℝ) (hP : P = (p.a*p.c+q.a*q.c)/(p.a+q.a)) (x) : p.f x*q.f x = ∑ s ∈ range (p.n+1), ∑ t ∈ range (q.n+1),
    exp (-(p.a*q.a/(p.a+q.a)*(p.c-q.c)^2))*Tb (P-p.c) p.C p.n s*Tb (P-q.c) q.C q.n t*((x-P)^(s+t)*exp (-(p.a+q.a)*(x-P)^2)) := by
  have h := (add_pos p.h q.h).ne'
  --> h : p.a + q.a ≠ 0
  have e : exp (-p.a*(x-p.c)^2)*exp (-q.a*(x-q.c)^2) = exp (-(p.a*q.a/(p.a+q.a)*(p.c-q.c)^2))*exp (-(p.a+q.a)*(x-P)^2) := by
    rw [← exp_add, ← exp_add, hP]; congr 1; field_simp; /-> ⊢ (-(p.a * (x - p.c) ^ 2) + -(q.a * (x - q.c) ^ 2)) * (p.a + q.a) = -(p.a * q.a * (p.c - q.c) ^ 2) + -(x * (p.a + q.a) - (p.a * p.c + q.a * q.c)) ^ 2 -/ ring
  unfold G1.f
  --> ⊢ Mo p.n (x - p.c) p.C * rexp (-p.a * (x - p.c) ^ 2) * (Mo q.n (x - q.c) q.C * rexp (-q.a * (x - q.c) ^ 2)) = …
  rw [mul_mul_mul_comm, e, show x-p.c = x-P+(P-p.c) by ring, show x-q.c = x-P+(P-q.c) by ring, Mo_add, Mo_add, sum_mul_sum]
  --> ⊢ (∑ i ∈ range (p.n + 1), ∑ j ∈ range (q.n + 1), Tb (P - p.c) p.C p.n i * (x - P) ^ i * (Tb (P - q.c) q.C q.n j * (x - P) ^ j)) * (… * rexp (-(p.a + q.a) * (x - P) ^ 2)) = ∑ s ∈ range (p.n + 1), ∑ t ∈ range (q.n + 1), rexp (-(p.a * q.a / (p.a + q.a) * (p.c - q.c) ^ 2)) * Tb (P - p.c) p.C p.n s * Tb (P - q.c) q.C q.n t * …
  simp only [sum_mul]; /-> ⊢ ∑ x_1 ∈ range (p.n + 1), ∑ i ∈ range (q.n + 1), Tb (P - p.c) p.C p.n x_1 * (x - P) ^ x_1 * (Tb (P - q.c) q.C q.n i * (x - P) ^ i) * … = … -/ sring

structure Pp where (b : W.B3) (nz : ℕ) (u : ℕ → ℕ) (v : ℕ → ℕ) (id : ℕ → ℕ → ℕ → ℕ) (P : ℕ → ℕ → ℝ) (P_ : ∀ («i» : ℕ) («k» : ℕ), P «i» «k» = (((((b.Z.a «i») * (b.Z.c «i»)) + ((b.Z.a «k») * (b.Z.c «k»))) / ((b.Z.a «i») + (b.Z.a «k»))))) (Z : W.B1) (Z_ : Z.n = nz ∧ Z.w = (fun («i» : ℕ) => («i»)) ∧ … (the rest restates the numerics in Lean)











lemma if1 {p : Prop} [Decidable p] (h : (if p then 1 else 0 : ℕ) = 1) : p := by by_contra g; simp [g] at h
lemma Pp.ex (c : Pp) {i k w} (h : c.xx i k w = 1) (x) : (c.B.X.g w).f x = (c.b.X.g i).f x*(c.b.X.g k).f x := by
  rw [c.xx_] at h
  --> h : (if c.b.X.c i = 0 ∧ c.b.X.c k = 0 ∧ c.B.X.c w = 0 ∧ c.b.X.C i = 0 ∧ c.b.X.C k = 0 ∧ c.B.X.C w = 0 ∧ c.B.X.m w = c.b.X.m i + c.b.X.m k ∧ c.B.X.a w = c.b.X.a i + c.b.X.a k then 1 else 0) = 1
  simp only [G1.f, B1.g, if1 h, Mo_C0, neg_add, add_mul, exp_add]; /-> ⊢ (x - 0) ^ (c.b.X.m i + c.b.X.m k) * (rexp (-c.b.X.a i * (x - 0) ^ 2) * rexp (-c.b.X.a k * (x - 0) ^ 2)) = (x - 0) ^ c.b.X.m i * rexp (-c.b.X.a i * (x - 0) ^ 2) * ((x - 0) ^ c.b.X.m k * rexp (-c.b.X.a k * (x - 0) ^ 2)) -/ ring
lemma Pp.Ps (c : Pp) (i k) : c.P i k = c.P k i := by simp only [c.P_, add_comm]
lemma Pp.ez (c : Pp) {i k w} (h : c.zz i k w = 1) (x) : (c.Z.g w).f x = (x-c.P i k)^c.Z.m w*exp (-(c.b.Z.a i+c.b.Z.a k)*(x-c.P i k)^2) := by
  rw [c.zz_] at h
  --> h : (if c.b.Z.a (c.u w) = c.b.Z.a i ∧ c.b.Z.w (c.u w) = c.b.Z.w i ∧ c.b.Z.a (c.v w) = c.b.Z.a k ∧ c.b.Z.w (c.v w) = c.b.Z.w k then 1 else 0) = 1
  have : c.b.Z.a i+c.b.Z.a k > 0 := add_pos (c.b.Z.g i).h (c.b.Z.g k).h
  simp only [G1.f, B1.g, c.Z.a_, c.Z.c_, c.Z_, c.P_, c.b.Z.c_, if1 h, z0, Mo_C0, this, if_true]
lemma Pp.e (c : Pp) {p q} (hp : p < c.b.n) (hq : q < c.b.n) : ml (c.b.f p) (c.b.f q) =
    ∑ s ∈ range (c.b.Z.m (c.b.iz p)+1), ∑ t ∈ range (c.b.Z.m (c.b.iz q)+1), c.co (c.b.iz p) (c.b.iz q) s t • c.B.f (c.id p q (s+t)) := by
  ext x
  --> x : Space  ⊢ ((ml (c.b.f p)) (c.b.f q)) x = (∑ s ∈ range (c.b.Z.m (c.b.iz p) + 1), …) x
  simp only [ml_, SchwartzMap.sum_apply, SchwartzMap.smul_apply, B3.f, pr_, smul_eq_mul]
  rw [mul_mul_mul_comm, G1.mul (c.b.Z.g _) (c.b.Z.g _) _ (c.P_ _ _)]
  simp only [mul_sum]
  refine sum_congr rfl fun s hs => sum_congr rfl fun t ht => ?_
  --> s : ℕ;  hs : s ∈ range (c.b.Z.m (c.b.iz p) + 1);  t : ℕ;  ht : t ∈ range (c.b.Z.m (c.b.iz q) + 1)
  --> ⊢ (long)
  obtain ⟨h1, h2, h3, h4⟩ := c.h p hp q hq (s+t) (by simp only [mem_range] at hs ht; /-> hs : s < c.b.Z.m (c.b.iz p) + 1;  ht : t < c.b.Z.m (c.b.iz q) + 1  ⊢ s + t < c.b.Z.m (c.b.iz p) + c.b.Z.m (c.b.iz q) + 1 -/ omega)
  --> h1 : c.xx (c.b.ix p) (c.b.ix q) (c.B.ix (c.id p q (s + t))) = 1
  --> h2 : c.xx (c.b.iy p) (c.b.iy q) (c.B.iy (c.id p q (s + t))) = 1
  --> h3 : c.Z.m (c.B.iz (c.id p q (s + t))) = s + t
  --> h4 : c.zz (c.b.iz p) (c.b.iz q) (c.B.iz (c.id p q (s + t))) = 1 ∨ c.zz (c.b.iz q) (c.b.iz p) (c.B.iz (c.id p q (s + t))) = 1
  --> ⊢ (long)
  rw [c.ex h1, c.ex h2]; simp only [c.B_, c.co_, c.tb_]
  rcases h4 with h4 | h4 <;> rw [c.ez h4, h3] <;> simp only [c.Ps (c.b.iz q), add_comm (c.b.Z.a (c.b.iz q)), Tb, B1.g] <;> ring

structure Ap where (P : W.FS) (pp : W.Pp) (m : ℕ → ℕ → ℝ) (g : ℕ → ℕ → ℕ → ℝ) (g_ : ∀ («x» : ℕ) («p» : ℕ) («q» : ℕ), g «x» «p» «q» = (let «i» : ℕ := (pp.b.iz «p»); let «k» : ℕ := (pp.b.iz «q»); (∑ «s» ∈ Finset.range ((pp.b.Z.m «i») + (1 : ℕ)), (∑ «t» ∈ Finset.range ((pp.b.Z.m «k») + (1 : ℕ)), … (the rest restates the numerics in Lean)











lemma ml_c (u v : V) : ml u v = ml v u := by ext x; /-> x : Space  ⊢ ((ml u) v) x = ((ml v) u) x -/ simp only [ml_, mul_comm]
lemma ml_lc (n c) (f : ℕ → V) (v : V) : ml (lc n c f) v = ∑ i ∈ range n, c i • ml (f i) v := by
  ext x; /-> x : Space  ⊢ ((ml (lc n c f)) v) x = (∑ i ∈ range n, c i • (ml (f i)) v) x -/ simp only [ml_, lc_, SchwartzMap.sum_apply, SchwartzMap.smul_apply, smul_eq_mul, sum_mul, mul_assoc]
lemma dvm {n b : ℕ} (h : b < n) (a : ℕ) : (a*n+b)/n = a ∧ (a*n+b)%n = b :=
  (Nat.div_mod_unique (by omega)).2 ⟨by ring, h⟩
lemma Ap.e (c : Ap) (hb : c.pp.b = c.P.b) (Q : SB V) (v : V) (x) (hm : ∀ l, c.m x l = Q (c.pp.B.f l) v) {a b} (h1 : a < c.P.n) (h2 : b < c.P.n) :
    c.f x a b = Q (ml (c.P.f a) (c.P.f b)) v := by
  have key {a b : ℕ} (h1 : a < c.P.n) (h2 : b < c.P.n) : c.t2.f x (a*c.P.n+b) = Q (ml (c.P.f a) (c.P.f b)) v := by
    simp only [Ct.e, c.t2_, c.t1_, dvm h2, c.g2_, c.g1_, c.g_, hm]
    --> ⊢ ∑ x ∈ range (c.P.ln a), c.P.c a x * ∑ x_1 ∈ range (c.P.ln b), c.P.c b x_1 * ∑ x_2 ∈ range (c.pp.b.Z.m (c.pp.b.iz (c.P.id a x)) + 1), ∑ x_3 ∈ range (c.pp.b.Z.m (c.pp.b.iz (c.P.id b x_1)) + 1), c.pp.co (c.pp.b.iz (c.P.id a x)) (c.pp.b.iz (c.P.id b x_1)) x_2 x_3 * Q.f (c.pp.B.f (c.pp.id (c.P.id a x) (c.P.id b x_1) (x_2 + x_3))) v = Q.f ((ml (c.P.f a)) (c.P.f b)) v
    rw [FS.f, ml_lc]; sb
    --> ⊢ … = ∑ x ∈ range (c.P.ln a), c.P.c a x * Q.f ((ml (c.P.b.f (c.P.id a x))) (c.P.f b)) v
    refine sc fun k hk => ?_
    --> k : ℕ;  hk : k < c.P.ln a
    --> ⊢ c.P.c a k * ∑ x ∈ range (c.P.ln b), c.P.c b x * ∑ x_1 ∈ range (c.pp.b.Z.m (c.pp.b.iz (c.P.id a k)) + 1), ∑ x_2 ∈ range (c.pp.b.Z.m (c.pp.b.iz (c.P.id b x)) + 1), c.pp.co (c.pp.b.iz (c.P.id a k)) (c.pp.b.iz (c.P.id b x)) x_1 x_2 * Q.f (c.pp.B.f (c.pp.id (c.P.id a k) (c.P.id b x) (x_1 + x_2))) v = c.P.c a k * Q.f ((ml (c.P.b.f (c.P.id a k))) (c.P.f b)) v
    rw [ml_c, FS.f, ml_lc]; sb; congr 1
    --> ⊢ … = ∑ x ∈ range (c.P.ln b), c.P.c b x * Q.f ((ml (c.P.b.f (c.P.id b x))) (c.P.b.f (c.P.id a k))) v
    refine sc fun l hl => ?_
    --> l : ℕ;  hl : l < c.P.ln b
    --> ⊢ c.P.c b l * ∑ x ∈ …, ∑ x_1 ∈ range (c.pp.b.Z.m (c.pp.b.iz (c.P.id b l)) + 1), c.pp.co (c.pp.b.iz (c.P.id a k)) (c.pp.b.iz (c.P.id b l)) x x_1 * Q.f (c.pp.B.f (c.pp.id (c.P.id a k) (c.P.id b l) (x + x_1))) v = c.P.c b l * Q.f ((ml (c.P.b.f (c.P.id b l))) (c.P.b.f (c.P.id a k))) v
    rw [ml_c, ← hb, c.pp.e (c.h a h1 k hk) (c.h b h2 l hl)]; /-> ⊢ … = c.P.c b l * Q.f (∑ s ∈ range (c.pp.b.Z.m (c.pp.b.iz (c.P.id a k)) + 1), ∑ t ∈ range (c.pp.b.Z.m (c.pp.b.iz (c.P.id b l)) + 1), c.pp.co (c.pp.b.iz (c.P.id a k)) (c.pp.b.iz (c.P.id b l)) s t • c.pp.B.f (c.pp.id (c.P.id a k) (c.P.id b l) (s + t))) v -/ sb
  rw [c.f_]; split_ifs
  --> h✝ : b ≤ a  ⊢ c.t2.f x (a * c.P.n + b) = Q.f ((ml (c.P.f a)) (c.P.f b)) v
  · exact key h1 h2
  --> h✝ : ¬b ≤ a  ⊢ c.t2.f x (b * c.P.n + a) = Q.f ((ml (c.P.f a)) (c.P.f b)) v
  · rw [ml_c]; /-> ⊢ c.t2.f x (b * c.P.n + a) = Q.f ((ml (c.P.f b)) (c.P.f a)) v -/ exact key h2 h1

structure Er where (P : W.FS) (g : W.GS) (xa : ℕ → ℕ) (xb : ℕ → ℕ) (xi : ℕ → ℕ → ℕ) (px : ℕ → ℕ) (py : ℕ → ℕ) (pp : W.Pp) (pp_ : pp.b = P.b) (cv : W.Cv) (cv_ : cv.A = pp.B ∧ cv.B = pp.B ∧ cv.g = g) (M : W.Ct) (M_ : M.m = (fun («x» : ℕ) («y» : ℕ) => ((cv.f «x» «y»)))) (a1 : W.Ap) (a1_ : a1.P = P ∧ … (the rest restates the numerics in Lean)












lemma Er.e (E : Er) {a b c d} (ha : a < E.P.n) (hb : b < E.P.n) (hc : c < E.P.n) (hd : d < E.P.n) :
    E.f a b c d = E.g.C (ml (E.P.f a) (E.P.f b)) (ml (E.P.f c) (E.P.f d)) := by
  rw [E.f_]; split_ifs with h
  --> h : (E.px a + E.px b) % 2 = (E.px c + E.px d) % 2 ∧ (E.py a + E.py b) % 2 = (E.py c + E.py d) % 2
  --> ⊢ E.a2.f (E.xi a b) c d = E.g.C.f ((ml (E.P.f a)) (E.P.f b)) ((ml (E.P.f c)) (E.P.f d))
  · have k1 (l : ℕ) {a b : ℕ} (ha : a < E.P.n) (hb : b < E.P.n) : E.a1.f l a b = E.g.C (E.pp.B.f l) (ml (E.P.f a) (E.P.f b)) := by
      have := @Ap.e E.a1; simp only [E.a1_, E.pp_, Ct.e, E.M_, Cv.e, E.cv_] at this
      --> this : True → ∀ (Q : SB V) (v : V) (x : ℕ), (∀ (l : ℕ), E.g.C.f (E.pp.B.f x) (E.pp.B.f l) = Q.f (E.pp.B.f l) v) → ∀ {a b : ℕ}, a < E.P.n → b < E.P.n → E.a1.f x a b = Q.f ((ml (E.P.f a)) (E.P.f b)) v
      rw [this trivial E.g.C (E.pp.B.f l) l (fun _ => SB.symm ..) ha hb, SB.symm]
    have := @Ap.e E.a2; simp only [E.a2_, E.pp_] at this
    --> this : True → ∀ (Q : SB V) (v : V) (x : ℕ), (∀ (l : ℕ), E.a1.f l (E.xa x) (E.xb x) = Q.f (E.pp.B.f l) v) → ∀ {a b : ℕ}, a < E.P.n → b < E.P.n → E.a2.f x a b = Q.f ((ml (E.P.f a)) (E.P.f b)) v
    rw [SB.symm]; refine this trivial _ _ _ (fun l => ?_) hc hd
    --> l : ℕ
    --> ⊢ E.a1.f l (E.xa (E.xi a b)) (E.xb (E.xi a b)) = E.g.C.f (E.pp.B.f l) ((ml (E.P.f a)) (E.P.f b))
    rcases E.h a ha b hb with h | h <;> rw [h.1, h.2]
    --> h : E.xa (E.xi a b) = a ∧ E.xb (E.xi a b) = b
    --> ⊢ E.a1.f l a b = E.g.C.f (E.pp.B.f l) ((ml (E.P.f a)) (E.P.f b))
    · exact k1 l ha hb
    --> h : E.xa (E.xi a b) = b ∧ E.xb (E.xi a b) = a
    --> ⊢ E.a1.f l b a = E.g.C.f (E.pp.B.f l) ((ml (E.P.f a)) (E.P.f b))
    · rw [ml_c]; /-> ⊢ E.a1.f l b a = E.g.C.f (E.pp.B.f l) ((ml (E.P.f b)) (E.P.f a)) -/ exact k1 l hb ha
  --> h : ¬((E.px a + E.px b) % 2 = (E.px c + E.px d) % 2 ∧ (E.py a + E.py b) % 2 = (E.py c + E.py d) % 2)
  --> ⊢ 0.0 = E.g.C.f ((ml (E.P.f a)) (E.P.f b)) ((ml (E.P.f c)) (E.P.f d))
  · have p0 {a : ℕ} (ha : a < E.P.n) : Par 0 0 (E.px a) (E.P.f a) := Par.lc fun k hk =>
      ((par_pr _ _ _ 0).1 (E.hp a ha k hk).1).md (E.hp a ha k hk).2.2.1
    have p1 {a : ℕ} (ha : a < E.P.n) : Par 0 1 (E.py a) (E.P.f a) := Par.lc fun k hk =>
      ((par_pr _ _ _ 0).2.1 (E.hp a ha k hk).2.1).md (E.hp a ha k hk).2.2.2
    rw [z0]; rcases not_and_or.1 h with h | h
    --> h : ¬(E.px a + E.px b) % 2 = (E.px c + E.px d) % 2
    --> ⊢ 0 = E.g.C.f ((ml (E.P.f a)) (E.P.f b)) ((ml (E.P.f c)) (E.P.f d))
    · exact (((p0 ha).ml (p0 hb)).ze ((p0 hc).ml (p0 hd)) h E.g).2.symm
    --> h : ¬(E.py a + E.py b) % 2 = (E.py c + E.py d) % 2
    --> ⊢ 0 = E.g.C.f ((ml (E.P.f a)) (E.P.f b)) ((ml (E.P.f c)) (E.P.f d))
    · exact (((p1 ha).ml (p1 hb)).ze ((p1 hc).ml (p1 hd)) h E.g).2.symm

end
end W
namespace W noncomputable section open MeasureTheory Finset Real set_option maxRecDepth 10000 set_option maxHeartbeats 400000 set_option genInjectivity false set_option genSizeOf false set_option autoImplicit false
variable {N : ℕ}
lemma RD.pi {g : Fin N → Space → ℝ} (h : ∀ l, RD (g l)) : RD fun x : Cf N => ∏ l, g l (x l) := by
  refine ⟨continuous_finsetProd _ fun l _ => (h l).c.comp (continuous_apply l), fun k => ?_⟩
  --> k : ℕ  ⊢ ∃ C, ∀ (x : Cf N), |∏ l, g l (x l)| * (1 + ‖x‖) ^ k ≤ C
  choose C hC using fun l => (h l).b k
  --> C : Fin N → ℝ;  hC : ∀ (l : Fin N) (x : Space), |g l x| * (1 + ‖x‖) ^ k ≤ C l
  refine ⟨∏ l, C l, fun x => ?_⟩
  --> x : Cf N  ⊢ |∏ l, g l (x l)| * (1 + ‖x‖) ^ k ≤ ∏ l, C l
  have o (s : Finset (Fin N)) : 1 ≤ ∏ l ∈ s, (1+‖x l‖) := by
    simpa using prod_le_prod (s := s) (f := fun _ => (1:ℝ)) (g := fun l => 1+‖x l‖) (by simp) (by simp)
  have a : ‖x‖ ≤ ∏ l, (1+‖x l‖)-1 := (pi_norm_le_iff_of_nonneg (by linarith [o univ])).2 fun i => by
    --> i : Fin N  ⊢ ‖x i‖ ≤ ∏ l, (1 + ‖x l‖) - 1
    rw [← mul_prod_erase _ _ (mem_univ i)]; /-> ⊢ ‖x i‖ ≤ (1 + ‖x i‖) * ∏ x_1 ∈ univ.erase i, (1 + ‖x x_1‖) - 1 -/ nlinarith [o (univ.erase i), norm_nonneg (x i)]
  calc _ ≤ |∏ l, g l (x l)| * (∏ l, (1+‖x l‖))^k := by gcongr; /-> ⊢ 1 + ‖x‖ ≤ ∏ l, (1 + ‖x l‖) -/ linarith
    _ ≤ _ := by rw [abs_prod, ← prod_pow, ← prod_mul_distrib]; /-> ⊢ ∏ x_1, |g x_1 (x x_1)| * (1 + ‖x x_1‖) ^ k ≤ ∏ l, C l -/ exact prod_le_prod (fun _ _ => by positivity) fun l _ => hC l _
lemma pi1 (w : Space → ℝ) (g : Fin N → Space → ℝ) (i) : ∫ x : Cf N, w (x i)*∏ l, g l (x l) = (∫ y, w y*g i y)*∏ l, if l = i then 1 else ∫ y, g l y := by
  have := integral_fintype_prod_volume_eq_prod (𝕜 := ℝ) fun l y => (if l = i then w y else 1)*g l y
  --> this : ∫ (x : Fin N → Space), ∏ i_1, (if i_1 = i then w (x i_1) else 1) * g i_1 (x i_1) = ∏ i_1, ∫ (x : Space), (if i_1 = i then w x else 1) * g i_1 x
  simp only [prod_mul_distrib, prod_ite_eq', mem_univ, if_true] at this
  --> this : ∫ (x : Fin N → Space), w (x i) * ∏ x_1, g x_1 (x x_1) = …
  rw [this, ← mul_prod_erase _ _ (mem_univ i), ← mul_prod_erase _ _ (mem_univ i)]
  --> ⊢ (∫ (x : Space), (if i = i then w x else 1) * g i x) * ∏ x ∈ univ.erase i, ∫ (x_1 : Space), (if x = i then w x_1 else 1) * g x x_1 = (∫ (y : Space), w y * g i y) * ((if i = i then 1 else ∫ (y : Space), g i y) * ∏ x ∈ univ.erase i, if x = i then 1 else ∫ (y : Space), g x y)
  simp only [if_true, one_mul]; congr 1; /-> ⊢ ∏ x ∈ univ.erase i, ∫ (x_1 : Space), (if x = i then w x_1 else 1) * g x x_1 = ∏ x ∈ univ.erase i, if x = i then 1 else ∫ (y : Space), g x y -/ exact prod_congr rfl fun l h => by simp [ne_of_mem_erase h]
lemma pi2 (w : GS) (g : Fin (N+1) → V) {i j} (h : j ≠ i) : ∫ x : Cf (N+1), w.w (x i-x j)*∏ l, g l (x l) = w.C (g i) (g j)*∏ l, if l = i ∨ l = j then 1 else ∫ y, g l y := by
  have r := RD.pi (g := fun l => g l) fun l => RD.sch _
  --> r : RD fun x => ∏ l, (g l) (x l)
  rw [(fub (by rd) i).1, GS.C_, ← integral_mul_const]
  --> ⊢ ∫ (y : Space) (z : Fin N → Space), w.w (i.insertNth y z i - i.insertNth y z j) * ∏ l, (g l) (i.insertNth y z l) = ∫ (a : Space), (g i) a * cv w.w (⇑(g j)) a * …
  obtain ⟨j, rfl⟩ := Fin.exists_succAbove_eq h
  --> j : Fin N;  h : i.succAbove j ≠ i
  --> ⊢ ∫ (y : Space) (z : Fin N → Space), w.w (i.insertNth y z i - i.insertNth y z (i.succAbove j)) * ∏ l, (g l) (i.insertNth y z l) = ∫ (a : Space), (g i) a * cv w.w (⇑(g (i.succAbove j))) a * ∏ l, if l = i ∨ l = i.succAbove j then 1 else ∫ (y : Space), (g l) y
  congr 1; ext y
  --> y : Space  ⊢ ∫ (z : Fin N → Space), … = (g i) y * cv w.w (⇑(g (i.succAbove j))) y * …
  simp only [Fin.prod_univ_succAbove _ i, Fin.insertNth_apply_same, Fin.insertNth_apply_succAbove, mul_left_comm _ (g i y)]
  --> ⊢ ∫ (z : Fin N → Space), (g i) y * (w.w (y - z j) * ∏ x, (g (i.succAbove x)) (z x)) = … * ((if True ∨ i = i.succAbove j then 1 else ∫ (y : Space), (g i) y) * ∏ i_1, if i.succAbove i_1 = i ∨ i.succAbove i_1 = i.succAbove j then 1 else ∫ (y : Space), (g (i.succAbove i_1)) y)
  rw [integral_const_mul, pi1 (fun z => w.w (y-z)) (fun l => g (i.succAbove l))]
  --> ⊢ (g i) y * ((∫ (y_1 : Space), w.w (y - y_1) * (g (i.succAbove j)) y_1) * ∏ l, if l = j then 1 else ∫ (y : Space), (g (i.succAbove l)) y) = …
  simp [cv, mul_assoc]
lemma sum_lt (e : Fin N → Fin N → ℝ) (h : ∀ i j, e i j = e j i) (p : Equiv.Perm (Fin N)) : ∑ i, ∑ j ∈ Iio i, e (p i) (p j) = ∑ i, ∑ j ∈ Iio i, e i j := …  -- left out, as it's proved elsewhere
structure Sla (N : ℕ) where
  lb : Fin N → ℕ
  u : Fin N → V
  o : ∀ a b, lb a = lb b → ∫ y, u a y*u b y = if a = b then 1 else 0
def sgn (p : Equiv.Perm (Fin N)) : ℝ := (p.sign : ℤ)
lemma sgn2 (p : Equiv.Perm (Fin N)) : sgn p*sgn p = 1 := by unfold sgn; rcases Int.units_eq_one_or p.sign with h | h <;> simp [h]
lemma sgns (p : Equiv.Perm (Fin N)) {i j} (h : i ≠ j) : sgn (p*Equiv.swap i j) = -sgn p := by simp [sgn, h]
namespace Sla
variable (S : Sla N)
def G : Finset (Equiv.Perm (Fin N)) := univ.filter fun p => ∀ i, S.lb (p i) = S.lb i
lemma mG {p} : p ∈ S.G ↔ ∀ i, S.lb (p i) = S.lb i := by simp [G]
attribute [irreducible] G
lemma sG {p i j} (h : p ∈ S.G) (e : S.lb i = S.lb j) : p*Equiv.swap i j ∈ S.G := by
  rw [mG] at *; intro l; rw [Equiv.Perm.mul_apply, h, Equiv.swap_apply_def]; /-> h : ∀ (i : Fin N), S.lb (p i) = S.lb i;  l : Fin N  ⊢ S.lb (if l = i then j else if l = j then i else l) = S.lb l -/ split_ifs <;> simp_all
def F (g : Fin N → Fin N → V) (x : Cf N) := ∑ p ∈ S.G, sgn p*∏ l, g l (p l) (x l)
def f := S.F fun _ => S.u
lemma rF (g) : RD (S.F g) := by
  have r (p : Equiv.Perm (Fin N)) := RD.pi (g := fun l => g l (p l)) fun l => RD.sch _
  --> r : ∀ (p : Equiv.Perm (Fin N)), RD fun x => ∏ l, (g l (p l)) (x l)
  unfold F; /-> ⊢ RD fun x => ∑ p ∈ S.G, sgn p * ∏ l, (g l (p l)) (x l) -/ exact RD.sum fun p _ => (r p).mul_l (PB.const _)
lemma sm : ContDiff ℝ (⊤ : ℕ∞) S.f :=
  ContDiff.sum fun p _ => contDiff_const.mul (contDiff_prod fun l _ => ((S.u _).smooth _).comp (contDiff_apply ℝ _ l))
lemma an {i j} (h : i ≠ j) (e : S.lb i = S.lb j) (x : Cf N) : S.f (x ∘ Equiv.swap i j) = -S.f x := by
  simp only [f, F, ← sum_neg_distrib]
  --> ⊢ ∑ x_1 ∈ S.G, sgn x_1 * ∏ x_2, (S.u (x_1 x_2)) ((x ∘ ⇑(Equiv.swap i j)) x_2) = ∑ x_1 ∈ S.G, -(sgn x_1 * ∏ x_2, (S.u (x_1 x_2)) (x x_2))
  refine sum_nbij' (·*Equiv.swap i j) (·*Equiv.swap i j) (fun p m => S.sG m e) (fun p m => S.sG m e) (by simp) (by simp) fun p _ => ?_
  --> p : Equiv.Perm (Fin N);  x✝ : p ∈ S.G
  --> ⊢ sgn p * ∏ x_1, (S.u (p x_1)) ((x ∘ ⇑(Equiv.swap i j)) x_1) = -(sgn (p * Equiv.swap i j) * ∏ x_1, (S.u ((p * Equiv.swap i j) x_1)) (x x_1))
  rw [sgns p h, neg_mul, neg_neg]; congr 1; /-> ⊢ ∏ x_1, (S.u (p x_1)) ((x ∘ ⇑(Equiv.swap i j)) x_1) = ∏ x_1, (S.u ((p * Equiv.swap i j) x_1)) (x x_1) -/ exact Fintype.prod_equiv (Equiv.swap i j) _ _ (by simp)
lemma der (i k x) : fderiv ℝ S.f x (Pi.single i (ee k)) = S.F (fun l a => if l = i then D k (S.u a) else S.u a) x := by
  rw [← (S.sm.differentiable (by simp) x).lineDeriv_eq_fderiv]
  --> ⊢ lineDeriv ℝ S.f x (Pi.single i (ee k)) = S.F (fun l a => if l = i then (D k) (S.u a) else S.u a) x
  refine HasDerivAt.deriv (HasDerivAt.fun_sum fun p _ => HasDerivAt.const_mul _ ?_)
  --> p : Equiv.Perm (Fin N);  x✝ : p ∈ S.G
  --> ⊢ HasDerivAt (fun t => ∏ l, ((fun x => S.u) l (p l)) ((x + t • Pi.single i (ee k)) l)) (∏ l, (… l (p l)) (x l)) 0
  have := (D_der k (S.u (p i)) (x i)).mul_const (∏ l ∈ univ.erase i, S.u (p l) (x l))
  --> this : HasDerivAt (fun y => (S.u (p i)) (x i + y • ee k) * ∏ l ∈ univ.erase i, (S.u (p l)) (x l)) (((D k) (S.u (p i))) (x i) * ∏ l ∈ univ.erase i, (S.u (p l)) (x l)) 0
  simp only [← mul_prod_erase _ _ (mem_univ i)]
  --> ⊢ HasDerivAt (fun t => (S.u (p i)) ((x + t • Pi.single i (ee k)) i) * ∏ x_1 ∈ univ.erase i, (S.u (p x_1)) ((x + t • Pi.single i (ee k)) x_1)) ((if True then (D k) (S.u (p i)) else S.u (p i)) (x i) * ∏ x_1 ∈ univ.erase i, (if x_1 = i then (D k) (S.u (p x_1)) else S.u (p x_1)) (x x_1)) 0
  refine (this.congr_of_eventuallyEq (.of_forall fun t => ?_)).congr_deriv ?_ <;>
    exact congrArg₂ _ (by simp) (prod_congr rfl fun l h => by simp [ne_of_mem_erase h])
lemma ex (g) {w : Cf N → ℝ} (h : PB w) : ∫ x, w x*S.F g x^2 = ∑ p ∈ S.G, ∑ q ∈ S.G, sgn p*sgn q*∫ x, w x*∏ l, ml (g l (p l)) (g l (q l)) (x l) := by
  have r (p q : Equiv.Perm (Fin N)) : Integrable fun x => sgn p*sgn q*(w x*∏ l, ml (g l (p l)) (g l (q l)) (x l)) := by
    have := RD.pi (g := fun l => ml (g l (p l)) (g l (q l))) fun l => RD.sch _
    --> this : RD fun x => ∏ l, ((ml (g l (p l))) (g l (q l))) (x l)
    rd
  simp only [← integral_const_mul, fun p => (integral_finsetSum S.G fun q _ => r p q).symm]
  --> ⊢ ∫ (x : Cf N), w x * S.F g x ^ 2 = ∑ x ∈ S.G, ∫ (a : Cf N), ∑ i ∈ S.G, sgn x * sgn i * (w a * ∏ l, ((ml (g l (x l))) (g l (i l))) (a l))
  rw [← integral_finsetSum _ fun p _ => integrable_finsetSum _ fun q _ => r p q]
  --> ⊢ ∫ (x : Cf N), w x * S.F g x ^ 2 = ∫ (a : Cf N), ∑ i ∈ S.G, ∑ i_1 ∈ S.G, sgn i * sgn i_1 * (w a * ∏ l, ((ml (g l (i l))) (g l (i_1 l))) (a l))
  congr 1; ext x; rw [sq, F, sum_mul_sum]; simp only [mul_sum, ml_, prod_mul_distrib]
  --> x : Cf N
  --> ⊢ ∑ x_1 ∈ S.G, ∑ i ∈ S.G, w x * ((sgn x_1 * ∏ l, (g l (x_1 l)) (x l)) * (sgn i * ∏ l, (g l (i l)) (x l))) = ∑ x_1 ∈ S.G, ∑ x_2 ∈ S.G, sgn x_1 * sgn x_2 * (w x * ((∏ x_3, (g x_3 (x_1 x_3)) (x x_3)) * ∏ x_3, (g x_3 (x_2 x_3)) (x x_3)))
  exact sum_congr rfl fun _ _ => sum_congr rfl fun _ _ => by ring
lemma oo {p q} (a : p ∈ S.G) (b : q ∈ S.G) (l) : ∫ y, ml (S.u (p l)) (S.u (q l)) y = if p l = q l then 1 else 0 := by
  simp only [ml_]; /-> ⊢ ∫ (y : Space), (S.u (p l)) y * (S.u (q l)) y = if p l = q l then 1 else 0 -/ exact S.o _ _ (by rw [S.mG.1 a, S.mG.1 b])
lemma e1 (g : Fin N → Fin N → V) (i) (e : ∀ l, l ≠ i → g l = S.u) {w : Space → ℝ} (h : PB w) : ∫ x, w (x i)*S.F g x^2 = ∑ p ∈ S.G, ∫ y, w y*(g i (p i) y*g i (p i) y) := by
  rw [S.ex g (h.ap i)]; refine sum_congr rfl fun p a => ?_
  --> p : Equiv.Perm (Fin N);  a : p ∈ S.G
  --> ⊢ ∑ q ∈ S.G, sgn p * sgn q * ∫ (x : Cf N), w (x i) * ∏ l, ((ml (g l (p l))) (g l (q l))) (x l) = …
  simp only [fun q : Equiv.Perm (Fin N) => pi1 w (fun l => ml (g l (p l)) (g l (q l))) i]
  --> ⊢ ∑ x ∈ S.G, sgn p * sgn x * ((∫ (y : Space), w y * ((ml (g i (p i))) (g i (x i))) y) * ∏ l, if l = i then 1 else ∫ (y : Space), ((ml (g l (p l))) (g l (x l))) y) = …
  rw [sum_eq_single_of_mem p a, sgn2, prod_eq_one]
  --> ⊢ 1 * ((∫ (y : Space), w y * ((ml (g i (p i))) (g i (p i))) y) * 1) = …
  · simp [ml_]
  --> ⊢ ∀ x ∈ univ, (if x = i then 1 else ∫ (y : Space), ((ml (g x (p x))) (g x (p x))) y) = 1
  · intro l _; split_ifs with n; rfl; /-> l : Fin N;  a✝ : l ∈ univ;  n : ¬l = i  ⊢ ∫ (y : Space), ((ml (g l (p l))) (g l (p l))) y = 1 -/ rw [e l n, S.oo a a, if_pos rfl]
  --> ⊢ ∀ b ∈ S.G, b ≠ p → sgn p * sgn b * ((∫ (y : Space), w y * ((ml (g i (p i))) (g i (b i))) y) * ∏ l, if l = i then 1 else ∫ (y : Space), ((ml (g l (p l))) (g l (b l))) y) = 0
  · intro q b n
    --> q : Equiv.Perm (Fin N);  b : q ∈ S.G;  n : q ≠ p
    --> ⊢ sgn p * sgn q * ((∫ (y : Space), w y * ((ml (g i (p i))) (g i (q i))) y) * ∏ l, if l = i then 1 else ∫ (y : Space), ((ml (g l (p l))) (g l (q l))) y) = 0
    obtain ⟨l, m, n⟩ : ∃ l, l ≠ i ∧ p l ≠ q l := by
      by_contra! c; refine n (Equiv.ext fun l => ?_)
      --> c : ∀ (l : Fin N), l ≠ i → p l = q l;  l : Fin N  ⊢ q l = p l
      obtain ⟨m, k⟩ := q.surjective (p i); have : p m = p i → m = i := fun h => p.injective h
      --> m : Fin N;  k : q m = p i
      have := c m; have := c l; clear c a b n e h; /-> this✝ : m ≠ i → p m = q m;  this : l ≠ i → p l = q l -/ grind
    rw [prod_eq_zero (mem_univ l)]; simp; /-> ⊢ (if l = i then 1 else ∫ (y : Space), ((ml (g l (p l))) (g l (q l))) y) = 0 -/ rw [if_neg m, e l m, S.oo a b, if_neg n]
def J (g : GS) (a b) := g.C (ml (S.u a) (S.u a)) (ml (S.u b) (S.u b))-if S.lb a = S.lb b then g.C (ml (S.u a) (S.u b)) (ml (S.u b) (S.u a)) else 0
lemma Js (g a b) : S.J g a b = S.J g b a := by
  unfold J; rw [g.C.symm, g.C.symm (ml (S.u a) _)]; /-> ⊢ (g.C.f ((ml (S.u b)) (S.u b)) ((ml (S.u a)) (S.u a)) - if S.lb a = S.lb b then g.C.f ((ml (S.u b)) (S.u a)) ((ml (S.u a)) (S.u b)) else 0) = g.C.f ((ml (S.u b)) (S.u b)) ((ml (S.u a)) (S.u a)) - if S.lb b = S.lb a then g.C.f ((ml (S.u b)) (S.u a)) ((ml (S.u a)) (S.u b)) else 0 -/ simp only [eq_comm (a := S.lb a)]
lemma e2 (S : Sla (N+1)) (g : GS) {i j} (h : j ≠ i) : ∫ x, g.w (x i-x j)*S.f x^2 = ∑ p ∈ S.G, S.J g (p i) (p j) := by
  rw [f, S.ex _ (by rd)]; refine sum_congr rfl fun p a => ?_
  --> p : Equiv.Perm (Fin (N + 1));  a : p ∈ S.G
  --> ⊢ ∑ q ∈ S.G, sgn p * sgn q * ∫ (x : Cf (N + 1)), g.w (x i - x j) * ∏ l, ((ml (S.u (p l))) (S.u (q l))) (x l) = S.J g (p i) (p j)
  simp only [fun q : Equiv.Perm (Fin (N+1)) => pi2 g (fun l => ml (S.u (p l)) (S.u (q l))) h]
  --> ⊢ ∑ x ∈ S.G, sgn p * sgn x * (g.C.f ((ml (S.u (p i))) (S.u (x i))) ((ml (S.u (p j))) (S.u (x j))) * ∏ l, if l = i ∨ l = j then 1 else ∫ (y : Space), ((ml (S.u (p l))) (S.u (x l))) y) = S.J g (p i) (p j)
  have m : S.lb (p i) = S.lb (p j) ↔ p*Equiv.swap i j ∈ S.G := by
    simp only [S.mG.1 a]; /-> ⊢ S.lb i = S.lb j ↔ p * Equiv.swap i j ∈ S.G -/ exact ⟨S.sG a, fun b => by simpa [S.mG.1 a] using S.mG.1 b j⟩
  trans ∑ q ∈ S.G, ((if q = p then g.C (ml (S.u (p i)) (S.u (p i))) (ml (S.u (p j)) (S.u (p j))) else 0)-if q = p*Equiv.swap i j then g.C (ml (S.u (p i)) (S.u (p j))) (ml (S.u (p j)) (S.u (p i))) else 0)
  swap; /-> ⊢ ∑ q ∈ S.G, ((if q = p then g.C.f ((ml (S.u (p i))) (S.u (p i))) ((ml (S.u (p j))) (S.u (p j))) else 0) - if q = p * Equiv.swap i j then g.C.f ((ml (S.u (p i))) (S.u (p j))) ((ml (S.u (p j))) (S.u (p i))) else 0) = S.J g (p i) (p j) -/ simp only [sum_sub_distrib, sum_ite_eq', a, if_true, J, m]
  --> ⊢ … = ∑ q ∈ S.G, ((if q = p then g.C.f ((ml (S.u (p i))) (S.u (p i))) ((ml (S.u (p j))) (S.u (p j))) else 0) - if q = p * Equiv.swap i j then g.C.f ((ml (S.u (p i))) (S.u (p j))) ((ml (S.u (p j))) (S.u (p i))) else 0)
  refine sum_congr rfl fun q b => ?_
  --> q : Equiv.Perm (Fin (N + 1));  b : q ∈ S.G
  --> ⊢ sgn p * sgn q * (g.C.f ((ml (S.u (p i))) (S.u (q i))) ((ml (S.u (p j))) (S.u (q j))) * ∏ l, if l = i ∨ l = j then 1 else ∫ (y : Space), ((ml (S.u (p l))) (S.u (q l))) y) = … - …
  simp only [S.oo a b]
  --> ⊢ sgn p * sgn q * (… * ∏ x, if x = i ∨ x = j then 1 else if p x = q x then 1 else 0) = …
  by_cases c : q = p
  --> c : q = p
  · simp [c, sgn2, h.symm]
  --> c : ¬q = p
  by_cases d : q = p*Equiv.swap i j
  --> d : q = p * Equiv.swap i j
  · rw [if_neg c, if_pos d, d, sgns p h.symm, prod_eq_one]; /-> ⊢ sgn p * -sgn p * (g.C.f ((ml (S.u (p i))) (S.u ((p * Equiv.swap i j) i))) ((ml (S.u (p j))) (S.u ((p * Equiv.swap i j) j))) * 1) = 0 - … -/ simp [sgn2]
    --> ⊢ ∀ x ∈ univ, (if x = i ∨ x = j then 1 else if p x = (p * Equiv.swap i j) x then 1 else 0) = 1
    intro l _; rw [Equiv.Perm.mul_apply, Equiv.swap_apply_def]; /-> l : Fin (N + 1);  a✝ : l ∈ univ  ⊢ (if l = i ∨ l = j then 1 else if p l = p (if l = i then j else if l = j then i else l) then 1 else 0) = 1 -/ grind
  --> d : ¬q = p * Equiv.swap i j
  obtain ⟨l, m, n⟩ : ∃ l, ¬(l = i ∨ l = j) ∧ p l ≠ q l := by
    by_contra! k
    --> k : ∀ (l : Fin (N + 1)), l ≠ i ∧ l ≠ j → p l = q l  ⊢ False
    have t (l) (e : l = i ∨ l = j) : q l = p i ∨ q l = p j := by
      obtain ⟨m, e⟩ := p.surjective (q l); have : q m = q l → m = l := fun h => q.injective h
      --> m : Fin (N + 1);  e : p m = q l
      have := k m; clear k a b; /-> this : m ≠ i ∧ m ≠ j → p m = q m -/ grind
    have u := q.injective.ne h; have v := t i (.inl rfl); have w := t j (.inr rfl); clear t m a b
    --> u : q j ≠ q i;  v : q i = p i ∨ q i = p j;  w : q j = p i ∨ q j = p j
    rcases v with v | v
    --> v : q i = p i
    · exact c (Equiv.ext fun l => by have := k l; clear k c d; /-> l : Fin (N + 1);  this : l ≠ i ∧ l ≠ j → p l = q l  ⊢ q l = p l -/ grind)
    --> v : q i = p j
    · exact d (Equiv.ext fun l => by have := k l; clear k c d; rw [Equiv.Perm.mul_apply, Equiv.swap_apply_def]; /-> l : Fin (N + 1);  this : l ≠ i ∧ l ≠ j → p l = q l  ⊢ q l = p (if l = i then j else if l = j then i else l) -/ grind)
  rw [prod_eq_zero (mem_univ l) (by rw [if_neg m, if_neg n])]; /-> ⊢ sgn p * sgn q * (… * 0) = … -/ simp [c, d]
lemma nr (S : Sla (N+1)) : ∫ x, S.f x^2 = S.G.card := by
  simpa [f, S.o] using S.e1 (fun _ => S.u) 0 (fun _ _ => rfl) (PB.const 1)
lemma av (e : Fin N → ℝ) : ∑ i, ∑ p ∈ S.G, e (p i) = S.G.card*∑ i, e i := by rw [sum_comm]; /-> ⊢ ∑ y ∈ S.G, ∑ x, e (y x) = ↑(#S.G) * ∑ i, e i -/ simp [Equiv.sum_comp]
lemma kn : ∫ x, ∑ i, ∑ k, fderiv ℝ S.f x (Pi.single i (ee k))^2 = S.G.card*∑ i, T (S.u i) (S.u i) := by
  have r (g) : Integrable fun x => S.F g x^2 := by have := S.rF g; /-> this : RD (S.F g) -/ rd
  simp only [der]; rw [integral_finsetSum _ fun p _ => integrable_finsetSum _ fun q _ => r _, ← av]
  --> ⊢ ∑ i, ∫ (a : Cf N), ∑ i_1, S.F (fun l a => if l = i then (D i_1) (S.u a) else S.u a) a ^ 2 = ∑ i, ∑ p ∈ S.G, T.f (S.u (p i)) (S.u (p i))
  refine sum_congr rfl fun i _ => ?_
  --> i : Fin N;  x✝ : i ∈ univ
  --> ⊢ ∫ (a : Cf N), ∑ i_1, S.F (fun l a => if l = i then (D i_1) (S.u a) else S.u a) a ^ 2 = ∑ p ∈ S.G, T.f (S.u (p i)) (S.u (p i))
  rw [integral_finsetSum _ fun p _ => r _]; simp only [T_, O_]; rw [sum_comm]
  --> ⊢ ∑ i_1, ∫ (a : Cf N), … = ∑ y, ∑ x ∈ S.G, ∫ (x_1 : Space), ((D y) (S.u (x i))) x_1 * ((D y) (S.u (x i))) x_1
  exact sum_congr rfl fun k _ => by simpa using S.e1 (fun l a => if l = i then D k (S.u a) else S.u a) i (fun _ n => by simp [n]) (PB.const 1)
lemma pt (S : Sla (N+1)) (g : ℝ → GS) (c : Fin (N+1) → ℝ) (hc : ∀ i j, S.lb i = S.lb j → c i = c j) : ∫ x, Vv (fun q x => q*(g q).w x) c x*S.f x^2 = S.G.card*∑ i, (∑ j ∈ Iio i, c i*c j*S.J (g (c i*c j)) i j+∑ A ∈ range 4, c i*ZZ A*(g (c i*ZZ A)).P (RR A) (S.u i) (S.u i)) := by
  have r : RD S.f := S.rF _
  simp only [Vv, sum_add_distrib, add_mul, mul_add, sum_mul, mul_assoc (c _*_)]
  --> ⊢ ∫ (x : Cf (N + 1)), ∑ x_1, ∑ x_2 < x_1, c x_1 * c x_2 * ((g (c x_1 * c x_2)).w (x x_1 - x x_2) * S.f x ^ 2) + ∑ x_1, ∑ x_2 ∈ range 4, c x_1 * ZZ x_2 * ((g (c x_1 * ZZ x_2)).w (x x_1 - RR x_2) * S.f x ^ 2) = ↑(#S.G) * ∑ x, ∑ j < x, c x * c j * S.J (g (c x * c j)) x j + ↑(#S.G) * ∑ x, ∑ A ∈ range 4, c x * ZZ A * ((g (c x * ZZ A)).P (RR A)).f (S.u x) (S.u x)
  rw [integral_add (by rd) (by rd), integral_finsetSum _ fun _ _ => by rd, integral_finsetSum _ fun _ _ => by rd]; congr 1
  --> ⊢ ∑ i, ∫ (a : Cf (N + 1)), ∑ x < i, c i * c x * ((g (c i * c x)).w (a i - a x) * S.f a ^ 2) = …
  · rw [← nsmul_eq_mul, ← sum_const, ← sum_congr rfl fun p (_ : p ∈ S.G) => sum_lt (fun i j => c i*c j*S.J (g (c i*c j)) i j) (fun i j => by simp only [mul_comm (c i), S.Js _ i]) p, sum_comm]
    --> ⊢ … = ∑ y, ∑ x ∈ S.G, ∑ j < y, c (x y) * c (x j) * S.J (g (c (x y) * c (x j))) (x y) (x j)
    refine sum_congr rfl fun i _ => ?_
    --> i : Fin (N + 1);  x✝ : i ∈ univ
    --> ⊢ … = ∑ x ∈ S.G, ∑ j < i, c (x i) * c (x j) * S.J (g (c (x i) * c (x j))) (x i) (x j)
    rw [integral_finsetSum _ fun _ _ => by rd, sum_comm]; refine sum_congr rfl fun j h => ?_
    --> j : Fin (N + 1);  h : j ∈ Iio i
    --> ⊢ ∫ (a : Cf (N + 1)), c i * c j * ((g (c i * c j)).w (a i - a j) * S.f a ^ 2) = ∑ x ∈ S.G, …
    rw [integral_const_mul, S.e2 _ (mem_Iio.1 h).ne, mul_sum]
    --> ⊢ ∑ i_1 ∈ S.G, c i * c j * S.J (g (c i * c j)) (i_1 i) (i_1 j) = …
    exact sum_congr rfl fun p a => by rw [hc _ _ (S.mG.1 a i), hc _ _ (S.mG.1 a j)]
  --> ⊢ ∑ i, ∫ (a : Cf (N + 1)), ∑ x ∈ range 4, c i * ZZ x * ((g (c i * ZZ x)).w (a i - RR x) * S.f a ^ 2) = …
  · rw [← av]; refine sum_congr rfl fun i _ => ?_
    --> i : Fin (N + 1);  x✝ : i ∈ univ
    --> ⊢ … = ∑ p ∈ S.G, ∑ A ∈ range 4, c (p i) * ZZ A * ((g (c (p i) * ZZ A)).P (RR A)).f (S.u (p i)) (S.u (p i))
    rw [integral_finsetSum _ fun _ _ => by rd, sum_comm]; refine sum_congr rfl fun A h => ?_
    --> A : ℕ;  h : A ∈ range 4
    --> ⊢ ∫ (a : Cf (N + 1)), c i * ZZ A * ((g (c i * ZZ A)).w (a i - RR A) * S.f a ^ 2) = ∑ x ∈ S.G, c (x i) * ZZ A * ((g (c (x i) * ZZ A)).P (RR A)).f (S.u (x i)) (S.u (x i))
    rw [integral_const_mul, f, S.e1 _ i (fun _ _ => rfl) (w := fun y => (g (c i*ZZ A)).w (y-RR A)) (by rd), mul_sum]
    --> ⊢ ∑ i_1 ∈ S.G, c i * ZZ A * ∫ (y : Space), (g (c i * ZZ A)).w (y - RR A) * ((S.u (i_1 i)) y * (S.u (i_1 i)) y) = …
    exact sum_congr rfl fun p a => by rw [hc _ _ (S.mG.1 a i), GS.P_]
end Sla

end
end W
namespace W noncomputable section open MeasureTheory Finset Real set_option maxRecDepth 10000 set_option maxHeartbeats 400000 set_option genInjectivity false set_option genSizeOf false set_option autoImplicit false
open scoped SchwartzMap
def kk (f : Cf 14 → ℝ) (x : Cf 14) := ∑ i, ∑ k, fderiv ℝ f x (Pi.single i (ee k))^2
def gu (c : Cou) (q : ℝ) := if 0 ≤ -q then c.gm else c.gp
lemma up0 (c : Cou) {ψ} (s : particles.IsState ψ) : particles.energy ψ ≤ ∫ x, (1/2+104*c.r)*kk ψ x+(Vv (fun q x => q*(gu c q).w x) ch x+En)*ψ x^2 := by
  obtain ⟨f, rfl⟩ : ∃ f : 𝓢(Cf 14,ℝ), ⇑f = ψ := ⟨s.2.1.toSchwartzMap s.1, rfl⟩
  --> ⊢ particles.energy ⇑f ≤ ∫ (x : Cf 14), (1 / 2 + 104 * c.r) * kk (⇑f) x + … * f x ^ 2
  have r : 0 < c.r := by simpa using c.h0.1
  have B := Lo.vv (f := f) (φ := fun q x => -q/‖x‖-rg c (-q) x) (s := 4*c.r) ch2 (by positivity) fun F q => by simpa only [abs_neg] using Lo.rg (f := f) c F (-q)
  --> B : Lo f (Vv (fun q x => -q / ‖x‖ - rg c (-q) x) ch) ((↑14 + 12) * (4 * c.r) * ∑ i, Ti f i)
  have I : Integrable fun x => (Vv (fun q x => q*(gu c q).w x) ch x+En)*f x^2 := by simp only [Vv]; /-> ⊢ Integrable (fun x => (∑ x_1, (∑ x_2 < x_1, ch x_1 * ch x_2 * (gu c (ch x_1 * ch x_2)).w (x x_1 - x x_2) + ∑ x_2 ∈ range 4, ch x_1 * ZZ x_2 * (gu c (ch x_1 * ZZ x_2)).w (x x_1 - RR x_2)) + En) * f x ^ 2) volume -/ rd
  have e (x) : particles.potential x*f x^2 = (Vv (fun q x => q*(gu c q).w x) ch x+En)*f x^2-Vv (fun q x => -q/‖x‖-rg c (-q) x) ch x*f x^2 := by
    simp only [pot_, Vv, rg, gu, neg_div, neg_mul, sum_add_distrib, sum_sub_distrib, sum_neg_distrib]; ring
  have k (x) : kk f x = ∑ i, kd f i x := by simp only [kk, kd, Dv_f]
  simp only [Particles.energy, kin_, k]
  --> ⊢ ∫ (x : Fin 14 → Space), 1 / 2 * ∑ i, kd f i x + particles.potential x * f x ^ 2 ≤ ∫ (x : Cf 14), (1 / 2 + 104 * c.r) * ∑ i, kd f i x + …
  rw [en_ I, en_ (by simp only [e]; exact I.sub B.1)]; simp only [e]; rw [integral_sub I B.1]
  --> ⊢ 1 / 2 * ∑ i, Ti f i + ((∫ (a : Cf 14), (Vv (fun q x => q * (gu c q).w x) ch a + En) * f a ^ 2) - ∫ (a : Cf 14), Vv (fun q x => -q / ‖x‖ - rg c (-q) x) ch a * f a ^ 2) ≤ (1 / 2 + 104 * c.r) * ∑ i, Ti f i + ∫ (x : Cf 14), …
  have := B.2; push_cast at this; /-> this : 0 ≤ (∫ (x : Cf 14), Vv (fun q x => -q / ‖x‖ - rg c (-q) x) ch x * f x ^ 2) + (14 + 12) * (4 * c.r) * ∑ i, Ti f i -/ linarith
lemma up1 {s q : ℝ} {U} (u : PB U) (s0 : 0 ≤ s) (h : ∀ ψ, particles.IsState ψ → q ≤ ∫ x, s*kk ψ x+U x*ψ x^2) {f} (a : ContDiff ℝ (⊤ : ℕ∞) f) (b : HasCompactSupport f) (c : particles.Allowed f) : q*∫ x, f x^2 ≤ ∫ x, s*kk f x+U x*f x^2 := by
  have r := RD.cs a.continuous b
  --> r : RD f
  rcases (integral_nonneg fun x => sq_nonneg (f x) : 0 ≤ ∫ x, f x^2).eq_or_lt with z | z
  --> z : 0 = ∫ (x : Fin 14 → Space), f x ^ 2
  · rw [← z, mul_zero]; refine integral_nonneg_of_ae ?_
    --> ⊢ 0 ≤ᵐ[volume] fun x => s * kk f x + U x * f x ^ 2
    filter_upwards [(integral_eq_zero_iff_of_nonneg (fun x => sq_nonneg (f x)) (by rd)).1 z.symm] with x e
    --> x : Cf 14;  e : f x ^ 2 = 0 x  ⊢ 0 x ≤ s * kk f x + U x * f x ^ 2
    simp only [e, Pi.zero_apply, mul_zero, add_zero, kk]; /-> ⊢ 0 ≤ s * ∑ i, ∑ k, (fderiv ℝ f x) (Pi.single i (ee k)) ^ 2 -/ positivity
  --> z : 0 < ∫ (x : Fin 14 → Space), f x ^ 2
  obtain ⟨t, e⟩ : ∃ t : ℝ, t^2 = (∫ x, f x^2)⁻¹ := ⟨_, sq_sqrt (inv_pos.2 z).le⟩
  have := h (fun x => t*f x) ⟨contDiff_const.mul a, b.mul_left, fun i j n l x => by have := c i j n l x; simp at this ⊢; rw [this]; ring, by simp only [mul_pow]; /-> ⊢ ∫ (x : Fin 14 → Space), t ^ 2 * f x ^ 2 = 1 -/ rw [integral_const_mul, e, inv_mul_cancel₀ z.ne']⟩
  --> this : q ≤ ∫ (x : Cf 14), s * kk (fun x => t * f x) x + U x * (t * f x) ^ 2
  rw [mul_comm, ← le_inv_mul_iff₀ z, ← e, ← integral_const_mul]; refine this.trans_eq ?_
  --> ⊢ ∫ (x : Cf 14), s * kk (fun x => t * f x) x + U x * (t * f x) ^ 2 = ∫ (a : Cf 14), t ^ 2 * (s * kk f a + U a * f a ^ 2)
  congr 1; ext x; simp only [kk, fderiv_const_mul (a.differentiable (by simp) x), ContinuousLinearMap.smul_apply, smul_eq_mul, mul_pow, ← mul_sum]; /-> x : Cf 14  ⊢ s * (t ^ 2 * ∑ i, ∑ i_1, (fderiv ℝ f x) (Pi.single i (ee i_1)) ^ 2) + U x * (t ^ 2 * f x ^ 2) = t ^ 2 * (s * ∑ i, ∑ k, (fderiv ℝ f x) (Pi.single i (ee k)) ^ 2 + U x * f x ^ 2) -/ ring
def CI (F : ℝ → Cf 14 → ℝ) := (∀ t, Integrable (F t)) ∧ Continuous fun t => ∫ x, F t x
lemma CI.add {F G} (a : CI F) (b : CI G) : CI fun t x => F t x+G t x := ⟨fun t => (a.1 t).add (b.1 t), by simp only [fun t => integral_add (a.1 t) (b.1 t)]; /-> ⊢ Continuous fun t => ∫ (a : Cf 14), F t a ∂volume + ∫ (a : Cf 14), G t a ∂volume -/ exact a.2.add b.2⟩
lemma CI.sum {n} {F : Fin n → _} (a : ∀ i, CI (F i)) : CI fun t x => ∑ i, F i t x := ⟨fun t => integrable_finsetSum _ fun i _ => (a i).1 t, by simp only [fun t => integral_finsetSum univ fun i _ => (a i).1 t]; /-> ⊢ Continuous fun t => ∑ i, ∫ (a : Cf 14), F i t a ∂volume -/ exact continuous_finsetSum _ fun i _ => (a i).2⟩
lemma CI.mul {F} (a : CI F) (c : ℝ → ℝ) (h : Continuous c) : CI fun t x => c t*F t x := ⟨fun t => (a.1 t).const_mul _, by simp only [integral_const_mul]; /-> ⊢ Continuous fun t => c t * ∫ (a : Cf 14), F t a -/ exact h.mul a.2⟩
lemma CI.mk {a F : Cf 14 → ℝ} (c : Continuous a) (h : HasCompactSupport a) (i : Integrable F) : CI fun t x => a (t • x)*F x := by
  obtain ⟨C, b⟩ := c.bounded_above_of_compact_support h
  --> C : ℝ;  b : ∀ (x : Cf 14), ‖a x‖ ≤ C
  have I (t : ℝ) : Integrable fun x => a (t • x)*F x := i.bdd_mul (c := C) (Continuous.aestronglyMeasurable (by fun_prop)) (.of_forall fun x => b _)
  exact ⟨I, continuous_of_dominated (fun t => (I t).1) (fun t => .of_forall fun x => by rw [norm_mul]; exact mul_le_mul_of_nonneg_right (b _) (norm_nonneg _)) (i.norm.const_mul C) (.of_forall fun x => by fun_prop)⟩
lemma up2 {s q : ℝ} {U} (u : PB U) (s0 : 0 ≤ s) (h : ∀ ψ, particles.IsState ψ → q ≤ ∫ x, s*kk ψ x+U x*ψ x^2) {f} (a : ContDiff ℝ (⊤ : ℕ∞) f) (r : RD f) (d : ∀ i k, RD fun x => fderiv ℝ f x (Pi.single i (ee k))) (c : particles.Allowed f) : q*∫ x, f x^2 ≤ ∫ x, s*kk f x+U x*f x^2 := by
  obtain ⟨g, g1, g2, g3, g4⟩ : ∃ g : Cf 14 → ℝ, ContDiff ℝ (⊤ : ℕ∞) g ∧ HasCompactSupport g ∧ g 0 = 1 ∧ ∀ x (p : Equiv.Perm (Fin 14)), g (x ∘ p) = g x := by
    refine ⟨fun x => smoothTransition (1-∑ i, ‖x i‖^2), smoothTransition.contDiff.comp (contDiff_const.sub (ContDiff.sum fun i _ => (contDiff_apply ℝ Space i).norm_sq ℝ)), .intro (isCompact_closedBall 0 1) fun x n => smoothTransition.zero_of_nonpos ?_, by simp, fun x p => by simp only [Function.comp_apply, Equiv.sum_comp p fun i => ‖x i‖^2]⟩
    --> x : Cf 14;  n : x ∉ Metric.closedBall 0 1  ⊢ 1 - ∑ i, ‖x i‖ ^ 2 ≤ 0
    rw [mem_closedBall_zero_iff, pi_norm_le_iff_of_nonneg zero_le_one] at n; push Not at n; obtain ⟨i, n⟩ := n
    --> i : Fin 14;  n : 1 < ‖x i‖
    nlinarith [single_le_sum (f := fun i => ‖x i‖^2) (fun _ _ => sq_nonneg _) (mem_univ i)]
  have gc := g1.continuous
  --> gc : Continuous g
  have m {F} (i : Integrable F) : CI fun t x => g (t • x)*g (t • x)*F x := CI.mk (a := fun x => g x*g x) (gc.mul gc) g2.mul_left i
  have D (t : ℝ) (x e) : fderiv ℝ (fun x => g (t • x)*f x) x e = g (t • x)*fderiv ℝ f x e+f x*(t*fderiv ℝ g (t • x) e) := by
    have : HasFDerivAt (fun x => g (t • x)*f x) _ x := ((g1.differentiable (by simp) _).hasFDerivAt.comp x ((hasFDerivAt_id x).const_smul t)).mul (a.differentiable (by simp) x).hasFDerivAt
    --> this : HasFDerivAt (fun x => g (t • x) * f x) ((g ∘ (t • id)) x • fderiv ℝ f x + f x • fderiv ℝ g ((t • id) x) ∘SL (t • ContinuousLinearMap.id ℝ (Cf 14))) x
    simp [this.fderiv]
  have A : CI fun t x => s*kk (fun x => g (t • x)*f x) x+U x*(g (t • x)*f x)^2 := by
    refine ((CI.sum fun i => CI.sum fun k => ?_).mul _ continuous_const).add ?_
    --> i : Fin 14;  k : Fin 3
    --> ⊢ CI fun t x => (fderiv ℝ (fun x => g (t • x) * f x) x) (Pi.single i (ee k)) ^ 2
    · have d := d i k; generalize (Pi.single i (ee k) : Cf 14) = e at d ⊢
      --> e : Fin 14 → Space;  d : RD fun x => (fderiv ℝ f x) e
      --> ⊢ CI fun t x => (fderiv ℝ (fun x => g (t • x) * f x) x) e ^ 2
      have dc : Continuous fun x => fderiv ℝ g x e := (g1.continuous_fderiv (by simp)).clm_apply continuous_const
      have ds := g2.fderiv_apply ℝ e
      --> ds : HasCompactSupport fun x => (fderiv ℝ g x) e
      convert ((m d.sq.i).add ((CI.mk (a := fun x => g x*fderiv ℝ g x e) (gc.mul dc) ds.mul_left (F := fun x => f x*fderiv ℝ f x e) (by rd)).mul (2*·) (by fun_prop))).add ((CI.mk (a := fun x => fderiv ℝ g x e*fderiv ℝ g x e) (dc.mul dc) ds.mul_left r.sq.i).mul (·^2) (by fun_prop)) using 1
      --> ⊢ (fun t x => …) = fun t x => g (t • x) * g (t • x) * (fderiv ℝ f x) e ^ 2 + 2 * t * (g (t • x) * (fderiv ℝ g (t • x)) e * (f x * (fderiv ℝ f x) e)) + t ^ 2 * ((fderiv ℝ g (t • x)) e * (fderiv ℝ g (t • x)) e * f x ^ 2)
      ext t x; rw [D]; /-> t : ℝ;  x : Cf 14  ⊢ (g (t • x) * (fderiv ℝ f x) e + f x * (t * (fderiv ℝ g (t • x)) e)) ^ 2 = … -/ ring
    --> ⊢ CI fun t x => U x * (g (t • x) * f x) ^ 2
    · convert m (F := fun x => U x*f x^2) (by rd) using 1; ext t x; /-> t : ℝ;  x : Cf 14  ⊢ U x * (g (t • x) * f x) ^ 2 = g (t • x) * g (t • x) * (U x * f x ^ 2) -/ ring
  have B : CI fun t x => (g (t • x)*f x)^2 := by convert m r.sq.i using 1; ext t x; /-> t : ℝ;  x : Cf 14  ⊢ (g (t • x) * f x) ^ 2 = g (t • x) * g (t • x) * f x ^ 2 -/ ring
  have := (isClosed_le (continuous_const (y := q) |>.mul B.2) A.2).closure_subset_iff (s := Set.Ioi 0) |>.2 (fun t p =>
    up1 u s0 h (f := fun x => g (t • x)*f x) ((g1.comp (contDiff_const_smul t)).mul a) (g2.comp_smul (ne_of_gt p)).mul_right fun i j n l x => by
      --> t : ℝ;  p : t ∈ Set.Ioi 0;  i j : Fin 14;  n : i ≠ j
      --> l : ![0, 0, 0, 0, 0, 0, 0, 1, 1, 1, 1, 1, 1, 2] i = ![0, 0, 0, 0, 0, 0, 0, 1, 1, 1, 1, 1, 1, 2] j
      --> x : Fin 14 → Space
      --> ⊢ (fun x => g (t • x) * f x) (x ∘ ⇑(Equiv.swap i j)) = if ![0, 0, 0, 0, 0, 0, 0, 1, 1, 1, 1, 1, 1, 2] i ∈ [] then (fun x => g (t • x) * f x) x else -(fun x => g (t • x) * f x) x
      have := c i j n l x; have k : g (t • x ∘ Equiv.swap i j) = _ := g4 (t • x) (Equiv.swap i j)
      --> this : f (x ∘ ⇑(Equiv.swap i j)) = if ![0, 0, 0, 0, 0, 0, 0, 1, 1, 1, 1, 1, 1, 2] i ∈ [] then f x else -f x
      --> k : g (t • x ∘ ⇑(Equiv.swap i j)) = g (t • x)
      simp at this ⊢; rw [this, k]; ring) (show (0:ℝ) ∈ _ by simp)
  --> this : 0 ∈ {b | ((fun x => q) * fun t => ∫ (x : Cf 14), (fun t x => (g (t • x) * f x) ^ 2) t x) b ≤ ∫ (x : Cf 14), (fun t x => s * kk (fun x => g (t • x) * f x) x + U x * (g (t • x) * f x) ^ 2) b x}
  simpa [g3] using this

end
end W
namespace W noncomputable section open MeasureTheory Finset Real set_option maxRecDepth 10000 set_option maxHeartbeats 400000 set_option genInjectivity false set_option genSizeOf false set_option autoImplicit false
def GS.W2 (g : GS) : SB (RS (Space×Space)) := iw (fun p => g.w (p.1-p.2))
lemma GS.W2e (g : GS) (u v s t : V) : g.W2 (tp u v) (tp s t) = g.C (ml u s) (ml v t) := by
  rw [GS.W2, iw_, GS.C_, Measure.volume_eq_prod, integral_prod]
  --> ⊢ ∫ (x : Space) (y : Space), g.w ((x, y).1 - (x, y).2) * (↑(tp u v) (x, y) * ↑(tp s t) (x, y)) = ∫ (x : Space), ((ml u) s) x * cv g.w (⇑((ml v) t)) x
  · refine integral_congr_ae (.of_forall fun x => ?_)
    --> x : Space  ⊢ (fun x => ∫ (y : Space), …) x = (fun x => …) x
    simp only [cv, ← integral_const_mul, tp, ml_]
    --> ⊢ ∫ (y : Space), g.w (x - y) * (u x * v y * (s x * t y)) = ∫ (a : Space), u x * s x * (g.w (x - a) * (v a * t a))
    exact integral_congr_ae (.of_forall fun y => by ring)
  --> ⊢ Integrable (fun x => g.w (x.1 - x.2) * (↑(tp u v) x * ↑(tp s t) x)) (volume.prod volume)
  · rw [← Measure.volume_eq_prod]; have := RS.rd (tp u v); have := RS.rd (tp s t); /-> this✝ : RD fun x => ↑(tp u v) x;  this : RD fun x => ↑(tp s t) x  ⊢ Integrable (fun x => g.w (x.1 - x.2) * (↑(tp u v) x * ↑(tp s t) x)) volume -/ rd

structure Ba where (P : W.FS) (S : W.GS) (Z : ℕ → ℕ → ℕ → ℕ → ℝ) (sg : ℕ → ℝ) (w : ℕ → ℕ → ℝ) (ep : ℝ) (mx : ℕ) (n : ℕ → ℕ) (u : ℕ → ℕ → ℕ) (v : ℕ → ℕ → ℕ) (iv : W.Inv) (iv_ : iv.S = S) (E : W.Er) (E_ : E.P = P ∧ E.g = iv.R) (G0 : ℕ → ℕ → ℕ → ℕ → ℝ) (G0_ : ∀ («s» : ℕ) («i» : ℕ) («t» : ℕ) («j» : ℕ), … (the rest restates the numerics in Lean)

















namespace Ba
variable (B : Ba)
lemma cnt (F : ℕ → ℕ → ℝ) (e) : ∑ a ∈ range B.P.n, ∑ d ∈ range B.P.n, (B.cn a d e+B.cn d a e)*F a d =
    ∑ s ∈ range 8, ∑ i ∈ range (B.n s), B.w s i*B.sg s^e*(F (B.u s i) (B.v s i)+F (B.v s i) (B.u s i)) := by
  have k (F : ℕ → ℕ → ℝ) : ∑ a ∈ range B.P.n, ∑ d ∈ range B.P.n, B.cn a d e*F a d = ∑ s ∈ range 8, ∑ i ∈ range (B.n s), B.w s i*B.sg s^e*F (B.u s i) (B.v s i) := by
    simp only [B.cn_, sum_mul, z0]; rw [sum_rot]; refine sc fun s hs => ?_
    --> s : ℕ;  hs : s < 8
    --> ⊢ ∑ a ∈ range B.P.n, ∑ b ∈ range B.P.n, ∑ i ∈ range (B.n s), (if B.u s i = a then if B.v s i = b then B.w s i * B.sg s ^ e else 0 else 0) * F a b = …
    rw [sum_rot]; refine sc fun i hi => ?_
    --> i : ℕ;  hi : i < B.n s  ⊢ ∑ a ∈ range B.P.n, ∑ b ∈ range B.P.n, … = …
    simp [(B.h0 s hs).2 i hi]
  simp only [add_mul, mul_add, sum_add_distrib]
  --> ⊢ ∑ x ∈ range B.P.n, ∑ x_1 ∈ range B.P.n, B.cn x x_1 e * F x x_1 + ∑ x ∈ range B.P.n, ∑ x_1 ∈ range B.P.n, B.cn x_1 x e * F x x_1 = ∑ x ∈ range 8, ∑ x_1 ∈ range (B.n x), B.w x x_1 * B.sg x ^ e * F (B.u x x_1) (B.v x x_1) + ∑ x ∈ range 8, ∑ x_1 ∈ range (B.n x), B.w x x_1 * B.sg x ^ e * F (B.v x x_1) (B.u x x_1)
  rw [k, sum_comm (s := range B.P.n), k fun a d => F d a]
lemma ex (F m : ℕ → ℕ → ℝ) : ∑ a ∈ range B.P.n, ∑ d ∈ range B.P.n, F a d*m a d = ∑ s ∈ range 8, ∑ i ∈ range (B.n s),
    B.w s i*(F (B.u s i) (B.v s i)+B.sg s*F (B.v s i) (B.u s i))*(m (B.u s i) (B.v s i)+B.sg s*m (B.v s i) (B.u s i)) := by
  have := congrArg₂ (·+·) (B.cnt (fun a d => F a d*m a d) 0) (B.cnt (fun a d => F a d*m d a) 1)
  simp only [← sum_add_distrib] at this
  refine Eq.trans (sc fun a ha => sc fun d hd => ?_) (this.trans (sc fun s hs => sc fun i _ => ?_))
  --> a : ℕ;  ha : a < B.P.n;  d : ℕ;  hd : d < B.P.n
  --> ⊢ F a d * m a d = (B.cn a d 0 + B.cn d a 0) * (F a d * m a d) + (B.cn a d 1 + B.cn d a 1) * (F a d * m d a)
  · simp [B.h1 a ha d hd]
  --> s : ℕ;  hs : s < 8;  i : ℕ;  x✝ : i < B.n s
  --> ⊢ B.w s i * B.sg s ^ 0 * (F (B.u s i) (B.v s i) * m (B.u s i) (B.v s i) + F (B.v s i) (B.u s i) * m (B.v s i) (B.u s i)) + B.w s i * B.sg s ^ 1 * (F (B.u s i) (B.v s i) * m (B.v s i) (B.u s i) + F (B.v s i) (B.u s i) * m (B.u s i) (B.v s i)) = …
  · linear_combination (-B.w s i*F (B.v s i) (B.u s i)*m (B.v s i) (B.u s i))*(B.h0 s hs).1
def g (s i : ℕ) := tp (B.P.f (B.u s i)) (B.P.f (B.v s i))+B.sg s • tp (B.P.f (B.v s i)) (B.P.f (B.u s i))
lemma gG {s t i j} (hs : s < 8) (ht : t < 8) (hi : i < B.n s) (hj : j < B.n t) : B.iv.R.W2 (B.g s i) (B.g t j) = B.G0 s i t j := by
  obtain ⟨a, d⟩ := (B.h0 s hs).2 i hi; obtain ⟨b, c⟩ := (B.h0 t ht).2 j hj
  --> a : B.u s i < B.P.n;  d : B.v s i < B.P.n;  b : B.u t j < B.P.n;  c : B.v t j < B.P.n
  have := @Er.e B.E; simp only [B.E_] at this
  --> this : ∀ {a b c d : ℕ}, a < B.P.n → b < B.P.n → c < B.P.n → d < B.P.n → B.E.f a b c d = B.iv.R.C.f ((ml (B.P.f a)) (B.P.f b)) ((ml (B.P.f c)) (B.P.f d))
  simp only [B.G0_, this a b d c, this a c d b, g]; sb; simp only [GS.W2e]
  rw [SB.symm _ (ml (B.P.f (B.v s i)) (B.P.f (B.u t j))), SB.symm _ (ml (B.P.f (B.v s i)) (B.P.f (B.v t j)))]; ring
lemma e : Bz B.P.f B.P.n B.Z B.S := by
  intro f m hm
  --> f : ↥(RS (Space × Space));  m : ℕ → ℕ → ℝ;  hm : ∀ (a b : ℕ), ip.f (tp (B.P.f a) (B.P.f b)) f = m a b
  --> ⊢ (s4 B.P.n fun a b c d => B.Z a b c d * (m a d * m b c + m d a * m c b)) ≤ ∫ (p : Space × Space), B.S.w (p.1 - p.2) * (↑f p * ↑f p)
  set E := ∫ p : Space×Space, B.S.w (p.1-p.2)*(f.1 p*f.1 p)
  --> ⊢ (s4 B.P.n fun a b c d => B.Z a b c d * (m a d * m b c + m d a * m c b)) ≤ E
  have key (g : RS (Space×Space)) : 2*ip g f ≤ E+B.iv.R.W2 g g := by
    have h1 := RS.rd f; have h2 := RS.rd g
    --> h1 : RD fun x => ↑f x;  h2 : RD fun x => ↑g x
    rw [ip_, GS.W2, iw_, ← integral_const_mul, ← integral_add (by rd) (by rd)]
    --> ⊢ ∫ (a : Space × Space), 2 * (↑g a * ↑f a) ≤ ∫ (a : Space × Space), B.S.w (a.1 - a.2) * (↑f a * ↑f a) + B.iv.R.w (a.1 - a.2) * (↑g a * ↑g a)
    refine integral_mono (by rd) (by rd) fun p => ?_
    --> p : Space × Space
    --> ⊢ 2 * (↑g p * ↑f p) ≤ B.S.w (p.1 - p.2) * (↑f p * ↑f p) + B.iv.R.w (p.1 - p.2) * (↑g p * ↑g p)
    have := B.iv.e (p.1-p.2) (g.1 p) (f.1 p); simp only [B.iv_] at this ⊢; /-> this : 2 * (↑g p * ↑f p) ≤ B.iv.R.w (p.1 - p.2) * (↑g p * ↑g p) + B.S.w (p.1 - p.2) * (↑f p * ↑f p) -/ linarith
  let μ (s i : ℕ) := ip (B.g s i) f
  have blk (s : ℕ) (hs : s < 8) : ∃ d, bf (B.n s) (B.n s) (B.X s) (μ s) (μ s)+B.iv.R.W2 (lc (B.n s) d (B.g s)) (lc (B.n s) d (B.g s)) ≤ 2*ip (lc (B.n s) d (B.g s)) f := by
    have sy : ∀ i < B.n s, ∀ j < B.n s, B.G s i j = B.G s j i := fun i hi j hj => by
      --> i : ℕ;  hi : i < B.n s;  j : ℕ;  hj : j < B.n s  ⊢ B.G s i j = B.G s j i
      rw [B.G_, B.G_, ← B.gG hs hs hi hj, ← B.gG hs hs hj hi, SB.symm]; /-> ⊢ (B.iv.R.W2.f (B.g s j) (B.g s i) + if i = j then B.ep * B.ep else 0.0) = B.iv.R.W2.f (B.g s j) (B.g s i) + if j = i then B.ep * B.ep else 0.0 -/ simp only [eq_comm]
    have le (d : ℕ → ℝ) : B.iv.R.W2 (lc (B.n s) d (B.g s)) (lc (B.n s) d (B.g s)) ≤ bf (B.n s) (B.n s) (B.G s) d d := by
      rw [SB.lc2]; refine sle fun i hi => sle fun j hj => ?_
      --> i : ℕ;  hi : i < B.n s;  j : ℕ;  hj : j < B.n s
      --> ⊢ d i * (fun i j => B.iv.R.W2.f (B.g s i) (B.g s j)) i j * d j ≤ d i * B.G s i j * d j
      simp only [B.G_, B.gG hs hs hi hj, z0]; split_ifs with h
      --> h : i = j  ⊢ d i * B.G0 s i s j * d j ≤ d i * (B.G0 s i s j + B.ep * B.ep) * d j
      · rw [h]; /-> ⊢ d j * B.G0 s j s j * d j ≤ d j * (B.G0 s j s j + B.ep * B.ep) * d j -/ nlinarith [mul_self_nonneg (B.ep*d j)]
      --> h : ¬i = j  ⊢ d i * B.G0 s i s j * d j ≤ d i * (B.G0 s i s j + 0) * d j
      · simp
    obtain ⟨d, hd, -⟩ := repr (m := μ s) (e := E) sy fun d => by
      --> d : ℕ → ℝ  ⊢ 2 * dot (B.n s) (μ s) d ≤ E + bf (B.n s) (B.n s) (B.G s) d d
      have := key (lc (B.n s) d (B.g s)); rw [SB.lc_l] at this; /-> this : 2 * dot (B.n s) (fun i => ip.f (B.g s i) f) d ≤ E + B.iv.R.W2.f (lc (B.n s) d (B.g s)) (lc (B.n s) d (B.g s)) -/ linarith [le d]
    --> d : ℕ → ℝ;  hd : ∀ i < B.n s, μ s i = dot (B.n s) (B.G s i) d
    refine ⟨d, ?_⟩
    --> ⊢ bf (B.n s) (B.n s) (B.X s) (μ s) (μ s) + B.iv.R.W2.f (lc (B.n s) d (B.g s)) (lc (B.n s) d (B.g s)) ≤ 2 * ip.f (lc (B.n s) d (B.g s)) f
    have h1 : ip (lc (B.n s) d (B.g s)) f = bf (B.n s) (B.n s) (B.G s) d d := by
      rw [SB.lc_l, bf_dot]; /-> ⊢ dot (B.n s) (fun i => ip.f (B.g s i) f) d = ∑ i ∈ range (B.n s), d i * dot (B.n s) (B.G s i) d -/ exact sc fun i hi => by rw [← hd i hi, mul_comm]
    have h2 := psd_bf (B.h3 s hs) d; bfs [] at h2
    --> h2 : 0 ≤ bf (B.n s) (B.n s) (B.G s) d d - ∑ x ∈ range (B.n s), dot (B.n s) (fun i => B.G s i x) d * dot (B.n s) (fun j => B.H s j x) d
    have h3 : bf (B.n s) (B.n s) (B.X s) (μ s) (μ s) = ∑ l ∈ range (B.n s), dot (B.n s) (fun i => B.G s i l) d*dot (B.n s) (fun j => B.H s j l) d := by
      have k (l : ℕ) (hl : l < B.n s) : μ s l = dot (B.n s) (fun i => B.G s i l) d := (hd l hl).trans (sc fun i hi => by rw [sy l hl i hi])
      rw [bf_dot]; refine sc fun l hl => ?_
      --> l : ℕ;  hl : l < B.n s
      --> ⊢ μ s l * dot (B.n s) (B.X s l) (μ s) = dot (B.n s) (fun i => B.G s i l) d * dot (B.n s) (fun j => B.H s j l) d
      rw [← k l hl]; congr 1
      --> ⊢ dot (B.n s) (B.X s l) (μ s) = dot (B.n s) (fun j => B.H s j l) d
      rw [dot_congr (fun _ _ => rfl) k]; simp only [dot, mul_sum]; rw [sum_comm]
      --> ⊢ ∑ y ∈ range (B.n s), ∑ x ∈ range (B.n s), B.X s l x * (B.G s y x * d y) = ∑ x ∈ range (B.n s), B.H s x l * d x
      refine sc fun j hj => ?_
      --> j : ℕ;  hj : j < B.n s  ⊢ ∑ x ∈ range (B.n s), B.X s l x * (B.G s j x * d j) = B.H s j l * d j
      rw [B.H_, if_pos ⟨hl, hj⟩]; /-> ⊢ ∑ x ∈ range (B.n s), B.X s l x * (B.G s j x * d j) = (∑ l_1 ∈ range (B.n s), B.X s l l_1 * B.G s j l_1) * d j -/ sal
    linarith [le d]
  choose! d hd using blk
  --> d : ℕ → ℕ → ℝ
  --> hd : ∀ s < 8, bf (B.n s) (B.n s) (B.X s) (μ s) (μ s) + B.iv.R.W2.f (lc (B.n s) (d s) (B.g s)) (lc (B.n s) (d s) (B.g s)) ≤ 2 * ip.f (lc (B.n s) (d s) (B.g s)) f
  have h1 := key (∑ s ∈ range 8, lc (B.n s) (d s) (B.g s))
  --> h1 : 2 * ip.f (∑ s ∈ range 8, lc (B.n s) (d s) (B.g s)) f ≤ E + B.iv.R.W2.f (∑ s ∈ range 8, lc (B.n s) (d s) (B.g s)) (∑ s ∈ range 8, lc (B.n s) (d s) (B.g s))
  have h2 : B.iv.R.W2 (∑ s ∈ range 8, lc (B.n s) (d s) (B.g s)) (∑ s ∈ range 8, lc (B.n s) (d s) (B.g s)) = ∑ s ∈ range 8, B.iv.R.W2 (lc (B.n s) (d s) (B.g s)) (lc (B.n s) (d s) (B.g s)) := by
    rw [SB.sum_l]; refine sc fun s hs => ?_
    --> s : ℕ;  hs : s < 8  ⊢ B.iv.R.W2.f (lc (B.n s) (d s) (B.g s)) … = …
    rw [SB.symm, SB.sum_l]; refine sum_eq_single_of_mem s (mem_range.2 hs) fun t ht h => ?_
    --> t : ℕ;  ht : t ∈ range 8;  h : t ≠ s
    --> ⊢ B.iv.R.W2.f (lc (B.n t) (d t) (B.g t)) (lc (B.n s) (d s) (B.g s)) = 0
    rw [mem_range] at ht; rw [SB.lc2]; refine sz fun i hi => sz fun j hj => ?_
    --> ht : t < 8;  i : ℕ;  hi : i < B.n t;  j : ℕ;  hj : j < B.n s
    --> ⊢ d t i * (fun i j => B.iv.R.W2.f (B.g t i) (B.g s j)) i j * d s j = 0
    simp [B.gG ht hs hi hj, (B.h2 t ht s hs).resolve_left h i hi j hj]
  rw [h2, SB.sum_l, mul_sum] at h1
  --> h1 : ∑ i ∈ range 8, 2 * ip.f (lc (B.n i) (d i) (B.g i)) f ≤ E + ∑ s ∈ range 8, B.iv.R.W2.f (lc (B.n s) (d s) (B.g s)) (lc (B.n s) (d s) (B.g s))
  have h3 := sle hd; rw [sum_add_distrib] at h3
  --> h3 : ∑ x ∈ range 8, bf (B.n x) (B.n x) (B.X x) (μ x) (μ x) + ∑ x ∈ range 8, B.iv.R.W2.f (lc (B.n x) (d x) (B.g x)) (lc (B.n x) (d x) (B.g x)) ≤ ∑ i ∈ range 8, 2 * ip.f (lc (B.n i) (d i) (B.g i)) f
  refine le_trans (le_of_eq (b := ∑ s ∈ range 8, bf (B.n s) (B.n s) (B.X s) (μ s) (μ s)) ?_) (by linarith)
  --> ⊢ … = ∑ s ∈ range 8, bf (B.n s) (B.n s) (B.X s) (μ s) (μ s)
  have hμ (s i : ℕ) : m (B.u s i) (B.v s i)+B.sg s*m (B.v s i) (B.u s i) = μ s i := by simp only [μ, g]; sb; /-> ⊢ … = ip.f (tp (B.P.f (B.u s i)) (B.P.f (B.v s i))) f + B.sg s * ip.f (tp (B.P.f (B.v s i)) (B.P.f (B.u s i))) f -/ simp only [hm]
  trans ∑ a ∈ range B.P.n, ∑ d ∈ range B.P.n, (∑ b ∈ range B.P.n, ∑ c ∈ range B.P.n, (B.Z a b c d+B.Z d c b a)*m b c)*m a d
  --> ⊢ … = ∑ a ∈ range B.P.n, ∑ d ∈ range B.P.n, (∑ b ∈ range B.P.n, ∑ c ∈ range B.P.n, (B.Z a b c d + B.Z d c b a) * m b c) * m a d
  · simp only [s4, add_mul, mul_add, sum_add_distrib, sum_mul]; congr 1
    --> ⊢ ∑ x ∈ range B.P.n, ∑ x_1 ∈ range B.P.n, ∑ x_2 ∈ range B.P.n, ∑ x_3 ∈ range B.P.n, B.Z x x_1 x_2 x_3 * (m x x_3 * m x_1 x_2) = ∑ x ∈ range B.P.n, ∑ x_1 ∈ range B.P.n, ∑ x_2 ∈ range B.P.n, ∑ i ∈ range B.P.n, B.Z x x_2 i x_1 * m x_2 i * m x x_1
    · refine sc fun a _ => ?_
      --> a : ℕ;  x✝ : a < B.P.n
      --> ⊢ ∑ x ∈ range B.P.n, ∑ x_1 ∈ range B.P.n, ∑ x_2 ∈ range B.P.n, B.Z a x x_1 x_2 * (m a x_2 * m x x_1) = ∑ x ∈ range B.P.n, ∑ x_1 ∈ range B.P.n, ∑ i ∈ range B.P.n, B.Z a x_1 i x * m x_1 i * m a x
      rw [sum_rot]; /-> ⊢ ∑ c ∈ range B.P.n, ∑ a_1 ∈ range B.P.n, ∑ b ∈ range B.P.n, B.Z a a_1 b c * (m a c * m a_1 b) = … -/ sring
    --> ⊢ ∑ x ∈ range B.P.n, ∑ x_1 ∈ range B.P.n, ∑ x_2 ∈ range B.P.n, ∑ x_3 ∈ range B.P.n, B.Z x x_1 x_2 x_3 * (m x_3 x * m x_2 x_1) = ∑ x ∈ range B.P.n, ∑ x_1 ∈ range B.P.n, ∑ x_2 ∈ range B.P.n, ∑ i ∈ range B.P.n, B.Z x_1 i x_2 x * m x_2 i * m x x_1
    · symm; rw [sum_comm]; refine sc fun a _ => ?_
      --> a : ℕ;  x✝ : a < B.P.n
      --> ⊢ ∑ x ∈ range B.P.n, ∑ x_1 ∈ range B.P.n, ∑ i ∈ range B.P.n, B.Z a i x_1 x * m x_1 i * m x a = ∑ x ∈ range B.P.n, ∑ x_1 ∈ range B.P.n, ∑ x_2 ∈ range B.P.n, B.Z a x x_1 x_2 * (m x_2 a * m x_1 x)
      symm; rw [sum_rot]; refine sc fun b _ => ?_
      --> b : ℕ;  x✝ : b < B.P.n
      --> ⊢ ∑ a_1 ∈ range B.P.n, ∑ b_1 ∈ range B.P.n, B.Z a a_1 b_1 b * (m b a * m b_1 a_1) = ∑ x ∈ range B.P.n, ∑ i ∈ range B.P.n, B.Z a i x b * m x i * m b a
      rw [sum_comm]; /-> ⊢ ∑ y ∈ range B.P.n, ∑ x ∈ range B.P.n, B.Z a x y b * (m b a * m y x) = … -/ sring
  --> ⊢ ∑ a ∈ range B.P.n, ∑ d ∈ range B.P.n, (∑ b ∈ range B.P.n, ∑ c ∈ range B.P.n, (B.Z a b c d + B.Z d c b a) * m b c) * m a d = …
  rw [B.ex]; simp only [B.ex _ m, hμ]
  refine sc fun s hs => sc fun i hi => ?_
  --> s : ℕ;  hs : s < 8;  i : ℕ;  hi : i < B.n s  ⊢ (long)
  trans ∑ t ∈ range 8, ∑ j ∈ range (B.n t), μ s i*B.X0 s i t j*μ t j
  · simp only [B.X0_]; sal
  --> ⊢ ∑ t ∈ range 8, ∑ j ∈ range (B.n t), μ s i * B.X0 s i t j * μ t j = ∑ j ∈ range (B.n s), μ s i * B.X s i j * μ s j
  · simp only [B.X_]; refine sum_eq_single_of_mem s (mem_range.2 hs) fun t ht h => sz fun j hj => ?_
    --> t : ℕ;  ht : t ∈ range 8;  h : t ≠ s;  j : ℕ;  hj : j < B.n t  ⊢ μ s i * B.X0 s i t j * μ t j = 0
    simp [(B.h2 s hs t (mem_range.1 ht)).resolve_left h.symm i hi j hj]
end Ba

end
end W
namespace W noncomputable section open MeasureTheory Finset Real set_option maxRecDepth 10000 set_option maxHeartbeats 400000 set_option genInjectivity false set_option genSizeOf false set_option autoImplicit false
structure Lw where (k : ℕ) (ns : ℕ) (nb : W.Nb) (Z : W.B1) (Z_ : Z.cen = (fun («i» : ℕ) => ((nb.K.cen «i»)))) (b : W.B3) (b_ : b.Z = Z) (A : W.FS) (A_ : A.b = b) (P : W.Sub) (P_ : P.A = A ∧ P.o = ns ∧ P.n = k) (ov : W.OvF) (ov_ : ov.A = P.F ∧ ov.B = P.F) (rd : W.Rd) (rd_ : rd.k = k ∧ rd.o = (fun … (the rest restates the numerics in Lean)














lemma Lw.e (t : Lw) {ψ} (s : particles.IsState ψ) : t.L+En ≤ particles.energy ψ := by
  rw [t.L_]; refine t.nb.e (fun r z hr f hf => ?_) s
  --> r z : ℝ;  hr : 0 ≤ r;  f : SchwartzMap (Cf 13) ℝ;  hf : Anti lb (rs f)
  --> ⊢ 0 ≤ ∫ (x : Cf 13), t.nb.kc * ∑ i, kd f i x + (fun x y => t.nb.H x y - (t.o.L - t.rd.c0 - 13 * t.gh.de)) x (p3 r z) * f x ^ 2
  obtain ⟨τ, l, hl⟩ := t.o.e hr z
  --> τ : ℝ
  --> l : LB (fun u => (t.o.gh.E.f u u - t.o.S.f u u + bf t.o.m t.o.m t.o.w (fun i => O.f (t.o.P.F.f i) u) fun i => O.f (t.o.P.F.f i) u) - (t.o.W0.P (p3 r z)).f u u) τ
  --> hl : t.o.L + 2 * τ ≤ t.o.V0.w (p3 r z - t.o.R 0) + t.o.V1.w (p3 r z - t.o.R 1) + t.o.V2.w (p3 r z - t.o.R 2) + t.o.V3.w (p3 r z - t.o.R 3)
  have R (i : ℕ) : t.o.R i = RR i := by simp only [One.R, t.o_, t.A_, t.b_, t.Z_, t.nb.K.cen_, RR, RZ]
  have Pn : t.P.F.n = t.k := by simp only [t.P.F_, t.P_]
  have Pf (i : ℕ) : t.o.P.F.f i = t.P.F.f i := by simp only [Sub.e, t.o.P_, t.P_, t.o_, t.h.1]
  have hb : Bz t.P.F.f t.rd.k t.rd.Z t.nb.S.s := by have := t.ba.e; /-> this : Bz t.ba.P.f t.ba.P.n t.ba.Z t.ba.S -/ simpa only [t.ba_, Pn, t.rd_] using this
  have p : PB (t.nb.U (p3 r z)) := by unfold Nb.U; /-> ⊢ PB fun x => -(t.nb.n0.S.s.w (x - RR 0) + t.nb.n1.S.s.w (x - RR 1) + t.nb.n2.S.s.w (x - RR 2) + t.nb.n3.S.s.w (x - RR 3)) - t.nb.W0.w (x - p3 r z) -/ rd
  have := t.rd.all t.P.F.f f hf (fun a b => by simp only [t.rd_, t.ov.e, t.ov_]) hb (c := t.nb.kc) (t := τ) (U := fun x => t.gh.de+t.nb.U (p3 r z) x) (by rd) (l.mono fun u => by
    --> u : V
    --> ⊢ (t.o.gh.E.f u u - t.o.S.f u u + bf t.o.m t.o.m t.o.w (fun i => O.f (t.o.P.F.f i) u) fun i => O.f (t.o.P.F.f i) u) - (t.o.W0.P (p3 r z)).f u u ≤ (t.nb.kc * T.f u u + ∫ (x : Space), (t.gh.de + t.nb.U (p3 r z) x) * (u x * u x)) - bf t.rd.k t.rd.k t.rd.W (fun a => O.f (t.P.F.f a) u) fun a => O.f (t.P.F.f a) u
    have e : ∫ x, (t.gh.de+t.nb.U (p3 r z) x)*(u x*u x) = t.gh.de*O u u-t.o.S u u-t.o.W0.P (p3 r z) u u := by
      simp only [One.S, SB.comb_, GS.P_, O_, Nb.U, R, t.o_, one_mul, add_mul, sub_mul, neg_mul]; ilin; ring
    obtain ⟨q, k⟩ := Nat.exists_eq_add_of_le t.h.2
    --> q : ℕ;  k : t.o.m = t.k + q
    rw [e, Gh.E_]; simp only [Pf, t.o_, t.rd_, k]; bfs [t.gh_, z0]; /-> ⊢ t.nb.kc * T.f u u + t.gh.de * O.f u u - t.o.S.f u u + ((-bf t.k t.k t.rd.W (fun i => O.f (t.P.F.f i) u) fun i => O.f (t.P.F.f i) u) + 0 + 0) - (t.nb.W0.P (p3 r z)).f u u ≤ t.nb.kc * T.f u u + (t.gh.de * O.f u u - t.o.S.f u u - (t.nb.W0.P (p3 r z)).f u u) - bf t.k t.k t.rd.W (fun i => O.f (t.P.F.f i) u) fun i => O.f (t.P.F.f i) u -/ linarith)
  --> this : 0 ≤ ∫ (x : Cf 13), t.nb.kc * ∑ i, kd f i x + (∑ i, (t.gh.de + t.nb.U (p3 r z) (x i) + ∑ j < i, t.nb.S.s.w (x i - x j)) + (2 * τ + t.rd.c0)) * f x ^ 2
  refine this.trans (integral_mono (by simp only [kd, Nb.U]; rd) (by simp only [kd, Nb.H, Nb.U, Nb.V]; rd) fun x => ?_)
  --> x : Cf 13
  --> ⊢ t.nb.kc * ∑ i, kd f i x + (∑ i, (t.gh.de + t.nb.U (p3 r z) (x i) + ∑ j < i, t.nb.S.s.w (x i - x j)) + (2 * τ + t.rd.c0)) * f x ^ 2 ≤ …
  simp only [R, t.o_] at hl
  --> hl : t.o.L + 2 * τ ≤ t.nb.n0.V.w (p3 r z - RR 0) + t.nb.n1.V.w (p3 r z - RR 1) + t.nb.n2.V.w (p3 r z - RR 2) + t.nb.n3.V.w (p3 r z - RR 3)
  refine add_le_add le_rfl (mul_le_mul_of_nonneg_right ?_ (sq_nonneg _))
  --> ⊢ … + (2 * τ + t.rd.c0) ≤ …
  simp only [Nb.H, Nb.V, sum_add_distrib, sum_const, card_univ, Fintype.card_fin, nsmul_eq_mul]; push_cast; /-> ⊢ 13 * t.gh.de + ∑ x_1, t.nb.U (p3 r z) (x x_1) + ∑ x_1, ∑ j < x_1, t.nb.S.s.w (x x_1 - x j) + (2 * τ + t.rd.c0) ≤ ∑ x_1, t.nb.U (p3 r z) (x x_1) + ∑ x_1, ∑ j < x_1, t.nb.S.s.w (x x_1 - x j) + (t.nb.n0.V.w (p3 r z - RR 0) + t.nb.n1.V.w (p3 r z - RR 1) + t.nb.n2.V.w (p3 r z - RR 2) + t.nb.n3.V.w (p3 r z - RR 3)) - (t.o.L - t.rd.c0 - 13 * t.gh.de) -/ linarith

end
end W
namespace W noncomputable section open MeasureTheory Finset Real set_option maxRecDepth 10000 set_option maxHeartbeats 400000 set_option genInjectivity false set_option genSizeOf false set_option autoImplicit false
structure Gs1 where (k : ℕ) (S : ℕ → ℕ → ℕ → ℝ) (c : ℕ → ℕ → ℕ → ℝ) (g : ℕ → ℕ → ℝ) (g_ : ∀ («l» : ℕ) («a» : ℕ), g «l» «a» = ((∑ «i» ∈ Finset.range (7 : ℕ), (∑ «j» ∈ Finset.range (7 : ℕ), (((c «l» «a» «i») * (S «l» «i» «j»)) * (c «l» k «j»)))))) (d : ℕ → ℕ → ℕ → ℝ) (d_ : ∀ («l» : ℕ) («a» : ℕ) («i» : ℕ), d «l» «a» «i» = ((if («a» = k) then ((c «l» k «i») / (Real.sqrt (g «l» k))) else ((c «l» «a» «i») - (((g «l» «a») / (g «l» k)) * (c «l» k «i»)))))) (h : (∀ «l» : ℕ, «l» < (3 : ℕ) → ((g «l» k) > (0 : ℝ))))






def OnV (f : ℕ → V) (c : ℕ → ℕ → ℝ) (a : ℕ) := ∀ b, O (lc 7 (c a) f) (lc 7 (c b) f) = if a = b then 1 else 0

lemma Gs1.e (s : Gs1) {l k : ℕ} (hl : l < 3) {f : ℕ → V} {c} (hk : s.k = k) (hS : ∀ i j, s.S l i j = O (f i) (f j)) (hc : ∀ a i, s.c l a i = c a i)
    (h : ∀ a < k, OnV f c a) : ∀ a < k+1, OnV f (s.d l) a := by
  obtain rfl : s.c l = c := by ext a i; /-> a i : ℕ  ⊢ s.c l a i = c a i -/ exact hc a i
  subst hk
  --> h : ∀ a < s.k, OnV f (s.c l) a  ⊢ ∀ a < s.k + 1, OnV f (s.d l) a
  have g (a : ℕ) : s.g l a = O (lc 7 (s.c l a) f) (lc 7 (s.c l s.k) f) := by
    rw [SB.lc2, s.g_]; /-> ⊢ ∑ i ∈ range 7, ∑ j ∈ range 7, s.c l a i * s.S l i j * s.c l s.k j = bf 7 7 (fun i j => O.f (f i) (f j)) (s.c l a) (s.c l s.k) -/ simp only [bf, hS]
  have d (a : ℕ) (v : V) : O (lc 7 (s.d l a) f) v = if a = s.k then O (lc 7 (s.c l s.k) f) v/√(s.g l s.k) else O (lc 7 (s.c l a) f) v-s.g l a/s.g l s.k*O (lc 7 (s.c l s.k) f) v := by
    simp only [lc, SB.sum_l, SB.smul_l, s.d_]
    --> ⊢ ∑ x ∈ range 7, (if a = s.k then s.c l s.k x / √(s.g l s.k) else s.c l a x - s.g l a / s.g l s.k * s.c l s.k x) * O.f (f x) v = if a = s.k then (∑ x ∈ range 7, s.c l s.k x * O.f (f x) v) / √(s.g l s.k) else ∑ x ∈ range 7, s.c l a x * O.f (f x) v - s.g l a / s.g l s.k * ∑ x ∈ range 7, s.c l s.k x * O.f (f x) v
    split_ifs <;> simp only [sum_range_succ, sum_range_zero] <;> ring
  have p : 0 < s.g l s.k := s.h l hl
  have q := Real.mul_self_sqrt p.le
  --> q : √(s.g l s.k) * √(s.g l s.k) = s.g l s.k
  intro a ha b
  --> a : ℕ;  ha : a < s.k + 1;  b : ℕ
  --> ⊢ O.f (lc 7 (s.d l a) f) (lc 7 (s.d l b) f) = if a = b then 1 else 0
  rw [d]
  --> ⊢ (if a = s.k then O.f (lc 7 (s.c l s.k) f) (lc 7 (s.d l b) f) / √(s.g l s.k) else O.f (lc 7 (s.c l a) f) (lc 7 (s.d l b) f) - s.g l a / s.g l s.k * O.f (lc 7 (s.c l s.k) f) (lc 7 (s.d l b) f)) = if a = b then 1 else 0
  by_cases e : a = s.k
  --> e : a = s.k
  · rw [if_pos e, O.symm, d, ← g, ← g, e]
    --> ⊢ (if b = s.k then s.g l s.k / √(s.g l s.k) else s.g l b - s.g l b / s.g l s.k * s.g l s.k) / √(s.g l s.k) = if s.k = b then 1 else 0
    by_cases e2 : b = s.k
    --> e2 : b = s.k
    · rw [if_pos e2, if_pos e2.symm, div_div, q, div_self p.ne']
    --> e2 : ¬b = s.k
    · rw [if_neg e2, if_neg (Ne.symm e2), div_mul_cancel₀ _ p.ne']; /-> ⊢ (s.g l b - s.g l b) / √(s.g l s.k) = 0 -/ simp
  --> e : ¬a = s.k
  · have o := h a (by omega)
    --> o : OnV f (s.c l) a
    rw [if_neg e, g a, o, if_neg e, O.symm, d, O.symm _ (lc 7 (s.c l a) f), O.symm _ (lc 7 (s.c l a) f), o, o, if_neg e]
    --> ⊢ (if b = s.k then 0 / √(s.g l s.k) else (if a = b then 1 else 0) - s.g l b / s.g l s.k * 0) - 0 / s.g l s.k * … = if a = b then 1 else 0
    by_cases e2 : b = s.k <;> simp [e2, e]

structure U1 where (F : W.FS) (g : W.GS) (I : ℕ → ℕ → ℕ) (C : ℕ → ℕ → ℝ) (q0 : W.PtF) (q0_ : q0.A = F ∧ q0.g = g ∧ q0.y = (1.261 : ℝ)) (q1 : W.PtF) (q1_ : q1.A = F ∧ q1.g = g ∧ q1.y = (-(1.659 : ℝ))) (q2 : W.PtF) (q2_ : q2.A = F ∧ q2.g = g ∧ q2.y = (3.326 : ℝ)) (q3 : W.PtF) (q3_ : q3.A = F ∧ q3.g = … (the rest restates the numerics in Lean)














def U1.u (x : U1) (a : ℕ) : V := lc 7 (x.C a) fun i => x.F.f (x.I a i)

lemma U1.ev (x : U1) (a) : x.Vn a = ∑ A ∈ range 4, ZZ A*x.g.P (RR A) (x.u a) (x.u a) := by
  have v (i j : ℕ) : x.v i j = ∑ A ∈ range 4, ZZ A*x.g.P (RR A) (x.F.f i) (x.F.f j) := by
    simp only [x.v_, PtF.e, x.q0_, x.q1_, x.q2_, x.q3_]
    --> ⊢ 6 * (x.g.P (p3 0 1.261)).f (x.F.f i) (x.F.f j) + 4 * (x.g.P (p3 0 (-1.659))).f (x.F.f i) (x.F.f j) + (x.g.P (p3 0 3.326)).f (x.F.f i) (x.F.f j) + (x.g.P (p3 0 (-4.256))).f (x.F.f i) (x.F.f j) = …
    simp [sum_range_succ, ZZ, RR, RZ]
  simp only [x.Vn_, v, U1.u, SB.lc2, bf, mul_sum, sum_mul]
  --> ⊢ ∑ x_1 ∈ range 7, ∑ x_2 ∈ range 7, ∑ i ∈ range 4, x.C a x_1 * (ZZ i * (x.g.P (RR i)).f (x.F.f (x.I a x_1)) (x.F.f (x.I a x_2))) * x.C a x_2 = ∑ x_1 ∈ range 4, ∑ x_2 ∈ range 7, ∑ i ∈ range 7, ZZ x_1 * (x.C a x_2 * (x.g.P (RR x_1)).f (x.F.f (x.I a x_2)) (x.F.f (x.I a i)) * x.C a i)
  symm; rw [sum_comm]; refine sum_congr rfl fun i _ => ?_
  --> i : ℕ;  x✝ : i ∈ range 7
  --> ⊢ ∑ x_1 ∈ range 4, ∑ i_1 ∈ range 7, ZZ x_1 * (x.C a i * (x.g.P (RR x_1)).f (x.F.f (x.I a i)) (x.F.f (x.I a i_1)) * x.C a i_1) = ∑ x_1 ∈ range 7, ∑ i_1 ∈ range 4, x.C a i * (ZZ i_1 * (x.g.P (RR i_1)).f (x.F.f (x.I a i)) (x.F.f (x.I a x_1))) * x.C a x_1
  rw [sum_comm]; /-> ⊢ ∑ y ∈ range 7, ∑ x_1 ∈ range 4, ZZ x_1 * (x.C a i * (x.g.P (RR x_1)).f (x.F.f (x.I a i)) (x.F.f (x.I a y)) * x.C a y) = … -/ exact sum_congr rfl fun j _ => sum_congr rfl fun A _ => by ring

lemma ml_lc2 (n : ℕ) (x y : ℕ → ℝ) (f g : ℕ → V) : ml (lc n x f) (lc n y g) = ∑ i ∈ range n, ∑ j ∈ range n, (x i*y j) • ml (f i) (g j) := by
  rw [ml_lc]; refine sum_congr rfl fun i _ => ?_
  --> i : ℕ;  x✝ : i ∈ range n
  --> ⊢ x i • (ml (f i)) (lc n y g) = ∑ j ∈ range n, (x i * y j) • (ml (f i)) (g j)
  rw [ml_c, ml_lc, smul_sum]; /-> ⊢ ∑ x_1 ∈ range n, x i • y x_1 • (ml (g x_1)) (f i) = ∑ j ∈ range n, (x i * y j) • (ml (f i)) (g j) -/ exact sum_congr rfl fun j _ => by rw [smul_smul, ml_c]

lemma U1.ew (x : U1) (h : ∀ a i, x.I a i < x.F.n) (a b c d) : x.Wn a b c d = x.g.C (ml (x.u a) (x.u b)) (ml (x.u c) (x.u d)) := by
  have e := @Er.e x.E; simp only [x.E_] at e
  --> e : ∀ {a b c d : ℕ}, a < x.F.n → b < x.F.n → c < x.F.n → d < x.F.n → x.E.f a b c d = x.g.C.f ((ml (x.F.f a)) (x.F.f b)) ((ml (x.F.f c)) (x.F.f d))
  simp only [x.Wn_, x.e_, U1.u, ml_lc2, SB.sum_l, SB.smul_l]
  --> ⊢ ∑ x_1 ∈ range 7, ∑ x_2 ∈ range 7, x.C a x_1 * x.C b x_2 * ∑ x_3 ∈ range 7, ∑ x_4 ∈ range 7, x.C c x_3 * x.C d x_4 * x.E.f (x.I a x_1) (x.I b x_2) (x.I c x_3) (x.I d x_4) = ∑ x_1 ∈ range 7, ∑ x_2 ∈ range 7, x.C a x_1 * x.C b x_2 * x.g.C.f ((ml (x.F.f (x.I a x_1))) (x.F.f (x.I b x_2))) (∑ i ∈ range 7, ∑ j ∈ range 7, (x.C c i * x.C d j) • (ml (x.F.f (x.I c i))) (x.F.f (x.I d j)))
  refine sum_congr rfl fun i _ => sum_congr rfl fun j _ => ?_
  --> i : ℕ;  x✝¹ : i ∈ range 7;  j : ℕ;  x✝ : j ∈ range 7
  --> ⊢ x.C a i * x.C b j * ∑ x_1 ∈ range 7, ∑ x_2 ∈ range 7, x.C c x_1 * x.C d x_2 * x.E.f (x.I a i) (x.I b j) (x.I c x_1) (x.I d x_2) = x.C a i * x.C b j * x.g.C.f ((ml (x.F.f (x.I a i))) (x.F.f (x.I b j))) …
  rw [SB.symm]; simp only [SB.sum_l, SB.smul_l]; congr 1
  --> ⊢ … = ∑ x_1 ∈ range 7, ∑ x_2 ∈ range 7, x.C c x_1 * x.C d x_2 * x.g.C.f ((ml (x.F.f (x.I c x_1))) (x.F.f (x.I d x_2))) …
  exact sum_congr rfl fun k _ => sum_congr rfl fun l _ => by rw [e (h _ _) (h _ _) (h _ _) (h _ _), SB.symm]

structure Hf where (co : W.Cou) (F : W.FS) (ix : ℕ → ℕ → ℕ) (ov : W.OvF) (ov_ : ov.A = F ∧ ov.B = F) (kn : W.KnF) (kn_ : kn.A = F) (S : ℕ → ℕ → ℕ → ℝ) (S_ : ∀ («l» : ℕ) («i» : ℕ) («j» : ℕ), S «l» «i» «j» = ((ov.f ((ix «l» «i») % (14 : ℕ)) ((ix «l» «j») % (14 : ℕ))))) (s0 : W.Gs1) (s0_ : s0.k = (0 : … (the rest restates the numerics in Lean)






… (16 more lines like those above)

def Hf.u (t : Hf) (a : ℕ) : V := lc 7 (t.C a) fun i => t.F.f (t.I a i)

lemma Hf.on (t : Hf) (a b : Fin 14) (h : t.lb a = t.lb b) : ∫ y, t.u a y*t.u b y = if a = b then 1 else 0 := by
  have hl : t.lb a < 3 := by rw [t.lb_]; /-> ⊢ (if ↑a < 7 then 0 else if ↑a < 13 then 1 else 2) < 3 -/ split_ifs <;> omega
  have S (i j : ℕ) : t.S (t.lb a) i j = O (t.F.f (t.I a i)) (t.F.f (t.I a j)) := by simp only [t.S_, OvF.e, t.ov_, t.I_]
  have h0 := t.s0.e (k := 0) hl (f := fun i => t.F.f (t.I a i)) (by simp only [t.s0_]) (by simp [t.s0_, S]) (fun _ _ => rfl) (by simp)
  --> h0 : ∀ a_1 < 0 + 1, OnV (fun i => t.F.f (t.I (↑a) i)) (t.s0.d (t.lb ↑a)) a_1
  have h1 := t.s1.e hl (by simp only [t.s1_]) (by simp [t.s1_, S]) (by simp [t.s1_]) h0
  --> h1 : ∀ a_1 < 0 + 1 + 1, OnV (fun i => t.F.f (t.I (↑a) i)) (t.s1.d (t.lb ↑a)) a_1
  have h2 := t.s2.e hl (by simp only [t.s2_]) (by simp [t.s2_, S]) (by simp [t.s2_]) h1
  --> h2 : ∀ a_1 < 0 + 1 + 1 + 1, OnV (fun i => t.F.f (t.I (↑a) i)) (t.s2.d (t.lb ↑a)) a_1
  have h3 := t.s3.e hl (by simp only [t.s3_]) (by simp [t.s3_, S]) (by simp [t.s3_]) h2
  --> h3 : ∀ a_1 < 0 + 1 + 1 + 1 + 1, OnV (fun i => t.F.f (t.I (↑a) i)) (t.s3.d (t.lb ↑a)) a_1
  have h4 := t.s4.e hl (by simp only [t.s4_]) (by simp [t.s4_, S]) (by simp [t.s4_]) h3
  --> h4 : ∀ a_1 < 0 + 1 + 1 + 1 + 1 + 1, OnV (fun i => t.F.f (t.I (↑a) i)) (t.s4.d (t.lb ↑a)) a_1
  have h5 := t.s5.e hl (by simp only [t.s5_]) (by simp [t.s5_, S]) (by simp [t.s5_]) h4
  --> h5 : ∀ a_1 < 0 + 1 + 1 + 1 + 1 + 1 + 1, OnV (fun i => t.F.f (t.I (↑a) i)) (t.s5.d (t.lb ↑a)) a_1
  have h6 := t.s6.e hl (by simp only [t.s6_]) (by simp [t.s6_, S]) (by simp [t.s6_]) h5 (a.1%13%7) (by omega) (b.1%13%7)
  --> h6 : O.f (lc 7 (t.s6.d (t.lb ↑a) (↑a % 13 % 7)) fun i => t.F.f (t.I (↑a) i)) (lc 7 (t.s6.d (t.lb ↑a) (↑b % 13 % 7)) fun i => t.F.f (t.I (↑a) i)) = if ↑a % 13 % 7 = ↑b % 13 % 7 then 1 else 0
  have C (a : ℕ) : t.C a = t.s6.d (t.lb a) (a%13%7) := funext (t.C_ a)
  have I (i : ℕ) : t.I b i = t.I a i := by rw [t.I_, t.I_, h]
  rw [← O_]; simp only [Hf.u, C, I, ← h]
  --> ⊢ O.f (lc 7 (t.s6.d (t.lb ↑a) (↑a % 13 % 7)) fun i => t.F.f (t.I (↑a) i)) (lc 7 (t.s6.d (t.lb ↑a) (↑b % 13 % 7)) fun i => t.F.f (t.I (↑a) i)) = if a = b then 1 else 0
  rw [h6]; congr 1
  --> ⊢ (↑a % 13 % 7 = ↑b % 13 % 7) = (a = b)
  rw [t.lb_, t.lb_] at h; rw [Fin.ext_iff, eq_iff_iff]
  --> h : (if ↑a < 7 then 0 else if ↑a < 13 then 1 else 2) = if ↑b < 7 then 0 else if ↑b < 13 then 1 else 2
  --> ⊢ ↑a % 13 % 7 = ↑b % 13 % 7 ↔ ↑a = ↑b
  have := a.2; have := b.2
  --> this✝ : ↑a < 14;  this : ↑b < 14
  split_ifs at h <;> omega

lemma sum_Iio_fin {n} (i : Fin n) (f : ℕ → ℝ) : ∑ j ∈ range i, f j = ∑ j ∈ Iio i, f j := by
  rw [← Nat.Iio_eq_range, ← Fin.map_valEmbedding_Iio, sum_map]; rfl

lemma Hf.e (t : Hf) {q} (h : ∀ ψ, particles.IsState ψ → q ≤ particles.energy ψ) : q ≤ t.U+En := by
  obtain ⟨S, sl, su⟩ : ∃ S : Sla 14, (∀ a, S.lb a = t.lb a) ∧ ∀ a, S.u a = t.u a := ⟨⟨fun a => t.lb a, fun a => t.u a, t.on⟩, fun _ => rfl, fun _ => rfl⟩
  have r0 : 0 < t.co.r := t.co.h0.1
  have pv : PB (Vv (fun q x => q*(gu t.co q).w x) ch) := by unfold Vv; /-> ⊢ PB fun x => ∑ i, (∑ j < i, (fun q x => q * (gu t.co q).w x) (ch i * ch j) (x i - x j) + ∑ A ∈ range 4, (fun q x => q * (gu t.co q).w x) (ch i * ZZ A) (x i - RR A)) -/ rd
  have rf : RD S.f := S.rF _
  have rd1 (i : Fin 14) (k : Fin 3) : RD fun x => fderiv ℝ S.f x (Pi.single i (ee k)) := by simp only [S.der]; /-> ⊢ RD fun x => S.F (fun l a => if l = i then (D k) (S.u a) else S.u a) x -/ exact S.rF _
  have rk : RD (kk S.f) := RD.sum fun i _ => RD.sum fun k _ => (rd1 i k).sq
  have lb : ∀ i : Fin 14, (![0, 0, 0, 0, 0, 0, 0, 1, 1, 1, 1, 1, 1, 2] : Fin 14 → ℕ) i = S.lb i := by simp only [sl, t.lb_]; /-> ⊢ ∀ (i : Fin 14), ![0, 0, 0, 0, 0, 0, 0, 1, 1, 1, 1, 1, 1, 2] i = if ↑i < 7 then 0 else if ↑i < 13 then 1 else 2 -/ decide
  have cc (i : Fin 14) : ch i = if i.1 < 13 then -1 else 1 := by
    induction i using Fin.lastCases with
    --> ⊢ ch (Fin.last 13) = if ↑(Fin.last 13) < 13 then -1 else 1
    | last => rw [ch1]; /-> ⊢ 1 = if ↑(Fin.last 13) < 13 then -1 else 1 -/ simp
    --> i : Fin 13  ⊢ ch i.castSucc = if ↑i.castSucc < 13 then -1 else 1
    | cast i => rw [ch0, if_pos]; /-> ⊢ ↑i.castSucc < 13 -/ exact i.2
  have := up2 (s := 1/2+104*t.co.r) (q := q) (U := fun x => Vv (fun q x => q*(gu t.co q).w x) ch x+En) (by rd) (by positivity)
    (fun ψ s => (h ψ s).trans (up0 t.co s)) S.sm rf rd1 (fun i j n e x => by
      --> i j : Fin 14;  n : i ≠ j
      --> e : ![0, 0, 0, 0, 0, 0, 0, 1, 1, 1, 1, 1, 1, 2] i = ![0, 0, 0, 0, 0, 0, 0, 1, 1, 1, 1, 1, 1, 2] j
      --> x : Fin 14 → Space
      --> ⊢ S.f (x ∘ ⇑(Equiv.swap i j)) = if ![0, 0, 0, 0, 0, 0, 0, 1, 1, 1, 1, 1, 1, 2] i ∈ [] then S.f x else -S.f x
      rw [S.an n (by rw [← lb, ← lb]; exact e)]; /-> ⊢ -S.f x = if ![0, 0, 0, 0, 0, 0, 0, 1, 1, 1, 1, 1, 1, 2] i ∈ [] then S.f x else -S.f x -/ simp)
  --> this : q * ∫ (x : Fin 14 → Space), S.f x ^ 2 ≤ ∫ (x : Cf 14), (1 / 2 + 104 * t.co.r) * kk S.f x + (Vv (fun q x => q * (gu t.co q).w x) ch x + En) * S.f x ^ 2
  have e1 := S.pt (gu t.co) ch (fun i j e => by
    --> i j : Fin (13 + 1);  e : S.lb i = S.lb j  ⊢ ch i = ch j
    rw [sl, sl, t.lb_, t.lb_] at e; rw [cc, cc]; congr 1; rw [eq_iff_iff]; /-> e : (if ↑i < 7 then 0 else if ↑i < 13 then 1 else 2) = if ↑j < 7 then 0 else if ↑j < 13 then 1 else 2  ⊢ ↑i < 13 ↔ ↑j < 13 -/ split_ifs at e <;> omega)
  --> e1 : ∫ (x : Cf (13 + 1)), Vv (fun q x => q * (gu t.co q).w x) ch x * S.f x ^ 2 = ↑(#S.G) * ∑ i, (∑ j < i, ch i * ch j * S.J (gu t.co (ch i * ch j)) i j + ∑ A ∈ range 4, ch i * ZZ A * ((gu t.co (ch i * ZZ A)).P (RR A)).f (S.u i) (S.u i))
  have e2 : ∫ x, kk S.f x = _ := S.kn
  --> e2 : ∫ (x : Cf 14), kk S.f x = ↑(#S.G) * ∑ i, T.f (S.u i) (S.u i)
  have e3 := S.nr
  --> e3 : ∫ (x : Cf (13 + 1)), S.f x ^ 2 = ↑(#S.G)
  generalize Vv (fun q x => q*(gu t.co q).w x) ch = v at pv this e1
  --> v : Cf 14 → ℝ;  pv : PB v
  --> this : … ≤ ∫ (x : Cf 14), (1 / 2 + 104 * t.co.r) * kk S.f x + (v x + En) * S.f x ^ 2
  --> e1 : ∫ (x : Cf (13 + 1)), v x * S.f x ^ 2 = …
  simp only [add_mul _ En] at this
  --> this : … ≤ ∫ (x : Cf 14), (1 / 2 + 104 * t.co.r) * kk S.f x + (v x * S.f x ^ 2 + En * S.f x ^ 2)
  rw [integral_add (by rd) (by rd), integral_add (by rd) (by rd), integral_const_mul, integral_const_mul, e1, e2, e3] at this
  --> this : q * ↑(#S.G) ≤ (1 / 2 + 104 * t.co.r) * (↑(#S.G) * ∑ i, T.f (S.u i) (S.u i)) + (↑(#S.G) * ∑ i, (∑ j < i, ch i * ch j * S.J (gu t.co (ch i * ch j)) i j + ∑ A ∈ range 4, ch i * ZZ A * ((gu t.co (ch i * ZZ A)).P (RR A)).f (S.u i) (S.u i)) + En * ↑(#S.G))
  have c0 : (0 : ℝ) < S.G.card := by
    norm_cast; /-> ⊢ 0 < #S.G -/ exact card_pos.2 ⟨1, by simp [Sla.G]⟩
  have pu : t.p.u = t.u := by ext1 a; /-> a : ℕ  ⊢ t.p.u a = t.u a -/ simp only [U1.u, Hf.u, t.p_]
  have mu : t.m.u = t.u := by ext1 a; /-> a : ℕ  ⊢ t.m.u a = t.u a -/ simp only [U1.u, Hf.u, t.m_]
  have pw := t.p.ew (by simp only [t.p_, t.I_, t.h]; /-> ⊢ ∀ (a i : ℕ), t.ix (t.lb a) i % 14 < 14 -/ omega)
  --> pw : ∀ (a b c d : ℕ), t.p.Wn a b c d = t.p.g.C.f ((ml (t.p.u a)) (t.p.u b)) ((ml (t.p.u c)) (t.p.u d))
  have mw := t.m.ew (by simp only [t.m_, t.I_, t.h]; omega)
  --> mw : ∀ (a b c d : ℕ), t.m.Wn a b c d = t.m.g.C.f ((ml (t.m.u a)) (t.m.u b)) ((ml (t.m.u c)) (t.m.u d))
  have z (A : ℕ) : 0 < ZZ A := by unfold ZZ; /-> ⊢ 0 < if A = 0 then 6 else if A = 1 then 4 else 1 -/ split_ifs <;> norm_num
  have U : t.U = (1/2+104*t.co.r)*∑ i, T (S.u i) (S.u i)+∑ i, (∑ j ∈ Iio i, ch i*ch j*S.J (gu t.co (ch i*ch j)) i j+∑ A ∈ range 4, ch i*ZZ A*(gu t.co (ch i*ZZ A)).P (RR A) (S.u i) (S.u i)) := by
    rw [t.U_, sum_range, sum_range]; congr 1
    --> ⊢ (0.5 + 104 * t.co.r) * ∑ i, t.K ↑i = (1 / 2 + 104 * t.co.r) * ∑ i, T.f (S.u i) (S.u i)
    · congr 1; /-> ⊢ 0.5 + 104 * t.co.r = 1 / 2 + 104 * t.co.r -/ · norm_num
      --> ⊢ ∑ i, t.K ↑i = ∑ i, T.f (S.u i) (S.u i)
      refine sum_congr rfl fun i _ => ?_
      --> i : Fin 14;  x✝ : i ∈ univ  ⊢ t.K ↑i = T.f (S.u i) (S.u i)
      simp only [su, Hf.u, SB.lc2, bf, t.K_, KnF.e, t.kn_]
    --> ⊢ ∑ i, (∑ b ∈ range ↑i, t.Jn (↑i) b + if ↑i < 13 then -t.m.Vn ↑i else t.p.Vn ↑i) = …
    refine sum_congr rfl fun i _ => ?_
    --> i : Fin 14;  x✝ : i ∈ univ
    --> ⊢ (∑ b ∈ range ↑i, t.Jn (↑i) b + if ↑i < 13 then -t.m.Vn ↑i else t.p.Vn ↑i) = ∑ j < i, ch i * ch j * S.J (gu t.co (ch i * ch j)) i j + ∑ A ∈ range 4, ch i * ZZ A * ((gu t.co (ch i * ZZ A)).P (RR A)).f (S.u i) (S.u i)
    congr 1
    --> ⊢ ∑ b ∈ range ↑i, t.Jn (↑i) b = ∑ j < i, ch i * ch j * S.J (gu t.co (ch i * ch j)) i j
    · rw [sum_Iio_fin]; refine sum_congr rfl fun j hj => ?_
      --> j : Fin 14;  hj : j ∈ Iio i  ⊢ t.Jn ↑i ↑j = ch i * ch j * S.J (gu t.co (ch i * ch j)) i j
      have j13 : j.1 < 13 := by have := Finset.mem_Iio.1 hj; /-> this : j < i -/ omega
      rw [t.Jn_, cc, cc, if_pos j13]; simp only [pw, mw, pu, mu, t.p_, t.m_, Sla.J, sl, su]
      by_cases a : i.1 < 13
      --> a : ↑i < 13  ⊢ (long)
      · simp only [a, if_true, gu]; /-> ⊢ (t.co.gp.C.f ((ml (t.u ↑i)) (t.u ↑i)) ((ml (t.u ↑j)) (t.u ↑j)) - if t.lb ↑i = t.lb ↑j then t.co.gp.C.f ((ml (t.u ↑i)) (t.u ↑j)) ((ml (t.u ↑j)) (t.u ↑i)) else 0.0) = -1 * -1 * ((if 0 ≤ -(-1 * -1) then t.co.gm else t.co.gp).C.f ((ml (t.u ↑i)) (t.u ↑i)) ((ml (t.u ↑j)) (t.u ↑j)) - if t.lb ↑i = t.lb ↑j then (if 0 ≤ -(-1 * -1) then t.co.gm else t.co.gp).C.f ((ml (t.u ↑i)) (t.u ↑j)) ((ml (t.u ↑j)) (t.u ↑i)) else 0) -/ norm_num
      --> a : ¬↑i < 13  ⊢ (long)
      · have : t.lb i ≠ t.lb j := by rw [t.lb_, t.lb_]; /-> ⊢ (if ↑i < 7 then 0 else if ↑i < 13 then 1 else 2) ≠ if ↑j < 7 then 0 else if ↑j < 13 then 1 else 2 -/ split_ifs <;> omega
        simp only [a, this, if_false, gu]; /-> ⊢ -t.co.gm.C.f ((ml (t.u ↑i)) (t.u ↑i)) ((ml (t.u ↑j)) (t.u ↑j)) = 1 * -1 * ((if 0 ≤ -(1 * -1) then t.co.gm else t.co.gp).C.f ((ml (t.u ↑i)) (t.u ↑i)) ((ml (t.u ↑j)) (t.u ↑j)) - 0) -/ norm_num
    --> ⊢ (if ↑i < 13 then -t.m.Vn ↑i else t.p.Vn ↑i) = …
    rw [cc]; simp only [U1.ev, pu, mu, t.p_, t.m_, su]
    --> ⊢ (if ↑i < 13 then -∑ x ∈ range 4, ZZ x * (t.co.gm.P (RR x)).f (t.u ↑i) (t.u ↑i) else ∑ x ∈ range 4, ZZ x * (t.co.gp.P (RR x)).f (t.u ↑i) (t.u ↑i)) = ∑ x ∈ range 4, (if ↑i < 13 then -1 else 1) * ZZ x * ((gu t.co ((if ↑i < 13 then -1 else 1) * ZZ x)).P (RR x)).f (t.u ↑i) (t.u ↑i)
    split_ifs
    --> h✝ : ↑i < 13  ⊢ … = ∑ x ∈ range 4, -1 * ZZ x * ((gu t.co (-1 * ZZ x)).P (RR x)).f (t.u ↑i) (t.u ↑i)
    · simp [gu, (z _).le]
    --> h✝ : ¬↑i < 13  ⊢ … = ∑ x ∈ range 4, 1 * ZZ x * ((gu t.co (1 * ZZ x)).P (RR x)).f (t.u ↑i) (t.u ↑i)
    · simp [gu, (z _).not_ge]
  rw [U]
  --> ⊢ q ≤ (1 / 2 + 104 * t.co.r) * ∑ i, T.f (S.u i) (S.u i) + ∑ i, (∑ j < i, ch i * ch j * S.J (gu t.co (ch i * ch j)) i j + ∑ A ∈ range 4, ch i * ZZ A * ((gu t.co (ch i * ZZ A)).P (RR A)).f (S.u i) (S.u i)) + En
  exact le_of_mul_le_mul_right (this.trans (by apply le_of_eq; ring)) c0

lemma En_v : En = 24/2.92+6/2.065+6/5.517+4/4.985+4/2.597+1/7.582 := by
  have n (a b : ℝ) : ‖(!₂[0, 0, a] : Space)-!₂[0, 0, b]‖ = |a-b| := by
    simp [EuclideanSpace.norm_eq, Fin.sum_univ_three, Real.sqrt_sq_eq_abs]
  simp only [En, nuclei, nuclearRepulsion, List.map, List.sum_cons, List.sum_nil, n]
  --> ⊢ 6 * 4 / |1.261 - -1.659| + (6 * 1 / |1.261 - 3.326| + (6 * 1 / |1.261 - -4.256| + 0)) + (4 * 1 / |-1.659 - 3.326| + (4 * 1 / |-1.659 - -4.256| + 0) + (1 * 1 / |3.326 - -4.256| + 0 + (0 + 0))) = …
  norm_num

lemma fin0 {l u a b : ℝ} (hl : ∀ ψ, particles.IsState ψ → l ≤ particles.energy ψ)
    (hu : ∀ q, (∀ ψ, particles.IsState ψ → q ≤ particles.energy ψ) → q ≤ u) (ha : a ≤ l) (hb : u < b) : Claim a ∧ ¬Claim b := by
  have lo : ∀ y ∈ particles.energy '' {ψ | particles.IsState ψ}, l ≤ y := by rintro _ ⟨ψ, s, rfl⟩; /-> ψ : (Fin 14 → Space) → ℝ;  s : ψ ∈ {ψ | particles.IsState ψ}  ⊢ l ≤ particles.energy ψ -/ exact hl ψ s
  obtain ⟨ψ, s⟩ : ∃ ψ, particles.IsState ψ := by
    by_contra n
    --> n : ¬∃ ψ, particles.IsState ψ  ⊢ False
    have := hu (u+1) fun ψ s => (n ⟨ψ, s⟩).elim
    --> this : u + 1 ≤ u
    linarith
  have : quantity ≤ u := hu _ fun ψ s => csInf_le ⟨l, lo⟩ ⟨ψ, s, rfl⟩
  exact ⟨ha.trans (le_csInf ⟨_, ψ, s, rfl⟩ lo), not_le.2 (this.trans_lt hb)⟩

end
end W
namespace W noncomputable section open MeasureTheory Finset Real set_option maxRecDepth 10000 set_option maxHeartbeats 400000 set_option genInjectivity false set_option genSizeOf false set_option autoImplicit false
structure Tp0 where (u : W.Hf) (l : W.Lw) (en : ℝ) (en_ : en  = (((((((24000.0 : ℝ) / (2920 : ℝ)) + ((6000.0 : ℝ) / (2065 : ℝ))) + ((6000.0 : ℝ) / (5517 : ℝ))) + ((4000.0 : ℝ) / (4985 : ℝ))) + ((4000.0 : ℝ) / (2597 : ℝ))) + ((1000.0 : ℝ) / (7582 : ℝ)))) (hu : (((1000000 : ℝ) * (u.U + en)) < (-(53679000.0 : ℝ)))) (hl : (((1000000 : ℝ) * (l.L + en)) ≥ (-(61978300.0 : ℝ))))






lemma Tp0.e (t : Tp0) : Claim (-61.9783) ∧ ¬Claim (-53.679) := by
  have e : En = t.en := by rw [En_v, t.en_]; /-> ⊢ 24 / 2.92 + 6 / 2.065 + 6 / 5.517 + 4 / 4.985 + 4 / 2.597 + 1 / 7.582 = 24000.0 / 2920 + 6000.0 / 2065 + 6000.0 / 5517 + 4000.0 / 4985 + 4000.0 / 2597 + 1000.0 / 7582 -/ norm_num
  have h1 := t.hl
  --> h1 : 1000000 * (t.l.L + t.en) ≥ -61978300.0
  have h2 := t.hu
  --> h2 : 1000000 * (t.u.U + t.en) < -53679000.0
  rw [← e] at h1 h2
  --> h1 : 1000000 * (t.l.L + En) ≥ -61978300.0;  h2 : 1000000 * (t.u.U + En) < -53679000.0
  refine fin0 (l := t.l.L+En) (u := t.u.U+En) (fun ψ h => t.l.e h) (fun q h => t.u.e h) ?_ ?_
  --> ⊢ -61.9783 ≤ t.l.L + En
  · norm_num at h1 ⊢; /-> h1 : -61978300 ≤ 1000000 * (t.l.L + En)  ⊢ -(619783 / 10000) ≤ t.l.L + En -/ linarith
  --> ⊢ t.u.U + En < -53.679
  · norm_num at h2 ⊢; /-> h2 : 1000000 * (t.u.U + En) < -53679000  ⊢ t.u.U + En < -(53679 / 1000) -/ linarith

-- Left out here: 8 repetitive declarations (I_top__u__co__gp__, I_top__u__co__gm__, I_top__u__co__ge__, …, I_top__u__co__sp__s__).
def I_top__u__co__sp__ (h : Facts) : GMul := GMul.mk (I_top__u__co__ap__s__ h) (I_top__u__co__ap__s__ h) (I_top__u__co__sp__s__ h) ⟨rfl, rfl, rfl⟩
def I_top__u__co__sm__s__ (h : Facts) : GS := GS.mk Numerics.«top__u__co__sm__s__n» Numerics.«top__u__co__sm__s__c0» Numerics.«top__u__co__sm__s__t0» Numerics.«top__u__co__sm__s__c» (fun _ => rfl) Numerics.«top__u__co__sm__s__t» (fun _ => rfl) Numerics.«top__u__co__sm__s__ev» (fun _ => rfl)
def I_top__u__co__sm__ (h : Facts) : GMul := GMul.mk (I_top__u__co__am__s__ h) (I_top__u__co__am__s__ h) (I_top__u__co__sm__s__ h) ⟨rfl, rfl, rfl⟩
def I_top__u__co__pp__ (h : Facts) : Pos := Pos.mk (I_top__u__co__sp__s__ h) (I_top__u__co__sp__s__ h) Numerics.«top__u__co__pp__p» Numerics.«top__u__co__pp__q» Numerics.«top__u__co__pp__r» Numerics.«top__u__co__pp__z0» Numerics.«top__u__co__pp__zs» Numerics.«top__u__co__pp__n» Numerics.«top__u__co__pp__o» Numerics.«top__u__co__pp__z» (fun _ => rfl) Numerics.«top__u__co__pp__lo» (fun _ _ => rfl) h.2.1 h.2.2.1 Numerics.«top__u__co__pp__tl» (fun _ _ => rfl) h.2.2.2.1
def I_top__u__co__pm__ (h : Facts) : Pos := Pos.mk (I_top__u__co__sm__s__ h) (I_top__u__co__sm__s__ h) Numerics.«top__u__co__pm__p» Numerics.«top__u__co__pm__q» Numerics.«top__u__co__pm__r» Numerics.«top__u__co__pm__z0» Numerics.«top__u__co__pm__zs» Numerics.«top__u__co__pm__n» Numerics.«top__u__co__pm__o» Numerics.«top__u__co__pm__z» (fun _ => rfl) Numerics.«top__u__co__pm__lo» (fun _ _ => rfl) h.2.2.2.2.1 h.2.2.2.2.2.1 Numerics.«top__u__co__pm__tl» (fun _ _ => rfl) h.2.2.2.2.2.2.1
def I_top__u__co__ (h : Facts) : Cou := Cou.mk (I_top__u__co__gp__ h) (I_top__u__co__gm__ h) Numerics.«top__u__co__r» h.1 (I_top__u__co__ge__ h) ⟨rfl, rfl, rfl⟩ (I_top__u__co__ap__ h) ⟨rfl, rfl, rfl, rfl⟩ (I_top__u__co__am__ h) ⟨rfl, rfl, rfl, rfl⟩ (I_top__u__co__sp__ h) ⟨rfl, rfl⟩ (I_top__u__co__sm__ h) ⟨rfl, rfl⟩ (I_top__u__co__pp__ h) ⟨rfl, rfl, rfl, rfl, rfl, rfl⟩ (I_top__u__co__pm__ h) ⟨rfl, rfl, rfl, rfl, rfl, rfl⟩

-- Left out here: 10 repetitive declarations (I_top__u__F__b__X__, I_top__u__F__b__Z__, I_top__u__F__b__, …, I_top__u__ov__t__).
def I_top__u__ov__ (h : Facts) : OvF := OvF.mk (I_top__u__F__ h) (I_top__u__F__ h) (I_top__u__ov__p__ h) ⟨rfl, rfl⟩ (I_top__u__ov__t__ h) ⟨rfl, rfl, rfl⟩ Numerics.«top__u__ov__f» (fun _ _ => rfl)

-- Left out here: 6 repetitive declarations (I_top__u__kn__p__x__J__, I_top__u__kn__p__x__, I_top__u__kn__p__z__J__, …, I_top__u__kn__t__).
def I_top__u__kn__ (h : Facts) : KnF := KnF.mk (I_top__u__F__ h) (I_top__u__kn__p__ h) ⟨rfl, rfl⟩ (I_top__u__kn__t__ h) ⟨rfl, rfl, rfl⟩ Numerics.«top__u__kn__f» (fun _ _ => rfl)

-- Left out here: 100 repetitive declarations (I_top__u__s0__, I_top__u__s1__, I_top__u__s2__, …, I_top__l__nb__co__sp__s__).
def I_top__l__nb__co__sp__ (h : Facts) : GMul := GMul.mk (I_top__l__nb__co__ap__s__ h) (I_top__l__nb__co__ap__s__ h) (I_top__l__nb__co__sp__s__ h) ⟨rfl, rfl, rfl⟩
def I_top__l__nb__co__sm__s__ (h : Facts) : GS := GS.mk Numerics.«top__l__nb__co__sm__s__n» Numerics.«top__l__nb__co__sm__s__c0» Numerics.«top__l__nb__co__sm__s__t0» Numerics.«top__l__nb__co__sm__s__c» (fun _ => rfl) Numerics.«top__l__nb__co__sm__s__t» (fun _ => rfl) Numerics.«top__l__nb__co__sm__s__ev» (fun _ => rfl)
def I_top__l__nb__co__sm__ (h : Facts) : GMul := GMul.mk (I_top__l__nb__co__am__s__ h) (I_top__l__nb__co__am__s__ h) (I_top__l__nb__co__sm__s__ h) ⟨rfl, rfl, rfl⟩
def I_top__l__nb__co__pp__ (h : Facts) : Pos := Pos.mk (I_top__l__nb__co__sp__s__ h) (I_top__l__nb__co__sp__s__ h) Numerics.«top__l__nb__co__pp__p» Numerics.«top__l__nb__co__pp__q» Numerics.«top__l__nb__co__pp__r» Numerics.«top__l__nb__co__pp__z0» Numerics.«top__l__nb__co__pp__zs» Numerics.«top__l__nb__co__pp__n» Numerics.«top__l__nb__co__pp__o» Numerics.«top__l__nb__co__pp__z» (fun _ => rfl) Numerics.«top__l__nb__co__pp__lo» (fun _ _ => rfl) h.2.2.2.2.2.2.2.2.2.2.2.2.2.2.2.2.2.2.2.2.2.2.2.2.2.2.1 h.2.2.2.2.2.2.2.2.2.2.2.2.2.2.2.2.2.2.2.2.2.2.2.2.2.2.2.1 Numerics.«top__l__nb__co__pp__tl» (fun _ _ => rfl) h.2.2.2.2.2.2.2.2.2.2.2.2.2.2.2.2.2.2.2.2.2.2.2.2.2.2.2.2.1
def I_top__l__nb__co__pm__ (h : Facts) : Pos := Pos.mk (I_top__l__nb__co__sm__s__ h) (I_top__l__nb__co__sm__s__ h) Numerics.«top__l__nb__co__pm__p» Numerics.«top__l__nb__co__pm__q» Numerics.«top__l__nb__co__pm__r» Numerics.«top__l__nb__co__pm__z0» Numerics.«top__l__nb__co__pm__zs» Numerics.«top__l__nb__co__pm__n» Numerics.«top__l__nb__co__pm__o» Numerics.«top__l__nb__co__pm__z» (fun _ => rfl) Numerics.«top__l__nb__co__pm__lo» (fun _ _ => rfl) h.2.2.2.2.2.2.2.2.2.2.2.2.2.2.2.2.2.2.2.2.2.2.2.2.2.2.2.2.2.1 h.2.2.2.2.2.2.2.2.2.2.2.2.2.2.2.2.2.2.2.2.2.2.2.2.2.2.2.2.2.2.1 Numerics.«top__l__nb__co__pm__tl» (fun _ _ => rfl) h.2.2.2.2.2.2.2.2.2.2.2.2.2.2.2.2.2.2.2.2.2.2.2.2.2.2.2.2.2.2.2.1
def I_top__l__nb__co__ (h : Facts) : Cou := Cou.mk (I_top__l__nb__co__gp__ h) (I_top__l__nb__co__gm__ h) Numerics.«top__l__nb__co__r» h.2.2.2.2.2.2.2.2.2.2.2.2.2.2.2.2.2.2.2.2.2.2.2.2.2.1 (I_top__l__nb__co__ge__ h) ⟨rfl, rfl, rfl⟩ (I_top__l__nb__co__ap__ h) ⟨rfl, rfl, rfl, rfl⟩ (I_top__l__nb__co__am__ h) ⟨rfl, rfl, rfl, rfl⟩ (I_top__l__nb__co__sp__ h) ⟨rfl, rfl⟩ (I_top__l__nb__co__sm__ h) ⟨rfl, rfl⟩ (I_top__l__nb__co__pp__ h) ⟨rfl, rfl, rfl, rfl, rfl, rfl⟩ (I_top__l__nb__co__pm__ h) ⟨rfl, rfl, rfl, rfl, rfl, rfl⟩

-- Left out here: 8 repetitive declarations (I_top__l__nb__K__g__, I_top__l__nb__K__, I_top__l__nb__n0__V__, …, I_top__l__nb__n0__S__s__).
def I_top__l__nb__n0__S__ (h : Facts) : GCon := GCon.mk (I_top__l__nb__n0__a__s__ h) Numerics.«top__l__nb__n0__kap» (I_top__l__nb__n0__S__s__ h) ⟨rfl, rfl, rfl⟩

-- Left out here: 55 repetitive declarations (I_top__l__nb__n0__b__s__, I_top__l__nb__n0__b__, I_top__l__nb__n0__c__s__, …, I_top__l__nb__fl__s__s__).
def I_top__l__nb__fl__s__ (h : Facts) : GMul := GMul.mk (I_top__l__nb__fl__m__ h) (I_top__l__nb__fl__m__ h) (I_top__l__nb__fl__s__s__ h) ⟨rfl, rfl, rfl⟩
def I_top__l__nb__fl__b__s__ (h : Facts) : GS := GS.mk Numerics.«top__l__nb__fl__b__s__n» Numerics.«top__l__nb__fl__b__s__c0» Numerics.«top__l__nb__fl__b__s__t0» Numerics.«top__l__nb__fl__b__s__c» (fun _ => rfl) Numerics.«top__l__nb__fl__b__s__t» (fun _ => rfl) Numerics.«top__l__nb__fl__b__s__ev» (fun _ => rfl)
def I_top__l__nb__fl__b__ (h : Facts) : GAdd := GAdd.mk (I_top__l__nb__fl__d__ h) (I_top__l__nb__fl__s__s__ h) Numerics.«top__l__nb__fl__b__p» Numerics.«top__l__nb__fl__b__q» (I_top__l__nb__fl__b__s__ h) ⟨rfl, rfl, rfl⟩
def I_top__l__nb__fl__c__s__ (h : Facts) : GS := GS.mk Numerics.«top__l__nb__fl__c__s__n» Numerics.«top__l__nb__fl__c__s__c0» Numerics.«top__l__nb__fl__c__s__t0» Numerics.«top__l__nb__fl__c__s__c» (fun _ => rfl) Numerics.«top__l__nb__fl__c__s__t» (fun _ => rfl) Numerics.«top__l__nb__fl__c__s__ev» (fun _ => rfl)
def I_top__l__nb__fl__c__ (h : Facts) : GAdd := GAdd.mk (I_top__l__nb__fl__m__ h) (I_top__l__nb__g3__s__ h) Numerics.«top__l__nb__fl__c__p» Numerics.«top__l__nb__fl__c__q» (I_top__l__nb__fl__c__s__ h) ⟨rfl, rfl, rfl⟩
def I_top__l__nb__fl__p__ (h : Facts) : Pos := Pos.mk (I_top__l__nb__fl__c__s__ h) (I_top__l__nb__fl__b__s__ h) Numerics.«top__l__nb__fl__p__p» Numerics.«top__l__nb__fl__p__q» Numerics.«top__l__nb__fl__p__r» Numerics.«top__l__nb__fl__p__z0» Numerics.«top__l__nb__fl__p__zs» Numerics.«top__l__nb__fl__p__n» Numerics.«top__l__nb__fl__p__o» Numerics.«top__l__nb__fl__p__z» (fun _ => rfl) Numerics.«top__l__nb__fl__p__lo» (fun _ _ => rfl) h.2.2.2.2.2.2.2.2.2.2.2.2.2.2.2.2.2.2.2.2.2.2.2.2.2.2.2.2.2.2.2.2.2.2.2.2.2.2.2.2.2.2.2.2.2.1 h.2.2.2.2.2.2.2.2.2.2.2.2.2.2.2.2.2.2.2.2.2.2.2.2.2.2.2.2.2.2.2.2.2.2.2.2.2.2.2.2.2.2.2.2.2.2.1 Numerics.«top__l__nb__fl__p__tl» (fun _ _ => rfl) h.2.2.2.2.2.2.2.2.2.2.2.2.2.2.2.2.2.2.2.2.2.2.2.2.2.2.2.2.2.2.2.2.2.2.2.2.2.2.2.2.2.2.2.2.2.2.2.1
def I_top__l__nb__fl__ (h : Facts) : Flx := Flx.mk (I_top__l__nb__fl__m__ h) (I_top__l__nb__g3__s__ h) Numerics.«top__l__nb__fl__a» h.2.2.2.2.2.2.2.2.2.2.2.2.2.2.2.2.2.2.2.2.2.2.2.2.2.2.2.2.2.2.2.2.2.2.2.2.2.2.2.2.2.2.2.2.1 (I_top__l__nb__fl__d__ h) ⟨rfl, rfl, rfl⟩ (I_top__l__nb__fl__s__ h) ⟨rfl, rfl⟩ (I_top__l__nb__fl__b__ h) ⟨rfl, rfl, rfl, rfl⟩ (I_top__l__nb__fl__c__ h) ⟨rfl, rfl, rfl, rfl⟩ (I_top__l__nb__fl__p__ h) ⟨rfl, rfl, rfl, rfl, rfl, rfl⟩
def I_top__l__nb__s1__s__ (h : Facts) : GS := GS.mk Numerics.«top__l__nb__s1__s__n» Numerics.«top__l__nb__s1__s__c0» Numerics.«top__l__nb__s1__s__t0» Numerics.«top__l__nb__s1__s__c» (fun _ => rfl) Numerics.«top__l__nb__s1__s__t» (fun _ => rfl) Numerics.«top__l__nb__s1__s__ev» (fun _ => rfl)
def I_top__l__nb__s1__ (h : Facts) : GAdd := GAdd.mk (I_top__l__nb__co__gm__ h) (I_top__l__nb__K__g__ h) Numerics.«top__l__nb__s1__p» Numerics.«top__l__nb__s1__q» (I_top__l__nb__s1__s__ h) ⟨rfl, rfl, rfl⟩
def I_top__l__nb__S__s__ (h : Facts) : GS := GS.mk Numerics.«top__l__nb__S__s__n» Numerics.«top__l__nb__S__s__c0» Numerics.«top__l__nb__S__s__t0» Numerics.«top__l__nb__S__s__c» (fun _ => rfl) Numerics.«top__l__nb__S__s__t» (fun _ => rfl) Numerics.«top__l__nb__S__s__ev» (fun _ => rfl)
def I_top__l__nb__S__ (h : Facts) : GCon := GCon.mk (I_top__l__nb__s1__s__ h) Numerics.«top__l__nb__kap» (I_top__l__nb__S__s__ h) ⟨rfl, rfl, rfl⟩
def I_top__l__nb__ (h : Facts) : Nb := Nb.mk Numerics.«top__l__nb__kp» Numerics.«top__l__nb__kap» (I_top__l__nb__co__ h) (I_top__l__nb__K__ h) (I_top__l__nb__n0__ h) ⟨rfl, rfl, rfl, rfl⟩ (I_top__l__nb__n1__ h) ⟨rfl, rfl, rfl, rfl⟩ (I_top__l__nb__n2__ h) ⟨rfl, rfl, rfl, rfl⟩ (I_top__l__nb__n3__ h) ⟨rfl, rfl, rfl, rfl⟩ (I_top__l__nb__W0__ h) Numerics.«top__l__nb__kc» rfl (I_top__l__nb__g1__ h) ⟨rfl, rfl, rfl, rfl⟩ (I_top__l__nb__g2__ h) ⟨rfl, rfl, rfl, rfl⟩ (I_top__l__nb__g3__ h) ⟨rfl, rfl⟩ (I_top__l__nb__fl__ h) ⟨rfl, rfl⟩ (I_top__l__nb__s1__ h) ⟨rfl, rfl, rfl, rfl⟩ (I_top__l__nb__S__ h) ⟨rfl, rfl⟩ Numerics.«top__l__nb__c0» rfl

-- Left out here: 15 repetitive declarations (I_top__l__Z__, I_top__l__b__X__, I_top__l__b__, …, I_top__l__ov__t__).
def I_top__l__ov__ (h : Facts) : OvF := OvF.mk (I_top__l__P__F__ h) (I_top__l__P__F__ h) (I_top__l__ov__p__ h) ⟨rfl, rfl⟩ (I_top__l__ov__t__ h) ⟨rfl, rfl, rfl⟩ Numerics.«top__l__ov__f» (fun _ _ => rfl)

-- Left out here: 21 repetitive declarations (I_top__l__rd__y0__, I_top__l__rd__y1__, I_top__l__rd__yc__, …, I_top__l__o__gf__p__q__).
def I_top__l__o__gf__p__ (h : Facts) : GP := GP.mk (I_top__l__gh__ h) (I_top__l__b__ h) (I_top__l__b__ h) (I_top__l__o__gf__p__p__ h) ⟨rfl, rfl⟩ (I_top__l__o__gf__p__q__ h) ⟨rfl, rfl, rfl⟩ Numerics.«top__l__o__gf__p__f» (fun _ _ => rfl)
def I_top__l__o__gf__t__ (h : Facts) : Tr := Tr.mk (I_top__l__A__ h) (I_top__l__A__ h) Numerics.«top__l__o__gf__t__m» Numerics.«top__l__o__gf__t__t» (fun _ _ => rfl) Numerics.«top__l__o__gf__t__h» (fun _ _ => rfl) Numerics.«top__l__o__gf__t__f» (fun _ _ => rfl)
def I_top__l__o__gf__ (h : Facts) : GF := GF.mk (I_top__l__gh__ h) (I_top__l__A__ h) (I_top__l__o__gf__p__ h) ⟨rfl, rfl, rfl⟩ (I_top__l__o__gf__t__ h) ⟨rfl, rfl, rfl⟩ Numerics.«top__l__o__gf__f» (fun _ _ => rfl)

-- Left out here: 8 repetitive declarations (I_top__l__o__a0__cr__g__, I_top__l__o__a0__cr__X__, I_top__l__o__a0__cr__Z__, …, I_top__l__o__a0__cr__hd__p__).
def I_top__l__o__a0__cr__hd__ (h : Facts) : Hd := Hd.mk (I_top__l__o__a0__cr__hd__g__ h) Numerics.«top__l__o__a0__cr__hd__a» Numerics.«top__l__o__a0__cr__hd__ep» h.2.2.2.2.2.2.2.2.2.2.2.2.2.2.2.2.2.2.2.2.2.2.2.2.2.2.2.2.2.2.2.2.2.2.2.2.2.2.2.2.2.2.2.2.2.2.2.2.2.2.2.2.2.2.2.1 (I_top__l__o__a0__cr__hd__p__ h) ⟨rfl, rfl, rfl, rfl, rfl, rfl⟩

-- Left out here: 19 repetitive declarations (I_top__l__o__a0__cr__p1__, I_top__l__o__a0__cr__s1__s__, I_top__l__o__a0__cr__s1__, …, I_top__l__o__a0__hh__q__).
def I_top__l__o__a0__hh__ (h : Facts) : GP := GP.mk (I_top__l__gh__ h) (I_top__l__o__a0__cr__b__ h) (I_top__l__o__a0__cr__b__ h) (I_top__l__o__a0__hh__p__ h) ⟨rfl, rfl⟩ (I_top__l__o__a0__hh__q__ h) ⟨rfl, rfl, rfl⟩ Numerics.«top__l__o__a0__hh__f» (fun _ _ => rfl)

-- Left out here: 10 repetitive declarations (I_top__l__o__a0__fh__p__x__J__, I_top__l__o__a0__fh__p__x__, I_top__l__o__a0__fh__p__z__J__, …, I_top__l__o__a0__fh__q__).
def I_top__l__o__a0__fh__ (h : Facts) : GP := GP.mk (I_top__l__gh__ h) (I_top__l__b__ h) (I_top__l__o__a0__cr__b__ h) (I_top__l__o__a0__fh__p__ h) ⟨rfl, rfl⟩ (I_top__l__o__a0__fh__q__ h) ⟨rfl, rfl, rfl⟩ Numerics.«top__l__o__a0__fh__f» (fun _ _ => rfl)
def I_top__l__o__a0__iv__R__ (h : Facts) : GS := GS.mk Numerics.«top__l__o__a0__iv__R__n» Numerics.«top__l__o__a0__iv__R__c0» Numerics.«top__l__o__a0__iv__R__t0» Numerics.«top__l__o__a0__iv__R__c» (fun _ => rfl) Numerics.«top__l__o__a0__iv__R__t» (fun _ => rfl) Numerics.«top__l__o__a0__iv__R__ev» (fun _ => rfl)
def I_top__l__o__a0__iv__m__s__ (h : Facts) : GS := GS.mk Numerics.«top__l__o__a0__iv__m__s__n» Numerics.«top__l__o__a0__iv__m__s__c0» Numerics.«top__l__o__a0__iv__m__s__t0» Numerics.«top__l__o__a0__iv__m__s__c» (fun _ => rfl) Numerics.«top__l__o__a0__iv__m__s__t» (fun _ => rfl) Numerics.«top__l__o__a0__iv__m__s__ev» (fun _ => rfl)
def I_top__l__o__a0__iv__m__ (h : Facts) : GMul := GMul.mk (I_top__l__o__a0__iv__R__ h) (I_top__l__nb__n0__S__s__ h) (I_top__l__o__a0__iv__m__s__ h) ⟨rfl, rfl, rfl⟩
def I_top__l__o__a0__iv__p__ (h : Facts) : Pos := Pos.mk (I_top__l__o__a0__iv__m__s__ h) (I_top__l__o__a0__iv__R__ h) Numerics.«top__l__o__a0__iv__p__p» Numerics.«top__l__o__a0__iv__p__q» Numerics.«top__l__o__a0__iv__p__r» Numerics.«top__l__o__a0__iv__p__z0» Numerics.«top__l__o__a0__iv__p__zs» … (the rest restates the numerics in Lean)
def I_top__l__o__a0__iv__q__ (h : Facts) : Pos := Pos.mk (I_top__l__o__a0__iv__R__ h) (I_top__l__o__a0__iv__R__ h) Numerics.«top__l__o__a0__iv__q__p» Numerics.«top__l__o__a0__iv__q__q» Numerics.«top__l__o__a0__iv__q__r» Numerics.«top__l__o__a0__iv__q__z0» Numerics.«top__l__o__a0__iv__q__zs» … (the rest restates the numerics in Lean)
def I_top__l__o__a0__iv__ (h : Facts) : Inv := Inv.mk (I_top__l__nb__n0__S__s__ h) (I_top__l__o__a0__iv__R__ h) (I_top__l__o__a0__iv__m__ h) ⟨rfl, rfl⟩ (I_top__l__o__a0__iv__p__ h) ⟨rfl, rfl, rfl, rfl, rfl, rfl⟩ (I_top__l__o__a0__iv__q__ h) ⟨rfl, rfl, rfl, rfl, rfl, rfl⟩

-- Left out here: 16 repetitive declarations (I_top__l__o__a0__F__, I_top__l__o__a0__pt__x__J__, I_top__l__o__a0__pt__x__, …, I_top__l__o__a1__cr__hd__p__).
def I_top__l__o__a1__cr__hd__ (h : Facts) : Hd := Hd.mk (I_top__l__o__a1__cr__hd__g__ h) Numerics.«top__l__o__a1__cr__hd__a» Numerics.«top__l__o__a1__cr__hd__ep» h.2.2.2.2.2.2.2.2.2.2.2.2.2.2.2.2.2.2.2.2.2.2.2.2.2.2.2.2.2.2.2.2.2.2.2.2.2.2.2.2.2.2.2.2.2.2.2.2.2.2.2.2.2.2.2.2.2.2.2.2.2.2.2.2.2.2.2.2.2.2.2.2.2.2.2.2.2.2.1 (I_top__l__o__a1__cr__hd__p__ h) ⟨rfl, rfl, rfl, rfl, rfl, rfl⟩

-- Left out here: 107 repetitive declarations (I_top__l__o__a1__cr__p1__, I_top__l__o__a1__cr__s1__s__, I_top__l__o__a1__cr__s1__, …, I_top__l__o__a3__cr__hd__p__).
def I_top__l__o__a3__cr__hd__ (h : Facts) : Hd := Hd.mk (I_top__l__o__a3__cr__hd__g__ h) Numerics.«top__l__o__a3__cr__hd__a» Numerics.«top__l__o__a3__cr__hd__ep» h.2.2.2.2.2.2.2.2.2.2.2.2.2.2.2.2.2.2.2.2.2.2.2.2.2.2.2.2.2.2.2.2.2.2.2.2.2.2.2.2.2.2.2.2.2.2.2.2.2.2.2.2.2.2.2.2.2.2.2.2.2.2.2.2.2.2.2.2.2.2.2.2.2.2.2.2.2.2.2.2.2.2.2.2.2.2.2.2.2.2.2.2.2.2.2.2.2.2.2.2.2.2.2.2.2.2.2.2.2.2.2.2.2.2.2.2.2.2.2.2.2.2.2.2.1 (I_top__l__o__a3__cr__hd__p__ h) ⟨rfl, rfl, rfl, rfl, rfl, rfl⟩

-- Left out here: 61 repetitive declarations (I_top__l__o__a3__cr__p1__, I_top__l__o__a3__cr__s1__s__, I_top__l__o__a3__cr__s1__, …, I_top__l__o__oo__t__).
def I_top__l__o__oo__ (h : Facts) : OvF := OvF.mk (I_top__l__A__ h) (I_top__l__o__H__F__ h) (I_top__l__o__oo__p__ h) ⟨rfl, rfl⟩ (I_top__l__o__oo__t__ h) ⟨rfl, rfl, rfl⟩ Numerics.«top__l__o__oo__f» (fun _ _ => rfl)

-- Left out here: 6 repetitive declarations (I_top__l__o__ov__p__x__J__, I_top__l__o__ov__p__x__, I_top__l__o__ov__p__z__J__, …, I_top__l__o__ov__t__).
def I_top__l__o__ov__ (h : Facts) : OvF := OvF.mk (I_top__l__o__H__F__ h) (I_top__l__o__H__F__ h) (I_top__l__o__ov__p__ h) ⟨rfl, rfl⟩ (I_top__l__o__ov__t__ h) ⟨rfl, rfl, rfl⟩ Numerics.«top__l__o__ov__f» (fun _ _ => rfl)

-- Left out here: 6 repetitive declarations (I_top__l__o__kk__p__x__J__, I_top__l__o__kk__p__x__, I_top__l__o__kk__p__z__J__, …, I_top__l__o__kk__t__).
def I_top__l__o__kk__ (h : Facts) : KnF := KnF.mk (I_top__l__o__H__F__ h) (I_top__l__o__kk__p__ h) ⟨rfl, rfl⟩ (I_top__l__o__kk__t__ h) ⟨rfl, rfl, rfl⟩ Numerics.«top__l__o__kk__f» (fun _ _ => rfl)

-- Left out here: 44 repetitive declarations (I_top__l__o__p0__x__J__, I_top__l__o__p0__x__, I_top__l__o__p0__z__J__, …, I_top__l__o__A1__gf__p__q__).
def I_top__l__o__A1__gf__p__ (h : Facts) : GP := GP.mk (I_top__l__gh__ h) (I_top__l__o__A1__F__b__ h) (I_top__l__o__A1__F__b__ h) (I_top__l__o__A1__gf__p__p__ h) ⟨rfl, rfl⟩ (I_top__l__o__A1__gf__p__q__ h) ⟨rfl, rfl, rfl⟩ Numerics.«top__l__o__A1__gf__p__f» (fun _ _ => rfl)
def I_top__l__o__A1__gf__t__ (h : Facts) : Tr := Tr.mk (I_top__l__o__A1__F__ h) (I_top__l__o__A1__F__ h) Numerics.«top__l__o__A1__gf__t__m» Numerics.«top__l__o__A1__gf__t__t» (fun _ _ => rfl) Numerics.«top__l__o__A1__gf__t__h» (fun _ _ => rfl) Numerics.«top__l__o__A1__gf__t__f» (fun _ _ => rfl)
def I_top__l__o__A1__gf__ (h : Facts) : GF := GF.mk (I_top__l__gh__ h) (I_top__l__o__A1__F__ h) (I_top__l__o__A1__gf__p__ h) ⟨rfl, rfl, rfl⟩ (I_top__l__o__A1__gf__t__ h) ⟨rfl, rfl, rfl⟩ Numerics.«top__l__o__A1__gf__f» (fun _ _ => rfl)

-- Left out here: 8 repetitive declarations (I_top__l__o__A1__a__cr__g__, I_top__l__o__A1__a__cr__X__, I_top__l__o__A1__a__cr__Z__, …, I_top__l__o__A1__a__cr__hd__p__).
def I_top__l__o__A1__a__cr__hd__ (h : Facts) : Hd := Hd.mk (I_top__l__o__A1__a__cr__hd__g__ h) Numerics.«top__l__o__A1__a__cr__hd__a» Numerics.«top__l__o__A1__a__cr__hd__ep» h.2.2.2.2.2.2.2.2.2.2.2.2.2.2.2.2.2.2.2.2.2.2.2.2.2.2.2.2.2.2.2.2.2.2.2.2.2.2.2.2.2.2.2.2.2.2.2.2.2.2.2.2.2.2.2.2.2.2.2.2.2.2.2.2.2.2.2.2.2.2.2.2.2.2.2.2.2.2.2.2.2.2.2.2.2.2.2.2.2.2.2.2.2.2.2.2.2.2.2.2.2.2.2.2.2.2.2.2.2.2.2.2.2.2.2.2.2.2.2.2.2.2.2.2.2.2.2.2.2.2.2.2.2.2.2.2.2.2.2.2.2.2.2.2.2.2.2.2.2.2.2.2.2.1 (I_top__l__o__A1__a__cr__hd__p__ h) ⟨rfl, rfl, rfl, rfl, rfl, rfl⟩

-- Left out here: 6 repetitive declarations (I_top__l__o__A1__a__cr__p1__, I_top__l__o__A1__a__cr__s1__s__, I_top__l__o__A1__a__cr__s1__, …, I_top__l__o__A1__a__cr__p2__).
def I_top__l__o__A1__a__cr__ (h : Facts) : Cr := Cr.mk (I_top__l__gh__ h) (I_top__l__o__Wg__s__ h) Numerics.«top__l__o__A1__a__cr__al» Numerics.«top__l__o__A1__a__z» Numerics.«top__l__o__A1__a__cr__om» Numerics.«top__l__o__A1__a__cr__nn» Numerics.«top__l__o__A1__a__cr__ix» Numerics.«top__l__o__A1__a__cr__jj» Numerics.«top__l__o__A1__a__cr__m» Numerics.«top__l__o__A1__a__cr__n1» (I_top__l__o__A1__a__cr__g__ h) h.2.2.2.2.2.2.2.2.2.2.2.2.2.2.2.2.2.2.2.2.2.2.2.2.2.2.2.2.2.2.2.2.2.2.2.2.2.2.2.2.2.2.2.2.2.2.2.2.2.2.2.2.2.2.2.2.2.2.2.2.2.2.2.2.2.2.2.2.2.2.2.2.2.2.2.2.2.2.2.2.2.2.2.2.2.2.2.2.2.2.2.2.2.2.2.2.2.2.2.2.2.2.2.2.2.2.2.2.2.2.2.2.2.2.2.2.2.2.2.2.2.2.2.2.2.2.2.2.2.2.2.2.2.2.2.2.2.2.2.2.2.2.2.2.2.2.2.2.2.2.2.1 (I_top__l__o__A1__a__cr__X__ h) ⟨rfl, rfl, rfl, rfl, rfl, rfl⟩ (I_top__l__o__A1__a__cr__Z__ h) ⟨rfl, rfl, rfl, rfl, rfl, rfl⟩ (I_top__l__o__A1__a__cr__b__ h) ⟨rfl, rfl⟩ Numerics.«top__l__o__A1__a__cr__ok» (fun _ _ _ _ _ => rfl) h.2.2.2.2.2.2.2.2.2.2.2.2.2.2.2.2.2.2.2.2.2.2.2.2.2.2.2.2.2.2.2.2.2.2.2.2.2.2.2.2.2.2.2.2.2.2.2.2.2.2.2.2.2.2.2.2.2.2.2.2.2.2.2.2.2.2.2.2.2.2.2.2.2.2.2.2.2.2.2.2.2.2.2.2.2.2.2.2.2.2.2.2.2.2.2.2.2.2.2.2.2.2.2.2.2.2.2.2.2.2.2.2.2.2.2.2.2.2.2.2.2.2.2.2.2.2.2.2.2.2.2.2.2.2.2.2.2.2.2.2.2.2.2.2.2.2.2.2.2.2.2.2.1 (I_top__l__o__A1__a__cr__P__ h) ⟨rfl, rfl, rfl⟩ (I_top__l__o__A1__a__cr__Q__ h) ⟨rfl, rfl, rfl⟩ (I_top__l__o__A1__a__cr__hd__ h) (I_top__l__o__A1__a__cr__p1__ h) ⟨rfl, rfl, rfl, rfl, rfl, rfl⟩ (I_top__l__o__A1__a__cr__s1__ h) ⟨rfl, rfl, rfl, rfl⟩ (I_top__l__o__A1__a__cr__s2__ h) ⟨rfl, rfl, rfl, rfl⟩ (I_top__l__o__A1__a__cr__p2__ h) ⟨rfl, rfl, rfl, rfl, rfl, rfl⟩ Numerics.«top__l__o__A1__a__cr__Nn» (fun _ _ => rfl) Numerics.«top__l__o__A1__a__cr__DD» (fun _ => rfl)

-- Left out here: 12 repetitive declarations (I_top__l__o__A1__a__s1__, I_top__l__o__A1__a__s2__, I_top__l__o__A1__a__hh__p__x__J__, …, I_top__l__o__A1__a__hh__q__).
def I_top__l__o__A1__a__hh__ (h : Facts) : GP := GP.mk (I_top__l__gh__ h) (I_top__l__o__A1__a__cr__b__ h) (I_top__l__o__A1__a__cr__b__ h) (I_top__l__o__A1__a__hh__p__ h) ⟨rfl, rfl⟩ (I_top__l__o__A1__a__hh__q__ h) ⟨rfl, rfl, rfl⟩ Numerics.«top__l__o__A1__a__hh__f» (fun _ _ => rfl)

-- Left out here: 10 repetitive declarations (I_top__l__o__A1__a__fh__p__x__J__, I_top__l__o__A1__a__fh__p__x__, I_top__l__o__A1__a__fh__p__z__J__, …, I_top__l__o__A1__a__fh__q__).
def I_top__l__o__A1__a__fh__ (h : Facts) : GP := GP.mk (I_top__l__gh__ h) (I_top__l__o__A1__F__b__ h) (I_top__l__o__A1__a__cr__b__ h) (I_top__l__o__A1__a__fh__p__ h) ⟨rfl, rfl⟩ (I_top__l__o__A1__a__fh__q__ h) ⟨rfl, rfl, rfl⟩ Numerics.«top__l__o__A1__a__fh__f» (fun _ _ => rfl)
def I_top__l__o__A1__a__iv__R__ (h : Facts) : GS := GS.mk Numerics.«top__l__o__A1__a__iv__R__n» Numerics.«top__l__o__A1__a__iv__R__c0» Numerics.«top__l__o__A1__a__iv__R__t0» Numerics.«top__l__o__A1__a__iv__R__c» (fun _ => rfl) Numerics.«top__l__o__A1__a__iv__R__t» (fun _ => rfl) Numerics.«top__l__o__A1__a__iv__R__ev» (fun _ => rfl)
def I_top__l__o__A1__a__iv__m__s__ (h : Facts) : GS := GS.mk Numerics.«top__l__o__A1__a__iv__m__s__n» Numerics.«top__l__o__A1__a__iv__m__s__c0» Numerics.«top__l__o__A1__a__iv__m__s__t0» Numerics.«top__l__o__A1__a__iv__m__s__c» (fun _ => rfl) Numerics.«top__l__o__A1__a__iv__m__s__t» (fun _ => rfl) Numerics.«top__l__o__A1__a__iv__m__s__ev» (fun _ => rfl)
def I_top__l__o__A1__a__iv__m__ (h : Facts) : GMul := GMul.mk (I_top__l__o__A1__a__iv__R__ h) (I_top__l__o__Wg__s__ h) (I_top__l__o__A1__a__iv__m__s__ h) ⟨rfl, rfl, rfl⟩
def I_top__l__o__A1__a__iv__p__ (h : Facts) : Pos := Pos.mk (I_top__l__o__A1__a__iv__m__s__ h) (I_top__l__o__A1__a__iv__R__ h) Numerics.«top__l__o__A1__a__iv__p__p» Numerics.«top__l__o__A1__a__iv__p__q» Numerics.«top__l__o__A1__a__iv__p__r» Numerics.«top__l__o__A1__a__iv__p__z0» Numerics.«top__l__o__A1__a__iv__p__zs» Numerics.«top__l__o__A1__a__iv__p__n» Numerics.«top__l__o__A1__a__iv__p__o» Numerics.«top__l__o__A1__a__iv__p__z» (fun _ => rfl) Numerics.«top__l__o__A1__a__iv__p__lo» (fun _ _ => rfl) h.2.2.2.2.2.2.2.2.2.2.2.2.2.2.2.2.2.2.2.2.2.2.2.2.2.2.2.2.2.2.2.2.2.2.2.2.2.2.2.2.2.2.2.2.2.2.2.2.2.2.2.2.2.2.2.2.2.2.2.2.2.2.2.2.2.2.2.2.2.2.2.2.2.2.2.2.2.2.2.2.2.2.2.2.2.2.2.2.2.2.2.2.2.2.2.2.2.2.2.2.2.2.2.2.2.2.2.2.2.2.2.2.2.2.2.2.2.2.2.2.2.2.2.2.2.2.2.2.2.2.2.2.2.2.2.2.2.2.2.2.2.2.2.2.2.2.2.2.2.2.2.2.2.2.2.2.2.2.2.2.2.2.2.2.2.2.2.1 h.2.2.2.2.2.2.2.2.2.2.2.2.2.2.2.2.2.2.2.2.2.2.2.2.2.2.2.2.2.2.2.2.2.2.2.2.2.2.2.2.2.2.2.2.2.2.2.2.2.2.2.2.2.2.2.2.2.2.2.2.2.2.2.2.2.2.2.2.2.2.2.2.2.2.2.2.2.2.2.2.2.2.2.2.2.2.2.2.2.2.2.2.2.2.2.2.2.2.2.2.2.2.2.2.2.2.2.2.2.2.2.2.2.2.2.2.2.2.2.2.2.2.2.2.2.2.2.2.2.2.2.2.2.2.2.2.2.2.2.2.2.2.2.2.2.2.2.2.2.2.2.2.2.2.2.2.2.2.2.2.2.2.2.2.2.2.2.2.1 Numerics.«top__l__o__A1__a__iv__p__tl» (fun _ _ => rfl) h.2.2.2.2.2.2.2.2.2.2.2.2.2.2.2.2.2.2.2.2.2.2.2.2.2.2.2.2.2.2.2.2.2.2.2.2.2.2.2.2.2.2.2.2.2.2.2.2.2.2.2.2.2.2.2.2.2.2.2.2.2.2.2.2.2.2.2.2.2.2.2.2.2.2.2.2.2.2.2.2.2.2.2.2.2.2.2.2.2.2.2.2.2.2.2.2.2.2.2.2.2.2.2.2.2.2.2.2.2.2.2.2.2.2.2.2.2.2.2.2.2.2.2.2.2.2.2.2.2.2.2.2.2.2.2.2.2.2.2.2.2.2.2.2.2.2.2.2.2.2.2.2.2.2.2.2.2.2.2.2.2.2.2.2.2.2.2.2.2.1
def I_top__l__o__A1__a__iv__q__ (h : Facts) : Pos := Pos.mk (I_top__l__o__A1__a__iv__R__ h) (I_top__l__o__A1__a__iv__R__ h) Numerics.«top__l__o__A1__a__iv__q__p» Numerics.«top__l__o__A1__a__iv__q__q» Numerics.«top__l__o__A1__a__iv__q__r» Numerics.«top__l__o__A1__a__iv__q__z0» Numerics.«top__l__o__A1__a__iv__q__zs» Numerics.«top__l__o__A1__a__iv__q__n» Numerics.«top__l__o__A1__a__iv__q__o» Numerics.«top__l__o__A1__a__iv__q__z» (fun _ => rfl) Numerics.«top__l__o__A1__a__iv__q__lo» (fun _ _ => rfl) h.2.2.2.2.2.2.2.2.2.2.2.2.2.2.2.2.2.2.2.2.2.2.2.2.2.2.2.2.2.2.2.2.2.2.2.2.2.2.2.2.2.2.2.2.2.2.2.2.2.2.2.2.2.2.2.2.2.2.2.2.2.2.2.2.2.2.2.2.2.2.2.2.2.2.2.2.2.2.2.2.2.2.2.2.2.2.2.2.2.2.2.2.2.2.2.2.2.2.2.2.2.2.2.2.2.2.2.2.2.2.2.2.2.2.2.2.2.2.2.2.2.2.2.2.2.2.2.2.2.2.2.2.2.2.2.2.2.2.2.2.2.2.2.2.2.2.2.2.2.2.2.2.2.2.2.2.2.2.2.2.2.2.2.2.2.2.2.2.2.2.1 h.2.2.2.2.2.2.2.2.2.2.2.2.2.2.2.2.2.2.2.2.2.2.2.2.2.2.2.2.2.2.2.2.2.2.2.2.2.2.2.2.2.2.2.2.2.2.2.2.2.2.2.2.2.2.2.2.2.2.2.2.2.2.2.2.2.2.2.2.2.2.2.2.2.2.2.2.2.2.2.2.2.2.2.2.2.2.2.2.2.2.2.2.2.2.2.2.2.2.2.2.2.2.2.2.2.2.2.2.2.2.2.2.2.2.2.2.2.2.2.2.2.2.2.2.2.2.2.2.2.2.2.2.2.2.2.2.2.2.2.2.2.2.2.2.2.2.2.2.2.2.2.2.2.2.2.2.2.2.2.2.2.2.2.2.2.2.2.2.2.2.2.1 Numerics.«top__l__o__A1__a__iv__q__tl» (fun _ _ => rfl) h.2.2.2.2.2.2.2.2.2.2.2.2.2.2.2.2.2.2.2.2.2.2.2.2.2.2.2.2.2.2.2.2.2.2.2.2.2.2.2.2.2.2.2.2.2.2.2.2.2.2.2.2.2.2.2.2.2.2.2.2.2.2.2.2.2.2.2.2.2.2.2.2.2.2.2.2.2.2.2.2.2.2.2.2.2.2.2.2.2.2.2.2.2.2.2.2.2.2.2.2.2.2.2.2.2.2.2.2.2.2.2.2.2.2.2.2.2.2.2.2.2.2.2.2.2.2.2.2.2.2.2.2.2.2.2.2.2.2.2.2.2.2.2.2.2.2.2.2.2.2.2.2.2.2.2.2.2.2.2.2.2.2.2.2.2.2.2.2.2.2.2.2.1
def I_top__l__o__A1__a__iv__ (h : Facts) : Inv := Inv.mk (I_top__l__o__Wg__s__ h) (I_top__l__o__A1__a__iv__R__ h) (I_top__l__o__A1__a__iv__m__ h) ⟨rfl, rfl⟩ (I_top__l__o__A1__a__iv__p__ h) ⟨rfl, rfl, rfl, rfl, rfl, rfl⟩ (I_top__l__o__A1__a__iv__q__ h) ⟨rfl, rfl, rfl, rfl, rfl, rfl⟩

-- Left out here: 14 repetitive declarations (I_top__l__o__A1__a__F__, I_top__l__o__A1__a__pt__x__J__, I_top__l__o__A1__a__pt__x__, …, I_top__l__o__A1__ov__t__).
def I_top__l__o__A1__ov__ (h : Facts) : OvF := OvF.mk (I_top__l__o__A1__F__ h) (I_top__l__o__A1__F__ h) (I_top__l__o__A1__ov__p__ h) ⟨rfl, rfl⟩ (I_top__l__o__A1__ov__t__ h) ⟨rfl, rfl, rfl⟩ Numerics.«top__l__o__A1__ov__f» (fun _ _ => rfl)
def I_top__l__o__A1__ (h : Facts) : Pa := Pa.mk (I_top__l__gh__ h) (I_top__l__o__Wg__s__ h) (I_top__l__o__A1__F__ h) (I_top__l__o__A1__gf__ h) ⟨rfl, rfl⟩ (I_top__l__o__A1__a__ h) ⟨rfl, rfl, rfl, rfl⟩ (I_top__l__o__A1__ov__ h) ⟨rfl, rfl⟩ h.2.2.2.2.2.2.2.2.2.2.2.2.2.2.2.2.2.2.2.2.2.2.2.2.2.2.2.2.2.2.2.2.2.2.2.2.2.2.2.2.2.2.2.2.2.2.2.2.2.2.2.2.2.2.2.2.2.2.2.2.2.2.2.2.2.2.2.2.2.2.2.2.2.2.2.2.2.2.2.2.2.2.2.2.2.2.2.2.2.2.2.2.2.2.2.2.2.2.2.2.2.2.2.2.2.2.2.2.2.2.2.2.2.2.2.2.2.2.2.2.2.2.2.2.2.2.2.2.2.2.2.2.2.2.2.2.2.2.2.2.2.2.2.2.2.2.2.2.2.2.2.2.2.2.2.2.2.2.2.2.2.2.2.2.2.2.2.2.2.2.2.2.2.2.1

-- Left out here: 59 repetitive declarations (I_top__l__o__A2__F__b__X__, I_top__l__o__A2__F__b__Z__, I_top__l__o__A2__F__b__, …, I_top__l__o__A2__a__iv__m__s__).
def I_top__l__o__A2__a__iv__m__ (h : Facts) : GMul := GMul.mk (I_top__l__o__A2__a__iv__R__ h) (I_top__l__nb__W0__ h) (I_top__l__o__A2__a__iv__m__s__ h) ⟨rfl, rfl, rfl⟩

-- Left out here: 10 repetitive declarations (I_top__l__o__A2__a__iv__p__, I_top__l__o__A2__a__iv__q__, I_top__l__o__A2__a__iv__, …, I_top__l__o__A2__a__pt__).
def I_top__l__o__A2__a__ (h : Facts) : At := At.mk (I_top__l__o__A2__gf__ h) (I_top__l__nb__W0__ h) Numerics.«top__l__o__A2__a__o» Numerics.«top__l__o__A2__F__n» Numerics.«top__l__o__A2__a__A» Numerics.«top__l__o__A2__a__nh» Numerics.«top__l__o__A2__a__nf» Numerics.«top__l__o__A2__a__mh» Numerics.«top__l__o__A2__a__mf» Numerics.«top__l__o__A2__a__d» Numerics.«top__l__o__A2__a__g» Numerics.«top__l__o__A2__a__a2» Numerics.«top__l__o__A2__a__z» rfl (I_top__l__o__A2__a__cr__ h) ⟨rfl, rfl, rfl⟩ Numerics.«top__l__o__A2__a__al» rfl Numerics.«top__l__o__A2__a__oh» (fun _ => rfl) Numerics.«top__l__o__A … (2480 more characters)

-- Left out here: 7 repetitive declarations (I_top__l__o__A2__ov__p__x__J__, I_top__l__o__A2__ov__p__x__, I_top__l__o__A2__ov__p__z__J__, …, I_top__l__o__A2__ov__).
def I_top__l__o__A2__ (h : Facts) : Pa := Pa.mk (I_top__l__gh__ h) (I_top__l__nb__W0__ h) (I_top__l__o__A2__F__ h) (I_top__l__o__A2__gf__ h) ⟨rfl, rfl⟩ (I_top__l__o__A2__a__ h) ⟨rfl, rfl, rfl, rfl⟩ (I_top__l__o__A2__ov__ h) ⟨rfl, rfl⟩ h.2.2.2.2.2.2.2.2.2.2.2.2.2.2.2.2.2.2.2.2.2.2.2.2.2.2.2.2.2.2.2.2.2.2.2.2.2.2.2.2.2.2.2.2.2.2.2.2.2.2.2.2.2.2.2.2.2.2.2.2.2.2.2.2.2.2.2.2.2.2.2.2.2.2.2.2.2.2.2.2.2.2.2.2.2.2.2.2.2.2.2.2.2.2.2.2.2.2.2.2.2.2.2.2.2.2.2.2.2.2.2.2.2.2.2.2.2.2.2.2.2.2.2.2.2.2.2.2.2.2.2.2.2.2.2.2.2.2.2.2.2.2.2.2.2.2.2.2.2.2.2.2.2.2.2.2.2.2.2.2.2.2.2.2.2.2.2.2.2.2.2.2.2.2.2.2.2.2.2.2.2.2.2.2.2.2.2.2.2.2.2.2.2.2.2.2.2.2.1

-- Left out here: 16 repetitive declarations (I_top__l__o__ne__C__X__, I_top__l__o__ne__C__Z__, I_top__l__o__ne__C__b__, …, I_top__l__o__ne__ox__t__).
def I_top__l__o__ne__ox__ (h : Facts) : OvF := OvF.mk (I_top__l__o__ne__X__F__ h) (I_top__l__o__ne__X__F__ h) (I_top__l__o__ne__ox__p__ h) ⟨rfl, rfl⟩ (I_top__l__o__ne__ox__t__ h) ⟨rfl, rfl, rfl⟩ Numerics.«top__l__o__ne__ox__f» (fun _ _ => rfl)

-- Left out here: 14 repetitive declarations (I_top__l__o__ne__ov__x__J__, I_top__l__o__ne__ov__x__, I_top__l__o__ne__ov__z__J__, …, I_top__l__o__ne__zt__).
def I_top__l__o__ne__ (h : Facts) : Near := Near.mk (I_top__l__o__f1__ h) (I_top__l__o__A1__ h) (I_top__l__o__P__F__ h) (I_top__l__o__d__ h) Numerics.«top__l__o__ne__w» (I_top__l__o__ne__C__ h) ⟨rfl, rfl, rfl⟩ (I_top__l__o__ne__X__ h) ⟨rfl, rfl, rfl⟩ (I_top__l__o__ne__ox__ h) ⟨rfl, rfl⟩ (I_top__l__o__ne__ov__ h) ⟨rfl, rfl, rfl⟩ (I_top__l__o__ne__pt__ h) ⟨rfl, rfl, rfl⟩ Numerics.«top__l__o__ne__ow» (fun _ _ _ => rfl) (I_top__l__o__ne__st__ h) ⟨rfl, rfl, rfl, rfl, rfl, rfl, rfl, rfl⟩ Numerics.«top__l__o__ne__Hw» (fun _ _ => rfl) Numerics.«top__l__o__ne__s1» rfl Numerics.«top__l__o__ne__Q» (fun _ _ _ => rfl) (I_top__l__o__ne__zt__ h) ⟨rfl, rfl, rfl, rfl, rfl, rfl⟩ h.2.2.2.2.2.2.2.2.2.2.2.2.2.2.2.2.2.2.2.2.2.2.2.2.2.2.2.2.2.2.2.2.2.2.2.2.2.2.2.2.2.2.2.2.2.2.2.2.2.2.2.2.2.2.2.2.2.2.2.2.2.2.2.2.2.2.2.2.2.2.2.2.2.2.2.2.2.2.2.2.2.2.2.2.2.2.2.2.2.2.2.2.2.2.2.2.2.2.2.2.2.2.2.2.2.2.2.2.2.2.2.2.2.2.2.2.2.2.2.2.2.2.2.2.2.2.2.2.2.2.2.2.2.2.2.2.2.2.2.2.2.2.2.2.2.2.2.2.2.2.2.2.2.2.2.2.2.2.2.2.2.2.2.2.2.2.2.2.2.2.2.2.2.2.2.2.2.2.2.2.2.2.2.2.2.2.2.2.2.2.2.2.2.2.2.2.2.2.2.2.2.1

-- Left out here: 20 repetitive declarations (I_top__l__o__fa__en__p__, I_top__l__o__fa__en__s__s__, I_top__l__o__fa__en__s__, …, I_top__l__o__fa__ox__t__).
def I_top__l__o__fa__ox__ (h : Facts) : OvF := OvF.mk (I_top__l__o__fa__X__F__ h) (I_top__l__o__fa__X__F__ h) (I_top__l__o__fa__ox__p__ h) ⟨rfl, rfl⟩ (I_top__l__o__fa__ox__t__ h) ⟨rfl, rfl, rfl⟩ Numerics.«top__l__o__fa__ox__f» (fun _ _ => rfl)

-- Left out here: 9 repetitive declarations (I_top__l__o__fa__pt__x__J__, I_top__l__o__fa__pt__x__, I_top__l__o__fa__pt__z__J__, …, I_top__l__o__fa__zb__).
def I_top__l__o__fa__ (h : Facts) : Far := Far.mk (I_top__l__o__f2__ h) (I_top__l__o__A2__ h) (I_top__l__o__P__F__ h) Numerics.«top__l__o__fa__w» Numerics.«top__l__o__y0» Numerics.«top__l__o__fa__be» Numerics.«top__l__o__fa__C» (I_top__l__o__fa__en__ h) rfl (I_top__l__o__fa__H__ h) ⟨rfl, rfl, rfl⟩ (I_top__l__o__fa__X__ h) ⟨rfl, rfl, rfl⟩ (I_top__l__o__fa__ox__ h) ⟨rfl, rfl⟩ (I_top__l__o__fa__pt__ h) ⟨rfl, rfl, rfl⟩ (I_top__l__o__fa__st__ h) ⟨rfl, rfl, rfl, rfl, rfl, rfl, rfl, rfl⟩ (I_top__l__o__fa__za__ h) ⟨rfl, rfl, rfl, rfl, rfl, rfl⟩ (I_top__l__o__fa__zb__ h) ⟨rfl, rfl, rfl, rfl, rfl, rfl⟩ Numerics.«top__l__o__fa__tau» rfl h.2.2.2.2.2.2.2.2.2.2.2.2.2.2.2.2.2.2.2.2.2.2.2.2.2.2.2.2.2.2.2.2.2.2.2.2.2.2.2.2.2.2.2.2.2.2.2.2.2.2.2.2.2.2.2.2.2.2.2.2.2.2.2.2.2.2.2.2.2.2.2.2.2.2.2.2.2.2.2.2.2.2.2.2.2.2.2.2.2.2.2.2.2.2.2.2.2.2.2.2.2.2.2.2.2.2.2.2.2.2.2.2.2.2.2.2.2.2.2.2.2.2.2.2.2.2.2.2.2.2.2.2.2.2.2.2.2.2.2.2.2.2.2.2.2.2.2.2.2.2.2.2.2.2.2.2.2.2.2.2.2.2.2.2.2.2.2.2.2.2.2.2.2.2.2.2.2.2.2.2.2.2.2.2.2.2.2.2.2.2.2.2.2.2.2.2.2.2.2.2.2.2.2.2.2.2.1
def I_top__l__o__gr__ (h : Facts) : Grid := Grid.mk (I_top__l__o__d__ h) Numerics.«top__l__o__gr__nd» Numerics.«top__l__o__gr__sn» Numerics.«top__l__o__y0» Numerics.«top__l__o__fa__en__R0» Numerics.«top__l__o__L» Numerics.«top__l__o__gr__tau» Numerics.«top__l__o__gr__V» Numerics.«top__l__o__gr__ok» … (the rest restates the numerics in Lean)
def I_top__l__o__ (h : Facts) : One := One.mk (I_top__l__gh__ h) (I_top__l__nb__n0__S__s__ h) (I_top__l__nb__n1__S__s__ h) (I_top__l__nb__n2__S__s__ h) (I_top__l__nb__n3__S__s__ h) (I_top__l__nb__W0__ h) (I_top__l__nb__n0__V__ h) (I_top__l__nb__n1__V__ h) (I_top__l__nb__n2__V__ h) (I_top__l__nb__n3__V__ h) (I_top__l__A__ h) (I_top__l__o__d__ h) Numerics.«top__l__o__m» Numerics.«top__l__o__n» Numerics.«top__l__o__w» Numerics.«top__l__o__L» Numerics.«top__l__o__y0» (I_top__l__o__gf__ h) ⟨rfl, rfl⟩ (I_top__l__o__a0__ h) ⟨rfl, rfl, rfl, rfl⟩ (I_top__l__o__a1__ h) ⟨rfl, rfl, rfl, rfl, rfl⟩ (I_top__l__o__a2__ h) ⟨rfl, rfl, rfl, rfl, rfl⟩ (I_top__l__o__a3__ h) ⟨rfl, rfl, rfl, rfl, rfl⟩ Numerics.«top__l__o__ns» rfl (I_top__l__o__P__ h) ⟨rfl, rfl, rfl⟩ (I_top__l__o__H__ h) ⟨rfl, rfl, rfl⟩ (I_top__l__o__oo__ h) ⟨rfl, rfl⟩ (I_top__l__o__ov__ h) ⟨rfl, rfl⟩ (I_top__l__o__kk__ h) rfl (I_top__l__o__p0__ h) ⟨rfl, rfl, rfl⟩ (I_top__l__o__p1__ h) ⟨rfl, rfl, rfl⟩ (I_top__l__o__p2__ h) ⟨rfl, rfl, rfl⟩ (I_top__l__o__p4__ h) ⟨rfl, rfl, rfl⟩ (I_top__l__o__M__ h) ⟨rfl, rfl, rfl, rfl, rfl, rfl, rfl, rfl, rfl⟩ (I_top__l__o__f1__ h) rfl (I_top__l__o__f2__ h) rfl (I_top__l__o__Wg__ h) ⟨rfl, rfl⟩ (I_top__l__o__A1__ h) ⟨rfl, rfl⟩ (I_top__l__o__A2__ h) ⟨rfl, rfl⟩ (I_top__l__o__ne__ h) ⟨rfl, rfl, rfl, rfl, rfl⟩ (I_top__l__o__fa__ h) ⟨rfl, rfl, rfl, rfl, rfl⟩ Numerics.«top__l__o__ds» (fun _ _ _ _ => rfl) (I_top__l__o__gr__ h) ⟨rfl, rfl, rfl, rfl, rfl, rfl⟩ h.2.2.2.2.2.2.2.2.2.2.2.2.2.2.2.2.2.2.2.2.2.2.2.2.2.2.2.2.2.2.2.2.2.2.2.2.2.2.2.2.2.2.2.2.2.2.2.2.2.2.2.2.2.2.2.2.2.2.2.2.2.2.2.2.2.2.2.2.2.2.2.2.2.2.2.2.2.2.2.2.2.2.2.2.2.2.2.2.2.2.2.2.2.2.2.2.2.2.2.2.2.2.2.2.2.2.2.2.2.2.2.2.2.2.2.2.2.2.2.2.2.2.2.2.2.2.2.2.2.2.2.2.2.2.2.2.2.2.2.2.2.2.2.2.2.2.2.2.2.2.2.2.2.2.2.2.2.2.2.2.2.2.2.2.2.2.2.2.2.2.2.2.2.2.2.2.2.2.2.2.2.2.2.2.2.2.2.2.2.2.2.2.2.2.2.2.2.2.2.2.2.2.2.2.2.2.2.2.2.1
def I_top__l__ba__iv__R__ (h : Facts) : GS := GS.mk Numerics.«top__l__ba__iv__R__n» Numerics.«top__l__ba__iv__R__c0» Numerics.«top__l__ba__iv__R__t0» Numerics.«top__l__ba__iv__R__c» (fun _ => rfl) Numerics.«top__l__ba__iv__R__t» (fun _ => rfl) Numerics.«top__l__ba__iv__R__ev» (fun _ => rfl)
def I_top__l__ba__iv__m__s__ (h : Facts) : GS := GS.mk Numerics.«top__l__ba__iv__m__s__n» Numerics.«top__l__ba__iv__m__s__c0» Numerics.«top__l__ba__iv__m__s__t0» Numerics.«top__l__ba__iv__m__s__c» (fun _ => rfl) Numerics.«top__l__ba__iv__m__s__t» (fun _ => rfl) Numerics.«top__l__ba__iv__m__s__ev» (fun _ => rfl)
def I_top__l__ba__iv__m__ (h : Facts) : GMul := GMul.mk (I_top__l__ba__iv__R__ h) (I_top__l__nb__S__s__ h) (I_top__l__ba__iv__m__s__ h) ⟨rfl, rfl, rfl⟩
def I_top__l__ba__iv__p__ (h : Facts) : Pos := Pos.mk (I_top__l__ba__iv__m__s__ h) (I_top__l__ba__iv__R__ h) Numerics.«top__l__ba__iv__p__p» Numerics.«top__l__ba__iv__p__q» Numerics.«top__l__ba__iv__p__r» Numerics.«top__l__ba__iv__p__z0» Numerics.«top__l__ba__iv__p__zs» Numerics.«top__l__ba__iv__p__n» Numerics.«top__l__ba__iv__p__o» Numerics.«top__l__ba__iv__p__z» (fun _ => rfl) Numerics.«top__l__ba__iv__p__lo» (fun _ _ => rfl) h.2.2.2.2.2.2.2.2.2.2.2.2.2.2.2.2.2.2.2.2.2.2.2.2.2.2.2.2.2.2.2.2.2.2.2.2.2.2.2.2.2.2.2.2.2.2.2.2.2.2.2.2.2.2.2.2.2.2.2.2.2.2.2.2.2.2.2.2.2.2.2.2.2.2.2.2.2.2.2.2.2.2.2.2.2.2.2.2.2.2.2.2.2.2.2.2.2.2.2.2.2.2.2.2.2.2.2.2.2.2.2.2.2.2.2.2.2.2.2.2.2.2.2.2.2.2.2.2.2.2.2.2.2.2.2.2.2.2.2.2.2.2.2.2.2.2.2.2.2.2.2.2.2.2.2.2.2.2.2.2.2.2.2.2.2.2.2.2.2.2.2.2.2.2.2.2.2.2.2.2.2.2.2.2.2.2.2.2.2.2.2.2.2.2.2.2.2.2.2.2.2.2.2.2.2.2.2.2.2.2.1 h.2.2.2.2.2.2.2.2.2.2.2.2.2.2.2.2.2.2.2.2.2.2.2.2.2.2.2.2.2.2.2.2.2.2.2.2.2.2.2.2.2.2.2.2.2.2.2.2.2.2.2.2.2.2.2.2.2.2.2.2.2.2.2.2.2.2.2.2.2.2.2.2.2.2.2.2.2.2.2.2.2.2.2.2.2.2.2.2.2.2.2.2.2.2.2.2.2.2.2.2.2.2.2.2.2.2.2.2.2.2.2.2.2.2.2.2.2.2.2.2.2.2.2.2.2.2.2.2.2.2.2.2.2.2.2.2.2.2.2.2.2.2.2.2.2.2.2.2.2.2.2.2.2.2.2.2.2.2.2.2.2.2.2.2.2.2.2.2.2.2.2.2.2.2.2.2.2.2.2.2.2.2.2.2.2.2.2.2.2.2.2.2.2.2.2.2.2.2.2.2.2.2.2.2.2.2.2.2.2.2.2.1 Numerics.«top__l__ba__iv__p__tl» (fun _ _ => rfl) h.2.2.2.2.2.2.2.2.2.2.2.2.2.2.2.2.2.2.2.2.2.2.2.2.2.2.2.2.2.2.2.2.2.2.2.2.2.2.2.2.2.2.2.2.2.2.2.2.2.2.2.2.2.2.2.2.2.2.2.2.2.2.2.2.2.2.2.2.2.2.2.2.2.2.2.2.2.2.2.2.2.2.2.2.2.2.2.2.2.2.2.2.2.2.2.2.2.2.2.2.2.2.2.2.2.2.2.2.2.2.2.2.2.2.2.2.2.2.2.2.2.2.2.2.2.2.2.2.2.2.2.2.2.2.2.2.2.2.2.2.2.2.2.2.2.2.2.2.2.2.2.2.2.2.2.2.2.2.2.2.2.2.2.2.2.2.2.2.2.2.2.2.2.2.2.2.2.2.2.2.2.2.2.2.2.2.2.2.2.2.2.2.2.2.2.2.2.2.2.2.2.2.2.2.2.2.2.2.2.2.2.2.1
def I_top__l__ba__iv__q__ (h : Facts) : Pos := Pos.mk (I_top__l__ba__iv__R__ h) (I_top__l__ba__iv__R__ h) Numerics.«top__l__ba__iv__q__p» Numerics.«top__l__ba__iv__q__q» Numerics.«top__l__ba__iv__q__r» Numerics.«top__l__ba__iv__q__z0» Numerics.«top__l__ba__iv__q__zs» Numerics.«top__l__ba__iv__q__n» Numerics.«top__l__ba__iv__q__o» Numerics.«top__l__ba__iv__q__z» (fun _ => rfl) Numerics.«top__l__ba__iv__q__lo» (fun _ _ => rfl) h.2.2.2.2.2.2.2.2.2.2.2.2.2.2.2.2.2.2.2.2.2.2.2.2.2.2.2.2.2.2.2.2.2.2.2.2.2.2.2.2.2.2.2.2.2.2.2.2.2.2.2.2.2.2.2.2.2.2.2.2.2.2.2.2.2.2.2.2.2.2.2.2.2.2.2.2.2.2.2.2.2.2.2.2.2.2.2.2.2.2.2.2.2.2.2.2.2.2.2.2.2.2.2.2.2.2.2.2.2.2.2.2.2.2.2.2.2.2.2.2.2.2.2.2.2.2.2.2.2.2.2.2.2.2.2.2.2.2.2.2.2.2.2.2.2.2.2.2.2.2.2.2.2.2.2.2.2.2.2.2.2.2.2.2.2.2.2.2.2.2.2.2.2.2.2.2.2.2.2.2.2.2.2.2.2.2.2.2.2.2.2.2.2.2.2.2.2.2.2.2.2.2.2.2.2.2.2.2.2.2.2.2.2.1 h.2.2.2.2.2.2.2.2.2.2.2.2.2.2.2.2.2.2.2.2.2.2.2.2.2.2.2.2.2.2.2.2.2.2.2.2.2.2.2.2.2.2.2.2.2.2.2.2.2.2.2.2.2.2.2.2.2.2.2.2.2.2.2.2.2.2.2.2.2.2.2.2.2.2.2.2.2.2.2.2.2.2.2.2.2.2.2.2.2.2.2.2.2.2.2.2.2.2.2.2.2.2.2.2.2.2.2.2.2.2.2.2.2.2.2.2.2.2.2.2.2.2.2.2.2.2.2.2.2.2.2.2.2.2.2.2.2.2.2.2.2.2.2.2.2.2.2.2.2.2.2.2.2.2.2.2.2.2.2.2.2.2.2.2.2.2.2.2.2.2.2.2.2.2.2.2.2.2.2.2.2.2.2.2.2.2.2.2.2.2.2.2.2.2.2.2.2.2.2.2.2.2.2.2.2.2.2.2.2.2.2.2.2.2.1 Numerics.«top__l__ba__iv__q__tl» (fun _ _ => rfl) h.2.2.2.2.2.2.2.2.2.2.2.2.2.2.2.2.2.2.2.2.2.2.2.2.2.2.2.2.2.2.2.2.2.2.2.2.2.2.2.2.2.2.2.2.2.2.2.2.2.2.2.2.2.2.2.2.2.2.2.2.2.2.2.2.2.2.2.2.2.2.2.2.2.2.2.2.2.2.2.2.2.2.2.2.2.2.2.2.2.2.2.2.2.2.2.2.2.2.2.2.2.2.2.2.2.2.2.2.2.2.2.2.2.2.2.2.2.2.2.2.2.2.2.2.2.2.2.2.2.2.2.2.2.2.2.2.2.2.2.2.2.2.2.2.2.2.2.2.2.2.2.2.2.2.2.2.2.2.2.2.2.2.2.2.2.2.2.2.2.2.2.2.2.2.2.2.2.2.2.2.2.2.2.2.2.2.2.2.2.2.2.2.2.2.2.2.2.2.2.2.2.2.2.2.2.2.2.2.2.2.2.2.2.2.2.1
def I_top__l__ba__iv__ (h : Facts) : Inv := Inv.mk (I_top__l__nb__S__s__ h) (I_top__l__ba__iv__R__ h) (I_top__l__ba__iv__m__ h) ⟨rfl, rfl⟩ (I_top__l__ba__iv__p__ h) ⟨rfl, rfl, rfl, rfl, rfl, rfl⟩ (I_top__l__ba__iv__q__ h) ⟨rfl, rfl, rfl, rfl, rfl, rfl⟩

-- Left out here: 12 repetitive declarations (I_top__l__ba__E__pp__Z__, I_top__l__ba__E__pp__B__X__, I_top__l__ba__E__pp__B__, …, I_top__l__ba__E__a1__t2__).
def I_top__l__ba__E__a1__ (h : Facts) : Ap := Ap.mk (I_top__l__P__F__ h) (I_top__l__ba__E__pp__ h) Numerics.«top__l__ba__E__a1__m» Numerics.«top__l__ba__E__a1__g» (fun _ _ _ => rfl) Numerics.«top__l__ba__E__a1__g1» (fun _ _ _ => rfl) (I_top__l__ba__E__a1__t1__ h) rfl Numerics.«top__l__ba__E__a1__g2» (fun _ _ _ => rfl) (I_top__l__ba__E__a1__t2__ h) rfl Numerics.«top__l__ba__E__a1__f» (fun _ _ _ => rfl) h.2.2.2.2.2.2.2.2.2.2.2.2.2.2.2.2.2.2.2.2.2.2.2.2.2.2.2.2.2.2.2.2.2.2.2.2.2.2.2.2.2.2.2.2.2.2.2.2.2.2.2.2.2.2.2.2.2.2.2.2.2.2.2.2.2.2.2.2.2.2.2.2.2.2.2.2.2.2.2.2.2.2.2.2.2.2.2.2.2.2.2.2.2.2.2.2.2.2.2.2.2.2.2.2.2.2.2.2.2.2.2.2.2.2.2.2.2.2.2.2.2.2.2.2.2.2.2.2.2.2.2.2.2.2.2.2.2.2.2.2.2.2.2.2.2.2.2.2.2.2.2.2.2.2.2.2.2.2.2.2.2.2.2.2.2.2.2.2.2.2.2.2.2.2.2.2.2.2.2.2.2.2.2.2.2.2.2.2.2.2.2.2.2.2.2.2.2.2.2.2.2.2.2.2.2.2.2.2.2.2.2.2.2.2.2.2.2.1
def I_top__l__ba__E__a2__t1__ (h : Facts) : Ct := Ct.mk Numerics.«top__l__ba__E__a2__t1__n» Numerics.«top__l__ba__E__a2__t1__mx» Numerics.«top__l__ba__E__a2__t1__cl» Numerics.«top__l__ba__E__a2__t1__en» Numerics.«top__l__ba__E__a2__t1__ps» Numerics.«top__l__ba__E__a2__t1__m» Numerics.«top__l__ba__E__a2__t1__t» (fun _ _ => rfl) Numerics.«top__l__ba__E__a2__t1__f» (fun _ _ => rfl)
def I_top__l__ba__E__a2__t2__ (h : Facts) : Ct := Ct.mk Numerics.«top__l__ba__E__a2__t2__n» Numerics.«top__l__ba__E__a2__t2__mx» Numerics.«top__l__ba__E__a2__t2__cl» Numerics.«top__l__ba__E__a2__t2__en» Numerics.«top__l__ba__E__a2__t2__ps» Numerics.«top__l__ba__E__a2__t2__m» Numerics.«top__l__ba__E__a2__t2__t» (fun _ _ => rfl) Numerics.«top__l__ba__E__a2__t2__f» (fun _ _ => rfl)
def I_top__l__ba__E__a2__ (h : Facts) : Ap := Ap.mk (I_top__l__P__F__ h) (I_top__l__ba__E__pp__ h) Numerics.«top__l__ba__E__a2__m» Numerics.«top__l__ba__E__a2__g» (fun _ _ _ => rfl) Numerics.«top__l__ba__E__a2__g1» (fun _ _ _ => rfl) (I_top__l__ba__E__a2__t1__ h) rfl Numerics.«top__l__ba__E__a2__g2» (fun _ _ _ => rfl) (I_top__l__ba__E__a2__t2__ h) rfl Numerics.«top__l__ba__E__a2__f» (fun _ _ _ => rfl) h.2.2.2.2.2.2.2.2.2.2.2.2.2.2.2.2.2.2.2.2.2.2.2.2.2.2.2.2.2.2.2.2.2.2.2.2.2.2.2.2.2.2.2.2.2.2.2.2.2.2.2.2.2.2.2.2.2.2.2.2.2.2.2.2.2.2.2.2.2.2.2.2.2.2.2.2.2.2.2.2.2.2.2.2.2.2.2.2.2.2.2.2.2.2.2.2.2.2.2.2.2.2.2.2.2.2.2.2.2.2.2.2.2.2.2.2.2.2.2.2.2.2.2.2.2.2.2.2.2.2.2.2.2.2.2.2.2.2.2.2.2.2.2.2.2.2.2.2.2.2.2.2.2.2.2.2.2.2.2.2.2.2.2.2.2.2.2.2.2.2.2.2.2.2.2.2.2.2.2.2.2.2.2.2.2.2.2.2.2.2.2.2.2.2.2.2.2.2.2.2.2.2.2.2.2.2.2.2.2.2.2.2.2.2.2.2.2.2.1
def I_top__l__ba__E__ (h : Facts) : Er := Er.mk (I_top__l__P__F__ h) (I_top__l__ba__iv__R__ h) Numerics.«top__l__ba__E__xa» Numerics.«top__l__ba__E__xb» Numerics.«top__l__ba__E__xi» Numerics.«top__l__ba__E__px» Numerics.«top__l__ba__E__py» (I_top__l__ba__E__pp__ h) rfl (I_top__l__ba__E__cv__ h) ⟨rfl, rfl, rfl⟩ (I_top__l__ba__E__M__ h) rfl (I_top__l__ba__E__a1__ h) ⟨rfl, rfl, rfl⟩ (I_top__l__ba__E__a2__ h) ⟨rfl, rfl, rfl⟩ Numerics.«top__l__ba__E__f» (fun _ _ _ _ => rfl) h.2.2.2.2.2.2.2.2.2.2.2.2.2.2.2.2.2.2.2.2.2.2.2.2.2.2.2.2.2.2.2.2.2.2.2.2.2.2.2.2.2.2.2.2.2.2.2.2.2.2.2.2.2.2.2.2.2.2.2.2.2.2.2.2.2.2.2.2.2.2.2.2.2.2.2.2.2.2.2.2.2.2.2.2.2.2.2.2.2.2.2.2.2.2.2.2.2.2.2.2.2.2.2.2.2.2.2.2.2.2.2.2.2.2.2.2.2.2.2.2.2.2.2.2.2.2.2.2.2.2.2.2.2.2.2.2.2.2.2.2.2.2.2.2.2.2.2.2.2.2.2.2.2.2.2.2.2.2.2.2.2.2.2.2.2.2.2.2.2.2.2.2.2.2.2.2.2.2.2.2.2.2.2.2.2.2.2.2.2.2.2.2.2.2.2.2.2.2.2.2.2.2.2.2.2.2.2.2.2.2.2.2.2.2.2.2.2.2.2.1 h.2.2.2.2.2.2.2.2.2.2.2.2.2.2.2.2.2.2.2.2.2.2.2.2.2.2.2.2.2.2.2.2.2.2.2.2.2.2.2.2.2.2.2.2.2.2.2.2.2.2.2.2.2.2.2.2.2.2.2.2.2.2.2.2.2.2.2.2.2.2.2.2.2.2.2.2.2.2.2.2.2.2.2.2.2.2.2.2.2.2.2.2.2.2.2.2.2.2.2.2.2.2.2.2.2.2.2.2.2.2.2.2.2.2.2.2.2.2.2.2.2.2.2.2.2.2.2.2.2.2.2.2.2.2.2.2.2.2.2.2.2.2.2.2.2.2.2.2.2.2.2.2.2.2.2.2.2.2.2.2.2.2.2.2.2.2.2.2.2.2.2.2.2.2.2.2.2.2.2.2.2.2.2.2.2.2.2.2.2.2.2.2.2.2.2.2.2.2.2.2.2.2.2.2.2.2.2.2.2.2.2.2.2.2.2.2.2.2.2.2.1
def I_top__l__ba__ (h : Facts) : Ba := Ba.mk (I_top__l__P__F__ h) (I_top__l__nb__S__s__ h) Numerics.«top__l__ba__Z» Numerics.«top__l__ba__sg» Numerics.«top__l__ba__w» Numerics.«top__l__ba__ep» Numerics.«top__l__ba__mx» Numerics.«top__l__ba__n» Numerics.«top__l__ba__u» Numerics.«top__l__ba__v» (I_top__l__ba__iv__ h) rfl (I_top__l__ba__E__ h) ⟨rfl, rfl⟩ Numerics.«top__l__ba__G0» (fun _ _ _ _ => rfl) Numerics.«top__l__ba__X0» (fun _ _ _ _ => rfl) Numerics.«top__l__ba__G» (fun _ _ _ => rfl) Numerics.«top__l__ba__X» (fun _ _ _ => rfl) Numerics.«top__l__ba__H» (fun _ _ _ => rfl) Numerics.«top__l__ba__cn» (fun _ _ _ => rfl) h.2.2.2.2.2.2.2.2.2.2.2.2.2.2.2.2.2.2.2.2.2.2.2.2.2.2.2.2.2.2.2.2.2.2.2.2.2.2.2.2.2.2.2.2.2.2.2.2.2.2.2.2.2.2.2.2.2.2.2.2.2.2.2.2.2.2.2.2.2.2.2.2.2.2.2.2.2.2.2.2.2.2.2.2.2.2.2.2.2.2.2.2.2.2.2.2.2.2.2.2.2.2.2.2.2.2.2.2.2.2.2.2.2.2.2.2.2.2.2.2.2.2.2.2.2.2.2.2.2.2.2.2.2.2.2.2.2.2.2.2.2.2.2.2.2.2.2.2.2.2.2.2.2.2.2.2.2.2.2.2.2.2.2.2.2.2.2.2.2.2.2.2.2.2.2.2.2.2.2.2.2.2.2.2.2.2.2.2.2.2.2.2.2.2.2.2.2.2.2.2.2.2.2.2.2.2.2.2.2.2.2.2.2.2.2.2.2.2.2.2.2.1 h.2.2.2.2.2.2.2.2.2.2.2.2.2.2.2.2.2.2.2.2.2.2.2.2.2.2.2.2.2.2.2.2.2.2.2.2.2.2.2.2.2.2.2.2.2.2.2.2.2.2.2.2.2.2.2.2.2.2.2.2.2.2.2.2.2.2.2.2.2.2.2.2.2.2.2.2.2.2.2.2.2.2.2.2.2.2.2.2.2.2.2.2.2.2.2.2.2.2.2.2.2.2.2.2.2.2.2.2.2.2.2.2.2.2.2.2.2.2.2.2.2.2.2.2.2.2.2.2.2.2.2.2.2.2.2.2.2.2.2.2.2.2.2.2.2.2.2.2.2.2.2.2.2.2.2.2.2.2.2.2.2.2.2.2.2.2.2.2.2.2.2.2.2.2.2.2.2.2.2.2.2.2.2.2.2.2.2.2.2.2.2.2.2.2.2.2.2.2.2.2.2.2.2.2.2.2.2.2.2.2.2.2.2.2.2.2.2.2.2.2.2.2.1 h.2.2.2.2.2.2.2.2.2.2.2.2.2.2.2.2.2.2.2.2.2.2.2.2.2.2.2.2.2.2.2.2.2.2.2.2.2.2.2.2.2.2.2.2.2.2.2.2.2.2.2.2.2.2.2.2.2.2.2.2.2.2.2.2.2.2.2.2.2.2.2.2.2.2.2.2.2.2.2.2.2.2.2.2.2.2.2.2.2.2.2.2.2.2.2.2.2.2.2.2.2.2.2.2.2.2.2.2.2.2.2.2.2.2.2.2.2.2.2.2.2.2.2.2.2.2.2.2.2.2.2.2.2.2.2.2.2.2.2.2.2.2.2.2.2.2.2.2.2.2.2.2.2.2.2.2.2.2.2.2.2.2.2.2.2.2.2.2.2.2.2.2.2.2.2.2.2.2.2.2.2.2.2.2.2.2.2.2.2.2.2.2.2.2.2.2.2.2.2.2.2.2.2.2.2.2.2.2.2.2.2.2.2.2.2.2.2.2.2.2.2.2.2.1 h.2.2.2.2.2.2.2.2.2.2.2.2.2.2.2.2.2.2.2.2.2.2.2.2.2.2.2.2.2.2.2.2.2.2.2.2.2.2.2.2.2.2.2.2.2.2.2.2.2.2.2.2.2.2.2.2.2.2.2.2.2.2.2.2.2.2.2.2.2.2.2.2.2.2.2.2.2.2.2.2.2.2.2.2.2.2.2.2.2.2.2.2.2.2.2.2.2.2.2.2.2.2.2.2.2.2.2.2.2.2.2.2.2.2.2.2.2.2.2.2.2.2.2.2.2.2.2.2.2.2.2.2.2.2.2.2.2.2.2.2.2.2.2.2.2.2.2.2.2.2.2.2.2.2.2.2.2.2.2.2.2.2.2.2.2.2.2.2.2.2.2.2.2.2.2.2.2.2.2.2.2.2.2.2.2.2.2.2.2.2.2.2.2.2.2.2.2.2.2.2.2.2.2.2.2.2.2.2.2.2.2.2.2.2.2.2.2.2.2.2.2.2.2.2.1
def I_top__l__ (h : Facts) : Lw := Lw.mk Numerics.«top__l__k» Numerics.«top__l__ns» (I_top__l__nb__ h) (I_top__l__Z__ h) rfl (I_top__l__b__ h) rfl (I_top__l__A__ h) rfl (I_top__l__P__ h) ⟨rfl, rfl, rfl⟩ (I_top__l__ov__ h) ⟨rfl, rfl⟩ (I_top__l__rd__ h) ⟨rfl, rfl⟩ (I_top__l__gh__ h) rfl (I_top__l__o__ h) ⟨rfl, rfl, rfl, rfl, rfl, rfl, rfl, rfl, rfl, rfl, rfl, rfl⟩ (I_top__l__ba__ h) ⟨rfl, rfl, rfl⟩ Numerics.«top__l__L» rfl h.2.2.2.2.2.2.2.2.2.2.2.2.2.2.2.2.2.2.2.2.2.2.2.2.2.2.2.2.2.2.2.2.2.2.2.2.2.2.2.2.2.2.2.2.2.2.2.2.2.2.2.2.2.2.2.2.2.2.2.2.2.2.2.2.2.2.2.2.2.2.2.2.2.2.2.2.2.2.2.2.2.2.2.2.2.2.2.2.2.2.2.2.2.2.2.2.2.2.2.2.2.2.2.2.2.2.2.2.2.2.2.2.2.2.2.2.2.2.2.2.2.2.2.2.2.2.2.2.2.2.2.2.2.2.2.2.2.2.2.2.2.2.2.2.2.2.2.2.2.2.2.2.2.2.2.2.2.2.2.2.2.2.2.2.2.2.2.2.2.2.2.2.2.2.2.2.2.2.2.2.2.2.2.2.2.2.2.2.2.2.2.2.2.2.2.2.2.2.2.2.2.2.2.2.2.2.2.2.2.2.2.2.2.2.2.2.2.2.2.2.2.2.2.2.2.1
def I_top__ (h : Facts) : Tp0 := Tp0.mk (I_top__u__ h) (I_top__l__ h) Numerics.«top__en» rfl h.2.2.2.2.2.2.2.2.2.2.2.2.2.2.2.2.2.2.2.2.2.2.2.2.2.2.2.2.2.2.2.2.2.2.2.2.2.2.2.2.2.2.2.2.2.2.2.2.2.2.2.2.2.2.2.2.2.2.2.2.2.2.2.2.2.2.2.2.2.2.2.2.2.2.2.2.2.2.2.2.2.2.2.2.2.2.2.2.2.2.2.2.2.2.2.2.2.2.2.2.2.2.2.2.2.2.2.2.2.2.2.2.2.2.2.2.2.2.2.2.2.2.2.2.2.2.2.2.2.2.2.2.2.2.2.2.2.2.2.2.2.2.2.2.2.2.2.2.2.2.2.2.2.2.2.2.2.2.2.2.2.2.2.2.2.2.2.2.2.2.2.2.2.2.2.2.2.2.2.2.2.2.2.2.2.2.2.2.2.2.2.2.2.2.2.2.2.2.2.2.2.2.2.2.2.2.2.2.2.2.2.2.2.2.2.2.2.2.2.2.2.2.2.2.2.2.1 h.2.2.2.2.2.2.2.2.2.2.2.2.2.2.2.2.2.2.2.2.2.2.2.2.2.2.2.2.2.2.2.2.2.2.2.2.2.2.2.2.2.2.2.2.2.2.2.2.2.2.2.2.2.2.2.2.2.2.2.2.2.2.2.2.2.2.2.2.2.2.2.2.2.2.2.2.2.2.2.2.2.2.2.2.2.2.2.2.2.2.2.2.2.2.2.2.2.2.2.2.2.2.2.2.2.2.2.2.2.2.2.2.2.2.2.2.2.2.2.2.2.2.2.2.2.2.2.2.2.2.2.2.2.2.2.2.2.2.2.2.2.2.2.2.2.2.2.2.2.2.2.2.2.2.2.2.2.2.2.2.2.2.2.2.2.2.2.2.2.2.2.2.2.2.2.2.2.2.2.2.2.2.2.2.2.2.2.2.2.2.2.2.2.2.2.2.2.2.2.2.2.2.2.2.2.2.2.2.2.2.2.2.2.2.2.2.2.2.2.2.2.2.2.2.2.2.2.1

end
end W
theorem main : Facts → Claim (-61.9783) ∧ ¬Claim (-53.679) :=
  fun h => W.Tp0.e (W.I_top__ h)
```
